# Critical point of an anisotropic Ising model in three dimensions: bounds proved in Lean

## Problem

The ferromagnetic Ising model on Z³ has nearest-neighbour couplings 1, 3/4 and 1/2 along the three axes, and no field. A configuration σ of spins ±1 has weight exp(β Σ J σ(x) σ(y)), summed over the bonds. The number is the critical inverse temperature: the infimum of the β at which the spontaneous magnetisation is positive. It is less than 1.

## Result

The exact value is between 0.298753186 and 0.30162676. The gap is 0.95% of its size.

## The claim in Lean 4

```lean
import Mathlib

namespace Problem

noncomputable section

abbrev Site := Fin 3 → ℤ

def box (n : ℕ) : Finset Site := Fintype.piFinset fun _ => Finset.Icc (-(n : ℤ)) n

def coupling : Fin 3 → ℝ := ![1, 3 / 4, 1 / 2]

/-- A configuration is given by its set `S` of minus spins. -/
def spin (S : Finset Site) (x : Site) : ℝ := if x ∈ S then -1 else 1

/-- The sum includes every bond that touches `box n`. -/
def weight (β : ℝ) (n : ℕ) (S : Finset Site) : ℝ :=
  Real.exp (β * ∑ x ∈ box (n + 1), ∑ i : Fin 3, coupling i * spin S x * spin S (x + Pi.single i 1))

/-- The mean spin at the origin, when all spins outside `box n` are plus. -/
def magnetisation (β : ℝ) (n : ℕ) : ℝ :=
  (∑ S ∈ (box n).powerset, spin S 0 * weight β n S) / ∑ S ∈ (box n).powerset, weight β n S

def Ordered (β : ℝ) : Prop := ∃ c : ℝ, 0 < c ∧ ∀ n, c ≤ magnetisation β n

end

end Problem

noncomputable def value : ℝ :=
  sInf (insert 1 {β : ℝ | 0 ≤ β ∧ Problem.Ordered β})

def Lower (b : ℝ) : Prop := b ≤ value

def Upper (b : ℝ) : Prop := value ≤ b
```

## Numerical facts for the lower bound

The proof assumes some finite numerical facts, as the proposition `Facts`, with their definitions in the namespace `Numerics`. They were checked in ball arithmetic by a generated program, which isn't shown.

## Proof for the lower bound

Comments that start with `-->` or `/->` are Lean's own output: what is new in the first goal and its hypotheses before the next tactic, apart from very long entries. In them, … is a subterm that hasn't changed since that goal or hypothesis was last shown.

```lean
section -- Base.Defs


/-! Spin systems on any vertex type. The spins in a finite set `Λ` fluctuate, and all others are plus. -/

namespace Ising

open Finset
open scoped symmDiff

noncomputable section

/-- Configurations form a group. `σ * minus S` flips the spins in `S`, and `σ ∘ φ` moves a configuration. -/
abbrev Cfg (V : Type) := V → ℤˣ

/-- Observables and weights. It is notation because `fun_prop` must see an arrow. -/
scoped notation:max "Obs " V:max => Cfg V → ℝ

variable {V W ι : Type}

/-- The spin at `x`. -/
def sp (x : V) : Obs V := fun σ => ((σ x : ℤ) : ℝ)

/-- The product of the spins in `A`. -/
def chi (A : Finset V) : Obs V := fun σ => ∏ x ∈ A, sp x σ

/-- The weight of one bond, with `t = tanh K`. -/
def edge (t : ℝ) (u v : V) : Obs V := fun σ => 1 + t * (sp u σ * sp v σ)

/-- The weights of ferromagnets with pair interactions. A bond to a frozen spin is a field. -/
inductive Ferro : Obs V → Prop
  | const {c : ℝ} : 0 < c → Ferro fun _ => c
  | edge {t : ℝ} (u v : V) : 0 ≤ t → t < 1 → Ferro (edge t u v)
  | mul {w w' : Obs V} : Ferro w → Ferro w' → Ferro fun σ => w σ * w' σ

/-- Polynomials in the spins with nonnegative coefficients. -/
inductive PosPoly : Obs V → Prop
  | const {c : ℝ} : 0 ≤ c → PosPoly fun _ => c
  | sp (x : V) : PosPoly (sp x)
  | add {f g : Obs V} : PosPoly f → PosPoly g → PosPoly fun σ => f σ + g σ
  | mul {f g : Obs V} : PosPoly f → PosPoly g → PosPoly fun σ => f σ * g σ

section Spin

variable (x : V) (A : Finset V) (σ τ : Cfg V)

theorem sp_cases : sp x σ = 1 ∨ sp x σ = -1 := by
  rcases Int.units_eq_one_or (σ x) with h | h <;> simp [sp, h]

@[simp] theorem sp_mul_self : sp x σ * sp x σ = 1 := by rcases sp_cases x σ with h | h <;> simp [h]
@[simp] theorem sp_sq : sp x σ ^ 2 = 1 := by rw [sq, sp_mul_self]
@[simp] theorem abs_sp : |sp x σ| = 1 := by rcases sp_cases x σ with h | h <;> simp [h]
@[simp] theorem sp_mul : sp x (σ * τ) = sp x σ * sp x τ := by simp [sp]
@[simp] theorem sp_one : sp x 1 = 1 := by simp [sp]
@[simp] theorem sp_neg : sp x (-σ) = -sp x σ := by simp [sp]
@[simp] theorem sp_comp (φ : V → W) (σ : Cfg W) : sp x (σ ∘ φ) = sp (φ x) σ := rfl

theorem sp_eq_sp {x y : V} {σ τ : Cfg V} : sp x σ = sp y τ ↔ σ x = τ y := by simp [sp, Units.ext_iff]

@[simp] theorem chi_empty : chi ∅ σ = 1 := by simp [chi]
@[simp] theorem chi_singleton : chi {x} = sp x := by ext; /-> x✝ : Cfg V  ⊢ chi {x} x✝ = sp x x✝ -/ simp [chi]
@[simp] theorem chi_mul_self : chi A σ * chi A σ = 1 := by simp [chi, ← prod_mul_distrib]
@[simp] theorem abs_chi : |chi A σ| = 1 := by simp [chi, abs_prod]
@[simp] theorem chi_mul : chi A (σ * τ) = chi A σ * chi A τ := by simp [chi, prod_mul_distrib]
@[simp] theorem chi_one : chi A 1 = 1 := by simp [chi]
theorem chi_neg : chi A (-σ) = (-1) ^ #A * chi A σ := by simp [chi, prod_neg]
theorem chi_cases : chi A σ = 1 ∨ chi A σ = -1 := mul_self_eq_one_iff.1 (chi_mul_self A σ)
theorem chi_map (φ : V ↪ W) (σ : Cfg W) : chi (A.map φ) σ = chi A (σ ∘ φ) := by simp [chi]

theorem edge_comm (t : ℝ) (u v : V) : edge t u v = edge t v u := by ext; /-> x✝ : Cfg V  ⊢ edge t u v x✝ = edge t v u x✝ -/ simp [edge, mul_comm]
@[simp] theorem edge_zero (u v : V) : edge 0 u v σ = 1 := by simp [edge]
@[simp] theorem edge_neg (t : ℝ) (u v : V) : edge t u v (-σ) = edge t u v σ := by simp [edge]
@[simp] theorem edge_comp (t : ℝ) (u v : V) (φ : V → W) (σ : Cfg W) :
    edge t u v (σ ∘ φ) = edge t (φ u) (φ v) σ := rfl

theorem edge_pos {t : ℝ} (ht : |t| < 1) (u v : V) (σ : Cfg V) : 0 < edge t u v σ := by
  rw [abs_lt] at ht
  --> ht : -1 < t ∧ t < 1
  rcases sp_cases u σ with h | h <;> rcases sp_cases v σ with h' | h' <;>
    simp only [edge, h, h'] <;> linarith

/-- Multiplying by `edge (-t)` deletes a bond. -/
theorem edge_mul_edge_neg (t : ℝ) (u v : V) (σ : Cfg V) :
    edge t u v σ * edge (-t) u v σ = 1 - t ^ 2 := by
  rcases sp_cases u σ with h | h <;> rcases sp_cases v σ with h' | h' <;>
    simp only [edge, h, h'] <;> ring

theorem exp_eq_edge (K : ℝ) (u v : V) (σ : Cfg V) :
    Real.exp (K * (sp u σ * sp v σ)) = Real.cosh K * edge (Real.tanh K) u v σ := by
  have : Real.cosh K * Real.tanh K = Real.sinh K := by
    rw [Real.tanh_eq_sinh_div_cosh]; /-> ⊢ Real.cosh K * (Real.sinh K / Real.cosh K) = Real.sinh K -/ field_simp
  rcases sp_cases u σ with h | h <;> rcases sp_cases v σ with h' | h' <;>
    simp [edge, h, h', mul_add, this, ← sub_eq_add_neg, mul_sub]

-- Mathlib's facts about `sinh`, and its derivatives of `sin` and `rpow`, use analytic functions, which are slow to replay.
theorem sinh_nonneg {K : ℝ} (h : 0 ≤ K) : 0 ≤ Real.sinh K :=
  Real.sinh_eq K ▸ div_nonneg (sub_nonneg.2 (Real.exp_le_exp.2 (neg_le_self h))) zero_le_two

theorem sinh_pos {K : ℝ} (h : 0 < K) : 0 < Real.sinh K := Real.sinh_eq K ▸ half_pos (sub_pos.2 (Real.exp_lt_exp.2 (neg_lt_self h)))

theorem tanh_pos {K : ℝ} (h : 0 < K) : 0 < Real.tanh K := Real.tanh_eq_sinh_div_cosh K ▸ div_pos (sinh_pos h) K.cosh_pos

theorem tanh_nonneg {K : ℝ} (h : 0 ≤ K) : 0 ≤ Real.tanh K := Real.tanh_eq_sinh_div_cosh K ▸ div_nonneg (sinh_nonneg h) K.cosh_pos.le

theorem tanh_mono : Monotone Real.tanh := fun a b h => by
  have := sinh_nonneg (sub_nonneg.2 h)
  rw [Real.sinh_sub] at this
  rw [Real.tanh_eq_sinh_div_cosh, Real.tanh_eq_sinh_div_cosh, div_le_div_iff₀] <;> first | positivity | linarith

end Spin

/-! Linearity for observables written with `fun`. These apply to `avg`, `ex` and any limit state. -/
section Linear

variable {X : Type} (L : (X → ℝ) →ₗ[ℝ] ℝ) (f g : X → ℝ) (c : ℝ)

theorem lin_congr {f g : X → ℝ} (h : ∀ σ, f σ = g σ) : L f = L g := congrArg L (funext h)
@[simp] theorem lin_zero : L (fun _ => 0) = 0 := L.map_zero
theorem lin_add : L (fun σ => f σ + g σ) = L f + L g := L.map_add f g
theorem lin_sub : L (fun σ => f σ - g σ) = L f - L g := L.map_sub f g
theorem lin_neg : L (fun σ => -f σ) = -L f := L.map_neg f
theorem lin_const_mul : L (fun σ => c * f σ) = c * L f := L.map_smul c f
theorem lin_mul_const : L (fun σ => f σ * c) = L f * c := by simp only [mul_comm _ c, lin_const_mul]
theorem lin_div_const : L (fun σ => f σ / c) = L f / c := lin_mul_const L f c⁻¹
theorem lin_sum (s : Finset ι) (f : ι → X → ℝ) : L (fun σ => ∑ i ∈ s, f i σ) = ∑ i ∈ s, L (f i) := by
  rw [← map_sum, Finset.sum_fn]

end Linear

section Closure

variable {w f : Obs V}

theorem Ferro.congr (h : Ferro w) {w' : Obs V} (e : ∀ σ, w σ = w' σ) : Ferro w' := funext e ▸ h
theorem PosPoly.congr (h : PosPoly f) {g : Obs V} (e : ∀ σ, f σ = g σ) : PosPoly g := funext e ▸ h

theorem Ferro.prod {s : Finset ι} {w : ι → Obs V} (h : ∀ i ∈ s, Ferro (w i)) :
    Ferro fun σ => ∏ i ∈ s, w i σ :=
  Finset.prod_fn s w ▸ prod_induction w Ferro (fun _ _ => .mul) (.const one_pos) h

theorem PosPoly.prod {s : Finset ι} {f : ι → Obs V} (h : ∀ i ∈ s, PosPoly (f i)) :
    PosPoly fun σ => ∏ i ∈ s, f i σ :=
  Finset.prod_fn s f ▸ prod_induction f PosPoly (fun _ _ => .mul) (.const zero_le_one) h

theorem PosPoly.sum {s : Finset ι} {f : ι → Obs V} (h : ∀ i ∈ s, PosPoly (f i)) :
    PosPoly fun σ => ∑ i ∈ s, f i σ :=
  Finset.sum_fn s f ▸ sum_induction f PosPoly (fun _ _ => .add) (.const le_rfl) h

theorem PosPoly.chi (A : Finset V) : PosPoly (chi A) := .prod fun x _ => .sp x

theorem PosPoly.pair (x y : V) : PosPoly fun σ => Ising.sp x σ * Ising.sp y σ := .mul (.sp x) (.sp y)

theorem Ferro.exp {K : ℝ} (hK : 0 ≤ K) (u v : V) : Ferro fun σ => Real.exp (K * (sp u σ * sp v σ)) := by
  simp only [exp_eq_edge]
  --> ⊢ Ferro fun σ => Real.cosh K * Ising.edge (Real.tanh K) u v σ
  exact .mul (.const (Real.cosh_pos K)) (.edge u v (tanh_nonneg hK) (Real.tanh_lt_one K))

theorem Ferro.pos (h : Ferro w) (σ : Cfg V) : 0 < w σ := by
  induction h with
  --> c✝ : ℝ;  h : 0 < c✝  ⊢ 0 < (fun x => c✝) σ
  | const h => exact h
  --> t✝ : ℝ;  u v : V;  h0 : 0 ≤ t✝;  h1 : t✝ < 1  ⊢ 0 < Ising.edge t✝ u v σ
  | edge u v h0 h1 => exact edge_pos (by rwa [abs_of_nonneg h0]) u v σ
  --> a✝¹ : Ferro w✝;  a✝ : Ferro w'✝;  h : 0 < w✝ σ;  h' : 0 < w'✝ σ  ⊢ 0 < (fun σ => w✝ σ * w'✝ σ) σ
  | mul _ _ h h' => exact mul_pos h h'

theorem Ferro.even (h : Ferro w) (σ : Cfg V) : w (-σ) = w σ := by
  induction h <;> simp [*]

theorem Ferro.posPoly (h : Ferro w) : PosPoly w := by
  induction h with
  --> c✝ : ℝ;  h : 0 < c✝  ⊢ PosPoly fun x => c✝
  | const h => exact .const h.le
  --> t✝ : ℝ;  u v : V;  h0 : 0 ≤ t✝;  h1 : t✝ < 1  ⊢ PosPoly (Ising.edge t✝ u v)
  | edge u v h0 h1 => exact .add (.const zero_le_one) (.mul (.const h0) (.pair u v))
  --> a✝¹ : Ferro w✝;  a✝ : Ferro w'✝;  h : PosPoly w✝;  h' : PosPoly w'✝  ⊢ PosPoly fun σ => w✝ σ * w'✝ σ
  | mul _ _ h h' => exact h.mul h'

theorem Ferro.comp (h : Ferro w) (φ : V → W) : Ferro fun σ : Cfg W => w (σ ∘ φ) := by
  induction h with
  --> c✝ : ℝ;  h : 0 < c✝  ⊢ Ferro fun σ => (fun x => c✝) (σ ∘ φ)
  | const h => exact .const h
  --> t✝ : ℝ;  u v : V;  h0 : 0 ≤ t✝;  h1 : t✝ < 1  ⊢ Ferro fun σ => Ising.edge t✝ u v (σ ∘ φ)
  | edge u v h0 h1 => exact .edge (φ u) (φ v) h0 h1
  --> a✝¹ : Ferro w✝;  a✝ : Ferro w'✝;  h : Ferro fun σ => w✝ (σ ∘ φ);  h' : Ferro fun σ => w'✝ (σ ∘ φ)
  --> ⊢ Ferro fun σ => (fun σ => w✝ σ * w'✝ σ) (σ ∘ φ)
  | mul _ _ h h' => exact h.mul h'

theorem PosPoly.comp (h : PosPoly f) (φ : V → W) : PosPoly fun σ : Cfg W => f (σ ∘ φ) := by
  induction h with
  --> c✝ : ℝ;  h : 0 ≤ c✝  ⊢ PosPoly fun σ => (fun x => c✝) (σ ∘ φ)
  | const h => exact .const h
  --> x : V  ⊢ PosPoly fun σ => Ising.sp x (σ ∘ φ)
  | sp x => exact .sp (φ x)
  --> a✝¹ : PosPoly f✝;  a✝ : PosPoly g✝;  h : PosPoly fun σ => f✝ (σ ∘ φ)
  --> h' : PosPoly fun σ => g✝ (σ ∘ φ)  ⊢ PosPoly fun σ => (fun σ => f✝ σ + g✝ σ) (σ ∘ φ)
  | add _ _ h h' => exact h.add h'
  --> a✝¹ : PosPoly f✝;  a✝ : PosPoly g✝;  h : PosPoly fun σ => f✝ (σ ∘ φ)
  --> h' : PosPoly fun σ => g✝ (σ ∘ φ)  ⊢ PosPoly fun σ => (fun σ => f✝ σ * g✝ σ) (σ ∘ φ)
  | mul _ _ h h' => exact h.mul h'

end Closure

variable [DecidableEq V] [DecidableEq W]

/-- The configuration whose minus spins are `S`. -/
def minus (S : Finset V) : Cfg V := fun x => if x ∈ S then -1 else 1

/-- The uniform average over the spins in `Λ`, with all other spins plus. -/
def avg (Λ : Finset V) : Obs V →ₗ[ℝ] ℝ where
  toFun f := (∑ S ∈ Λ.powerset, f (minus S)) / 2 ^ #Λ
  map_add' f g := by simp [sum_add_distrib, add_div]
  map_smul' c f := by simp [← mul_sum, mul_div_assoc]

/-- The expectation with weight `w`, with all spins outside `Λ` plus. -/
def ex (Λ : Finset V) (w : Obs V) : Obs V →ₗ[ℝ] ℝ where
  toFun f := avg Λ (fun σ => f σ * w σ) / avg Λ w
  map_add' f g := by simp [add_mul, lin_add, add_div]
  map_smul' c f := by simp [mul_assoc, lin_const_mul, mul_div_assoc]

theorem avg_def (Λ : Finset V) (f : Obs V) : avg Λ f = (∑ S ∈ Λ.powerset, f (minus S)) / 2 ^ #Λ := rfl

theorem ex_def (Λ : Finset V) (w f : Obs V) : ex Λ w f = avg Λ (fun σ => f σ * w σ) / avg Λ w := rfl

theorem sp_minus (x : V) (S : Finset V) : sp x (minus S) = if x ∈ S then -1 else 1 := by
  unfold sp minus; /-> ⊢ ↑↑(if x ∈ S then -1 else 1) = if x ∈ S then -1 else 1 -/ split <;> simp

@[simp] theorem minus_empty : minus (∅ : Finset V) = 1 := by ext; /-> x✝ : V  ⊢ ↑(minus ∅ x✝) = ↑(1 x✝) -/ simp [minus]

theorem minus_mul_minus (S T : Finset V) : minus S * minus T = minus (S ∆ T) := by
  funext x; /-> x : V  ⊢ (minus S * minus T) x = minus (S ∆ T) x -/ by_cases h : x ∈ S <;> by_cases h' : x ∈ T <;> simp [minus, mem_symmDiff, h, h']

omit [DecidableEq V] in
@[simp] theorem cfg_mul_self (σ : Cfg V) : σ * σ = 1 := by funext x; /-> x : V  ⊢ (σ * σ) x = 1 x -/ simp

theorem chi_insert {x : V} {A : Finset V} (h : x ∉ A) (σ : Cfg V) :
    chi (insert x A) σ = sp x σ * chi A σ := prod_insert h

theorem chi_symmDiff (A B : Finset V) (σ : Cfg V) : chi (A ∆ B) σ = chi A σ * chi B σ := by
  have h (A B : Finset V) : chi A σ = chi (A ∩ B) σ * chi (A \ B) σ := (prod_inter_mul_prod_sdiff A B _).symm
  rw [h A B, h B A, inter_comm B A, mul_mul_mul_comm, chi_mul_self, one_mul]
  --> ⊢ chi (A ∆ B) σ = chi (A \ B) σ * chi (B \ A) σ
  exact prod_union disjoint_sdiff_sdiff

section Avg

variable {Λ : Finset V} {f g w : Obs V}

@[simp] theorem avg_const (Λ : Finset V) (c : ℝ) : avg Λ (fun _ => c) = c := by simp [avg_def]

@[simp] theorem avg_empty (f : Obs V) : avg ∅ f = f 1 := by simp [avg_def]

theorem avg_singleton (x : V) (f : Obs V) : avg {x} f = (f 1 + f (minus {x})) / 2 := by
  have := sum_powerset_insert (notMem_empty x) fun S => f (minus S)
  --> this : ∑ t ∈ (insert x ∅).powerset, f (minus t) = ∑ t ∈ ∅.powerset, f (minus t) + ∑ t ∈ ∅.powerset, f (minus (insert x t))
  simpa [avg_def] using this

theorem avg_mono_on (h : ∀ σ : Cfg V, (∀ x ∉ Λ, σ x = 1) → f σ ≤ g σ) : avg Λ f ≤ avg Λ g := by
  rw [avg_def, avg_def]
  --> ⊢ (∑ S ∈ Λ.powerset, f (minus S)) / 2 ^ #Λ ≤ (∑ S ∈ Λ.powerset, g (minus S)) / 2 ^ #Λ
  gcongr with S hS
  --> S : Finset V;  hS : S ∈ Λ.powerset  ⊢ f (minus S) ≤ g (minus S)
  exact h _ fun x hx => if_neg fun h => hx (mem_powerset.1 hS h)

theorem avg_congr_on (h : ∀ σ : Cfg V, (∀ x ∉ Λ, σ x = 1) → f σ = g σ) : avg Λ f = avg Λ g :=
  (avg_mono_on fun σ hσ => (h σ hσ).le).antisymm (avg_mono_on fun σ hσ => (h σ hσ).ge)

theorem avg_mono (h : ∀ σ, f σ ≤ g σ) : avg Λ f ≤ avg Λ g := avg_mono_on fun σ _ => h σ

theorem avg_nonneg (h : ∀ σ, 0 ≤ f σ) : 0 ≤ avg Λ f := by simpa using avg_mono (Λ := Λ) h

theorem avg_pos (h : ∀ σ, 0 < f σ) : 0 < avg Λ f :=
  div_pos (sum_pos (fun _ _ => h _) Λ.powerset_nonempty) (by positivity)

/-- The uniform measure is invariant under flips inside `Λ`. -/
theorem avg_flip {T : Finset V} (hT : T ⊆ Λ) (f : Obs V) :
    avg Λ (fun σ => f (σ * minus T)) = avg Λ f := by
  have h : ∀ S ∈ Λ.powerset, S ∆ T ∈ Λ.powerset := fun S hS =>
    mem_powerset.2 (symmDiff_subset_union.trans (union_subset (mem_powerset.1 hS) hT))
  simp only [avg_def, minus_mul_minus]
  --> ⊢ (∑ x ∈ Λ.powerset, f (minus (x ∆ T))) / 2 ^ #Λ = (∑ S ∈ Λ.powerset, f (minus S)) / 2 ^ #Λ
  congr 1
  --> ⊢ ∑ x ∈ Λ.powerset, f (minus (x ∆ T)) = ∑ S ∈ Λ.powerset, f (minus S)
  exact sum_nbij' (· ∆ T) (· ∆ T) h h (by simp) (by simp) (by simp)

theorem avg_mul_right {τ : Cfg V} (hτ : ∀ x ∉ Λ, τ x = 1) (f : Obs V) :
    avg Λ (fun σ => f (σ * τ)) = avg Λ f := by
  have : τ = minus {x ∈ Λ | τ x = -1} := by
    funext x
    --> x : V  ⊢ τ x = minus ({x ∈ Λ | τ x = -1}) x
    have := Int.units_eq_one_or (τ x)
    --> this : τ x = 1 ∨ τ x = -1
    simp only [minus, mem_filter]
    --> ⊢ τ x = if x ∈ Λ ∧ τ x = -1 then -1 else 1
    grind
  rw [this]
  --> ⊢ ((avg Λ) fun σ => f (σ * minus ({x ∈ Λ | τ x = -1}))) = (avg Λ) f
  exact avg_flip (filter_subset _ _) f

theorem avg_insert (x : V) (Λ : Finset V) (f : Obs V) :
    avg (insert x Λ) f = avg Λ fun σ => (f σ + f (σ * minus {x})) / 2 := by
  rw [lin_div_const, lin_add]
  --> ⊢ (avg (insert x Λ)) f = ((avg Λ) f + (avg Λ) fun σ => f (σ * minus {x})) / 2
  by_cases hx : x ∈ Λ
  --> hx : x ∈ Λ
  · rw [insert_eq_of_mem hx, avg_flip (singleton_subset_iff.2 hx)]; /-> ⊢ (avg Λ) f = ((avg Λ) f + (avg Λ) f) / 2 -/ ring
  --> hx : x ∉ Λ
  · simp only [avg_def, sum_powerset_insert hx, card_insert_of_notMem hx, minus_mul_minus]
    --> ⊢ (∑ S ∈ Λ.powerset, f (minus S) + ∑ t ∈ Λ.powerset, f (minus (insert x t))) / 2 ^ (#Λ + 1) = ((∑ S ∈ Λ.powerset, f (minus S)) / 2 ^ #Λ + (∑ x_1 ∈ Λ.powerset, f (minus (x_1 ∆ {x}))) / 2 ^ #Λ) / 2
    rw [← add_div, div_div, pow_succ]
    --> ⊢ … / (2 ^ #Λ * 2) = (∑ S ∈ Λ.powerset, f (minus S) + ∑ x_1 ∈ Λ.powerset, f (minus (x_1 ∆ {x}))) / (2 ^ #Λ * 2)
    congr 2
    --> ⊢ ∑ t ∈ Λ.powerset, f (minus (insert x t)) = ∑ x_1 ∈ Λ.powerset, f (minus (x_1 ∆ {x}))
    refine sum_congr rfl fun S hS => ?_
    --> S : Finset V;  hS : S ∈ Λ.powerset  ⊢ f (minus (insert x S)) = f (minus (S ∆ {x}))
    have : x ∉ S := fun h => hx (mem_powerset.1 hS h)
    congr 2
    --> ⊢ insert x S = S ∆ {x}
    ext y
    --> y : V  ⊢ y ∈ insert x S ↔ y ∈ S ∆ {x}
    simp only [mem_symmDiff]
    --> ⊢ y ∈ insert x S ↔ y ∈ S ∧ y ∉ {x} ∨ y ∈ {x} ∧ y ∉ S
    grind

/-- Fubini. The sets need not be disjoint. -/
theorem avg_union (A B : Finset V) (f : Obs V) :
    avg (A ∪ B) f = avg A fun σ => avg B fun τ => f (σ * τ) := by
  induction B using Finset.induction_on generalizing f with
  --> ⊢ (avg (A ∪ ∅)) f = (avg A) fun σ => (avg ∅) fun τ => f (σ * τ)
  | empty => simp
  --> x : V;  a✝ : x ∉ B
  --> ih : ∀ (f : Cfg V → ℝ), (avg (A ∪ B)) f = (avg A) fun σ => (avg B) fun τ => f (σ * τ)
  --> ⊢ (avg (A ∪ insert x B)) f = (avg A) fun σ => (avg (insert x B)) fun τ => f (σ * τ)
  | insert x B _ ih => simp only [union_insert, avg_insert, ih, mul_assoc]

theorem avg_comm {X : Type} (L : (X → ℝ) →ₗ[ℝ] ℝ) (B : Finset V) (f : X → Obs V) :
    L (fun σ => avg B fun τ => f σ τ) = avg B fun τ => L fun σ => f σ τ := by
  simp only [avg_def, lin_div_const, lin_sum]

/-- Spins on which `f` does not depend can be added to or removed from `Λ`. -/
theorem avg_eq_of_dependsOn {Λ' : Finset V} {s : Set V} (hf : DependsOn f s)
    (h : ∀ x ∈ s, x ∈ Λ ↔ x ∈ Λ') : avg Λ f = avg Λ' f := by
  have key (A B : Finset V) (h : ∀ x ∈ s, x ∈ B → x ∈ A) : avg (A ∪ B) f = avg A f := by
    rw [← union_sdiff_self_eq_union, avg_union]
    --> ⊢ ((avg A) fun σ => (avg (B \ A)) fun τ => f (σ * τ)) = (avg A) f
    refine lin_congr _ fun σ => (avg_congr_on fun τ hτ => hf fun x hx => ?_).trans (avg_const _ _)
    --> σ τ : Cfg V;  hτ : ∀ x ∉ B \ A, τ x = 1;  x : V;  hx : x ∈ s  ⊢ (σ * τ) x = σ x
    simp [hτ x (by simpa using h x hx)]
  rw [← key Λ Λ' fun x hx => (h x hx).2, union_comm, key Λ' Λ fun x hx => (h x hx).1]

/-- Independence. -/
theorem avg_mul_of_dependsOn {s t : Set V} (hf : DependsOn f s) (hg : DependsOn g t)
    (h : ∀ x ∈ Λ, x ∈ s → x ∉ t) : avg Λ (fun σ => f σ * g σ) = avg Λ f * avg Λ g := by
  classical
  rw [avg_eq_of_dependsOn (Λ' := {x ∈ Λ | x ∈ s}) hf (by grind),
    avg_eq_of_dependsOn (Λ' := {x ∈ Λ | x ∉ s}) hg (by grind), ← lin_mul_const]
  --> ⊢ ((avg Λ) fun σ => f σ * g σ) = (avg ({x ∈ Λ | x ∈ s})) fun σ => f σ * (avg ({x ∈ Λ | x ∉ s})) g
  conv_lhs => rw [← filter_union_filter_not_eq (· ∈ s) Λ, avg_union]
  --> ⊢ ((avg ({x ∈ Λ | x ∈ s})) fun σ => (avg ({a ∈ Λ | a ∉ s})) fun τ => f (σ * τ) * g (σ * τ)) = …
  refine avg_congr_on fun σ hσ => ?_
  --> σ : Cfg V;  hσ : ∀ x ∉ {x ∈ Λ | x ∈ s}, σ x = 1
  --> ⊢ ((avg ({a ∈ Λ | a ∉ s})) fun τ => f (σ * τ) * g (σ * τ)) = f σ * (avg ({x ∈ Λ | x ∉ s})) g
  rw [← lin_const_mul]
  --> ⊢ ((avg ({a ∈ Λ | a ∉ s})) fun τ => f (σ * τ) * g (σ * τ)) = (avg ({x ∈ Λ | x ∉ s})) fun σ_1 => f σ * g σ_1
  refine avg_congr_on fun τ hτ => congrArg₂ _ (hf fun x hx => ?_) (hg fun x hx => ?_)
  --> τ : Cfg V;  hτ : ∀ x ∉ {a ∈ Λ | a ∉ s}, τ x = 1;  x : V;  hx : x ∈ s  ⊢ (σ * τ) x = σ x
  · simp [hτ x (by grind)]
  --> τ : Cfg V;  hτ : ∀ x ∉ {a ∈ Λ | a ∉ s}, τ x = 1;  x : V;  hx : x ∈ t  ⊢ (σ * τ) x = τ x
  · simp [hσ x (by grind)]

/-- Change of variables along an injection. -/
theorem avg_comp {φ : V → W} (hφ : φ.Injective) {Λ' : Finset W} (h : ∀ x, φ x ∈ Λ' ↔ x ∈ Λ)
    (f : Obs V) : avg Λ' (fun σ => f (σ ∘ φ)) = avg Λ f := by
  have hd : DependsOn (fun σ : Cfg W => f (σ ∘ φ)) (Set.range φ) := fun σ τ h =>
    congrArg f (funext fun x => h _ ⟨x, rfl⟩)
  rw [avg_eq_of_dependsOn (Λ' := Λ.image φ) hd (by rintro _ ⟨x, rfl⟩; /-> x : V  ⊢ φ x ∈ Λ' ↔ φ x ∈ image φ Λ -/ rw [h, hφ.mem_finset_image])]
  --> ⊢ ((avg (image φ Λ)) fun σ => f (σ ∘ φ)) = (avg Λ) f
  clear h hd
  induction Λ using Finset.induction_on generalizing f with
  --> ⊢ ((avg (image φ ∅)) fun σ => f (σ ∘ φ)) = (avg ∅) f
  | empty => simp
  | insert x Λ _ ih =>
    --> x : V;  a✝ : x ∉ Λ;  ih : ∀ (f : Cfg V → ℝ), ((avg (image φ Λ)) fun σ => f (σ ∘ φ)) = (avg Λ) f
    --> ⊢ ((avg (image φ (insert x Λ))) fun σ => f (σ ∘ φ)) = (avg (insert x Λ)) f
    have (σ : Cfg W) : (σ * minus {φ x}) ∘ φ = σ ∘ φ * minus {x} := by
      funext y; /-> y : V  ⊢ ((σ * minus {φ x}) ∘ φ) y = (σ ∘ φ * minus {x}) y -/ simp [minus, hφ.eq_iff]
    rw [image_insert, avg_insert, avg_insert, ← ih]
    --> ⊢ ((avg (image φ Λ)) fun σ => (f (σ ∘ φ) + f ((σ * minus {φ x}) ∘ φ)) / 2) = (avg (image φ Λ)) fun σ => (f (σ ∘ φ) + f (σ ∘ φ * minus {x})) / 2
    simp only [this]

/-- Flipping all spins, for an observable that only sees spins in `Λ`. -/
theorem avg_comp_neg (hf : DependsOn f (Λ : Set V)) : avg Λ (fun σ => f (-σ)) = avg Λ f := by
  rw [← avg_flip subset_rfl f]
  --> ⊢ ((avg Λ) fun σ => f (-σ)) = (avg Λ) fun σ => f (σ * minus Λ)
  exact lin_congr _ fun σ => hf fun x hx => by simp [minus, mem_coe.1 hx]

end Avg

section Ex

variable {Λ : Finset V} {f g w : Obs V}

theorem ex_const (hw : ∀ σ, 0 < w σ) (c : ℝ) : ex Λ w (fun _ => c) = c := by
  rw [ex_def, lin_const_mul, mul_div_cancel_right₀ _ (avg_pos hw).ne']

theorem ex_congr_on (h : ∀ σ : Cfg V, (∀ x ∉ Λ, σ x = 1) → f σ = g σ) : ex Λ w f = ex Λ w g := by
  rw [ex_def, ex_def, avg_congr_on fun σ hσ => congrArg (· * w σ) (h σ hσ)]

theorem ex_mono (hw : ∀ σ, 0 < w σ) (h : ∀ σ, f σ ≤ g σ) : ex Λ w f ≤ ex Λ w g :=
  div_le_div_of_nonneg_right (avg_mono fun σ => mul_le_mul_of_nonneg_right (h σ) (hw σ).le) (avg_pos hw).le

theorem ex_nonneg (hw : ∀ σ, 0 < w σ) (h : ∀ σ, 0 ≤ f σ) : 0 ≤ ex Λ w f := by
  simpa using ex_mono (Λ := Λ) hw h

theorem ex_pos (hw : ∀ σ, 0 < w σ) (h : ∀ σ, 0 < f σ) : 0 < ex Λ w f :=
  div_pos (avg_pos fun σ => mul_pos (h σ) (hw σ)) (avg_pos hw)

theorem abs_ex_le (hw : ∀ σ, 0 < w σ) {c : ℝ} (h : ∀ σ, |f σ| ≤ c) : |ex Λ w f| ≤ c :=
  abs_le.2 ⟨(ex_const hw _).ge.trans (ex_mono hw fun σ => (abs_le.1 (h σ)).1),
    (ex_mono hw fun σ => (abs_le.1 (h σ)).2).trans (ex_const hw _).le⟩

/-- A weight matters only up to a constant, and only on the allowed configurations. -/
theorem ex_congr_weight {w' : Obs V} {c : ℝ} (hc : c ≠ 0)
    (h : ∀ σ : Cfg V, (∀ x ∉ Λ, σ x = 1) → w σ = c * w' σ) : ex Λ w = ex Λ w' := by
  ext f
  --> f : Cfg V → ℝ  ⊢ (ex Λ w) f = (ex Λ w') f
  rw [ex_def, ex_def, avg_congr_on h, avg_congr_on (g := fun σ => c * (f σ * w' σ)),
    lin_const_mul, lin_const_mul, mul_div_mul_left _ _ hc]
  --> ⊢ ∀ (σ : Cfg V), (∀ x ∉ Λ, σ x = 1) → f σ * w σ = c * (f σ * w' σ)
  intro σ hσ; rw [h σ hσ]; /-> σ : Cfg V;  hσ : ∀ x ∉ Λ, σ x = 1  ⊢ f σ * (c * w' σ) = c * (f σ * w' σ) -/ ring

/-- Reweighting. -/
theorem ex_mul_weight (hw : ∀ σ, 0 < w σ) (w' f : Obs V) :
    ex Λ (fun σ => w σ * w' σ) f = ex Λ w (fun σ => f σ * w' σ) / ex Λ w w' := by
  simp only [ex_def, div_div_div_cancel_right₀ (avg_pos hw).ne', mul_assoc, mul_comm (w _)]

/-- Adding one bond. -/
theorem ex_mul_edge (hw : ∀ σ, 0 < w σ) (t : ℝ) (u v : V) (f : Obs V) :
    ex Λ (fun σ => w σ * edge t u v σ) f =
      (ex Λ w f + t * ex Λ w fun σ => f σ * (sp u σ * sp v σ)) /
        (1 + t * ex Λ w fun σ => sp u σ * sp v σ) := by
  rw [ex_mul_weight hw]
  --> ⊢ ((ex Λ w) fun σ => f σ * edge t u v σ) / (ex Λ w) (edge t u v) = …
  unfold edge
  --> ⊢ (((ex Λ w) fun σ => f σ * (1 + t * (sp u σ * sp v σ))) / (ex Λ w) fun σ => 1 + t * (sp u σ * sp v σ)) = …
  simp only [mul_add, mul_one, mul_left_comm _ t, lin_add, lin_const_mul, ex_const hw]

/-- The DLR equations, as spin-flip identities. -/
theorem ex_flip {T : Finset V} (hT : T ⊆ Λ) {r : Obs V} (h : ∀ σ, w (σ * minus T) = r σ * w σ)
    (f : Obs V) : ex Λ w (fun σ => f (σ * minus T)) = ex Λ w fun σ => f σ * r σ := by
  rw [ex_def, ex_def, ← avg_flip hT fun σ => f (σ * minus T) * w σ]
  --> ⊢ ((avg Λ) fun σ => f (σ * minus T * minus T) * w (σ * minus T)) / (avg Λ) w = ((avg Λ) fun σ => f σ * r σ * w σ) / (avg Λ) w
  simp only [h, mul_assoc, cfg_mul_self, mul_one]

theorem ex_comp {φ : V → W} (hφ : φ.Injective) {Λ' : Finset W} (h : ∀ x, φ x ∈ Λ' ↔ x ∈ Λ)
    (w f : Obs V) : ex Λ' (fun σ => w (σ ∘ φ)) (fun σ => f (σ ∘ φ)) = ex Λ w f := by
  rw [ex_def, ex_def, avg_comp hφ h, avg_comp hφ h fun σ => f σ * w σ]

theorem ex_eq_of_dependsOn {Λ' : Finset V} {s : Set V} (hw : DependsOn w s) (hf : DependsOn f s)
    (h : ∀ x ∈ s, x ∈ Λ ↔ x ∈ Λ') : ex Λ w f = ex Λ' w f := by
  rw [ex_def, ex_def, avg_eq_of_dependsOn hw h,
    avg_eq_of_dependsOn (fun _ _ e => congrArg₂ (· * ·) (hf e) (hw e)) h]

/-- With free boundary conditions, odd observables vanish. -/
theorem ex_odd (hw : Ferro w) (hwΛ : DependsOn w (Λ : Set V)) (hfΛ : DependsOn f (Λ : Set V))
    (hf : ∀ σ, f (-σ) = -f σ) : ex Λ w f = 0 := by
  have := avg_comp_neg (Λ := Λ) fun _ _ e => congrArg₂ (· * ·) (hfΛ e) (hwΛ e)
  --> this : ((avg Λ) fun σ => f (-σ) * w (-σ)) = (avg Λ) fun x => f x * w x
  simp only [hf, hw.even, neg_mul, lin_neg] at this
  --> this : (-(avg Λ) fun σ => f σ * w σ) = (avg Λ) fun x => f x * w x
  rw [ex_def, CharZero.neg_eq_self_iff.1 this, zero_div]

end Ex

end

end Ising

end

section -- Base.GKS


/-! Local observables, and the Griffiths and Ginibre inequalities on any finite ferromagnet. -/

namespace Ising

open Finset
open scoped symmDiff

noncomputable section

variable {V W ι : Type}

/-- `f` depends on finitely many spins. `fun_prop` proves this. -/
@[fun_prop] def Local (f : Cfg V → ℝ) : Prop := ∃ s : Finset V, DependsOn f (s : Set V)

section Local

variable {f g : Obs V}

theorem dependsOn_sp {x : V} {s : Set V} (h : x ∈ s) : DependsOn (sp x) s :=
  fun _ _ e => sp_eq_sp.2 (e x h)

theorem dependsOn_chi {A : Finset V} {s : Set V} (h : ∀ x ∈ A, x ∈ s) : DependsOn (chi A) s :=
  fun _ _ e => prod_congr rfl fun x hx => dependsOn_sp (h x hx) e

theorem dependsOn_mul {s : Set V} (hf : DependsOn f s) (hg : DependsOn g s) :
    DependsOn (fun σ => f σ * g σ) s := fun _ _ e => congrArg₂ (· * ·) (hf e) (hg e)

theorem dependsOn_edge (t : ℝ) {u v : V} {s : Set V} (hu : u ∈ s) (hv : v ∈ s) :
    DependsOn (edge t u v) s := fun _ _ e => by
  --> ⊢ edge t u v x✝¹ = edge t u v x✝
  simp only [edge, dependsOn_sp hu e, dependsOn_sp hv e]

theorem Local.map (hf : Local f) (F : ℝ → ℝ) : Local fun σ => F (f σ) :=
  hf.imp fun _ h _ _ e => congrArg F (h e)

theorem Local.map₂ (hf : Local f) (hg : Local g) (F : ℝ → ℝ → ℝ) : Local fun σ => F (f σ) (g σ) := by
  classical
  obtain ⟨s, hs⟩ := hf
  --> s : Finset V;  hs : DependsOn f ↑s
  obtain ⟨t, ht⟩ := hg
  --> t : Finset V;  ht : DependsOn g ↑t
  exact ⟨s ∪ t, fun _ _ e => congrArg₂ F (hs.mono (by simp) e) (ht.mono (by simp) e)⟩

@[fun_prop] theorem Local.const (c : ℝ) : Local fun _ : Cfg V => c := ⟨∅, fun _ _ _ => rfl⟩
@[fun_prop] theorem Local.sp (x : V) : Local fun σ => sp x σ := ⟨{x}, dependsOn_sp (by simp)⟩
@[fun_prop] theorem Local.chi (A : Finset V) : Local fun σ => chi A σ := ⟨A, dependsOn_chi fun _ h => h⟩
@[fun_prop] theorem Local.add (hf : Local f) (hg : Local g) : Local fun σ => f σ + g σ := hf.map₂ hg _
@[fun_prop] theorem Local.sub (hf : Local f) (hg : Local g) : Local fun σ => f σ - g σ := hf.map₂ hg _
@[fun_prop] theorem Local.mul (hf : Local f) (hg : Local g) : Local fun σ => f σ * g σ := hf.map₂ hg _
@[fun_prop] theorem Local.div (hf : Local f) (hg : Local g) : Local fun σ => f σ / g σ := hf.map₂ hg _
@[fun_prop] theorem Local.neg (hf : Local f) : Local fun σ => -f σ := hf.map _
@[fun_prop] theorem Local.inv (hf : Local f) : Local fun σ => (f σ)⁻¹ := hf.map _
@[fun_prop] theorem Local.abs (hf : Local f) : Local fun σ => |f σ| := hf.map _
@[fun_prop] theorem Local.pow (hf : Local f) (n : ℕ) : Local fun σ => f σ ^ n := hf.map (· ^ n)
@[fun_prop] theorem Local.exp (hf : Local f) : Local fun σ => Real.exp (f σ) := hf.map _
@[fun_prop] theorem Local.tanh (hf : Local f) : Local fun σ => Real.tanh (f σ) := hf.map _
@[fun_prop] theorem Local.cosh (hf : Local f) : Local fun σ => Real.cosh (f σ) := hf.map _
@[fun_prop] theorem Local.sinh (hf : Local f) : Local fun σ => Real.sinh (f σ) := hf.map _
@[fun_prop] theorem Local.pi_add (hf : Local f) (hg : Local g) : Local (f + g) := hf.add hg
@[fun_prop] theorem Local.pi_sub (hf : Local f) (hg : Local g) : Local (f - g) := hf.sub hg
@[fun_prop] theorem Local.pi_mul (hf : Local f) (hg : Local g) : Local (f * g) := hf.mul hg
@[fun_prop] theorem Local.pi_smul (hf : Local f) (c : ℝ) : Local (c • f) := hf.map (c * ·)

@[fun_prop] theorem Local.ite (p : Prop) [Decidable p] (hf : Local f) (hg : Local g) :
    Local fun σ => if p then f σ else g σ := by
  split <;> assumption

@[fun_prop] theorem Local.edge (t : ℝ) (u v : V) : Local fun σ => edge t u v σ := by
  unfold Ising.edge; /-> ⊢ Local fun σ => 1 + t * (Ising.sp u σ * Ising.sp v σ) -/ fun_prop

@[fun_prop] theorem Local.sum {s : Finset ι} {f : ι → Obs V} (h : ∀ i ∈ s, Local (f i)) :
    Local fun σ => ∑ i ∈ s, f i σ :=
  Finset.sum_fn s f ▸ sum_induction f Local (fun _ _ => .add) (.const 0) h

@[fun_prop] theorem Local.prod {s : Finset ι} {f : ι → Obs V} (h : ∀ i ∈ s, Local (f i)) :
    Local fun σ => ∏ i ∈ s, f i σ :=
  Finset.prod_fn s f ▸ prod_induction f Local (fun _ _ => .mul) (.const 1) h

/-- `fun_prop` doesn't know this lemma or the next two: put their conclusions in the context. -/
theorem Local.mul_right (hf : Local f) (τ : Cfg V) : Local fun σ => f (σ * τ) :=
  hf.imp fun _ h _ _ e => h fun x hx => by simp [e x hx]

theorem Local.comp_neg (hf : Local f) : Local fun σ => f (-σ) := by simpa using hf.mul_right (-1)

theorem Local.comp (hf : Local f) (φ : V → W) : Local fun σ : Cfg W => f (σ ∘ φ) := by
  classical
  obtain ⟨s, hs⟩ := hf
  --> s : Finset V;  hs : DependsOn f ↑s
  exact ⟨s.image φ, fun _ _ e => hs fun x hx => e _ (mem_image_of_mem φ hx)⟩

theorem PosPoly.local (hf : PosPoly f) : Local f := by induction hf <;> fun_prop

theorem Ferro.local (hf : Ferro f) : Local f := hf.posPoly.local

theorem obs_split [DecidableEq V] (f : Obs V) (x : V) (σ : Cfg V) :
    f σ = (1 + sp x σ) / 2 * f (Function.update σ x 1) +
      (1 - sp x σ) / 2 * f (Function.update σ x (-1)) := by
  conv_lhs => rw [← Function.update_eq_self x σ]
  --> ⊢ f (Function.update σ x (σ x)) = …
  rcases Int.units_eq_one_or (σ x) with h | h <;> simp [sp, h]

/-- Local observables are linear combinations of products of spins. -/
@[elab_as_elim]
theorem Local.induction {P : Obs V → Prop} (hf : Local f) (chi : ∀ A, P (Ising.chi A))
    (add : ∀ f g, P f → P g → P fun σ => f σ + g σ) (smul : ∀ c f, P f → P fun σ => c * f σ) : P f := by
  classical
  obtain ⟨s, hs⟩ := hf
  --> s : Finset V;  hs : DependsOn f ↑s
  suffices ∀ A, P fun σ => f σ * Ising.chi A σ by simpa using this ∅
  induction s using Finset.induction_on generalizing f with
  | empty =>
    --> hs : DependsOn f ↑∅
    intro A
    --> A : Finset V
    convert smul (f 1) _ (chi A) using 3
    --> x✝ : Cfg V  ⊢ f x✝ = f 1
    exact hs (by simp)
  | insert x s hx ih =>
    --> x : V;  hx : x ∉ s
    --> ih : ∀ {f : Cfg V → ℝ}, DependsOn f ↑s → ∀ (A : Finset V), P fun σ => f σ * Ising.chi A σ
    --> hs : DependsOn f ↑(insert x s)
    intro A
    --> A : Finset V
    have h (u : ℤˣ) := ih (f := fun σ => f (Function.update σ x u)) (by simpa [hx] using hs.update x u)
    --> h : ∀ (u : ℤˣ) (A : Finset V), P fun σ => f (Function.update σ x u) * Ising.chi A σ
    convert add _ _ (add _ _ (smul (1/2) _ (h 1 A)) (smul (1/2) _ (h (-1) A)))
      (add _ _ (smul (1/2) _ (h 1 (A ∆ {x}))) (smul (-1/2) _ (h (-1) (A ∆ {x})))) using 2 with σ
    --> σ : Cfg V
    --> ⊢ f σ * Ising.chi A σ = 1 / 2 * (f (Function.update σ x 1) * Ising.chi A σ) + 1 / 2 * (f (Function.update σ x (-1)) * Ising.chi A σ) + (1 / 2 * (f (Function.update σ x 1) * Ising.chi (A ∆ {x}) σ) + -1 / 2 * (f (Function.update σ x (-1)) * Ising.chi (A ∆ {x}) σ))
    rw [obs_split f x σ, chi_symmDiff, chi_singleton]
    --> ⊢ ((1 + Ising.sp x σ) / 2 * f (Function.update σ x 1) + (1 - Ising.sp x σ) / 2 * f (Function.update σ x (-1))) * Ising.chi A σ = … + (1 / 2 * (f (Function.update σ x 1) * (Ising.chi A σ * Ising.sp x σ)) + -1 / 2 * (f (Function.update σ x (-1)) * (Ising.chi A σ * Ising.sp x σ)))
    ring

theorem Local.bounded (hf : Local f) : ∃ c, ∀ σ, |f σ| ≤ c := by
  refine hf.induction (fun A => ⟨1, by simp⟩) ?_ ?_
  --> ⊢ ∀ (f g : Cfg V → ℝ), (∃ c, ∀ (σ : Cfg V), |f σ| ≤ c) → (∃ c, ∀ (σ : Cfg V), |g σ| ≤ c) → ∃ c, ∀ (σ : Cfg V), |(fun σ => f σ + g σ) σ| ≤ c
  · rintro f g ⟨a, ha⟩ ⟨b, hb⟩
    --> hf : Local f✝;  g : Cfg V → ℝ;  a : ℝ;  ha : ∀ (σ : Cfg V), |f σ| ≤ a;  b : ℝ
    --> hb : ∀ (σ : Cfg V), |g σ| ≤ b
    exact ⟨a + b, fun σ => (abs_add_le _ _).trans (add_le_add (ha σ) (hb σ))⟩
  --> ⊢ ∀ (c : ℝ) (f : Cfg V → ℝ), (∃ c, ∀ (σ : Cfg V), |f σ| ≤ c) → ∃ c_1, ∀ (σ : Cfg V), |(fun σ => c * f σ) σ| ≤ c_1
  · rintro c f ⟨a, ha⟩
    --> hf : Local f✝;  c a : ℝ;  ha : ∀ (σ : Cfg V), |f σ| ≤ a
    exact ⟨|c| * a, fun σ => by rw [abs_mul]; gcongr; /-> σ : Cfg V  ⊢ |f σ| ≤ a -/ exact ha σ⟩

theorem Local.exists_pos_le (hf : Local f) (h : ∀ σ, 0 < f σ) : ∃ c, 0 < c ∧ ∀ σ, c ≤ f σ := by
  obtain ⟨c, hc⟩ := hf.inv.bounded
  --> c : ℝ;  hc : ∀ (σ : Cfg V), |(f σ)⁻¹| ≤ c
  have (σ : Cfg V) : (f σ)⁻¹ ≤ c := (le_abs_self _).trans (hc σ)
  exact ⟨c⁻¹, inv_pos.2 ((inv_pos.2 (h 1)).trans_le (this 1)), fun σ => inv_le_of_inv_le₀ (h σ) (this σ)⟩

end Local

variable {Λ Λ' : Finset V} {f g w w' : Obs V}

/-- The doubled system, given the product `τ` of the two copies, is a ferromagnet. -/
theorem Ferro.double (hw : Ferro w) (τ : Cfg V) : Ferro fun σ => w σ * w (σ * τ) := by
  induction hw with
  --> c✝ : ℝ;  h : 0 < c✝  ⊢ Ferro fun σ => (fun x => c✝) σ * (fun x => c✝) (σ * τ)
  | const h => exact .const (mul_pos h h)
  | @edge t u v h0 h1 =>
    --> t : ℝ;  u v : V;  h0 : 0 ≤ t;  h1 : t < 1
    --> ⊢ Ferro fun σ => Ising.edge t u v σ * Ising.edge t u v (σ * τ)
    have h : sp u τ * sp v τ = 1 ∨ sp u τ * sp v τ = -1 := by
      rcases sp_cases u τ with h | h <;> rcases sp_cases v τ with h' | h' <;> simp [h, h']
    have e (σ : Cfg V) : Ising.edge t u v (σ * τ) = Ising.edge (t * (sp u τ * sp v τ)) u v σ := by
      simp only [Ising.edge, sp_mul]; /-> ⊢ 1 + t * (sp u σ * sp u τ * (sp v σ * sp v τ)) = 1 + t * (sp u τ * sp v τ) * (sp u σ * sp v σ) -/ ring
    rcases h with h | h <;> simp only [e, h, mul_one, mul_neg, edge_mul_edge_neg]
    --> h : sp u τ * sp v τ = 1  ⊢ Ferro fun σ => Ising.edge t u v σ * Ising.edge t u v σ
    · refine (Ferro.mul (.const (c := 1 + t ^ 2) (by positivity)) (.edge (t := 2 * t / (1 + t ^ 2)) u v
        (by positivity) (by rw [div_lt_one (by positivity)]; nlinarith))).congr fun σ => ?_
      --> σ : Cfg V
      --> ⊢ (1 + t ^ 2) * Ising.edge (2 * t / (1 + t ^ 2)) u v σ = Ising.edge t u v σ * Ising.edge t u v σ
      rcases sp_cases u σ with h | h <;> rcases sp_cases v σ with h' | h' <;>
        simp only [Ising.edge, h, h'] <;> field
    --> h : sp u τ * sp v τ = -1  ⊢ Ferro fun σ => 1 - t ^ 2
    · exact .const (by nlinarith)
  --> a✝¹ : Ferro w✝;  a✝ : Ferro w'✝;  h : Ferro fun σ => w✝ σ * w✝ (σ * τ)
  --> h' : Ferro fun σ => w'✝ σ * w'✝ (σ * τ)
  --> ⊢ Ferro fun σ => (fun σ => w✝ σ * w'✝ σ) σ * (fun σ => w✝ σ * w'✝ σ) (σ * τ)
  | mul _ _ h h' => exact (h.mul h').congr fun σ => by ring

theorem PosPoly.double (hf : PosPoly f) (τ : Cfg V) :
    (PosPoly fun σ => f σ + f (σ * τ)) ∧ PosPoly fun σ => f σ - f (σ * τ) := by
  have half : PosPoly fun _ : Cfg V => 1 / 2 := .const (by norm_num)
  --> half : PosPoly fun x => 1 / 2
  induction hf with
  --> c✝ : ℝ;  h : 0 ≤ c✝
  --> ⊢ (PosPoly fun σ => (fun x => c✝) σ + (fun x => c✝) (σ * τ)) ∧ PosPoly fun σ => (fun x => c✝) σ - (fun x => c✝) (σ * τ)
  | const h => exact ⟨.const (by linarith), .const (by linarith)⟩
  | sp x =>
    --> x : V
    --> ⊢ (PosPoly fun σ => Ising.sp x σ + Ising.sp x (σ * τ)) ∧ PosPoly fun σ => Ising.sp x σ - Ising.sp x (σ * τ)
    have := abs_le.1 (abs_sp x τ).le
    --> this : -1 ≤ Ising.sp x τ ∧ Ising.sp x τ ≤ 1
    exact ⟨(PosPoly.mul (.const (c := 1 + Ising.sp x τ) (by linarith)) (.sp x)).congr
        fun σ => by rw [sp_mul]; /-> σ : Cfg V  ⊢ (1 + Ising.sp x τ) * Ising.sp x σ = Ising.sp x σ + Ising.sp x σ * Ising.sp x τ -/ ring,
      (PosPoly.mul (.const (c := 1 - Ising.sp x τ) (by linarith)) (.sp x)).congr
        fun σ => by rw [sp_mul]; /-> σ : Cfg V  ⊢ (1 - Ising.sp x τ) * Ising.sp x σ = Ising.sp x σ - Ising.sp x σ * Ising.sp x τ -/ ring⟩
  --> a✝¹ : PosPoly f✝;  a✝ : PosPoly g✝
  --> h : (PosPoly fun σ => f✝ σ + f✝ (σ * τ)) ∧ PosPoly fun σ => f✝ σ - f✝ (σ * τ)
  --> h' : (PosPoly fun σ => g✝ σ + g✝ (σ * τ)) ∧ PosPoly fun σ => g✝ σ - g✝ (σ * τ)
  --> ⊢ (PosPoly fun σ => (fun σ => f✝ σ + g✝ σ) σ + (fun σ => f✝ σ + g✝ σ) (σ * τ)) ∧ PosPoly fun σ => (fun σ => f✝ σ + g✝ σ) σ - (fun σ => f✝ σ + g✝ σ) (σ * τ)
  | add _ _ h h' => exact ⟨(h.1.add h'.1).congr fun σ => by ring, (h.2.add h'.2).congr fun σ => by ring⟩
  | mul _ _ h h' =>
    --> a✝¹ : PosPoly f✝;  a✝ : PosPoly g✝
    --> h : (PosPoly fun σ => f✝ σ + f✝ (σ * τ)) ∧ PosPoly fun σ => f✝ σ - f✝ (σ * τ)
    --> h' : (PosPoly fun σ => g✝ σ + g✝ (σ * τ)) ∧ PosPoly fun σ => g✝ σ - g✝ (σ * τ)
    --> ⊢ (PosPoly fun σ => (fun σ => f✝ σ * g✝ σ) σ + (fun σ => f✝ σ * g✝ σ) (σ * τ)) ∧ PosPoly fun σ => (fun σ => f✝ σ * g✝ σ) σ - (fun σ => f✝ σ * g✝ σ) (σ * τ)
    exact ⟨(half.mul ((h.1.mul h'.1).add (h.2.mul h'.2))).congr fun σ => by ring,
      (half.mul ((h.1.mul h'.2).add (h.2.mul h'.1))).congr fun σ => by ring⟩

variable [DecidableEq V]

theorem PosPoly.lin_nonneg (hf : PosPoly f) (L : Obs V →ₗ[ℝ] ℝ) (hL : ∀ A, 0 ≤ L (Ising.chi A)) :
    0 ≤ L f := by
  induction hf generalizing L with
  --> c✝ : ℝ;  h : 0 ≤ c✝  ⊢ 0 ≤ L fun x => c✝
  | const h => simpa [← lin_const_mul] using mul_nonneg h (hL ∅)
  --> x : V  ⊢ 0 ≤ L (Ising.sp x)
  | sp x => simpa using hL {x}
  --> a✝¹ : PosPoly f✝;  a✝ : PosPoly g✝
  --> h : ∀ (L : (Cfg V → ℝ) →ₗ[ℝ] ℝ), (∀ (A : Finset V), 0 ≤ L (Ising.chi A)) → 0 ≤ L f✝
  --> h' : ∀ (L : (Cfg V → ℝ) →ₗ[ℝ] ℝ), (∀ (A : Finset V), 0 ≤ L (Ising.chi A)) → 0 ≤ L g✝
  --> ⊢ 0 ≤ L fun σ => f✝ σ + g✝ σ
  | add _ _ h h' => rw [lin_add]; /-> ⊢ 0 ≤ L f✝ + L g✝ -/ exact add_nonneg (h L hL) (h' L hL)
  | @mul f g _ _ h h' =>
    --> g : Cfg V → ℝ;  a✝ : PosPoly g
    --> h : ∀ (L : (Cfg V → ℝ) →ₗ[ℝ] ℝ), (∀ (A : Finset V), 0 ≤ L (Ising.chi A)) → 0 ≤ L f
    --> h' : ∀ (L : (Cfg V → ℝ) →ₗ[ℝ] ℝ), (∀ (A : Finset V), 0 ≤ L (Ising.chi A)) → 0 ≤ L g
    --> ⊢ 0 ≤ L fun σ => f σ * g σ
    exact h (L ∘ₗ .mulRight ℝ g) fun A => h' (L ∘ₗ .mulLeft ℝ (Ising.chi A)) fun B =>
      (hL (A ∆ B)).trans_eq (lin_congr L (chi_symmDiff A B))

theorem PosPoly.avg_nonneg (hf : PosPoly f) : 0 ≤ avg Λ f := hf.lin_nonneg _ fun A => by
  --> ⊢ 0 ≤ (avg Λ) (Ising.chi A)
  rw [← union_self Λ, avg_union]
  --> ⊢ 0 ≤ (avg Λ) fun σ => (avg Λ) fun τ => Ising.chi A (σ * τ)
  simp only [chi_mul, lin_const_mul, lin_mul_const, mul_self_nonneg]

/-- Griffiths' first inequality. -/
theorem gks1 (hw : Ferro w) (hf : PosPoly f) : 0 ≤ ex Λ w f :=
  div_nonneg (hf.mul hw.posPoly).avg_nonneg hw.posPoly.avg_nonneg

/-- Ginibre's inequality. `PosPoly.double` shows that `hF` holds for sums of products of `f σ ± f σ'`. -/
theorem ginibre (hw : Ferro w) (F : Cfg V → Obs V) (hF : ∀ τ, PosPoly fun σ => F σ (σ * τ)) :
    0 ≤ ex Λ w fun σ => ex Λ w fun σ' => F σ σ' := by
  simp only [ex_def, lin_div_const]
  --> ⊢ 0 ≤ ((avg Λ) fun σ => ((avg Λ) fun σ_1 => F σ σ_1 * w σ_1) * w σ) / (avg Λ) w / (avg Λ) w
  refine div_nonneg (div_nonneg ?_ hw.posPoly.avg_nonneg) hw.posPoly.avg_nonneg
  --> ⊢ 0 ≤ (avg Λ) fun σ => ((avg Λ) fun σ_1 => F σ σ_1 * w σ_1) * w σ
  rw [avg_congr_on (g := fun σ => avg Λ fun τ => F σ (σ * τ) * (w σ * w (σ * τ))), avg_comm]
  --> ⊢ 0 ≤ (avg Λ) fun τ => (avg Λ) fun σ => F σ (σ * τ) * (w σ * w (σ * τ))
  · exact avg_nonneg fun τ => ((hF τ).mul (hw.double τ).posPoly).avg_nonneg
  --> ⊢ ∀ (σ : Cfg V), (∀ x ∉ Λ, σ x = 1) → … = (avg Λ) fun τ => F σ (σ * τ) * (w σ * w (σ * τ))
  · intro σ hσ
    --> σ : Cfg V;  hσ : ∀ x ∉ Λ, σ x = 1
    rw [← lin_mul_const, ← avg_mul_right hσ]
    --> ⊢ ((avg Λ) fun σ_1 => F σ (σ_1 * σ) * w (σ_1 * σ) * w σ) = (avg Λ) fun τ => F σ (σ * τ) * (w σ * w (σ * τ))
    exact lin_congr _ fun τ => by rw [mul_comm τ]; /-> τ : Cfg V  ⊢ F σ (σ * τ) * w (σ * τ) * w σ = F σ (σ * τ) * (w σ * w (σ * τ)) -/ ring

/-- Griffiths' second inequality. -/
theorem gks2 (hw : Ferro w) (hf : PosPoly f) (hg : PosPoly g) :
    ex Λ w f * ex Λ w g ≤ ex Λ w fun σ => f σ * g σ := by
  have := ginibre (Λ := Λ) hw (fun σ σ' => f σ * (g σ - g σ')) fun τ => hf.mul (hg.double τ).2
  --> this : 0 ≤ (ex Λ w) fun σ => (ex Λ w) fun σ' => f σ * (g σ - g σ')
  simpa only [mul_sub, lin_sub, ex_const hw.pos, lin_const_mul, lin_mul_const, sub_nonneg] using this

/-- Adding bonds increases correlations. -/
theorem ex_le_mul (hw : Ferro w) (hw' : Ferro w') (hf : PosPoly f) :
    ex Λ w f ≤ ex Λ (fun σ => w σ * w' σ) f := by
  rw [ex_mul_weight hw.pos, le_div_iff₀ (ex_pos hw.pos hw'.pos)]
  --> ⊢ (ex Λ w) f * (ex Λ w) w' ≤ (ex Λ w) fun σ => f σ * w' σ
  exact gks2 hw hf hw'.posPoly

omit [DecidableEq V] in
theorem exists_edge_mul {s t : ℝ} (h0 : 0 ≤ s) (h : s ≤ t) (h1 : t < 1) (u v : V) :
    ∃ w, Ferro w ∧ ∀ σ, edge t u v σ = edge s u v σ * w σ := by
  have h2 : 0 < 1 - t * s := by nlinarith
  have h3 : 0 < 1 - s ^ 2 := by nlinarith
  refine ⟨_, .mul (.const (div_pos h2 h3)) (.edge u v (div_nonneg (sub_nonneg.2 h) h2.le)
    (by rw [div_lt_one h2]; nlinarith)), fun σ => ?_⟩
  --> σ : Cfg V
  --> ⊢ edge t u v σ = edge s u v σ * ((1 - t * s) / (1 - s ^ 2) * edge ((t - s) / (1 - t * s)) u v σ)
  rcases sp_cases u σ with h | h <;> rcases sp_cases v σ with h' | h' <;>
    simp only [edge, h, h'] <;> field

/-- Monotonicity in the couplings, on the graph whose bond `e` joins `u e` and `v e`. -/
theorem ex_prod_mono {E E' : Finset ι} {t t' : ι → ℝ} (u v : ι → V) (hE : E ⊆ E')
    (ht : ∀ e ∈ E, 0 ≤ t e ∧ t e ≤ t' e) (ht' : ∀ e ∈ E', 0 ≤ t' e ∧ t' e < 1) (hf : PosPoly f) :
    ex Λ (fun σ => ∏ e ∈ E, edge (t e) (u e) (v e) σ) f ≤
      ex Λ (fun σ => ∏ e ∈ E', edge (t' e) (u e) (v e) σ) f := by
  classical
  choose! w hw e using fun e (he : e ∈ E) =>
    exists_edge_mul (ht e he).1 (ht e he).2 (ht' e (hE he)).2 (u e) (v e)
  --> w : ι → Cfg V → ℝ;  hw : ∀ e ∈ E, Ferro (w e)
  --> e : ∀ e ∈ E, ∀ (σ : Cfg V), edge (t' e) (u e) (v e) σ = edge (t e) (u e) (v e) σ * w e σ
  refine (ex_le_mul (.prod fun e he => .edge _ _ (ht e he).1 ((ht e he).2.trans_lt (ht' e (hE he)).2))
    (.mul (.prod hw) (.prod (s := E' \ E) fun e he => .edge (u e) (v e) (ht' e (sdiff_subset he)).1
      (ht' e (sdiff_subset he)).2)) hf).trans_eq ?_
  --> ⊢ (ex Λ fun σ => (∏ i ∈ E, edge (t i) (u i) (v i) σ) * ((∏ i ∈ E, w i σ) * ∏ i ∈ E' \ E, edge (t' i) (u i) (v i) σ)) f = …
  congr 2
  --> ⊢ (fun σ => …) = …
  ext σ
  --> σ : Cfg V  ⊢ … = ∏ e ∈ E', edge (t' e) (u e) (v e) σ
  rw [← prod_sdiff hE, prod_congr rfl fun i hi => e i hi σ, prod_mul_distrib]
  --> ⊢ … = (∏ x ∈ E' \ E, edge (t' x) (u x) (v x) σ) * ((∏ x ∈ E, edge (t x) (u x) (v x) σ) * ∏ x ∈ E, w x σ)
  ring

/-- Freezing a spin is conditioning on it. -/
theorem ex_freeze {x : V} (hx : x ∉ Λ) (hw : ∀ σ, 0 < w σ) (f : Obs V) :
    ex Λ w f * (1 + ex (insert x Λ) w (sp x)) = ex (insert x Λ) w fun σ => f σ * (1 + sp x σ) := by
  have key (g : Obs V) : ex (insert x Λ) w (fun σ => g σ * (1 + sp x σ)) =
      avg Λ (fun σ => g σ * w σ) / avg (insert x Λ) w := by
    rw [ex_def, avg_insert]
    --> ⊢ ((avg Λ) fun σ => (g σ * (1 + sp x σ) * w σ + g (σ * minus {x}) * (1 + sp x (σ * minus {x})) * w (σ * minus {x})) / 2) / (avg (insert x Λ)) w = …
    congr 1
    --> ⊢ … = (avg Λ) fun σ => g σ * w σ
    refine avg_congr_on fun σ hσ => ?_
    --> σ : Cfg V;  hσ : ∀ x ∉ Λ, σ x = 1  ⊢ … = g σ * w σ
    simp [sp, minus, hσ x hx]
    --> ⊢ g σ * (1 + 1) * w σ / 2 = g σ * w σ
    ring
  have := key fun _ => 1
  --> this : ((ex (insert x Λ) w) fun σ => 1 * (1 + sp x σ)) = ((avg Λ) fun σ => 1 * w σ) / (avg (insert x Λ)) w
  simp only [one_mul, lin_add, ex_const hw] at this
  --> this : 1 + (ex (insert x Λ) w) (sp x) = ((avg Λ) fun σ => w σ) / (avg (insert x Λ)) w
  rw [this, key, ex_def, div_mul_div_cancel₀ (avg_pos hw).ne']

/-- Freezing spins increases correlations. -/
theorem ex_anti (hw : Ferro w) (hf : PosPoly f) (h : Λ ⊆ Λ') : ex Λ' w f ≤ ex Λ w f := by
  refine (antitone_iff_forall_insert_le (f := fun Λ => ex Λ w f)).2 (fun Λ x hx => ?_) h
  --> h : Λ✝ ⊆ Λ';  x : V;  hx : x ∉ Λ  ⊢ (ex (insert x Λ) w) f ≤ (ex Λ w) f
  have := gks2 (Λ := insert x Λ) hw hf (.add (.const zero_le_one) (.sp x))
  --> this : ((ex (insert x Λ) w) f * (ex (insert x Λ) w) fun σ => 1 + sp x σ) ≤ (ex (insert x Λ) w) fun σ => f σ * (1 + sp x σ)
  rw [← ex_freeze hx hw.pos, lin_add, ex_const hw.pos] at this
  --> this : (ex (insert x Λ) w) f * (1 + (ex (insert x Λ) w) (sp x)) ≤ (ex Λ w) f * (1 + (ex (insert x Λ) w) (sp x))
  exact le_of_mul_le_mul_right this (by linarith [gks1 (Λ := insert x Λ) hw (.sp x)])

end

end Ising

end

section -- Base.Lattice


/-! The free and plus states on ℤ³ with any bond weights `t = tanh K`. A deleted bond has `t = 0`. -/

namespace Ising

open Finset Filter Topology Problem

noncomputable section

abbrev Bond := Site × Fin 3

/-- The bond `e` joins `e.1` and `tgt e`. -/
def tgt (e : Bond) : Site := e.1 + Pi.single e.2 1

def Adm (t : Bond → ℝ) : Prop := ∀ e, 0 ≤ t e ∧ t e < 1

/-- The bond weights of the problem. -/
def tb (β : ℝ) (e : Bond) : ℝ := Real.tanh (β * coupling e.2)

/-- The weight of the bonds in `E`. -/
def bw (t : Bond → ℝ) (E : Finset Bond) : Obs Site := fun σ => ∏ e ∈ E, edge (t e) e.1 (tgt e) σ

/-- Deletes the bonds in `D`. -/
def cut (D : Finset Bond) (t : Bond → ℝ) (e : Bond) : ℝ := if e ∈ D then 0 else t e

/-- The bonds with both ends in `Λ`. -/
def inside (Λ : Finset Site) : Finset Bond := {e ∈ Λ ×ˢ univ | tgt e ∈ Λ}

/-- The bonds with an end in `Λ`. -/
def touch (Λ : Finset Site) : Finset Bond :=
  Λ ×ˢ univ ∪ (Λ ×ˢ univ).image fun e : Bond => (e.1 - Pi.single e.2 1, e.2)

/-- The boundary condition `b` is `true` for plus and `false` for free. -/
def bonds (b : Bool) (Λ : Finset Site) : Finset Bond := bif b then touch Λ else inside Λ

def finEx (b : Bool) (t : Bond → ℝ) (Λ : Finset Site) : Obs Site →ₗ[ℝ] ℝ := ex Λ (bw t (bonds b Λ))

def freeEx (t : Bond → ℝ) (Λ : Finset Site) : Obs Site →ₗ[ℝ] ℝ := ex Λ (bw t (inside Λ))

def plusEx (t : Bond → ℝ) (Λ : Finset Site) : Obs Site →ₗ[ℝ] ℝ := ex Λ (bw t (touch Λ))

theorem exists_limit {ι M : Type} [AddCommGroup M] [Module ℝ M] (l : Filter ι) [l.NeBot]
    (L : ι → M →ₗ[ℝ] ℝ) : ∃ L' : M →ₗ[ℝ] ℝ, ∀ f a, Tendsto (fun i => L i f) l (𝓝 a) → L' f = a := by
  let p : Submodule ℝ M :=
    { carrier := {f | ∃ a, Tendsto (fun i => L i f) l (𝓝 a)}
      add_mem' := fun ⟨a, ha⟩ ⟨b, hb⟩ => ⟨a + b, by simpa using ha.add hb⟩
      zero_mem' := ⟨0, by simp⟩
      smul_mem' := fun c _ ⟨a, ha⟩ => ⟨c * a, by simpa using ha.const_mul c⟩ }
  choose g hg using fun f : p => f.2
  --> g : ↥p → ℝ;  hg : ∀ (f : ↥p), Tendsto (fun i => (L i) ↑f) l (𝓝 (g f))
  obtain ⟨L', h⟩ := LinearMap.exists_extend (p := p)
    { toFun := g
      map_add' := fun f f' => tendsto_nhds_unique (hg _) (by simpa using (hg f).add (hg f'))
      map_smul' := fun c f => tendsto_nhds_unique (hg _) (by simpa using (hg f).const_mul c) }
  --> L' : M →ₗ[ℝ] ℝ;  h : L' ∘ₗ p.subtype = { toFun := g, map_add' := ⋯, map_smul' := ⋯ }
  exact ⟨L', fun f a ha => congr($h ⟨f, a, ha⟩).trans (tendsto_nhds_unique (hg _) ha)⟩

/-- The infinite-volume state. It is linear on all observables, but meaningful only on local ones. -/
@[irreducible] def Lim (b : Bool) (t : Bond → ℝ) : Obs Site →ₗ[ℝ] ℝ :=
  (exists_limit atTop (finEx b t)).choose

abbrev Free := Lim false

abbrev Plus := Lim true

variable {b : Bool} {t t' : Bond → ℝ} {Λ Λ' : Finset Site} {D E E' : Finset Bond} {e : Bond}
  {f g : Obs Site} {β β' : ℝ}

@[simp] theorem mem_inside : e ∈ inside Λ ↔ e.1 ∈ Λ ∧ tgt e ∈ Λ := by simp [inside]

@[simp] theorem mem_touch : e ∈ touch Λ ↔ e.1 ∈ Λ ∨ tgt e ∈ Λ := by
  simp [touch, Prod.ext_iff, sub_eq_iff_eq_add, tgt]

theorem tgt_ne (e : Bond) : tgt e ≠ e.1 := by simp [tgt]

theorem inside_subset_bonds (h : Λ ⊆ Λ') : inside Λ ⊆ bonds b Λ' := fun e he => by
  --> ⊢ e ∈ bonds b Λ'
  rw [mem_inside] at he
  --> he : e.1 ∈ Λ ∧ tgt e ∈ Λ
  cases b <;> simp [bonds, h he.1, h he.2]

theorem exists_subset_inside (D : Finset Bond) : ∃ Λ, D ⊆ inside Λ :=
  ⟨D.image Prod.fst ∪ D.image tgt, fun _ h => mem_inside.2
    ⟨mem_union_left _ (mem_image_of_mem _ h), mem_union_right _ (mem_image_of_mem _ h)⟩⟩

theorem eventually_subset_bonds (b : Bool) (D : Finset Bond) : ∀ᶠ Λ in atTop, D ⊆ bonds b Λ :=
  eventually_atTop.2 <| (exists_subset_inside D).imp fun _ h _ h' => h.trans (inside_subset_bonds h')

theorem coupling_pos (i : Fin 3) : 0 < coupling i := by fin_cases i <;> simp [coupling]

theorem adm_tb (hβ : 0 ≤ β) : Adm (tb β) := fun _ =>
  ⟨tanh_nonneg (mul_nonneg hβ (coupling_pos _).le), Real.tanh_lt_one _⟩

theorem tb_mono (h : β ≤ β') (e : Bond) : tb β e ≤ tb β' e :=
  tanh_mono (mul_le_mul_of_nonneg_right h (coupling_pos _).le)

theorem Adm.cut (ht : Adm t) (D : Finset Bond) : Adm (cut D t) := fun e => by
  --> ⊢ 0 ≤ Ising.cut D t e ∧ Ising.cut D t e < 1
  unfold Ising.cut; /-> ⊢ (0 ≤ if e ∈ D then 0 else t e) ∧ (if e ∈ D then 0 else t e) < 1 -/ split <;> simp [ht e]

theorem Adm.ferro (ht : Adm t) (E : Finset Bond) : Ferro (bw t E) :=
  .prod fun e _ => .edge _ _ (ht e).1 (ht e).2

@[fun_prop] theorem Local.bw (t : Bond → ℝ) (E : Finset Bond) : Local fun σ => bw t E σ := by
  unfold Ising.bw; /-> ⊢ Local fun σ => ∏ e ∈ E, Ising.edge (t e) e.1 (tgt e) σ -/ fun_prop

theorem dependsOn_bw (t : Bond → ℝ) {s : Set Site} (h : ∀ e ∈ E, e.1 ∈ s ∧ tgt e ∈ s) :
    DependsOn (bw t E) s :=
  fun _ _ eq => prod_congr rfl fun e he => dependsOn_edge _ (h e he).1 (h e he).2 eq

theorem bw_cut (t : Bond → ℝ) (D E : Finset Bond) : bw (cut D t) E = bw t (E \ D) := by
  ext σ
  --> σ : Cfg Site  ⊢ bw (cut D t) E σ = bw t (E \ D) σ
  rw [bw, bw, sdiff_eq_filter, prod_filter]
  --> ⊢ ∏ e ∈ E, edge (cut D t e) e.1 (tgt e) σ = ∏ a ∈ E, if a ∉ D then edge (t a) a.1 (tgt a) σ else 1
  exact prod_congr rfl fun e _ => by by_cases h : e ∈ D <;> simp [cut, h]

theorem bw_sdiff (t : Bond → ℝ) (h : D ⊆ E) : bw t E = fun σ => bw t (E \ D) σ * bw t D σ :=
  funext fun _ => (prod_sdiff h).symm

theorem dependsOn_bw_sdiff (t : Bond → ℝ) (E : Finset Bond) (Λ : Finset Site) :
    DependsOn (bw t (E \ touch Λ)) {x | x ∉ Λ} :=
  dependsOn_bw t fun e he => by simpa using (mem_sdiff.1 he).2

theorem ex_eq_plusEx (ht : Adm t) (h : touch Λ ⊆ E) : ex Λ (bw t E) = plusEx t Λ :=
  ex_congr_weight ((ht.ferro (E \ touch Λ)).pos 1).ne' fun σ hσ => by
    --> ⊢ bw t E σ = bw t (E \ touch Λ) 1 * bw t (touch Λ) σ
    rw [bw_sdiff t h, ← dependsOn_bw_sdiff t E Λ (y := 1) hσ]

theorem ex_bw_mono (ht : Adm t) (ht' : Adm t') (h : ∀ e ∈ E, t e ≤ t' e) (hE : E ⊆ E')
    (hf : PosPoly f) : ex Λ (bw t E) f ≤ ex Λ (bw t' E') f :=
  ex_prod_mono Prod.fst tgt hE (fun e he => ⟨(ht e).1, h e he⟩) (fun e _ => ht' e) hf

theorem ex_le_plusEx (ht : Adm t) (hf : PosPoly f) (h : Λ ⊆ Λ') (E : Finset Bond) :
    ex Λ' (bw t E) f ≤ plusEx t Λ f := by
  rw [← ex_eq_plusEx ht (subset_union_right (s₁ := E))]
  --> ⊢ (ex Λ' (bw t E)) f ≤ (ex Λ (bw t (E ∪ touch Λ))) f
  exact (ex_anti (ht.ferro E) hf h).trans (ex_bw_mono ht ht (fun _ _ => le_rfl) subset_union_left hf)

theorem freeEx_le_finEx (ht : Adm t) (hf : PosPoly f) (hΛ : DependsOn f (Λ : Set Site)) (h : Λ ⊆ Λ') :
    freeEx t Λ f ≤ finEx b t Λ' f :=
  (ex_eq_of_dependsOn (dependsOn_bw t fun _ => mem_inside.1) hΛ fun _ hx => iff_of_true hx (h hx)).trans_le
    (ex_bw_mono ht ht (fun _ _ => le_rfl) (inside_subset_bonds h) hf)

/-- Every identity or inequality for finite ferromagnets passes to the limit through this. -/
theorem tendsto_lim (b : Bool) (ht : Adm t) (hf : Local f) :
    Tendsto (fun Λ => finEx b t Λ f) atTop (𝓝 (Lim b t f)) := by
  suffices ∃ a, Tendsto (fun Λ => finEx b t Λ f) atTop (𝓝 a) by
    --> this : ∃ a, Tendsto (fun Λ => (finEx b t Λ) f) atTop (𝓝 a)
    obtain ⟨a, ha⟩ := this
    --> a : ℝ;  ha : Tendsto (fun Λ => (finEx b t Λ) f) atTop (𝓝 a)
    rwa [Lim, (exists_limit atTop (finEx b t)).choose_spec f a ha]
  refine hf.induction (fun A => ?_) (fun f g ⟨_, h⟩ ⟨_, h'⟩ => ⟨_, by simpa only [lin_add] using h.add h'⟩)
    fun c f ⟨_, h⟩ => ⟨_, by simpa only [lin_const_mul] using h.const_mul c⟩
  --> A : Finset Site  ⊢ ∃ a, Tendsto (fun Λ => (finEx b t Λ) (chi A)) atTop (𝓝 a)
  cases b
  --> ⊢ ∃ a, Tendsto (fun Λ => (finEx false t Λ) (chi A)) atTop (𝓝 a)
  · refine ⟨_, (tendsto_atTop_ciSup (f := fun Λ => finEx false t (Λ ∪ A) (chi A)) (fun Λ Λ' h => ?_)
      ⟨1, ?_⟩).congr' ?_⟩
    --> Λ Λ' : Finset Site;  h : Λ ⊆ Λ'
    --> ⊢ (fun Λ => (finEx false t (Λ ∪ A)) (chi A)) Λ ≤ (fun Λ => (finEx false t (Λ ∪ A)) (chi A)) Λ'
    · exact freeEx_le_finEx ht (.chi A) (dependsOn_chi fun x hx => by simp [hx]) (union_subset_union_left h)
    --> ⊢ 1 ∈ upperBounds (Set.range fun Λ => (finEx false t (Λ ∪ A)) (chi A))
    · rintro _ ⟨Λ, rfl⟩
      --> Λ : Finset Site  ⊢ (fun Λ => (finEx false t (Λ ∪ A)) (chi A)) Λ ≤ 1
      exact le_of_abs_le (abs_ex_le (ht.ferro _).pos (by simp))
    --> ⊢ (fun Λ => (finEx false t (Λ ∪ A)) (chi A)) =ᶠ[atTop] fun Λ => (finEx false t Λ) (chi A)
    · filter_upwards [eventually_ge_atTop A] with Λ h
      --> Λ : Finset Site;  h : A ⊆ Λ  ⊢ (finEx false t (Λ ∪ A)) (chi A) = (finEx false t Λ) (chi A)
      rw [union_eq_left.2 h]
  --> ⊢ ∃ a, Tendsto (fun Λ => (finEx true t Λ) (chi A)) atTop (𝓝 a)
  · refine ⟨_, tendsto_atTop_ciInf (fun Λ Λ' h => ex_le_plusEx ht (.chi A) h _) ⟨0, ?_⟩⟩
    --> ⊢ 0 ∈ lowerBounds (Set.range fun Λ => (finEx true t Λ) (chi A))
    rintro _ ⟨Λ, rfl⟩
    --> Λ : Finset Site  ⊢ 0 ≤ (fun Λ => (finEx true t Λ) (chi A)) Λ
    exact gks1 (ht.ferro _) (.chi A)

theorem tendsto_free (ht : Adm t) (hf : Local f) :
    Tendsto (fun Λ => freeEx t Λ f) atTop (𝓝 (Free t f)) := tendsto_lim false ht hf

theorem tendsto_plus (ht : Adm t) (hf : Local f) :
    Tendsto (fun Λ => plusEx t Λ f) atTop (𝓝 (Plus t f)) := tendsto_lim true ht hf

theorem lim_const (ht : Adm t) (c : ℝ) : Lim b t (fun _ => c) = c :=
  tendsto_nhds_unique (tendsto_lim b ht (.const c))
    (tendsto_const_nhds.congr fun _ => (ex_const (ht.ferro _).pos c).symm)

theorem lim_mono (ht : Adm t) (hf : Local f) (hg : Local g) (h : ∀ σ, f σ ≤ g σ) :
    Lim b t f ≤ Lim b t g :=
  le_of_tendsto_of_tendsto' (tendsto_lim b ht hf) (tendsto_lim b ht hg) fun _ => ex_mono (ht.ferro _).pos h

theorem lim_nonneg (ht : Adm t) (hf : Local f) (h : ∀ σ, 0 ≤ f σ) : 0 ≤ Lim b t f := by
  simpa using lim_mono (b := b) ht (.const 0) hf h

theorem lim_pos (ht : Adm t) (hf : Local f) (h : ∀ σ, 0 < f σ) : 0 < Lim b t f := by
  obtain ⟨c, h0, hc⟩ := hf.exists_pos_le h
  --> c : ℝ;  h0 : 0 < c;  hc : ∀ (σ : Cfg Site), c ≤ f σ
  exact h0.trans_le ((lim_const ht c).ge.trans (lim_mono ht (.const c) hf hc))

theorem abs_lim_le (ht : Adm t) (hf : Local f) {c : ℝ} (h : ∀ σ, |f σ| ≤ c) : |Lim b t f| ≤ c :=
  le_of_tendsto' (tendsto_lim b ht hf).abs fun _ => abs_ex_le (ht.ferro _).pos h

theorem lim_gks1 (ht : Adm t) (hf : PosPoly f) : 0 ≤ Lim b t f :=
  ge_of_tendsto' (tendsto_lim b ht hf.local) fun _ => gks1 (ht.ferro _) hf

theorem lim_gks2 (ht : Adm t) (hf : PosPoly f) (hg : PosPoly g) :
    Lim b t f * Lim b t g ≤ Lim b t fun σ => f σ * g σ :=
  le_of_tendsto_of_tendsto' ((tendsto_lim b ht hf.local).mul (tendsto_lim b ht hg.local))
    (tendsto_lim b ht (hf.mul hg).local) fun _ => gks2 (ht.ferro _) hf hg

/-- Monotonicity in the couplings. -/
theorem lim_le_lim (ht : Adm t) (ht' : Adm t') (h : ∀ e, t e ≤ t' e) (hf : PosPoly f) :
    Lim b t f ≤ Lim b t' f :=
  le_of_tendsto_of_tendsto' (tendsto_lim b ht hf.local) (tendsto_lim b ht' hf.local) fun _ =>
    ex_bw_mono ht ht' (fun e _ => h e) subset_rfl hf

theorem lim_le_plusEx (ht : Adm t) (hf : PosPoly f) (Λ : Finset Site) : Lim b t f ≤ plusEx t Λ f :=
  le_of_tendsto (tendsto_lim b ht hf.local) (eventually_atTop.2 ⟨Λ, fun _ h => ex_le_plusEx ht hf h _⟩)

theorem freeEx_le_lim (ht : Adm t) (hf : PosPoly f) (hΛ : DependsOn f (Λ : Set Site)) :
    freeEx t Λ f ≤ Lim b t f :=
  ge_of_tendsto (tendsto_lim b ht hf.local) (eventually_atTop.2 ⟨Λ, fun _ => freeEx_le_finEx ht hf hΛ⟩)

theorem lim_le_plus (ht : Adm t) (hf : PosPoly f) : Lim b t f ≤ Plus t f :=
  ge_of_tendsto' (tendsto_plus ht hf.local) (lim_le_plusEx ht hf)

/-! ### Deleting bonds and flipping spins -/

/-- The state in terms of the state without the bonds `D`. -/
theorem lim_cut (ht : Adm t) (D : Finset Bond) (hf : Local f) :
    Lim b t f = Lim b (cut D t) (fun σ => f σ * bw t D σ) / Lim b (cut D t) (bw t D) := by
  refine tendsto_nhds_unique_of_eventuallyEq (tendsto_lim b ht hf)
    ((tendsto_lim b (ht.cut D) (hf.mul (.bw t D))).div (tendsto_lim b (ht.cut D) (.bw t D))
      (lim_pos (ht.cut D) (.bw t D) (ht.ferro D).pos).ne') ?_
  --> ⊢ (fun Λ => (finEx b t Λ) f) =ᶠ[atTop] (fun Λ => (finEx b (cut D t) Λ) fun σ => f σ * bw t D σ) / fun Λ => (finEx b (cut D t) Λ) (bw t D)
  filter_upwards [eventually_subset_bonds b D] with Λ h
  --> Λ : Finset Site;  h : D ⊆ bonds b Λ  ⊢ (finEx b t Λ) f = (… / …) Λ
  simp only [finEx, Pi.div_apply]
  --> ⊢ (ex Λ (bw t (bonds b Λ))) f = ((ex Λ (bw (cut D t) (bonds b Λ))) fun σ => f σ * bw t D σ) / (ex Λ (bw (cut D t) (bonds b Λ))) (bw t D)
  rw [bw_sdiff t h, ex_mul_weight (ht.ferro _).pos, bw_cut]

/-- The state without the bonds `D` in terms of the full state. -/
theorem lim_uncut (ht : Adm t) (D : Finset Bond) (hf : Local f) :
    Lim b t (fun σ => f σ * bw (-t) D σ) = Lim b (cut D t) f * Lim b t (bw (-t) D) := by
  have (σ : Cfg Site) : bw (-t) D σ * bw t D σ = ∏ e ∈ D, (1 - t e ^ 2) := by
    rw [mul_comm]; /-> ⊢ bw t D σ * bw (-t) D σ = ∏ e ∈ D, (1 - t e ^ 2) -/ simp only [bw, ← prod_mul_distrib, Pi.neg_apply, edge_mul_edge_neg]
  rw [lim_cut ht D (by fun_prop), lim_cut ht D (.bw _ D)]
  --> ⊢ ((Lim b (cut D t)) fun σ => f σ * bw (-t) D σ * bw t D σ) / (Lim b (cut D t)) (bw t D) = (Lim b (cut D t)) f * (((Lim b (cut D t)) fun σ => bw (-t) D σ * bw t D σ) / (Lim b (cut D t)) (bw t D))
  simp only [mul_assoc, this, lin_mul_const, lim_const (ht.cut D), mul_div_assoc]

/-- The edge-removal recursion. -/
theorem lim_cut_edge (ht : Adm t) (e : Bond) (hf : Local f) :
    Lim b t f = (Lim b (cut {e} t) f + t e * Lim b (cut {e} t) fun σ => f σ * (sp e.1 σ * sp (tgt e) σ)) /
      (1 + t e * Lim b (cut {e} t) fun σ => sp e.1 σ * sp (tgt e) σ) := by
  rw [lim_cut ht {e} hf]
  --> ⊢ ((Lim b (cut {e} t)) fun σ => f σ * bw t {e} σ) / (Lim b (cut {e} t)) (bw t {e}) = …
  unfold bw
  --> ⊢ (((Lim b (cut {e} t)) fun σ => f σ * ∏ e ∈ {e}, edge (t e) e.1 (tgt e) σ) / (Lim b (cut {e} t)) fun σ => ∏ e ∈ {e}, edge (t e) e.1 (tgt e) σ) = …
  simp only [prod_singleton, edge, mul_add, mul_one, mul_left_comm _ (t e), lin_add, lin_const_mul,
    lim_const (ht.cut _)]

/-- The DLR equations. -/
theorem lim_flip (ht : Adm t) (T : Finset Site) (hf : Local f) :
    Lim b t (fun σ => f (σ * minus T)) =
      Lim b t fun σ => f σ * (bw t (touch T) (σ * minus T) / bw t (touch T) σ) := by
  refine tendsto_nhds_unique_of_eventuallyEq (tendsto_lim b ht (hf.mul_right _))
    (tendsto_lim b ht (hf.mul (((Local.bw _ _).mul_right _).div (.bw _ _)))) ?_
  --> ⊢ (fun Λ => (finEx b t Λ) fun σ => f (σ * minus T)) =ᶠ[atTop] fun Λ => (finEx b t Λ) …
  filter_upwards [eventually_subset_bonds b (touch T), eventually_ge_atTop T] with Λ h hT
  --> Λ : Finset Site;  h : touch T ⊆ bonds b Λ;  hT : T ⊆ Λ
  --> ⊢ ((finEx b t Λ) fun σ => f (σ * minus T)) = …
  refine ex_flip hT (fun σ => ?_) f
  --> σ : Cfg Site
  --> ⊢ bw t (bonds b Λ) (σ * minus T) = bw t (touch T) (σ * minus T) / bw t (touch T) σ * bw t (bonds b Λ) σ
  have := (ht.ferro (touch T)).pos σ
  --> this : 0 < bw t (touch T) σ
  simp only [bw_sdiff t h]
  --> ⊢ bw t (bonds b Λ \ touch T) (σ * minus T) * bw t (touch T) (σ * minus T) = … * (bw t (bonds b Λ \ touch T) σ * bw t (touch T) σ)
  rw [dependsOn_bw_sdiff t _ T (y := σ) fun x (hx : x ∉ T) => by simp [minus, hx]]
  --> ⊢ bw t (bonds b Λ \ touch T) σ * bw t (touch T) (σ * minus T) = …
  field

/-- The field on `x` from its neighbours. -/
def locField (β : ℝ) (x : Site) : Obs Site := fun σ =>
  ∑ i, β * coupling i * (sp (x + Pi.single i 1) σ + sp (x - Pi.single i 1) σ)

@[fun_prop] theorem Local.locField (β : ℝ) (x : Site) : Local fun σ => locField β x σ := by
  unfold Ising.locField; /-> ⊢ Local fun σ => ∑ i, β * coupling i * (Ising.sp (x + Pi.single i 1) σ + Ising.sp (x - Pi.single i 1) σ) -/ fun_prop

@[simp] theorem locField_flip (β : ℝ) (x : Site) (σ : Cfg Site) :
    locField β x (σ * minus {x}) = locField β x σ := by
  simp [locField, sp_minus]

theorem bw_touch_singleton (t : Bond → ℝ) (x : Site) (σ : Cfg Site) :
    bw t (touch {x}) σ = ∏ i, edge (t (x, i)) x (x + Pi.single i 1) σ *
      edge (t (x - Pi.single i 1, i)) x (x - Pi.single i 1) σ := by
  rw [bw, touch, prod_union, prod_image]
  --> ⊢ (∏ x ∈ {x} ×ˢ univ, edge (t x) x.1 (tgt x) σ) * ∏ x ∈ {x} ×ˢ univ, edge (t (x.1 - Pi.single x.2 1, x.2)) (x.1 - Pi.single x.2 1, x.2).1 (tgt (x.1 - Pi.single x.2 1, x.2)) σ = …
  · simp [tgt, prod_mul_distrib, edge_comm _ _ x]
  --> ⊢ Set.InjOn (fun e => (e.1 - Pi.single e.2 1, e.2)) ↑({x} ×ˢ univ)
  · simp [Set.InjOn]
  --> ⊢ Disjoint ({x} ×ˢ univ) (image (fun e => (e.1 - Pi.single e.2 1, e.2)) ({x} ×ˢ univ))
  · simp [Finset.disjoint_left]

theorem lim_flip_site (hβ : 0 ≤ β) (x : Site) (hf : Local f) :
    Lim b (tb β) (fun σ => f (σ * minus {x})) =
      Lim b (tb β) fun σ => f σ * Real.exp (-2 * (sp x σ * locField β x σ)) := by
  have h (σ) : bw (tb β) (touch {x}) σ * ∏ i, Real.cosh (β * coupling i) ^ 2 =
      Real.exp (sp x σ * locField β x σ) := by
    rw [bw_touch_singleton, locField, mul_sum, Real.exp_sum, ← prod_mul_distrib]
    --> ⊢ ∏ x_1, edge (tb β (x, x_1)) x (x + Pi.single x_1 1) σ * edge (tb β (x - Pi.single x_1 1, x_1)) x (x - Pi.single x_1 1) σ * Real.cosh (β * coupling x_1) ^ 2 = ∏ x_1, Real.exp (sp x σ * (β * coupling x_1 * (sp (x + Pi.single x_1 1) σ + sp (x - Pi.single x_1 1) σ)))
    refine prod_congr rfl fun i _ => ?_
    --> i : Fin 3;  x✝ : i ∈ univ
    --> ⊢ edge (tb β (x, i)) x (x + Pi.single i 1) σ * edge (tb β (x - Pi.single i 1, i)) x (x - Pi.single i 1) σ * Real.cosh (β * coupling i) ^ 2 = Real.exp (sp x σ * (β * coupling i * (sp (x + Pi.single i 1) σ + sp (x - Pi.single i 1) σ)))
    rw [mul_left_comm, mul_add, mul_add, Real.exp_add, exp_eq_edge, exp_eq_edge, tb, tb]
    --> ⊢ edge (Real.tanh (β * coupling (x, i).2)) x (x + Pi.single i 1) σ * edge (Real.tanh (β * coupling (x - Pi.single i 1, i).2)) x (x - Pi.single i 1) σ * Real.cosh (β * coupling i) ^ 2 = Real.cosh (β * coupling i) * edge (Real.tanh (β * coupling i)) x (x + Pi.single i 1) σ * (Real.cosh (β * coupling i) * edge (Real.tanh (β * coupling i)) x (x - Pi.single i 1) σ)
    ring
  rw [lim_flip (adm_tb hβ) _ hf]
  --> ⊢ ((Lim b (tb β)) fun σ => f σ * (bw (tb β) (touch {x}) (σ * minus {x}) / bw (tb β) (touch {x}) σ)) = …
  refine lin_congr _ fun σ => ?_
  --> σ : Cfg Site
  --> ⊢ f σ * (bw (tb β) (touch {x}) (σ * minus {x}) / bw (tb β) (touch {x}) σ) = f σ * Real.exp (-2 * (sp x σ * locField β x σ))
  rw [← mul_div_mul_right _ _ (show ∏ i, Real.cosh (β * coupling i) ^ 2 ≠ 0 by positivity), h, h,
    ← Real.exp_sub]
  --> ⊢ f σ * Real.exp (sp x (σ * minus {x}) * locField β x (σ * minus {x}) - sp x σ * locField β x σ) = …
  congr 2
  --> ⊢ sp x (σ * minus {x}) * locField β x (σ * minus {x}) - sp x σ * locField β x σ = -2 * (sp x σ * locField β x σ)
  simp [sp_minus]
  --> ⊢ -(sp x σ * locField β x σ) - sp x σ * locField β x σ = -(2 * (sp x σ * locField β x σ))
  ring

/-- Callen's identity. -/
theorem lim_callen (hβ : 0 ≤ β) (x : Site) (hf : Local f) (hx : ∀ σ, f (σ * minus {x}) = f σ) :
    Lim b (tb β) (fun σ => f σ * sp x σ) = Lim b (tb β) fun σ => f σ * Real.tanh (locField β x σ) := by
  have := lim_flip_site (b := b) (f := fun σ => f σ * (sp x σ + Real.tanh (locField β x σ)) / 2) hβ x
    (by fun_prop)
  --> this : ((Lim b (tb β)) fun σ => f (σ * minus {x}) * (sp x (σ * minus {x}) + Real.tanh (locField β x (σ * minus {x}))) / 2) = (Lim b (tb β)) fun σ => f σ * (sp x σ + Real.tanh (locField β x σ)) / 2 * Real.exp (-2 * (sp x σ * locField β x σ))
  rw [eq_comm, ← sub_eq_zero, ← lin_sub] at this
  --> this : ((Lim b (tb β)) fun σ => … - f (σ * minus {x}) * (sp x (σ * minus {x}) + Real.tanh (locField β x (σ * minus {x}))) / 2) = 0
  rw [← sub_eq_zero, ← lin_sub, ← this]
  --> ⊢ ((Lim b (tb β)) fun σ => f σ * sp x σ - f σ * Real.tanh (locField β x σ)) = (Lim b (tb β)) fun σ => f σ * (sp x σ + Real.tanh (locField β x σ)) / 2 * Real.exp (-2 * (sp x σ * locField β x σ)) - f (σ * minus {x}) * (sp x (σ * minus {x}) + Real.tanh (locField β x (σ * minus {x}))) / 2
  refine lin_congr _ fun σ => ?_
  --> σ : Cfg Site
  --> ⊢ f σ * sp x σ - f σ * Real.tanh (locField β x σ) = f σ * (sp x σ + Real.tanh (locField β x σ)) / 2 * Real.exp (-2 * (sp x σ * locField β x σ)) - f (σ * minus {x}) * (sp x (σ * minus {x}) + Real.tanh (locField β x (σ * minus {x}))) / 2
  simp only [hx, locField_flip, sp_mul, sp_minus, mem_singleton, if_true, Real.tanh_eq]
  rcases sp_cases x σ with h | h <;>
    simp only [h, neg_mul, one_mul, two_mul, Real.exp_neg, Real.exp_add] <;> field

/-! ### Symmetries -/

theorem free_neg (ht : Adm t) (hf : Local f) : Free t (fun σ => f (-σ)) = Free t f := by
  refine tendsto_nhds_unique_of_eventuallyEq (tendsto_free ht hf.comp_neg) (tendsto_free ht hf) ?_
  --> ⊢ (fun Λ => (freeEx t Λ) fun σ => f (-σ)) =ᶠ[atTop] fun Λ => (freeEx t Λ) f
  obtain ⟨s, hs⟩ := hf
  --> s : Finset Site;  hs : DependsOn f ↑s
  filter_upwards [eventually_ge_atTop s] with Λ h
  --> Λ : Finset Site;  h : s ⊆ Λ  ⊢ ((freeEx t Λ) fun σ => f (-σ)) = (freeEx t Λ) f
  have := avg_comp_neg (Λ := Λ) (dependsOn_mul (hs.mono h) (dependsOn_bw t fun _ => mem_inside.1))
  --> this : ((avg Λ) fun σ => f (-σ) * bw t (inside Λ) (-σ)) = (avg Λ) fun σ => f σ * bw t (inside Λ) σ
  simp only [(ht.ferro _).even] at this
  --> this : ((avg Λ) fun σ => f (-σ) * bw t (inside Λ) σ) = (avg Λ) fun σ => f σ * bw t (inside Λ) σ
  simp only [freeEx, ex_def, this]

theorem free_odd (ht : Adm t) (hf : Local f) (h : ∀ σ, f (-σ) = -f σ) : Free t f = 0 := by
  simpa only [h, lin_neg, CharZero.neg_eq_self_iff] using free_neg ht hf

theorem lim_equiv (φ : Site ≃ Site) (ψ : Bond ≃ Bond)
    (h : ∀ e, s((ψ e).1, tgt (ψ e)) = s(φ e.1, φ (tgt e))) (ht : Adm t) (hf : Local f) :
    Lim b t (fun σ => f (σ ∘ φ)) = Lim b (fun e => t (ψ e)) f := by
  simp only [Sym2.eq_iff] at h
  --> h : ∀ (e : Bond), (ψ e).1 = φ e.1 ∧ tgt (ψ e) = φ (tgt e) ∨ (ψ e).1 = φ (tgt e) ∧ tgt (ψ e) = φ e.1
  have lim : Tendsto (fun Λ : Finset Site => Λ.map φ.toEmbedding) atTop atTop :=
    Monotone.tendsto_atTop_finset (fun _ _ => map_subset_map.2) fun x => ⟨{φ.symm x}, by simp⟩
  refine tendsto_nhds_unique (((tendsto_lim b ht (hf.comp φ)).comp lim).congr fun Λ => ?_)
    (tendsto_lim b (fun e => ht (ψ e)) hf)
  --> Λ : Finset Site
  --> ⊢ ((fun Λ => (finEx b t Λ) fun σ => f (σ ∘ ⇑φ)) ∘ fun Λ => Finset.map φ.toEmbedding Λ) Λ = (finEx b (fun e => t (ψ e)) Λ) f
  simp only [finEx, Function.comp_apply]
  --> ⊢ ((ex (Finset.map φ.toEmbedding Λ) (bw t (bonds b (Finset.map φ.toEmbedding Λ)))) fun σ => f (σ ∘ ⇑φ)) = (ex Λ (bw (fun e => t (ψ e)) (bonds b Λ))) f
  rw [← ex_comp (Λ := Λ) (Λ' := Λ.map φ.toEmbedding) φ.injective (by simp)]
  --> ⊢ … = (ex (Finset.map φ.toEmbedding Λ) fun σ => bw (fun e => t (ψ e)) (bonds b Λ) (σ ∘ ⇑φ)) fun σ => f (σ ∘ ⇑φ)
  congr 2
  --> ⊢ bw t (bonds b (Finset.map φ.toEmbedding Λ)) = fun σ => bw (fun e => t (ψ e)) (bonds b Λ) (σ ∘ ⇑φ)
  ext σ
  --> σ : Cfg Site
  --> ⊢ bw t (bonds b (Finset.map φ.toEmbedding Λ)) σ = bw (fun e => t (ψ e)) (bonds b Λ) (σ ∘ ⇑φ)
  refine (prod_equiv ψ (fun e => ?_) fun e _ => ?_).symm
  --> e : Bond  ⊢ e ∈ bonds b Λ ↔ ψ e ∈ bonds b (Finset.map φ.toEmbedding Λ)
  · rcases h e with h | h <;> cases b <;> simp [bonds, h, and_comm, or_comm]
  --> e : Bond;  x✝ : e ∈ bonds b Λ
  --> ⊢ edge ((fun e => t (ψ e)) e) e.1 (tgt e) (σ ∘ ⇑φ) = edge (t (ψ e)) (ψ e).1 (tgt (ψ e)) σ
  · rcases h e with h | h <;> simp [h, edge_comm]

/-- The symmetries of the lattice: change the signs of coordinates, and then translate. -/
def move (ε : Fin 3 → ℤˣ) (a : Site) : Site ≃ Site where
  toFun x i := ε i * x i + a i
  invFun x i := ε i * (x i - a i)
  left_inv x := by simp [← mul_assoc, ← Units.val_mul]
  right_inv x := by simp [← mul_assoc, ← Units.val_mul]

theorem move_apply (ε : Fin 3 → ℤˣ) (a x : Site) (i : Fin 3) : move ε a x i = ε i * x i + a i := rfl

def moveBond (ε : Fin 3 → ℤˣ) (a : Site) : Bond ≃ Bond :=
  .prodCongrLeft fun i => if ε i = 1 then move ε a else (Equiv.addRight (Pi.single i 1)).trans (move ε a)

@[simp] theorem moveBond_snd (ε : Fin 3 → ℤˣ) (a : Site) (e : Bond) : (moveBond ε a e).2 = e.2 := rfl

theorem moveBond_ends (ε : Fin 3 → ℤˣ) (a : Site) (e : Bond) :
    s((moveBond ε a e).1, tgt (moveBond ε a e)) = s(move ε a e.1, move ε a (tgt e)) := by
  obtain ⟨x, i⟩ := e
  --> x : Site;  i : Fin 3
  --> ⊢ s(((moveBond ε a) (x, i)).1, tgt ((moveBond ε a) (x, i))) = s((move ε a) (x, i).1, (move ε a) (tgt (x, i)))
  refine Sym2.eq_iff.2 ((Int.units_eq_one_or (ε i)).imp (fun h => ?_) fun h => ?_)
  --> h : ε i = 1
  --> ⊢ ((moveBond ε a) (x, i)).1 = (move ε a) (x, i).1 ∧ tgt ((moveBond ε a) (x, i)) = (move ε a) (tgt (x, i))
  all_goals
    refine ⟨by simp [moveBond, h, tgt], funext fun j => ?_⟩
    by_cases hj : j = i <;> simp [moveBond, h, tgt, move_apply, hj]
    ring

theorem lim_move (ε : Fin 3 → ℤˣ) (a : Site) (ht : Adm t) (hf : Local f) :
    Lim b t (fun σ => f (σ ∘ move ε a)) = Lim b (fun e => t (moveBond ε a e)) f :=
  lim_equiv _ _ (moveBond_ends ε a) ht hf

/-- Invariance under any map that acts on each coordinate by `z ↦ c + z` or `z ↦ c - z`. -/
theorem lim_symm (hβ : 0 ≤ β) (φ : Site → Site)
    (hφ : ∀ i, (∀ x, φ x i = φ 0 i + x i) ∨ ∀ x, φ x i = φ 0 i - x i) (hf : Local f) :
    Lim b (tb β) (fun σ => f (σ ∘ φ)) = Lim b (tb β) f := by
  have (i : Fin 3) : ∃ ε : ℤˣ, ∀ x, φ x i = ε * x i + φ 0 i := by
    rcases hφ i with h | h
    --> h : ∀ (x : Site), φ x i = φ 0 i + x i
    · exact ⟨1, fun x => by rw [h x]; push_cast; /-> x : Site  ⊢ φ 0 i + x i = 1 * x i + φ 0 i -/ ring⟩
    --> h : ∀ (x : Site), φ x i = φ 0 i - x i
    · exact ⟨-1, fun x => by rw [h x]; push_cast; /-> x : Site  ⊢ φ 0 i - x i = -1 * x i + φ 0 i -/ ring⟩
  choose ε hε using this
  --> ε : Fin 3 → ℤˣ;  hε : ∀ (i : Fin 3) (x : Site), φ x i = ↑(ε i) * x i + φ 0 i
  rw [show φ = move ε (φ 0) from funext₂ fun x i => hε i x]
  --> ⊢ ((Lim b (tb β)) fun σ => f (σ ∘ ⇑(move ε (φ 0)))) = (Lim b (tb β)) f
  exact lim_move _ _ (adm_tb hβ) hf

theorem lim_shift (hβ : 0 ≤ β) (a : Site) (hf : Local f) :
    Lim b (tb β) (fun σ => f (σ ∘ (· + a))) = Lim b (tb β) f :=
  lim_symm hβ _ (fun i => .inl fun x => by simp [add_comm]) hf

theorem lim_reflect (hβ : 0 ≤ β) (i : Fin 3) (c : ℤ) (hf : Local f) :
    Lim b (tb β) (fun σ => f (σ ∘ fun x => Function.update x i (c - x i))) = Lim b (tb β) f :=
  lim_symm hβ _ (fun j => by by_cases h : j = i <;> simp [h]) hf

/-! ### The link with the problem -/

theorem mem_box {n : ℕ} {x : Site} : x ∈ Problem.box n ↔ ∀ i, -(n : ℤ) ≤ x i ∧ x i ≤ n := by
  simp [Problem.box]

theorem tendsto_box : Tendsto Problem.box atTop atTop := by
  refine Monotone.tendsto_atTop_finset (fun m n h x hx => mem_box.2 fun i => ?_)
    fun x => ⟨univ.sup fun i => (x i).natAbs, mem_box.2 fun i => ?_⟩
  --> m n : ℕ;  h : m ≤ n;  x : Site;  hx : x ∈ Problem.box m;  i : Fin 3  ⊢ -↑n ≤ x i ∧ x i ≤ ↑n
  · have := mem_box.1 hx i
    --> this : -↑m ≤ x i ∧ x i ≤ ↑m
    omega
  --> x : Site;  i : Fin 3
  --> ⊢ -↑(univ.sup fun i => (x i).natAbs) ≤ x i ∧ x i ≤ ↑(univ.sup fun i => (x i).natAbs)
  · have : (x i).natAbs ≤ _ := le_sup (f := fun i => (x i).natAbs) (mem_univ i)
    --> this : (x i).natAbs ≤ univ.sup fun i => (x i).natAbs
    omega

theorem magnetisation_eq (hβ : 0 ≤ β) (n : ℕ) :
    magnetisation β n = plusEx (tb β) (Problem.box n) (sp 0) := by
  have sub : touch (Problem.box n) ⊆ Problem.box (n + 1) ×ˢ univ := by
    refine fun e he => mem_product.2 ⟨mem_box.2 fun i => ?_, mem_univ _⟩
    --> e : Bond;  he : e ∈ touch (Problem.box n);  i : Fin 3  ⊢ -↑(n + 1) ≤ e.1 i ∧ e.1 i ≤ ↑(n + 1)
    have := (mem_touch.1 he).imp (mem_box.1 · i) (mem_box.1 · i)
    --> this : -↑n ≤ e.1 i ∧ e.1 i ≤ ↑n ∨ -↑n ≤ tgt e i ∧ tgt e i ≤ ↑n
    simp only [tgt, Pi.add_apply, Pi.single_apply] at this
    --> this : -↑n ≤ e.1 i ∧ e.1 i ≤ ↑n ∨ (-↑n ≤ e.1 i + if i = e.2 then 1 else 0) ∧ (e.1 i + if i = e.2 then 1 else 0) ≤ ↑n
    omega
  rw [← ex_eq_plusEx (adm_tb hβ) sub, ← ex_congr_weight
    (w := fun σ => Real.exp (∑ e ∈ Problem.box (n + 1) ×ˢ univ, β * coupling e.2 * (sp e.1 σ * sp (tgt e) σ)))
    (c := ∏ e ∈ Problem.box (n + 1) ×ˢ univ, Real.cosh (β * coupling e.2)) (by positivity)]
  --> ⊢ magnetisation β n = (ex (Problem.box n) fun σ => Real.exp (∑ e ∈ Problem.box (n + 1) ×ˢ univ, β * coupling e.2 * (sp e.1 σ * sp (tgt e) σ))) (sp 0)
  · rw [ex_def, avg_def, avg_def, div_div_div_cancel_right₀ (by positivity)]
    --> ⊢ magnetisation β n = (∑ S ∈ (Problem.box n).powerset, sp 0 (minus S) * Real.exp (∑ e ∈ Problem.box (n + 1) ×ˢ univ, β * coupling e.2 * (sp e.1 (minus S) * sp (tgt e) (minus S)))) / ∑ S ∈ (Problem.box n).powerset, Real.exp (∑ e ∈ Problem.box (n + 1) ×ˢ univ, β * coupling e.2 * (sp e.1 (minus S) * sp (tgt e) (minus S)))
    simp only [magnetisation, weight, spin, sp_minus, sum_product, mul_sum, tgt, mul_assoc]
  --> ⊢ ∀ (σ : Cfg Site), (∀ x ∉ Problem.box n, σ x = 1) → Real.exp (∑ e ∈ Problem.box (n + 1) ×ˢ univ, β * coupling e.2 * (sp e.1 σ * sp (tgt e) σ)) = (∏ e ∈ Problem.box (n + 1) ×ˢ univ, Real.cosh (β * coupling e.2)) * bw (tb β) (Problem.box (n + 1) ×ˢ univ) σ
  · intro σ _
    --> σ : Cfg Site;  a✝ : ∀ x ∉ Problem.box n, σ x = 1
    simp only [Real.exp_sum, exp_eq_edge, prod_mul_distrib, bw, tb]

theorem ordered_iff (hβ : 0 ≤ β) : Ordered β ↔ 0 < Plus (tb β) (sp 0) := by
  simp only [Ordered, magnetisation_eq hβ]
  --> ⊢ (∃ c, 0 < c ∧ ∀ (n : ℕ), c ≤ (plusEx (tb β) (Problem.box n)) (sp 0)) ↔ 0 < (Plus (tb β)) (sp 0)
  exact ⟨fun ⟨c, h0, h⟩ => h0.trans_le (ge_of_tendsto' ((tendsto_plus (adm_tb hβ) (.sp 0)).comp tendsto_box) h),
    fun h => ⟨_, h, fun n => lim_le_plusEx (adm_tb hβ) (.sp 0) _⟩⟩

theorem ordered_mono (hβ : 0 ≤ β) (h : β ≤ β') (ho : Ordered β) : Ordered β' :=
  (ordered_iff (hβ.trans h)).2 <| ((ordered_iff hβ).1 ho).trans_le <|
    lim_le_lim (adm_tb hβ) (adm_tb (hβ.trans h)) (tb_mono h) (.sp 0)

theorem upper_of_ordered (hβ : 0 ≤ β) (h : Ordered β) : Upper β :=
  csInf_le (BddBelow.insert 1 ⟨0, fun _ h => h.1⟩) (.inr ⟨hβ, h⟩)

theorem lower_of_not_ordered (hβ : β ≤ 1) (h : ¬Ordered β) : Lower β := by
  refine le_csInf (Set.insert_nonempty _ _) ?_
  --> ⊢ ∀ b ∈ insert 1 {β | 0 ≤ β ∧ Ordered β}, β ≤ b
  rintro c (rfl | ⟨h0, hc⟩)
  --> ⊢ β ≤ 1
  · exact hβ
  --> c : ℝ;  h0 : 0 ≤ c;  hc : Ordered c  ⊢ β ≤ c
  · exact le_of_not_ge fun le => h (ordered_mono h0 le hc)

/-- Without order, the two-point function tends to zero. -/
theorem tendsto_pair_zero (hβ : 0 ≤ β) (h : ¬Ordered β) :
    Tendsto (fun x => Lim b (tb β) fun σ => sp 0 σ * sp x σ) cofinite (𝓝 0) := by
  have ht := adm_tb hβ
  --> ht : Adm (tb β)
  rw [ordered_iff hβ, not_lt] at h
  --> h : (Plus (tb β)) (sp 0) ≤ 0
  refine tendsto_order.2 ⟨fun a ha => .of_forall fun x => ha.trans_le (lim_gks1 ht (.pair 0 x)), fun a ha => ?_⟩
  --> a : ℝ;  ha : a > 0  ⊢ ∀ᶠ (b_1 : Site) in cofinite, ((Lim b (tb β)) fun σ => sp 0 σ * sp b_1 σ) < a
  obtain ⟨Λ, hΛ⟩ := ((tendsto_plus ht (.sp 0)).eventually_lt_const (h.trans_lt ha)).exists
  --> Λ : Finset Site;  hΛ : ((plusEx (tb β) Λ) fun σ => sp 0 σ) < a
  filter_upwards [Λ.eventually_cofinite_notMem] with x hx
  --> x : Site;  hx : x ∉ Λ  ⊢ ((Lim b (tb β)) fun σ => sp 0 σ * sp x σ) < a
  refine ((lim_le_plusEx ht (.pair 0 x) Λ).trans_eq (ex_congr_on fun σ hσ => ?_)).trans_lt hΛ
  --> σ : Cfg Site;  hσ : ∀ x ∉ Λ, σ x = 1  ⊢ sp 0 σ * sp x σ = sp 0 σ
  simp [sp, hσ x hx]

end

end Ising

end

section -- Up.PSD


/-! Finite combinations of evaluations, and positive semidefinite kernels. -/

namespace Up

open Finset Ising

variable {X Y ι : Type}

/-- `Λ` is a finite linear combination of evaluations at points of `S`. -/
inductive Comb (S : Set X) : ((X → ℝ) → ℝ) → Prop
  | mk {ι : Type} [Fintype ι] (c : ι → ℝ) (p : ι → X) (h : ∀ a, p a ∈ S) :
    Comb S fun u => ∑ a, c a * u (p a)

namespace Comb

variable {S : Set X} {T : Set Y} {Λ Λ' : (X → ℝ) → ℝ}

theorem congr (h : Comb S Λ) (e : ∀ u, Λ u = Λ' u) : Comb S Λ' := funext e ▸ h

theorem eval {x : X} (h : x ∈ S) : Comb S fun u => u x :=
  (mk (fun _ : Unit => 1) _ fun _ => h).congr (by simp)

theorem zero : Comb S fun _ => 0 := (mk Empty.elim Empty.elim (by simp)).congr (by simp)

theorem add (h : Comb S Λ) (h' : Comb S Λ') : Comb S fun u => Λ u + Λ' u := by
  obtain ⟨c, p, h⟩ := h
  --> c : ι✝ → ℝ;  p : ι✝ → X;  h : ∀ (a : ι✝), p a ∈ S
  --> ⊢ Comb S fun u => (fun u => ∑ a, c a * u (p a)) u + Λ' u
  obtain ⟨c', p', h'⟩ := h'
  --> c : ι✝¹ → ℝ;  p : ι✝¹ → X;  h : ∀ (a : ι✝¹), p a ∈ S;  c' : ι✝ → ℝ;  p' : ι✝ → X
  --> h' : ∀ (a : ι✝), p' a ∈ S
  --> ⊢ Comb S fun u => (fun u => ∑ a, c a * u (p a)) u + (fun u => ∑ a, c' a * u (p' a)) u
  exact (mk (Sum.elim c c') (Sum.elim p p') (by simp [h, h'])).congr (by simp)

theorem const_mul (r : ℝ) (h : Comb S Λ) : Comb S fun u => r * Λ u := by
  obtain ⟨c, p, h⟩ := h
  --> c : ι✝ → ℝ;  p : ι✝ → X;  h : ∀ (a : ι✝), p a ∈ S
  --> ⊢ Comb S fun u => r * (fun u => ∑ a, c a * u (p a)) u
  exact (mk (r * c ·) p h).congr (by simp [mul_sum, mul_assoc])

theorem sub (h : Comb S Λ) (h' : Comb S Λ') : Comb S fun u => Λ u - Λ' u :=
  (h.add (h'.const_mul (-1))).congr fun _ => by ring

theorem sum {s : Finset ι} {Λ : ι → (X → ℝ) → ℝ} (h : ∀ a ∈ s, Comb S (Λ a)) :
    Comb S fun u => ∑ a ∈ s, Λ a u :=
  Finset.sum_fn s Λ ▸ sum_induction Λ (Comb S) (fun _ _ => add) zero h

theorem finset (s : Finset ι) (c : ι → ℝ) {p : ι → X} (h : ∀ a ∈ s, p a ∈ S) :
    Comb S fun u => ∑ a ∈ s, c a * u (p a) := sum fun a ha => (eval (h a ha)).const_mul _

theorem finset' (s : Finset ι) (c : ι → ℝ) (p : ι → X) : Comb .univ fun u => ∑ a ∈ s, c a * u (p a) :=
  finset s c fun _ _ => trivial

theorem bind (h : Comb S Λ) {M : X → (Y → ℝ) → ℝ} (hM : ∀ x ∈ S, Comb T (M x)) :
    Comb T fun u => Λ fun x => M x u := by
  obtain ⟨c, p, h⟩ := h
  --> c : ι✝ → ℝ;  p : ι✝ → X;  h : ∀ (a : ι✝), p a ∈ S
  --> ⊢ Comb T fun u => (fun u => ∑ a, c a * u (p a)) fun x => M x u
  exact sum fun a _ => (hM _ (h a)).const_mul _

theorem map (h : Comb S Λ) (φ : X → Y) (hφ : ∀ x ∈ S, φ x ∈ T) : Comb T fun u => Λ fun x => u (φ x) :=
  h.bind fun x hx => eval (hφ x hx)

theorem mono (h : Comb S Λ) {S' : Set X} (hS : S ⊆ S') : Comb S' Λ := h.map id hS

variable (h : Comb S Λ) (u v : X → ℝ) (r : ℝ)
include h

theorem map_add : Λ (fun x => u x + v x) = Λ u + Λ v := by cases h; /-> c✝ : ι✝ → ℝ;  p✝ : ι✝ → X;  h✝ : ∀ (a : ι✝), p✝ a ∈ S  ⊢ ((fun u => ∑ a, c✝ a * u (p✝ a)) fun x => u x + v x) = (fun u => ∑ a, c✝ a * u (p✝ a)) u + (fun u => ∑ a, c✝ a * u (p✝ a)) v -/ simp [mul_add, sum_add_distrib]
theorem map_sub : Λ (fun x => u x - v x) = Λ u - Λ v := by cases h; /-> c✝ : ι✝ → ℝ;  p✝ : ι✝ → X;  h✝ : ∀ (a : ι✝), p✝ a ∈ S  ⊢ ((fun u => ∑ a, c✝ a * u (p✝ a)) fun x => u x - v x) = (fun u => ∑ a, c✝ a * u (p✝ a)) u - (fun u => ∑ a, c✝ a * u (p✝ a)) v -/ simp [mul_sub]
theorem map_zero : Λ (fun _ => 0) = 0 := by cases h; /-> c✝ : ι✝ → ℝ;  p✝ : ι✝ → X;  h✝ : ∀ (a : ι✝), p✝ a ∈ S  ⊢ ((fun u => ∑ a, c✝ a * u (p✝ a)) fun x => 0) = 0 -/ simp
theorem map_neg : Λ (fun x => -u x) = -Λ u := by cases h; /-> c✝ : ι✝ → ℝ;  p✝ : ι✝ → X;  h✝ : ∀ (a : ι✝), p✝ a ∈ S  ⊢ ((fun u => ∑ a, c✝ a * u (p✝ a)) fun x => -u x) = -(fun u => ∑ a, c✝ a * u (p✝ a)) u -/ simp
theorem map_const_mul : Λ (fun x => r * u x) = r * Λ u := by cases h; /-> c✝ : ι✝ → ℝ;  p✝ : ι✝ → X;  h✝ : ∀ (a : ι✝), p✝ a ∈ S  ⊢ ((fun u => ∑ a, c✝ a * u (p✝ a)) fun x => r * u x) = r * (fun u => ∑ a, c✝ a * u (p✝ a)) u -/ simp [mul_sum, mul_left_comm]
theorem map_mul_const : Λ (fun x => u x * r) = Λ u * r := by simp only [mul_comm _ r, h.map_const_mul]

theorem map_sum (s : Finset ι) (u : ι → X → ℝ) : Λ (fun x => ∑ a ∈ s, u a x) = ∑ a ∈ s, Λ (u a) := by
  cases h; simp only [mul_sum]; /-> c✝ : ι✝ → ℝ;  p✝ : ι✝ → X;  h✝ : ∀ (a : ι✝), p✝ a ∈ S  ⊢ ∑ x, ∑ i ∈ s, c✝ x * u i (p✝ x) = ∑ x ∈ s, ∑ a, c✝ a * u x (p✝ a) -/ exact sum_comm

theorem congr_on {u v : X → ℝ} (e : ∀ x ∈ S, u x = v x) : Λ u = Λ v := by
  obtain ⟨c, p, h⟩ := h
  --> c : ι✝ → ℝ;  p : ι✝ → X;  h : ∀ (a : ι✝), p a ∈ S
  --> ⊢ (fun u => ∑ a, c a * u (p a)) u = (fun u => ∑ a, c a * u (p a)) v
  simp [e, h]

theorem lin_comm (E : (Y → ℝ) →ₗ[ℝ] ℝ) (K : Y → X → ℝ) :
    E (fun y => Λ (K y)) = Λ fun x => E fun y => K y x := by
  cases h; /-> c✝ : ι✝ → ℝ;  p✝ : ι✝ → X;  h✝ : ∀ (a : ι✝), p✝ a ∈ S  ⊢ (E fun y => (fun u => ∑ a, c✝ a * u (p✝ a)) (K y)) = (fun u => ∑ a, c✝ a * u (p✝ a)) fun x => E fun y => K y x -/ simp only [lin_sum, lin_const_mul]

theorem comm {M : (Y → ℝ) → ℝ} (hM : Comb T M) (K : X → Y → ℝ) :
    Λ (fun x => M (K x)) = M fun y => Λ fun x => K x y := by
  cases hM; /-> c✝ : ι✝ → ℝ;  p✝ : ι✝ → Y;  h✝ : ∀ (a : ι✝), p✝ a ∈ T  ⊢ (Λ fun x => (fun u => ∑ a, c✝ a * u (p✝ a)) (K x)) = (fun u => ∑ a, c✝ a * u (p✝ a)) fun y => Λ fun x => K x y -/ simp only [h.map_sum, h.map_const_mul]

theorem tendsto {l : Filter ι} {u : ι → X → ℝ} {v : X → ℝ}
    (e : ∀ x, Filter.Tendsto (u · x) l (nhds (v x))) : Filter.Tendsto (fun n => Λ (u n)) l (nhds (Λ v)) := by
  cases h; /-> c✝ : ι✝ → ℝ;  p✝ : ι✝ → X;  h✝ : ∀ (a : ι✝), p✝ a ∈ S  ⊢ Filter.Tendsto (fun n => (fun u => ∑ a, c✝ a * u (p✝ a)) (u n)) l (nhds ((fun u => ∑ a, c✝ a * u (p✝ a)) v)) -/ exact tendsto_finsetSum _ fun _ _ => (e _).const_mul _

end Comb

/-- The kernel is symmetric and positive semidefinite on `S`. -/
structure PSDOn (S : Set X) (K : X → X → ℝ) : Prop where
  symm : ∀ x ∈ S, ∀ y ∈ S, K x y = K y x
  nonneg : ∀ {Λ}, Comb S Λ → 0 ≤ Λ fun x => Λ (K x)

abbrev PSD (K : X → X → ℝ) := PSDOn .univ K

namespace PSDOn

variable {S : Set X} {T : Set Y} {K K' : X → X → ℝ}

theorem congr (h : PSDOn S K) (e : ∀ x ∈ S, ∀ y ∈ S, K x y = K' x y) : PSDOn S K' where
  symm x hx y hy := by rw [← e x hx y hy, ← e y hy x hx, h.symm x hx y hy]
  nonneg hΛ := (h.nonneg hΛ).trans_eq (hΛ.congr_on fun x hx => hΛ.congr_on (e x hx))

theorem sum_nonneg (h : PSDOn S K) (s : Finset ι) (c : ι → ℝ) (p : ι → X) (hp : ∀ a ∈ s, p a ∈ S) :
    0 ≤ ∑ a ∈ s, ∑ b ∈ s, c a * c b * K (p a) (p b) := by
  simpa only [mul_sum, mul_assoc] using h.nonneg (.finset s c hp)

theorem swap (h : PSDOn S K) {Λ M} (hΛ : Comb S Λ) (hM : Comb S M) :
    (Λ fun x => M (K x)) = M fun x => Λ (K x) := by
  rw [hΛ.comm hM]
  --> ⊢ (M fun y => Λ fun x => K x y) = M fun x => Λ (K x)
  exact hM.congr_on fun x hx => hΛ.congr_on fun y hy => h.symm y hy x hx

/-- The Gram matrix of any family of combinations. -/
theorem bind (h : PSDOn S K) {M : Y → (X → ℝ) → ℝ} (hM : ∀ y ∈ T, Comb S (M y)) :
    PSDOn T fun y y' => M y fun x => M y' (K x) where
  symm x hx y hy := h.swap (hM x hx) (hM y hy)
  nonneg hΛ := (h.nonneg (hΛ.bind hM)).trans_eq (hΛ.congr_on fun x hx => (hM x hx).comm hΛ _)

theorem comp (h : PSDOn S K) (φ : Y → X) (hφ : ∀ y ∈ T, φ y ∈ S) : PSDOn T fun x y => K (φ x) (φ y) :=
  h.bind fun y hy => .eval (hφ y hy)

theorem mono (h : PSDOn S K) {S' : Set X} (hS : S' ⊆ S) : PSDOn S' K := h.comp id hS

theorem sq (u : X → ℝ) : PSDOn S fun x y => u x * u y where
  symm _ _ _ _ := mul_comm _ _
  nonneg hΛ := by simp only [hΛ.map_const_mul, hΛ.map_mul_const, mul_self_nonneg]

theorem add (h : PSDOn S K) (h' : PSDOn S K') : PSDOn S fun x y => K x y + K' x y where
  symm x hx y hy := by rw [h.symm x hx y hy, h'.symm x hx y hy]
  nonneg hΛ := by simpa only [hΛ.map_add] using add_nonneg (h.nonneg hΛ) (h'.nonneg hΛ)

theorem const_mul (h : PSDOn S K) {r : ℝ} (hr : 0 ≤ r) : PSDOn S fun x y => r * K x y where
  symm x hx y hy := by rw [h.symm x hx y hy]
  nonneg hΛ := by simpa only [hΛ.map_const_mul] using mul_nonneg hr (h.nonneg hΛ)

theorem const {r : ℝ} (hr : 0 ≤ r) : PSDOn S fun _ _ => r := ((sq 1).const_mul hr).congr (by simp)

theorem sum {s : Finset ι} {K : ι → X → X → ℝ} (h : ∀ a ∈ s, PSDOn S (K a)) :
    PSDOn S fun x y => ∑ a ∈ s, K a x y :=
  (sum_induction K (PSDOn S) (fun _ _ => add) (const le_rfl) h).congr (by simp)

theorem eval_sq_le (h : PSDOn S K) {a Λ} (ha : a ∈ S) (hΛ : Comb S Λ) : Λ (K a) * Λ (K a) ≤ (Λ fun x => Λ (K x)) * K a a := by
  have := discrim_le_zero (a := K a a) (b := 2 * Λ (K a)) (c := Λ fun x => Λ (K x)) fun t => by
    --> t : ℝ  ⊢ 0 ≤ K a a * (t * t) + 2 * Λ (K a) * t + Λ fun x => Λ (K x)
    have := h.nonneg (hΛ.add ((Comb.eval ha).const_mul t))
    --> this : 0 ≤ (Λ fun x => Λ (K x) + t * K x a) + t * (fun x => Λ (K x) + t * K x a) a
    simp only [hΛ.map_add, hΛ.map_const_mul, h.swap hΛ (.eval ha)] at this
    --> this : 0 ≤ (Λ fun x => Λ (K x)) + t * Λ (K a) + t * (Λ (K a) + t * K a a)
    linear_combination this
  --> this : discrim (K a a) (2 * Λ (K a)) (Λ fun x => Λ (K x)) ≤ 0
  rw [discrim] at this
  --> this : ((2 * Λ (K a)) ^ 2 - 4 * K a a * Λ fun x => Λ (K x)) ≤ 0
  linear_combination this / 4

/-- The Schur product theorem, by Cholesky elimination. Mathlib's proof takes a minute to replay. -/
theorem mul (h : PSDOn S K) (h' : PSDOn S K') : PSDOn S fun x y => K x y * K' x y := by
  refine ⟨fun x hx y hy => by rw [h.symm x hx y hy, h'.symm x hx y hy], ?_⟩
  --> ⊢ ∀ {Λ : (X → ℝ) → ℝ}, Comb S Λ → 0 ≤ Λ fun x => Λ fun y => K x y * K' x y
  rintro _ @⟨ι, _, c, p, hp⟩
  --> ι : Type;  c : ι → ℝ;  p : ι → X;  hp : ∀ (a : ι), p a ∈ S
  --> ⊢ 0 ≤ (fun u => ∑ a, c a * u (p a)) fun x => (fun u => ∑ a, c a * u (p a)) fun y => K x y * K' x y
  suffices ∃ R, PSDOn S R ∧ (∀ a ∈ univ, ∀ b, R (p a) (p b) = 0) ∧ PSDOn S fun x y => (K x y - R x y) * K' x y by
    --> this : ∃ R, PSDOn S R ∧ (∀ a ∈ univ, ∀ (b : ι), R (p a) (p b) = 0) ∧ PSDOn S fun x y => (K x y - R x y) * K' x y
    obtain ⟨R, -, e, h⟩ := this
    --> R : X → X → ℝ;  e : ∀ a ∈ univ, ∀ (b : ι), R (p a) (p b) = 0
    --> h : PSDOn S fun x y => (K x y - R x y) * K' x y
    simpa only [e _ (mem_univ _), sub_zero] using h.nonneg (.mk c p hp)
  induction (univ : Finset ι) using cons_induction with
  --> ⊢ ∃ R, PSDOn S R ∧ (∀ a ∈ ∅, ∀ (b : ι), R (p a) (p b) = 0) ∧ PSDOn S fun x y => (K x y - R x y) * K' x y
  | empty => exact ⟨K, h, by simp, (const le_rfl).congr (by simp)⟩
  | cons a s _ ih =>
    --> a : ι;  s : Finset ι;  h✝ : a ∉ s
    --> ih : ∃ R, PSDOn S R ∧ (∀ a ∈ s, ∀ (b : ι), R (p a) (p b) = 0) ∧ PSDOn S fun x y => (K x y - R x y) * K' x y
    --> ⊢ ∃ R, PSDOn S R ∧ (∀ a_1 ∈ cons a s h✝, ∀ (b : ι), R (p a_1) (p b) = 0) ∧ …
    obtain ⟨R, hR, e, ih⟩ := ih
    --> R : X → X → ℝ;  hR : PSDOn S R;  e : ∀ a ∈ s, ∀ (b : ι), R (p a) (p b) = 0
    --> ih : PSDOn S fun x y => (K x y - R x y) * K' x y
    have pos := hR.nonneg (.eval (hp a))
    --> pos : 0 ≤ (fun x => R x (p a)) (p a)
    refine ⟨fun x y => R x y - R (p a) x * R (p a) y * (R (p a) (p a))⁻¹, ⟨fun x hx y hy => by rw [hR.symm x hx y hy]; ring, fun hΛ => ?_⟩,
      (forall_mem_cons ..).2 ⟨fun b => ?_, by simp +contextual [hR.symm _ (hp a) _ (hp _), e]⟩,
      (ih.add ((h'.bind fun x hx => (Comb.eval hx).const_mul (R (p a) x)).const_mul (inv_nonneg.2 pos))).congr (by intros; /-> x✝ : X;  a✝¹ : x✝ ∈ S;  y✝ : X;  a✝ : y✝ ∈ S  ⊢ (K x✝ y✝ - R x✝ y✝) * K' x✝ y✝ + ((fun x => R x (p a)) (p a))⁻¹ * (R (p a) x✝ * (fun x => R (p a) y✝ * K' x y✝) x✝) = (K x✝ y✝ - (fun x y => R x y - R (p a) x * R (p a) y * (R (p a) (p a))⁻¹) x✝ y✝) * K' x✝ y✝ -/ ring)⟩
    --> Λ✝ : (X → ℝ) → ℝ;  hΛ : Comb S Λ✝
    --> ⊢ 0 ≤ Λ✝ fun x => Λ✝ fun y => R x y - R (p a) x * R (p a) y * (R (p a) (p a))⁻¹
    · simpa only [hΛ.map_sub, hΛ.map_mul_const, hΛ.map_const_mul, sub_nonneg] using
        mul_inv_le_of_le_mul₀ pos (hR.nonneg hΛ) (hR.eval_sq_le (hp a) hΛ)
    --> b : ι  ⊢ (fun x y => R x y - R (p a) x * R (p a) y * (R (p a) (p a))⁻¹) (p a) (p b) = 0
    · by_cases e : R (p a) (p a) = 0
      --> e : R (p a) (p a) = 0
      · simpa [e, ← pow_two] using hR.eval_sq_le (hp a) (.eval (hp b))
      --> e : ¬R (p a) (p a) = 0
      · field

theorem prod {s : Finset ι} {K : ι → X → X → ℝ} (h : ∀ a ∈ s, PSDOn S (K a)) :
    PSDOn S fun x y => ∏ a ∈ s, K a x y :=
  (prod_induction K (PSDOn S) (fun _ _ => mul) (const zero_le_one) h).congr (by simp)

/-- Weak duality. -/
theorem pair_nonneg {s : Finset X} (h : PSDOn s K) (h' : PSDOn s K') :
    0 ≤ ∑ x ∈ s, ∑ y ∈ s, K x y * K' x y := by
  simpa using (h.mul h').sum_nonneg s 1 id fun _ h => h

/-- The form in which `psd` of the numerics gives a kernel. -/
theorem of_finset {s : Finset X} (hs : ∀ x ∈ s, ∀ y ∈ s, K x y = K y x)
    (h : ∀ c : X → ℝ, 0 ≤ ∑ x ∈ s, ∑ y ∈ s, c x * K x y * c y) : PSDOn s K where
  symm := hs
  nonneg {Λ} hΛ := by
    --> ⊢ 0 ≤ Λ fun x => Λ (K x)
    classical
    obtain ⟨c, hc⟩ : ∃ c : X → ℝ, ∀ u, Λ u = ∑ x ∈ s, c x * u x := by
      refine ⟨fun x => Λ fun y => if y = x then 1 else 0, fun u => ?_⟩
      --> u : X → ℝ  ⊢ Λ u = ∑ x ∈ s, (fun x => Λ fun y => if y = x then 1 else 0) x * u x
      simp only [← hΛ.map_mul_const, ← hΛ.map_sum]
      --> ⊢ Λ u = Λ fun x => ∑ a ∈ s, (if x = a then 1 else 0) * u a
      exact hΛ.congr_on (by simp +contextual)
    simpa only [hc, mul_sum, mul_assoc, mul_comm (K _ _)] using h c

theorem of_forall_finset (h : ∀ s : Finset X, ↑s ⊆ S → PSDOn s K) : PSDOn S K := by
  classical
  refine ⟨fun x hx y hy => (h {x, y} (by grind)).symm x (by simp) y (by simp), ?_⟩
  --> ⊢ ∀ {Λ : (X → ℝ) → ℝ}, Comb S Λ → 0 ≤ Λ fun x => Λ (K x)
  rintro _ ⟨c, p, hp⟩
  --> c : ι✝ → ℝ;  p : ι✝ → X;  hp : ∀ (a : ι✝), p a ∈ S
  --> ⊢ 0 ≤ (fun u => ∑ a, c a * u (p a)) fun x => (fun u => ∑ a, c a * u (p a)) (K x)
  exact (h (univ.image p) (by grind)).nonneg (.mk c p (by simp))

theorem diag (h : PSDOn S K) {x : X} (hx : x ∈ S) : 0 ≤ K x x := h.nonneg (.eval hx)

theorem of_tendsto {l : Filter ι} [l.NeBot] {Kn : ι → X → X → ℝ} (h : ∀ᶠ n in l, PSDOn S (Kn n))
    (e : ∀ x y, Filter.Tendsto (Kn · x y) l (nhds (K x y))) : PSDOn S K where
  symm x hx y hy := tendsto_nhds_unique ((e x y).congr' (h.mono fun _ h => h.symm x hx y hy)) (e y x)
  nonneg hΛ := ge_of_tendsto (hΛ.tendsto fun x => hΛ.tendsto (e x)) (h.mono fun _ h => h.nonneg hΛ)

end PSDOn

theorem PSD.comp' {K : X → X → ℝ} (h : PSD K) (φ : Y → X) {T : Set Y} :
    PSDOn T fun x y => K (φ x) (φ y) := h.comp φ fun _ _ => trivial

theorem Comb.at (x : X) : Comb .univ fun u => u x := .eval trivial

end Up

end

section -- Up.Lap


/-! Positive definite functions on the lattice, reflections and Laplacians. -/

namespace Up

open Finset Function
open Problem (Site)

noncomputable section

/-- The unit vector in direction `i`. -/
abbrev ev (i : Fin 3) : Site := Pi.single i 1

/-- The reflection in the plane `2 * x i = n`. -/
def mirror (i : Fin 3) (n : ℤ) (x : Site) : Site := update x i (n - x i)

def delta (x : Site) : ℝ := if x = 0 then 1 else 0

def d2 (v : Site) (u : Site → ℝ) (x : Site) : ℝ := 2 * u x - u (x + v) - u (x - v)

/-- Minus the Laplacian with conductances `a`. -/
def lap (a : Fin 3 → ℝ) (u : Site → ℝ) (x : Site) : ℝ := ∑ i, a i * d2 (ev i) u x

abbrev PD (g : Site → ℝ) : Prop := PSD fun x y => g (x - y)

/-- Even in each coordinate. -/
def Even3 (g : Site → ℝ) : Prop := ∀ (s : Fin 3 → ℤˣ) (x : Site), g (s • x) = g x

/-- Proves an identity between sites, coordinate by coordinate. -/
macro "site_eq" : tactic => `(tactic| (
  funext _
  simp only [mirror, update_apply, Pi.single_apply, Pi.add_apply, Pi.sub_apply, Pi.neg_apply, Pi.zero_apply]
  <;> grind))

variable {g : Site → ℝ} {a : Fin 3 → ℝ}

@[simp] theorem mirror_mirror (i n x) : mirror i n (mirror i n x) = x := by site_eq

@[simp] theorem mirror_self (i n x) : mirror i n x i = n - x i := by simp [mirror]

theorem mirror_involutive (i n) : Involutive (mirror i n) := mirror_mirror i n

theorem delta_eq_prod (x : Site) : delta x = ∏ i, if x i = 0 then 1 else 0 := by
  simp [delta, prod_boole, funext_iff]

theorem Even3.eq (h : Even3 g) {x y : Site} (e : ∀ i, x i = y i ∨ x i = -y i) : g x = g y := by
  rw [← h (fun i => if x i = y i then 1 else -1) y]
  --> ⊢ g x = g ((fun i => if x i = y i then 1 else -1) • y)
  congr 1; ext i
  --> i : Fin 3  ⊢ x i = ((fun i => if x i = y i then 1 else -1) • y) i
  by_cases h : x i = y i
  --> h : x i = y i
  · simp [h]
  --> h : ¬x i = y i
  · simpa [h] using e i

theorem Even3.neg (h : Even3 g) (x : Site) : g (-x) = g x := h.eq (by simp)

theorem even3_delta : Even3 delta := fun s x => by simp [delta, smul_eq_zero_iff_eq]

theorem Even3.d2 (h : Even3 g) (i : Fin 3) : Even3 (d2 (ev i) g) := fun s x => by
  --> ⊢ Up.d2 (ev i) g (s • x) = Up.d2 (ev i) g x
  have : s • ev i = s i • ev i := by ext j; /-> j : Fin 3  ⊢ (s • ev i) j = (s i • ev i) j -/ by_cases h : j = i <;> simp [h]
  simp only [Up.d2, h s x, ← h s (x + _), ← h s (x - _), smul_add, smul_sub, this]
  --> ⊢ 2 * g x - g (s • x + ev i) - g (s • x - ev i) = 2 * g x - g (s • x + s i • ev i) - g (s • x - s i • ev i)
  rcases Int.units_eq_one_or (s i) with e | e <;> simp [e, ← sub_eq_add_neg, sub_right_comm]

theorem Even3.lap (h : Even3 g) : Even3 (lap a g) := fun s x => by simp only [Up.lap, h.d2 _ s x]

theorem Comb.lap {S : Set Site} {x : Site} (h : ∀ y, (∀ i, |y i - x i| ≤ 1) → y ∈ S) :
    Comb S fun u => lap a u x := by
  refine sum fun i _ => ((((eval (h _ ?_)).const_mul 2).sub (eval (h _ ?_))).sub (eval (h _ ?_))).const_mul _ <;>
    intro j <;> by_cases h : j = i <;> simp [h]

theorem Comb.lap' (a : Fin 3 → ℝ) (x : Site) : Comb .univ fun u => Up.lap a u x := lap (by simp)

theorem lap_sub_const (x y : Site) : lap a (fun x => g (x - y)) x = lap a g (x - y) := by
  simp only [lap, d2, add_sub_right_comm, sub_right_comm x _ y]

theorem lap_const_sub (x y : Site) : lap a (fun y => g (x - y)) y = lap a g (x - y) := by
  simp only [lap, d2, ← sub_sub, ← sub_add, sub_right_comm (2 * g _)]

theorem lap_mirror (i n x) : lap a (fun y => g (mirror i n y)) x = lap a g (mirror i n x) := by
  refine sum_congr rfl fun j _ => ?_
  --> j : Fin 3;  x✝ : j ∈ univ
  --> ⊢ a j * d2 (ev j) (fun y => g (mirror i n y)) x = a j * d2 (ev j) g (mirror i n x)
  unfold d2
  --> ⊢ a j * (2 * (fun y => g (mirror i n y)) x - (fun y => g (mirror i n y)) (x + ev j) - (fun y => g (mirror i n y)) (x - ev j)) = a j * (2 * g (mirror i n x) - g (mirror i n x + ev j) - g (mirror i n x - ev j))
  by_cases h : j = i
  --> h : j = i
  · rw [sub_right_comm]; beta_reduce; congr 3; congr 1; /-> ⊢ mirror i n (x - ev j) = mirror i n x + ev j -/ all_goals site_eq
  --> h : ¬j = i
  · beta_reduce; congr 3; congr 1; /-> ⊢ mirror i n (x + ev j) = mirror i n x + ev j -/ all_goals site_eq

theorem pd_delta : PD delta :=
  .of_forall_finset fun s _ => .of_finset (fun x _ y _ => even3_delta.eq (by simp)) fun c =>
    sum_nonneg fun x hx => by simp [delta, sub_eq_zero, hx, mul_self_nonneg]

theorem PD.d2 (h : PD g) (v : Site) : PD (d2 v g) :=
  (h.bind fun x _ => (Comb.at (x + v)).sub (.at x)).congr fun x _ y _ => by
    --> ⊢ (fun x => (fun y => g (x - y)) (y + v) - (fun y => g (x - y)) y) (x + v) - (fun x => (fun y => g (x - y)) (y + v) - (fun y => g (x - y)) y) x = Up.d2 v g (x - y)
    simp only [Up.d2]; /-> ⊢ g (x + v - (y + v)) - g (x + v - y) - (g (x - (y + v)) - g (x - y)) = 2 * g (x - y) - g (x - y + v) - g (x - y - v) -/ ring_nf

theorem PD.le_zero (h : PD g) (v : Site) : g v ≤ g 0 := by
  have h1 := (h.d2 v).diag (x := 0) trivial
  --> h1 : 0 ≤ Up.d2 v g (0 - 0)
  have h2 := h.symm 0 trivial v trivial
  --> h2 : g (0 - v) = g (v - 0)
  simp [Up.d2] at h1 h2
  --> h1 : g (-v) ≤ 2 * g 0 - g v;  h2 : g (-v) = g v
  linarith

theorem PD.lap (h : PD g) (ha : ∀ i, 0 ≤ a i) : PD (lap a g) :=
  .sum fun i _ => (h.d2 _).const_mul (ha i)

theorem PD.slice (h : PD g) (i : Fin 3) : PD fun z => g (update z i 0) :=
  (h.comp' (update · i 0)).congr fun x _ y _ => congrArg g (by site_eq)

theorem Even3.slice (h : Even3 g) (i : Fin 3) : Even3 fun z => g (update z i 0) := fun s x => by
  --> ⊢ (fun z => g (update z i 0)) (s • x) = (fun z => g (update z i 0)) x
  refine .trans (congrArg g ?_) (h s _)
  --> ⊢ update (s • x) i 0 = s • update x i 0
  ext j; /-> j : Fin 3  ⊢ update (s • x) i 0 j = (s • update x i 0) j -/ by_cases h : j = i <;> simp [h]

theorem PD.slice_sub (h : PD g) (hs : Even3 g) (i : Fin 3) (n : ℤ) :
    PD fun z => g (update z i 0) - g (update z i n) := by
  refine (((h.d2 (Pi.single i n)).slice i).const_mul one_half_pos.le).congr fun x _ y _ => ?_
  --> x : Site;  x✝¹ : x ∈ Set.univ;  y : Site;  x✝ : y ∈ Set.univ
  --> ⊢ 1 / 2 * (fun z => Up.d2 (Pi.single i n) g (update z i 0)) (x - y) = (fun z => g (update z i 0) - g (update z i n)) (x - y)
  generalize x - y = z
  --> z : Site
  --> ⊢ 1 / 2 * (fun z => Up.d2 (Pi.single i n) g (update z i 0)) z = (fun z => g (update z i 0) - g (update z i n)) z
  have h1 : update z i 0 + Pi.single i n = update z i n := by site_eq
  have h2 : g (update z i 0 - Pi.single i n) = g (update z i n) :=
    hs.eq fun j => by by_cases h : j = i <;> simp [h]
  simp only [Up.d2, h1, h2]; /-> ⊢ 1 / 2 * (2 * g (update z i 0) - g (update z i n) - g (update z i n)) = g (update z i 0) - g (update z i n) -/ ring

end

end Up

end

section -- Up.RP



/-! Reflection positivity of the infinite-volume states, in the plane `2 * x i = n`. -/

namespace Up

open Finset Ising Filter Topology
open Problem (Site coupling)

noncomputable section

variable {X ι : Type} {i : Fin 3} {n : ℤ} {b : Bool} {t : Bond → ℝ} {β : ℝ}

/-- A local observable in the closed half-space. -/
def Half (i : Fin 3) (n : ℤ) (f : Obs Site) : Prop := Local f ∧ DependsOn f {x | n ≤ 2 * x i}

theorem Half.const (c : ℝ) : Half i n fun _ => c := ⟨.const c, fun _ _ _ => rfl⟩

theorem Half.sp {x : Site} (h : n ≤ 2 * x i) : Half i n (sp x) := ⟨.sp x, dependsOn_sp h⟩

theorem Half.map {f} (hf : Half i n f) (F : ℝ → ℝ) : Half i n fun σ => F (f σ) :=
  ⟨hf.1.map F, fun _ _ e => congrArg F (hf.2 e)⟩

theorem Half.map₂ {f g} (hf : Half i n f) (hg : Half i n g) (F : ℝ → ℝ → ℝ) :
    Half i n fun σ => F (f σ) (g σ) := ⟨hf.1.map₂ hg.1 F, fun _ _ e => congrArg₂ F (hf.2 e) (hg.2 e)⟩

/-- Matrices of observables that are sums of reflection squares. -/
inductive RSq (i : Fin 3) (n : ℤ) : (X → X → Obs Site) → Prop
  | sq {f : X → Obs Site} : (∀ p, Half i n (f p)) → RSq i n fun p q σ => f p σ * f q (σ ∘ mirror i n)
  | add {W W'} : RSq i n W → RSq i n W' → RSq i n fun p q σ => W p q σ + W' p q σ
  | mul {W W'} : RSq i n W → RSq i n W' → RSq i n fun p q σ => W p q σ * W' p q σ

namespace RSq

variable {W W' : X → X → Obs Site}

theorem congr (h : RSq i n W) (e : ∀ p q σ, W p q σ = W' p q σ) : RSq i n W' := funext₃ e ▸ h

theorem const {c : ℝ} (hc : 0 ≤ c) : RSq i n fun (_ _ : X) _ => c :=
  (sq fun _ => .const √c).congr (by simp [hc])

theorem prod {s : Finset ι} {W : ι → X → X → Obs Site} (h : ∀ a ∈ s, RSq i n (W a)) :
    RSq i n fun p q σ => ∏ a ∈ s, W a p q σ :=
  (prod_induction W (RSq i n) (fun _ _ => mul) (const zero_le_one) h).congr (by simp)

theorem site {x : Site} (h : n ≤ 2 * x i) (F : X → ℝ → ℝ) :
    RSq i n fun p q σ => F p (sp x σ) * F q (sp (mirror i n x) σ) := sq fun p => (Half.sp h).map (F p)

theorem loc (h : RSq i n W) (p q) : Local (W p q) := by
  induction h with
  --> f✝ : X → Cfg Site → ℝ;  h : ∀ (p : X), Half i n (f✝ p)
  --> ⊢ Local ((fun p q σ => f✝ p σ * f✝ q (σ ∘ mirror i n)) p q)
  | sq h => exact (h p).1.mul ((h q).1.comp _)
  --> a✝¹ : RSq i n W✝;  a✝ : RSq i n W'✝;  h : Local (W✝ p q);  h' : Local (W'✝ p q)
  --> ⊢ Local ((fun p q σ => W✝ p q σ + W'✝ p q σ) p q)
  | add _ _ h h' => exact h.add h'
  --> a✝¹ : RSq i n W✝;  a✝ : RSq i n W'✝;  h : Local (W✝ p q);  h' : Local (W'✝ p q)
  --> ⊢ Local ((fun p q σ => W✝ p q σ * W'✝ p q σ) p q)
  | mul _ _ h h' => exact h.mul h'

theorem symm (h : RSq i n W) (p q σ) : W p q (σ ∘ mirror i n) = W q p σ := by
  induction h <;> simp [*, Function.comp_assoc, (mirror_involutive i n).comp_self, mul_comm]

theorem exists_comb (h : RSq i n W) : ∃ Λ, Comb {f : X → Obs Site | ∀ p, Half i n (f p)} Λ ∧
    (∀ u : _ → ℝ, (∀ f, (∀ p, Half i n (f p)) → 0 ≤ u f) → 0 ≤ Λ u) ∧
    ∀ p q σ, W p q σ = Λ fun f => f p σ * f q (σ ∘ mirror i n) := by
  induction h with
  --> f : X → Cfg Site → ℝ;  h : ∀ (p : X), Half i n (f p)
  --> ⊢ ∃ Λ, … ∧ … ∧ ∀ (p q : X) (σ : Cfg Site), (fun p q σ => f p σ * f q (σ ∘ mirror i n)) p q σ = …
  | @sq f h => exact ⟨_, .eval (x := f) h, fun _ hu => hu _ h, by simp⟩
  | add _ _ h h' =>
    --> a✝¹ : RSq i n W✝;  a✝ : RSq i n W'✝
    --> h : ∃ Λ, Comb {f | ∀ (p : X), Half i n (f p)} Λ ∧ (∀ (u : (X → Cfg Site → ℝ) → ℝ), (∀ (f : X → Cfg Site → ℝ), (∀ (p : X), Half i n (f p)) → 0 ≤ u f) → 0 ≤ Λ u) ∧ ∀ (p q : X) (σ : Cfg Site), W✝ p q σ = Λ fun f => f p σ * f q (σ ∘ mirror i n)
    --> h' : ∃ Λ, Comb {f | ∀ (p : X), Half i n (f p)} Λ ∧ (∀ (u : (X → Cfg Site → ℝ) → ℝ), (∀ (f : X → Cfg Site → ℝ), (∀ (p : X), Half i n (f p)) → 0 ≤ u f) → 0 ≤ Λ u) ∧ ∀ (p q : X) (σ : Cfg Site), W'✝ p q σ = Λ fun f => f p σ * f q (σ ∘ mirror i n)
    --> ⊢ ∃ Λ, … ∧ … ∧ ∀ (p q : X) (σ : Cfg Site), (fun p q σ => W✝ p q σ + W'✝ p q σ) p q σ = …
    obtain ⟨⟨Λ, h1, h2, h3⟩, M, k1, k2, k3⟩ := And.intro h h'
    --> Λ : ((X → Cfg Site → ℝ) → ℝ) → ℝ;  h1 : Comb {f | ∀ (p : X), Half i n (f p)} Λ
    --> h2 : ∀ (u : (X → Cfg Site → ℝ) → ℝ), (∀ (f : X → Cfg Site → ℝ), (∀ (p : X), Half i n (f p)) → 0 ≤ u f) → 0 ≤ Λ u
    --> h3 : ∀ (p q : X) (σ : Cfg Site), W✝ p q σ = Λ fun f => f p σ * f q (σ ∘ mirror i n)
    --> M : ((X → Cfg Site → ℝ) → ℝ) → ℝ;  k1 : Comb {f | ∀ (p : X), Half i n (f p)} M
    --> k2 : ∀ (u : (X → Cfg Site → ℝ) → ℝ), (∀ (f : X → Cfg Site → ℝ), (∀ (p : X), Half i n (f p)) → 0 ≤ u f) → 0 ≤ M u
    --> k3 : ∀ (p q : X) (σ : Cfg Site), W'✝ p q σ = M fun f => f p σ * f q (σ ∘ mirror i n)
    exact ⟨_, h1.add k1, fun u hu => add_nonneg (h2 u hu) (k2 u hu), by simp [h3, k3]⟩
  | mul _ _ h h' =>
    --> a✝¹ : RSq i n W✝;  a✝ : RSq i n W'✝
    --> h : ∃ Λ, Comb {f | ∀ (p : X), Half i n (f p)} Λ ∧ (∀ (u : (X → Cfg Site → ℝ) → ℝ), (∀ (f : X → Cfg Site → ℝ), (∀ (p : X), Half i n (f p)) → 0 ≤ u f) → 0 ≤ Λ u) ∧ ∀ (p q : X) (σ : Cfg Site), W✝ p q σ = Λ fun f => f p σ * f q (σ ∘ mirror i n)
    --> h' : ∃ Λ, Comb {f | ∀ (p : X), Half i n (f p)} Λ ∧ (∀ (u : (X → Cfg Site → ℝ) → ℝ), (∀ (f : X → Cfg Site → ℝ), (∀ (p : X), Half i n (f p)) → 0 ≤ u f) → 0 ≤ Λ u) ∧ ∀ (p q : X) (σ : Cfg Site), W'✝ p q σ = Λ fun f => f p σ * f q (σ ∘ mirror i n)
    --> ⊢ ∃ Λ, … ∧ … ∧ ∀ (p q : X) (σ : Cfg Site), (fun p q σ => W✝ p q σ * W'✝ p q σ) p q σ = …
    obtain ⟨⟨Λ, h1, h2, h3⟩, M, k1, k2, k3⟩ := And.intro h h'
    --> Λ : ((X → Cfg Site → ℝ) → ℝ) → ℝ;  h1 : Comb {f | ∀ (p : X), Half i n (f p)} Λ
    --> h2 : ∀ (u : (X → Cfg Site → ℝ) → ℝ), (∀ (f : X → Cfg Site → ℝ), (∀ (p : X), Half i n (f p)) → 0 ≤ u f) → 0 ≤ Λ u
    --> h3 : ∀ (p q : X) (σ : Cfg Site), W✝ p q σ = Λ fun f => f p σ * f q (σ ∘ mirror i n)
    --> M : ((X → Cfg Site → ℝ) → ℝ) → ℝ;  k1 : Comb {f | ∀ (p : X), Half i n (f p)} M
    --> k2 : ∀ (u : (X → Cfg Site → ℝ) → ℝ), (∀ (f : X → Cfg Site → ℝ), (∀ (p : X), Half i n (f p)) → 0 ≤ u f) → 0 ≤ M u
    --> k3 : ∀ (p q : X) (σ : Cfg Site), W'✝ p q σ = M fun f => f p σ * f q (σ ∘ mirror i n)
    refine ⟨_, h1.bind fun f hf => k1.map (f * ·) fun g hg p => (hf p).map₂ (hg p) (· * ·),
      fun u hu => h2 _ fun f hf => k2 _ fun g hg => hu _ fun p => (hf p).map₂ (hg p) (· * ·), fun p q σ => ?_⟩
    --> p q : X;  σ : Cfg Site
    --> ⊢ … = Λ fun x => M fun x_1 => (fun f => f p σ * f q (σ ∘ mirror i n)) (x * x_1)
    simp only [h3, k3, Pi.mul_apply]
    --> ⊢ ((Λ fun f => f p σ * f q (σ ∘ mirror i n)) * M fun f => f p σ * f q (σ ∘ mirror i n)) = Λ fun x => M fun x_1 => x p σ * x_1 p σ * (x q (σ ∘ mirror i n) * x_1 q (σ ∘ mirror i n))
    rw [← h1.map_mul_const]
    --> ⊢ (Λ fun x => x p σ * x q (σ ∘ mirror i n) * …) = …
    simp only [← k1.map_const_mul]
    --> ⊢ (Λ fun x => M fun x_1 => x p σ * x q (σ ∘ mirror i n) * (x_1 p σ * x_1 q (σ ∘ mirror i n))) = …
    exact h1.congr_on fun _ _ => k1.congr_on fun _ _ => by ring

end RSq

theorem avg_rp {Λ : Finset Site} (hΛ : ∀ x, mirror i n x ∈ Λ ↔ x ∈ Λ) {f : Obs Site}
    (hf : DependsOn f {x | n ≤ 2 * x i}) : 0 ≤ avg Λ fun σ => f σ * f (σ ∘ mirror i n) := by
  rw [← filter_union_filter_not_eq (fun x => 2 * x i = n) Λ, avg_union, ← avg_const {x ∈ Λ | 2 * x i = n} 0]
  --> ⊢ ((avg ({x ∈ Λ | 2 * x i = n})) fun x => 0) ≤ (avg ({x ∈ Λ | 2 * x i = n})) fun σ => (avg ({a ∈ Λ | ¬2 * a i = n})) fun τ => f (σ * τ) * f ((σ * τ) ∘ mirror i n)
  refine avg_mono_on fun σ hσ => ?_
  --> σ : Cfg Site;  hσ : ∀ x ∉ {x ∈ Λ | 2 * x i = n}, σ x = 1
  --> ⊢ 0 ≤ (avg ({a ∈ Λ | ¬2 * a i = n})) fun τ => f (σ * τ) * f ((σ * τ) ∘ mirror i n)
  have e (τ : Cfg Site) : (σ * τ) ∘ mirror i n = σ * τ ∘ mirror i n := funext fun x => by
    --> τ : Cfg Site;  x : Site  ⊢ ((σ * τ) ∘ mirror i n) x = (σ * τ ∘ mirror i n) x
    by_cases h : 2 * x i = n
    --> h : 2 * x i = n
    · simp [show mirror i n x = x by clear * - h; site_eq]
    --> h : ¬2 * x i = n
    · simp [hσ x (by simp [h]), hσ (mirror i n x) (by simp; /-> ⊢ mirror i n x ∈ Λ → ¬2 * (n - x i) = n -/ omega)]
  have h1 : DependsOn (fun τ => f (σ * τ)) {x | n ≤ 2 * x i} := fun _ _ e => hf fun x hx => by simp [e x hx]
  have h2 : DependsOn (fun τ : Cfg Site => f (σ * τ ∘ mirror i n)) {x | 2 * x i ≤ n} :=
    fun _ _ e => h1 fun x hx => e _ (by simp at hx ⊢; /-> x✝¹ x✝ : Site → ℤˣ;  e : ∀ i_1 ∈ {x | 2 * x i ≤ n}, x✝¹ i_1 = x✝ i_1;  x : Site;  hx : n ≤ 2 * x i  ⊢ 2 * (n - x i) ≤ n -/ omega)
  simp only [e]
  --> ⊢ 0 ≤ (avg ({a ∈ Λ | ¬2 * a i = n})) fun τ => f (σ * τ) * f (σ * τ ∘ mirror i n)
  rw [avg_mul_of_dependsOn h1 h2 (by simp; omega), avg_comp (mirror_involutive i n).injective _ fun τ => f (σ * τ)]
  --> ⊢ 0 ≤ ((avg ({a ∈ Λ | ¬2 * a i = n})) fun τ => f (σ * τ)) * (avg ?m.237) fun τ => f (σ * τ)
  · exact mul_self_nonneg _
  --> ⊢ ∀ (x : Site), mirror i n x ∈ {a ∈ Λ | ¬2 * a i = n} ↔ x ∈ {a ∈ Λ | ¬2 * a i = n}
  · simp [hΛ]; /-> ⊢ ∀ x ∈ Λ, ¬2 * (n - x i) = n ↔ ¬2 * x i = n -/ omega

def mirrorBond (i : Fin 3) (n : ℤ) (e : Bond) : Bond := (mirror i (if i = e.2 then n - 1 else n) e.1, e.2)

theorem mirrorBond_involutive (i n) : Function.Involutive (mirrorBond i n) := fun _ =>
  Prod.ext (mirror_mirror ..) rfl

theorem mirrorBond_ends (e : Bond) :
    s((mirrorBond i n e).1, tgt (mirrorBond i n e)) = s(mirror i n e.1, mirror i n (tgt e)) := by
  refine Sym2.eq_iff.2 ((ne_or_eq i e.2).imp (fun h => ?_) fun h => ?_) <;>
    simp only [mirrorBond, tgt] <;> constructor <;> site_eq

theorem rsq_bw (ht : Adm t) (hs : ∀ e, t (mirrorBond i n e) = t e) {E : Finset Bond}
    (hE : ∀ e, mirrorBond i n e ∈ E ↔ e ∈ E) : RSq i n fun _ _ : X => bw t E := by
  let m (e : Bond) := e.1 i + tgt e i
  have hm (e : Bond) : e.1 i ≤ tgt e i ∧ tgt e i ≤ e.1 i + 1 := by
    simp only [tgt, Pi.add_apply, Pi.single_apply]; /-> ⊢ (e.1 i ≤ e.1 i + if i = e.2 then 1 else 0) ∧ (e.1 i + if i = e.2 then 1 else 0) ≤ e.1 i + 1 -/ omega
  have h1 : Half i n (bw t {e ∈ E | n < m e}) := ⟨.bw _ _, dependsOn_bw t fun e he => by
    --> e : Bond;  he : e ∈ {e ∈ E | n < m e}  ⊢ e.1 ∈ {x | n ≤ 2 * x i} ∧ tgt e ∈ {x | n ≤ 2 * x i}
    have := hm e
    --> this : e.1 i ≤ tgt e i ∧ tgt e i ≤ e.1 i + 1
    simp [m] at he ⊢; /-> he : e ∈ E ∧ n < e.1 i + tgt e i  ⊢ n ≤ 2 * e.1 i ∧ n ≤ 2 * tgt e i -/ omega⟩
  have h2 : RSq i n fun _ _ : X => bw t {e ∈ E | m e = n} := .prod fun e he => by
    --> e : Bond;  he : e ∈ {e ∈ E | m e = n}  ⊢ RSq i n fun x x_1 => edge (t e) e.1 (tgt e)
    replace he : e.1 i + tgt e i = n := (mem_filter.1 he).2
    have := hm e
    --> this : e.1 i ≤ tgt e i ∧ tgt e i ≤ e.1 i + 1
    by_cases h : i = e.2
    --> h : i = e.2
    · have e1 : mirror i n (tgt e) = e.1 := by clear * - he h; subst he; unfold tgt; /-> ⊢ mirror i (e.1 i + (e.1 + Pi.single e.2 1) i) (e.1 + Pi.single e.2 1) = e.1 -/ site_eq
      refine ((RSq.const zero_le_one).add (.mul (.const (ht e).1)
        (.site (x := tgt e) (by omega) fun _ s => s))).congr fun _ _ _ => ?_
      --> x✝² x✝¹ : X;  x✝ : Cfg Site
      --> ⊢ 1 + t e * (sp (tgt e) x✝ * sp (mirror i n (tgt e)) x✝) = edge (t e) e.1 (tgt e) x✝
      rw [e1, edge_comm, edge]
    --> h : ¬i = e.2
    · have : tgt e i = e.1 i := by simp [tgt, h]
      have fix (x : Site) (h : x i = e.1 i) : mirror i n x = x := by simp [mirror]; /-> ⊢ n - x i = x i -/ omega
      have hh : Half i n (edge (t e) e.1 (tgt e)) := ⟨.edge .., by apply dependsOn_edge <;> simp <;> omega⟩
      refine (RSq.sq fun _ => hh.map (√·)).congr fun _ _ σ => ?_
      --> x✝¹ x✝ : X;  σ : Cfg Site
      --> ⊢ √(edge (t e) e.1 (tgt e) σ) * √(edge (t e) e.1 (tgt e) (σ ∘ mirror i n)) = edge (t e) e.1 (tgt e) σ
      simp [fix, this, ((Ferro.edge e.1 (tgt e) (ht e).1 (ht e).2).pos σ).le]
  --> h2 : RSq i n fun x x_1 => bw t ({e ∈ E | m e = n})
  refine ((RSq.sq fun _ => h1).mul h2).congr fun _ _ σ => ?_
  --> x✝¹ x✝ : X;  σ : Cfg Site
  --> ⊢ bw t ({e ∈ E | n < m e}) σ * bw t ({e ∈ E | n < m e}) (σ ∘ mirror i n) * bw t ({e ∈ E | m e = n}) σ = bw t E σ
  have : bw t {e ∈ E | n < m e} (σ ∘ mirror i n) = bw t {e ∈ E | m e < n} σ := by
    refine prod_bijective _ (mirrorBond_involutive i n).bijective (fun e => ?_) fun e _ => ?_ <;>
      rcases Sym2.eq_iff.1 (mirrorBond_ends (i := i) (n := n) e) with h | h <;>
      simp [m, h, hs, hE, edge_comm] <;> omega
  rw [this]
  --> ⊢ bw t ({e ∈ E | n < m e}) σ * bw t ({e ∈ E | m e < n}) σ * bw t ({e ∈ E | m e = n}) σ = bw t E σ
  simp only [bw, prod_filter, ← prod_mul_distrib]
  --> ⊢ (∏ x ∈ E, ((if n < m x then edge (t x) x.1 (tgt x) σ else 1) * if m x < n then edge (t x) x.1 (tgt x) σ else 1) * if m x = n then edge (t x) x.1 (tgt x) σ else 1) = ∏ e ∈ E, edge (t e) e.1 (tgt e) σ
  exact prod_congr rfl fun e _ => by split_ifs <;> first | omega | simp

/-- Reflection positivity for any symmetric bond weights. -/
theorem RSq.psd {W : X → X → Obs Site} (h : RSq i n W) (ht : Adm t) (hs : ∀ e, t (mirrorBond i n e) = t e) :
    PSD fun p q => Lim b t (W p q) := by
  refine ⟨fun p _ q _ => ?_, fun {M} hM => ?_⟩
  --> p : X;  x✝¹ : p ∈ Set.univ;  q : X;  x✝ : q ∈ Set.univ  ⊢ (Lim b t) (W p q) = (Lim b t) (W q p)
  · simpa [hs, h.symm] using lim_equiv (b := b) (mirror_involutive i n).toPerm
      (mirrorBond_involutive i n).toPerm mirrorBond_ends ht (h.loc q p)
  --> M : (X → ℝ) → ℝ;  hM : Comb Set.univ M  ⊢ 0 ≤ M fun x => M fun q => (Lim b t) (W x q)
  refine ge_of_tendsto_of_frequently (hM.tendsto fun p => hM.tendsto fun q => tendsto_lim b ht (h.loc p q))
    (.mono (p := fun Λ => ∀ x, mirror i n x ∈ Λ ↔ x ∈ Λ) (frequently_atTop.2 fun Λ =>
      ⟨Λ ∪ Λ.image (mirror i n), subset_union_left, by simp [(mirror_involutive i n).eq_iff, or_comm]⟩)
    fun Λ hΛ => ?_)
  --> Λ : Finset Site;  hΛ : ∀ (x : Site), mirror i n x ∈ Λ ↔ x ∈ Λ
  --> ⊢ 0 ≤ M fun p => M fun q => (finEx b t Λ) (W p q)
  obtain ⟨L, h1, h2, h3⟩ := (h.mul (rsq_bw ht hs (E := bonds b Λ) fun e => by
    --> e : Bond  ⊢ mirrorBond i n e ∈ bonds b Λ ↔ e ∈ bonds b Λ
    rcases Sym2.eq_iff.1 (mirrorBond_ends (i := i) (n := n) e) with h | h <;> cases b <;>
      simp [bonds, h, hΛ, and_comm, or_comm])).exists_comb
  --> L : ((X → Cfg Site → ℝ) → ℝ) → ℝ;  h1 : Comb {f | ∀ (p : X), Half i n (f p)} L
  --> h2 : ∀ (u : (X → Cfg Site → ℝ) → ℝ), (∀ (f : X → Cfg Site → ℝ), (∀ (p : X), Half i n (f p)) → 0 ≤ u f) → 0 ≤ L u
  --> h3 : ∀ (p q : X) (σ : Cfg Site), W p q σ * bw t (bonds b Λ) σ = L fun f => f p σ * f q (σ ∘ mirror i n)
  simp only [finEx, ex_def, h3, div_eq_mul_inv, hM.map_mul_const, h1.lin_comm, hM.comm h1]
  --> ⊢ 0 ≤ (L fun y => M fun x => M fun x_1 => (avg Λ) fun y_1 => y x y_1 * y x_1 (y_1 ∘ mirror i n)) * ((avg Λ) (bw t (bonds b Λ)))⁻¹
  refine mul_nonneg (h2 _ fun f hf => ?_) (inv_nonneg.2 (ht.ferro _).posPoly.avg_nonneg)
  --> f : X → Cfg Site → ℝ;  hf : ∀ (p : X), Half i n (f p)
  --> ⊢ 0 ≤ M fun x => M fun x_1 => (avg Λ) fun y => f x y * f x_1 (y ∘ mirror i n)
  simp only [← hM.lin_comm, hM.map_const_mul, hM.map_mul_const]
  --> ⊢ 0 ≤ (avg Λ) fun y => (M fun x => f x y) * M fun x => f x (y ∘ mirror i n)
  exact avg_rp hΛ (f := fun σ => M (f · σ)) fun _ _ e => hM.congr_on fun p _ => (hf p).2 e

/-- Bond weights that depend only on the direction. -/
def tt (τ : Fin 3 → ℝ) (e : Bond) : ℝ := τ e.2

def Pos (τ : Fin 3 → ℝ) : Prop := ∀ i, 0 < τ i ∧ τ i < 1

variable {τ : Fin 3 → ℝ}

theorem Pos.adm (h : Pos τ) : Adm (tt τ) := fun _ => (h _).imp_left le_of_lt

/-- It is enough to have squares after multiplying by the weights of some crossing bonds. -/
theorem RSq.psd_cut {W : X → X → Obs Site} (hτ : Pos τ) {U : Finset Site} (hU : ∀ u ∈ U, 2 * u i + 1 = n)
    (hW : ∀ p q, Local (W p q))
    (h : RSq i n fun p q σ => W p q σ * ∏ u ∈ U, edge (τ i) u (mirror i n u) σ) :
    PSD fun p q => Lim b (tt τ) (W p q) := by
  have ht := hτ.adm
  --> ht : Adm (tt τ)
  have fix (e) (he : e ∈ U ×ˢ {i}) : mirrorBond i n e = e := by
    rw [mem_product, mem_singleton] at he
    --> he : e.1 ∈ U ∧ e.2 = i
    have := hU _ he.1
    --> this : 2 * e.1 i + 1 = n
    simp [mirrorBond, mirror, he.2, Prod.ext_iff]; /-> ⊢ n - 1 - e.1 i = e.1 i -/ omega
  refine ((h.psd (b := b) (ht.cut (U ×ˢ {i})) fun e => ?_).const_mul (inv_nonneg.2
    (lim_gks1 (b := b) (ht.cut (U ×ˢ {i})) (ht.ferro (U ×ˢ {i})).posPoly))).congr fun p _ q _ => ?_
  --> e : Bond  ⊢ cut (U ×ˢ {i}) (tt τ) (mirrorBond i n e) = cut (U ×ˢ {i}) (tt τ) e
  · refine if_congr ⟨fun h => ?_, fun h => by rwa [fix e h]⟩ rfl rfl
    --> h : mirrorBond i n e ∈ U ×ˢ {i}  ⊢ e ∈ U ×ˢ {i}
    rwa [← fix _ h, mirrorBond_involutive] at h
  --> p : X;  x✝¹ : p ∈ Set.univ;  q : X;  x✝ : q ∈ Set.univ
  --> ⊢ (((Lim b (cut (U ×ˢ {i}) (tt τ))) (bw (tt τ) (U ×ˢ {i})))⁻¹ * (Lim b (cut (U ×ˢ {i}) (tt τ))) fun σ => W p q σ * ∏ u ∈ U, edge (τ i) u (mirror i n u) σ) = (Lim b (tt τ)) (W p q)
  · rw [lim_cut ht (U ×ˢ {i}) (hW p q), inv_mul_eq_div]
    --> ⊢ ((Lim b (cut (U ×ˢ {i}) (tt τ))) …) / (Lim b (cut (U ×ˢ {i}) (tt τ))) (bw (tt τ) (U ×ˢ {i})) = ((Lim b (cut (U ×ˢ {i}) (tt τ))) fun σ => W p q σ * bw (tt τ) (U ×ˢ {i}) σ) / (Lim b (cut (U ×ˢ {i}) (tt τ))) (bw (tt τ) (U ×ˢ {i}))
    simp only [bw, prod_product, prod_singleton, tt, tgt]
    --> ⊢ … = ((Lim b (cut (U ×ˢ {i}) (tt τ))) fun σ => W p q σ * ∏ x ∈ U, edge (τ i) x (x + Pi.single i 1) σ) / …
    congr! 6 with σ u hu
    --> σ : Cfg Site;  u : Site;  hu : u ∈ U  ⊢ mirror i n u = u + Pi.single i 1
    have := hU u hu
    --> this : 2 * u i + 1 = n
    clear * - this; site_eq

/-- `2 coth (2K)` for the bonds in direction `i`. -/
def cth (β : ℝ) (i : Fin 3) : ℝ := Real.tanh (β * coupling i) + (Real.tanh (β * coupling i))⁻¹

/-- The product of `chi A` and the reflected `chi B`, without the crossing bonds at `D`. Where both contain
a spin just behind the plane, `s s'` is replaced by `2 coth (2K) - s s'`. -/
def rpObs (t : ℝ) (i : Fin 3) (n : ℤ) (D A B : Finset Site) : Obs Site := fun σ =>
  chi A σ * chi B (σ ∘ mirror i n) *
    (∏ u ∈ A ∩ B with 2 * u i + 1 = n, ((t + t⁻¹) * (sp u σ * sp (mirror i n u) σ) - 1)) *
    ∏ u ∈ D, edge (-t) u (mirror i n u) σ

/-- Site (`n` even) and bond (`n` odd) reflection positivity, including the form with `T⁻¹`. -/
theorem Pos.rp_ext (hτ : Pos τ) (i : Fin 3) (n : ℤ) {D : Finset Site} (hD : ∀ u ∈ D, 2 * u i + 1 = n) :
    PSDOn {A : Finset Site | ∀ u ∈ A, n ≤ 2 * u i + 1 ∧ u ∉ D} fun A B => Lim b (tt τ) (rpObs (τ i) i n D A B) := by
  refine .of_forall_finset fun s hs => ?_
  --> s : Finset (Finset Site);  hs : ↑s ⊆ {A | ∀ u ∈ A, n ≤ 2 * u i + 1 ∧ u ∉ D}
  --> ⊢ PSDOn ↑s fun A B => (Lim b (tt τ)) (rpObs (τ i) i n D A B)
  obtain ⟨U, hU, sub⟩ : ∃ U : Finset Site, (∀ u ∈ U, n ≤ 2 * u i + 1 ∧ u ∉ D) ∧ ∀ A ∈ s, A ⊆ U :=
    ⟨s.biUnion id, fun u hu => (mem_biUnion.1 hu).elim fun A h => hs h.1 u h.2, fun _ => subset_biUnion_of_mem id⟩
  refine ((RSq.psd_cut (b := b) (W := fun A B => rpObs (τ i) i n D (U ∩ A) (U ∩ B)) hτ
    (U := {u ∈ U | 2 * u i + 1 = n} ∪ D) (fun u hu => (mem_union.1 hu).elim (by simp) (hD u))
    (fun _ _ => by unfold rpObs; have := fun A => (Local.chi A).comp (mirror i n); fun_prop) ?_).mono
    (by simp)).congr fun A hA B hB => by rw [inter_eq_right.2 (sub A hA), inter_eq_right.2 (sub B hB)]
  --> ⊢ RSq i n fun p q σ => rpObs (τ i) i n D (U ∩ p) (U ∩ q) σ * ∏ u ∈ {u ∈ U | 2 * u i + 1 = n} ∪ D, edge (τ i) u (mirror i n u) σ
  have h0 := (hτ i).1
  --> h0 : 0 < τ i
  have h1 := pow_lt_one₀ h0.le (hτ i).2 two_ne_zero
  --> h1 : τ i ^ 2 < 1
  simp only [rpObs]
  --> ⊢ RSq i n fun p q σ => ((chi (U ∩ p) σ * chi (U ∩ q) (σ ∘ mirror i n) * ∏ u ∈ U ∩ p ∩ (U ∩ q) with 2 * u i + 1 = n, ((τ i + (τ i)⁻¹) * (sp u σ * sp (mirror i n u) σ) - 1)) * ∏ u ∈ D, edge (-τ i) u (mirror i n u) σ) * …
  generalize τ i = t at h0 h1
  --> t : ℝ;  h0 : 0 < t;  h1 : t ^ 2 < 1
  --> ⊢ RSq i n fun p q σ => ((… * ∏ u ∈ U ∩ p ∩ (U ∩ q) with 2 * u i + 1 = n, ((t + t⁻¹) * (sp u σ * sp (mirror i n u) σ) - 1)) * ∏ u ∈ D, edge (-t) u (mirror i n u) σ) * ∏ u ∈ {u ∈ U | 2 * u i + 1 = n} ∪ D, edge t u (mirror i n u) σ
  have key (u) (hu : u ∈ U) : RSq i n fun (A B : Finset Site) σ => (if u ∈ A then sp u σ else 1) *
      (if u ∈ B then sp (mirror i n u) σ else 1) *
      (if u ∈ A ∩ B then if 2 * u i + 1 = n then (t + t⁻¹) * (sp u σ * sp (mirror i n u) σ) - 1 else 1 else 1) *
      if 2 * u i + 1 = n then edge t u (mirror i n u) σ else 1 := by
    by_cases h : 2 * u i + 1 = n
    --> h : 2 * u i + 1 = n
    · have hx : n ≤ 2 * mirror i n u i := by simp; /-> ⊢ n ≤ 2 * (n - u i) -/ omega
      refine ((RSq.site hx fun A s => if u ∈ A then t * s else 1).add
        (.mul (.const h0.le) (.site hx fun A s => if u ∈ A then t⁻¹ else s))).congr fun A B σ => ?_
      --> A B : Finset Site;  σ : Cfg Site
      --> ⊢ ((if u ∈ A then t * sp (mirror i n u) σ else 1) * if u ∈ B then t * sp (mirror i n (mirror i n u)) σ else 1) + t * ((if u ∈ A then t⁻¹ else sp (mirror i n u) σ) * if u ∈ B then t⁻¹ else sp (mirror i n (mirror i n u)) σ) = …
      by_cases hA : u ∈ A <;> by_cases hB : u ∈ B <;> rcases sp_cases u σ with e | e <;>
        rcases sp_cases (mirror i n u) σ with e' | e' <;>
        simp only [h, hA, hB, e, e', edge, mirror_mirror, mem_inter, and_true, and_false, reduceIte] <;> field
    --> h : ¬2 * u i + 1 = n
    · exact (RSq.site (x := u) (by have := (hU u hu).1; omega) fun A s => if u ∈ A then s else 1).congr
        (by simp [h])
  refine ((RSq.prod key).mul (.prod (s := D) fun u _ => (RSq.const (sub_pos.2 h1).le).congr
    fun _ _ σ => (edge_mul_edge_neg t u (mirror i n u) σ).symm)).congr fun A B σ => ?_
  --> A B : Finset Site;  σ : Cfg Site  ⊢ (long)
  rw [prod_union (Finset.disjoint_left.2 fun u hu => (hU u (mem_filter.1 hu).1).2), ← inter_inter_distrib_left]
  simp only [prod_mul_distrib, prod_ite_mem, prod_filter, chi, sp_comp]
  ring

theorem rp_ext (hβ : 0 < β) (i : Fin 3) (n : ℤ) {D : Finset Site} (hD : ∀ u ∈ D, 2 * u i + 1 = n) :
    PSDOn {A : Finset Site | ∀ u ∈ A, n ≤ 2 * u i + 1 ∧ u ∉ D} fun A B =>
      Lim b (tb β) (rpObs (Real.tanh (β * coupling i)) i n D A B) :=
  Pos.rp_ext (τ := fun i => Real.tanh (β * coupling i)) (fun i => ⟨tanh_pos (mul_pos hβ (coupling_pos i)), Real.tanh_lt_one _⟩) i n hD

end

end Up

end

section -- Sdp.Star


/-! The reflection forms on monomials: symmetry, `T ≤ 1`, and duality with matrices given by symmetry sectors. -/

namespace Up

open Finset Ising
open Problem (Site)

noncomputable section

section Abstract

variable {X : Type} {S : Set X} {K : X → X → ℝ}

theorem Comb.bound {Λ} (h : Comb S Λ) {ι : Type} {u : ι → X → ℝ} (hu : ∀ x ∈ S, ∃ c, ∀ n, |u n x| ≤ c) :
    ∃ c, ∀ n, |Λ (u n)| ≤ c := by
  obtain ⟨c, p, h⟩ := h
  --> c : ι✝ → ℝ;  p : ι✝ → X;  h : ∀ (a : ι✝), p a ∈ S
  --> ⊢ ∃ c_1, ∀ (n : ι), |(fun u => ∑ a, c a * u (p a)) (u n)| ≤ c_1
  choose b hb using fun a => hu _ (h a)
  --> b : ι✝ → ℝ;  hb : ∀ (a : ι✝) (n : ι), |u n (p a)| ≤ b a
  refine ⟨∑ a, |c a| * b a, fun n => (abs_sum_le_sum_abs _ _).trans (sum_le_sum fun a _ => ?_)⟩
  --> n : ι;  a : ι✝;  x✝ : a ∈ univ  ⊢ |c a * u n (p a)| ≤ |c a| * b a
  grw [abs_mul, hb]

/-- A bounded convex sequence decreases. -/
theorem PSDOn.of_convex {K : ℕ → X → X → ℝ} (h : ∀ n, PSDOn S (K n))
    (hb : ∀ x ∈ S, ∀ y ∈ S, ∃ c, ∀ n, |K (n + 1) x y| ≤ c)
    (h2 : ∀ n, PSDOn S fun x y => K n x y - K (n + 1) x y - (K (n + 1) x y - K (n + 1 + 1) x y)) :
    PSDOn S fun x y => K 0 x y - K 1 x y := by
  refine ⟨fun x hx y hy => by rw [(h 0).symm x hx y hy, (h 1).symm x hx y hy], fun {Λ} hΛ => ?_⟩
  --> Λ : (X → ℝ) → ℝ;  hΛ : Comb S Λ  ⊢ 0 ≤ Λ fun x => Λ fun y => K 0 x y - K 1 x y
  obtain ⟨c, hc⟩ := hΛ.bound fun x hx => hΛ.bound (hb x hx)
  --> c : ℝ;  hc : ∀ (n : ℕ), |Λ fun x => Λ (K (n + 1) x)| ≤ c
  replace h2 (n) := (h2 n).nonneg hΛ
  --> h2 : ∀ (n : ℕ), 0 ≤ Λ fun x => Λ fun y => K n x y - K (n + 1) x y - (K (n + 1) x y - K (n + 1 + 1) x y)
  obtain ⟨f, hf⟩ : ∃ f : ℕ → ℝ, ∀ n, (Λ fun x => Λ fun y => K n x y) = f n := ⟨_, fun _ => rfl⟩
  simp only [hΛ.map_sub, hf] at h2 hc ⊢
  --> h2 : ∀ (n : ℕ), 0 ≤ f n - f (n + 1) - (f (n + 1) - f (n + 1 + 1));  hc : ∀ (n : ℕ), |f (n + 1)| ≤ c
  --> ⊢ 0 ≤ f 0 - f 1
  have (n : ℕ) : f 1 - f 0 ≤ f (n + 1) - f n ∧ n * (f 1 - f 0) ≤ f (n + 1) - f 1 := by
    induction n with
    --> ⊢ f 1 - f 0 ≤ f (0 + 1) - f 0 ∧ ↑0 * (f 1 - f 0) ≤ f (0 + 1) - f 1
    | zero => simp
    --> ih : f 1 - f 0 ≤ f (n + 1) - f n ∧ ↑n * (f 1 - f 0) ≤ f (n + 1) - f 1
    --> ⊢ f 1 - f 0 ≤ f (n + 1 + 1) - f (n + 1) ∧ ↑(n + 1) * (f 1 - f 0) ≤ f (n + 1 + 1) - f 1
    | succ n ih => push_cast; /-> ⊢ f 1 - f 0 ≤ f (n + 1 + 1) - f (n + 1) ∧ (↑n + 1) * (f 1 - f 0) ≤ f (n + 1 + 1) - f 1 -/ constructor <;> linarith [h2 n]
  by_contra! h0
  --> h0 : f 0 - f 1 < 0  ⊢ False
  obtain ⟨n, hn⟩ := exists_nat_gt ((c - f 1) / (f 1 - f 0))
  --> n : ℕ;  hn : (c - f 1) / (f 1 - f 0) < ↑n
  rw [div_lt_iff₀ (by linarith)] at hn
  --> hn : c - f 1 < ↑n * (f 1 - f 0)
  linarith [this n, le_of_abs_le (hc n)]

theorem PSDOn.dual (h : PSDOn S K) {n : ℕ} {p : ℕ → X} (hp : ∀ i < n, p i ∈ S) {M : ℕ → ℕ → ℝ}
    (hM : ∀ x : ℕ → ℝ, 0 ≤ ∑ i ∈ range n, ∑ j ∈ range n, x i * M i j * x j) :
    0 ≤ ∑ i ∈ range n, ∑ j ∈ range n, M i j * K (p i) (p j) := by
  replace h := h.comp (T := range n) p (by simpa)
  --> h : PSDOn ↑(range n) fun x y => K (p x) (p y)
  have := (of_finset (K := fun i j => M i j + M j i) (fun _ _ _ _ => add_comm _ _) fun x => by
    simp only [mul_add, add_mul, sum_add_distrib]
    refine add_nonneg (hM x) ((hM x).trans_eq (sum_comm.trans ?_))
    --> ⊢ ∑ y ∈ range n, ∑ x_1 ∈ range n, x x_1 * M x_1 y * x y = …
    congr! 2; ring).pair_nonneg h
  --> this : 0 ≤ ∑ x ∈ range n, ∑ y ∈ range n, (M x y + M y x) * K (p x) (p y)
  simp only [add_mul, sum_add_distrib] at this
  --> this : 0 ≤ ∑ x ∈ range n, ∑ x_1 ∈ range n, M x x_1 * K (p x) (p x_1) + ∑ x ∈ range n, ∑ x_1 ∈ range n, M x_1 x * K (p x) (p x_1)
  rw [sum_comm (f := fun i j => M j i * _), sum_congr rfl fun i hi => sum_congr rfl fun j hj =>
    congrArg (M i j * ·) (h.symm j hj i hi)] at this
  --> this : 0 ≤ … + ∑ i ∈ range n, ∑ j ∈ range n, M i j * K (p i) (p j)
  linarith

structure Invol (S : Set X) (K : X → X → ℝ) (φ : X → X) : Prop where
  inv : ∀ x, φ (φ x) = x
  mem : ∀ x ∈ S, φ x ∈ S
  adj : ∀ x y, K (φ x) y = K x (φ y)

theorem PSDOn.sector (h : PSDOn S K) {φ} (hφ : Invol S K φ) {G : ℕ} (hG : G = 1 ∨ G = 2) (u : ℕ) :
    PSDOn S fun x y => ∑ g ∈ range G, (-1) ^ (u * g) * K x (φ^[g] y) := by
  rcases hG with rfl | rfl
  --> ⊢ PSDOn S fun x y => ∑ g ∈ range 1, (-1) ^ (u * g) * K x (φ^[g] y)
  · simpa
  --> ⊢ PSDOn S fun x y => ∑ g ∈ range 2, (-1) ^ (u * g) * K x (φ^[g] y)
  refine ((h.bind fun x hx => (Comb.eval hx).add ((Comb.eval (hφ.mem x hx)).const_mul ((-1) ^ u))).const_mul
    one_half_pos.le).congr fun x _ y _ => ?_
  --> x : X;  x✝¹ : x ∈ S;  y : X;  x✝ : y ∈ S
  --> ⊢ 1 / 2 * ((fun x => K x y + (-1) ^ u * K x (φ y)) x + (-1) ^ u * (fun x => K x y + (-1) ^ u * K x (φ y)) (φ x)) = …
  rcases neg_one_pow_eq_or ℝ u with e | e <;> simp [sum_range_succ, e, hφ.adj, hφ.inv] <;> ring

theorem PSDOn.sectors (h : PSDOn S K) {φ ψ} (hφ : Invol S K φ) (hψ : Invol S K ψ) (hc : Function.Commute ψ φ)
    {G H n : ℕ} (hG : G = 1 ∨ G = 2) (hH : H = 1 ∨ H = 2) {p : ℕ → X} (hp : ∀ i < n, p i ∈ S)
    (W : ℕ → ℕ → ℕ → ℝ) (hW : ∀ c < 4, ∀ x : ℕ → ℝ, 0 ≤ ∑ i ∈ range n, ∑ j ∈ range (i + 1), x i * W i j c * x j) :
    0 ≤ ∑ i ∈ range n, ∑ j ∈ range (i + 1), ∑ h ∈ range H, ∑ g ∈ range G,
      (W i j 0 + (-1) ^ g * W i j 1 + (-1) ^ h * (W i j 2 + (-1) ^ g * W i j 3)) * K (p i) (ψ^[h] (φ^[g] (p j))) := by
  have e (f : ℕ → ℕ → ℝ) : ∑ i ∈ range n, ∑ j ∈ range n, (if j < i + 1 then f i j else 0) = ∑ i ∈ range n, ∑ j ∈ range (i + 1), f i j :=
    sum_congr rfl fun i hi => by rw [← sum_filter]; congr; ext; simp at hi ⊢; /-> f : ℕ → ℕ → ℝ;  i : ℕ;  hi : i < n  ⊢ a✝ ≤ i → a✝ < n -/ omega
  refine (Finset.sum_nonneg (s := range 4) fun c lt => ((h.sector hψ hH (c / 2)).sector
    ⟨hφ.inv, hφ.mem, fun x y => by simp only [hφ.adj, hc.iterate_left _ _]⟩ hG c).dual hp
    (M := fun i j => if j < i + 1 then W i j c else 0) ?_).trans_eq ?_ <;> simp only [mul_ite, ite_mul, mul_zero, zero_mul, e]
  --> c : ℕ;  lt : c ∈ range 4
  · exact hW c (mem_range.1 lt)
  --> ⊢ ∑ x ∈ range 4, ∑ i ∈ range n, ∑ j ∈ range (i + 1), W i j x * ∑ g ∈ range G, (-1) ^ (x * g) * ∑ g_1 ∈ range H, (-1) ^ (x / 2 * g_1) * K (p i) (ψ^[g_1] (φ^[g] (p j))) = …
  simp only [sum_comm (s := range 4)]
  --> ⊢ ∑ x ∈ range n, ∑ y ∈ range (x + 1), ∑ x_1 ∈ range 4, W x y x_1 * ∑ g ∈ range G, (-1) ^ (x_1 * g) * ∑ g_1 ∈ range H, (-1) ^ (x_1 / 2 * g_1) * K (p x) (ψ^[g_1] (φ^[g] (p y))) = …
  congr! 2
  --> a✝¹ : x✝¹ ∈ range n;  a✝ : x✝ ∈ range (x✝¹ + 1)
  --> ⊢ ∑ x ∈ range 4, W x✝¹ x✝ x * ∑ g ∈ range G, (-1) ^ (x * g) * ∑ g_1 ∈ range H, (-1) ^ (x / 2 * g_1) * K (p x✝¹) (ψ^[g_1] (φ^[g] (p x✝))) = ∑ h ∈ range H, ∑ g ∈ range G, (W x✝¹ x✝ 0 + (-1) ^ g * W x✝¹ x✝ 1 + (-1) ^ h * (W x✝¹ x✝ 2 + (-1) ^ g * W x✝¹ x✝ 3)) * K (p x✝¹) (ψ^[h] (φ^[g] (p x✝)))
  rcases hG with rfl | rfl <;> rcases hH with rfl | rfl <;> simp [sum_range_succ] <;> ring

end Abstract

def IsMove (φ : Site → Site) : Prop := ∀ i, (∀ x, φ x i = φ 0 i + x i) ∨ ∀ x, φ x i = φ 0 i - x i

/-- A boundary condition, and the probability that all spins are then flipped. -/
structure BC where
  (b : Bool) (p : ℝ) (pos : 0 ≤ p) (le : p ≤ 1 - p)

def BC.pure (b : Bool) : BC := ⟨b, 0, le_rfl, by simp⟩

@[irreducible] def Mix (bc : BC) (t : Bond → ℝ) : Obs Site →ₗ[ℝ] ℝ :=
  (1 - bc.p) • Lim bc.b t + bc.p • Lim bc.b t ∘ₗ LinearMap.funLeft ℝ ℝ (-·)

variable {bc : BC} {τ : Fin 3 → ℝ} {i : Fin 3} {n : ℤ} {A B : Finset Site} {φ : Site → Site}

theorem mix_def (t f) : Mix bc t f = (1 - bc.p) * Lim bc.b t f + bc.p * Lim bc.b t fun σ => f (-σ) := by unfold Mix; /-> ⊢ ((1 - bc.p) • Lim bc.b t + bc.p • Lim bc.b t ∘ₗ LinearMap.funLeft ℝ ℝ fun x => -x) f = … -/ rfl

theorem mix_pure (b t) : Mix (.pure b) t = Lim b t := by ext; /-> x✝ : Cfg Site → ℝ  ⊢ (Mix (BC.pure b) t) x✝ = (Lim b t) x✝ -/ simp [mix_def, BC.pure]

theorem mix_const {t} (ht : Adm t) (c) : Mix bc t (fun _ => c) = c := by rw [mix_def, lim_const ht]; /-> ⊢ (1 - bc.p) * c + bc.p * c = c -/ ring

theorem abs_mix_le {t f} (ht : Adm t) (hf : Local f) (h : ∀ σ, |f σ| ≤ 1) : |Mix bc t f| ≤ 1 := by
  grw [mix_def, abs_add_le, abs_mul, abs_mul, abs_lim_le ht hf h, abs_lim_le ht hf.comp_neg fun _ => h _,
    abs_of_nonneg bc.pos, abs_of_nonneg (bc.pos.trans bc.le), mul_one, mul_one, sub_add_cancel]

theorem mix_gks1 {t f} (ht : Adm t) (hf : PosPoly f) : 0 ≤ Mix bc t f := by
  have := mul_nonneg bc.pos (lim_gks1 (b := bc.b) ht (hf.double (-1)).1)
  --> this : 0 ≤ bc.p * (Lim bc.b t) fun σ => f σ + f (σ * -1)
  simp only [lin_add, mul_neg_one] at this
  --> this : 0 ≤ bc.p * ((Lim bc.b t) f + (Lim bc.b t) fun σ => f (-σ))
  rw [mix_def]
  --> ⊢ 0 ≤ (1 - bc.p) * (Lim bc.b t) f + bc.p * (Lim bc.b t) fun σ => f (-σ)
  linear_combination this + mul_le_mul_of_nonneg_right bc.le (lim_gks1 (b := bc.b) ht hf)

theorem IsMove.inj (h : IsMove φ) : φ.Injective := fun x y e => funext fun i => by
  --> ⊢ x i = y i
  have := congrFun e i
  --> this : φ x i = φ y i
  rcases h i with h | h <;> rw [h x, h y] at this <;> omega

theorem IsMove.lim {bc} (hφ : IsMove φ) (hτ : Pos τ) {f} (hf : Local f) : Lim bc (tt τ) (fun σ => f (σ ∘ φ)) = Lim bc (tt τ) f := by
  have (i : Fin 3) : ∃ ε : ℤˣ, ∀ x, φ x i = ε * x i + φ 0 i := by
    rcases hφ i with h | h <;> [use 1; use -1] <;> intro x <;> rw [h x] <;> push_cast <;> ring
  choose ε hε using this
  --> ε : Fin 3 → ℤˣ;  hε : ∀ (i : Fin 3) (x : Site), φ x i = ↑(ε i) * x i + φ 0 i
  rw [show φ = move ε (φ 0) from funext₂ fun x i => hε i x]
  --> ⊢ ((Lim bc (tt τ)) fun σ => f (σ ∘ ⇑(move ε (φ 0)))) = (Lim bc (tt τ)) f
  exact lim_move _ _ hτ.adm hf

theorem IsMove.mix (hφ : IsMove φ) (hτ : Pos τ) {f} (hf : Local f) : Mix bc (tt τ) (fun σ => f (σ ∘ φ)) = Mix bc (tt τ) f := by
  rw [mix_def, mix_def, ← hφ.lim hτ hf.comp_neg, hφ.lim hτ hf]; /-> ⊢ ((1 - bc.p) * (Lim bc.b (tt τ)) f + bc.p * (Lim bc.b (tt τ)) fun σ => f ((-σ) ∘ φ)) = (1 - bc.p) * (Lim bc.b (tt τ)) f + bc.p * (Lim bc.b (tt τ)) fun σ => f (-σ ∘ φ) -/ rfl

theorem isMove_mirror (i n) : IsMove (mirror i n) := fun j => by by_cases h : j = i <;> simp [h, mirror]

theorem isMove_add (v : Site) : IsMove (· + v) := fun _ => .inl (by simp [add_comm])

/-- The star product at the plane `2 * x i = n`. It is the ordinary product if `n` is even. -/
def starObs (τ : Fin 3 → ℝ) (θ : Site → Site) (i : Fin 3) (n : ℤ) (A B : Finset Site) : Obs Site := fun σ =>
  chi A σ * chi B (σ ∘ θ) * ∏ u ∈ A ∩ B with 2 * u i + 1 = n, ((τ i + (τ i)⁻¹) * (sp u σ * sp (θ u) σ) - 1)

@[fun_prop] theorem local_chi_comp (A : Finset Site) (φ : Site → Site) : Local fun σ => chi A (σ ∘ φ) :=
  (Local.chi A).comp φ

theorem starObs_plain (h : ∀ u ∈ A, u ∈ B → 2 * u i + 1 ≠ n) :
    starObs τ φ i n A B = fun σ => chi A σ * chi B (σ ∘ φ) := by
  ext; rw [starObs, filter_false_of_mem (by simpa using h)]; /-> x✝ : Cfg Site  ⊢ chi A x✝ * chi B (x✝ ∘ φ) * ∏ u ∈ ∅, ((τ i + (τ i)⁻¹) * (sp u x✝ * sp (φ u) x✝) - 1) = chi A x✝ * chi B (x✝ ∘ φ) -/ simp

def HH (bc : BC) (τ : Fin 3 → ℝ) (i : Fin 3) (n : ℤ) (A B : Finset Site) : ℝ :=
  Mix bc (tt τ) (starObs τ (mirror i n) i n A B)

def half (i : Fin 3) (n : ℤ) : Set (Finset Site) := {A | ∀ u ∈ A, n ≤ 2 * u i + 1}

theorem half_mono {m : ℤ} (h : m ≤ n) : half i n ⊆ half i m := fun _ hA u hu => h.trans (hA u hu)

theorem psd_HH (hτ : Pos τ) (i n) : PSDOn (half i n) (HH bc τ i n) := by
  have h : PSDOn (half i n) fun A B => Lim bc.b (tt τ) (starObs τ (mirror i n) i n A B) :=
    ((hτ.rp_ext i n (D := ∅) (by simp)).mono (by simp [half])).congr fun _ _ _ _ => lin_congr _ fun σ => mul_one _
  refine ((h.const_mul (bc.pos.trans bc.le)).add
    ((h.bind fun A hA => (Comb.eval hA).const_mul ((-1) ^ #A)).const_mul bc.pos)).congr fun A _ B _ => ?_
  --> A : Finset Site;  x✝¹ : A ∈ half i n;  B : Finset Site;  x✝ : B ∈ half i n
  --> ⊢ (1 - bc.p) * (Lim bc.b (tt τ)) (starObs τ (mirror i n) i n A B) + bc.p * ((-1) ^ #A * (fun x => (-1) ^ #B * (fun B => (Lim bc.b (tt τ)) (starObs τ (mirror i n) i n x B)) B) A) = HH bc τ i n A B
  rw [HH, mix_def, ← mul_assoc (_ ^ _), ← lin_const_mul _ _ (_ * _)]
  --> ⊢ (… + bc.p * (Lim bc.b (tt τ)) fun σ => (-1) ^ #A * (-1) ^ #B * starObs τ (mirror i n) i n A B σ) = (1 - bc.p) * (Lim bc.b (tt τ)) (starObs τ (mirror i n) i n A B) + bc.p * (Lim bc.b (tt τ)) fun σ => starObs τ (mirror i n) i n A B (-σ)
  refine congrArg _ (congrArg _ (lin_congr _ fun σ => ?_))
  --> σ : Cfg Site
  --> ⊢ (-1) ^ #A * (-1) ^ #B * starObs τ (mirror i n) i n A B σ = starObs τ (mirror i n) i n A B (-σ)
  simp only [starObs, show (-σ) ∘ mirror i n = -(σ ∘ mirror i n) from rfl, chi_neg, sp_neg, neg_mul_neg]
  --> ⊢ (-1) ^ #A * (-1) ^ #B * (chi A σ * chi B (σ ∘ mirror i n) * ∏ u ∈ A ∩ B with 2 * u i + 1 = n, ((τ i + (τ i)⁻¹) * (sp u σ * sp (mirror i n u) σ) - 1)) = (-1) ^ #A * chi A σ * ((-1) ^ #B * chi B (σ ∘ mirror i n)) * ∏ x ∈ A ∩ B with 2 * x i + 1 = n, ((τ i + (τ i)⁻¹) * (sp x σ * sp (mirror i n x) σ) - 1)
  ring

theorem HH_image (hτ : Pos τ) (hφ : IsMove φ) (hi : ∀ x, φ x i = φ 0 i + x i) :
    HH bc τ i (n + 2 * φ 0 i) (A.image φ) (B.image φ) = HH bc τ i n A B := by
  have h1 (x) : mirror i (n + 2 * φ 0 i) (φ x) = φ (mirror i n x) := funext fun j => by
    --> x : Site;  j : Fin 3  ⊢ mirror i (n + 2 * φ 0 i) (φ x) j = φ (mirror i n x) j
    by_cases h : j = i
    --> h : j = i
    · simp [h, hi x, hi (mirror _ _ _)]; /-> ⊢ n + 2 * φ 0 i - (φ 0 i + x i) = φ 0 i + (n - x i) -/ ring
    --> h : ¬j = i
    · rcases hφ j with e | e <;> simp [mirror, h, e x, e (Function.update _ _ _)]
  have h2 (x) : 2 * φ x i + 1 = n + 2 * φ 0 i ↔ 2 * x i + 1 = n := by rw [hi x]; /-> ⊢ 2 * (φ 0 i + x i) + 1 = n + 2 * φ 0 i ↔ 2 * x i + 1 = n -/ omega
  refine .trans (lin_congr _ fun σ => ?_) (hφ.mix hτ (by unfold starObs; /-> ⊢ Local fun σ => chi A σ * chi B (σ ∘ mirror i n) * ∏ u ∈ A ∩ B with 2 * u i + 1 = n, ((τ i + (τ i)⁻¹) * (sp u σ * sp (mirror i n u) σ) - 1) -/ fun_prop))
  --> σ : Cfg Site
  --> ⊢ starObs τ (mirror i (n + 2 * φ 0 i)) i (n + 2 * φ 0 i) (image φ A) (image φ B) σ = starObs τ (mirror i n) i n A B (σ ∘ φ)
  simp only [starObs, chi, ← image_inter _ _ hφ.inj, prod_filter, prod_image hφ.inj.injOn, sp_comp, h1, h2]

theorem HH_shift (hτ : Pos τ) (hA : A ∈ half i n) (B) :
    HH bc τ i n (A.image (· + ev i)) B = HH bc τ i (n - 1) A B := by
  rw [HH, HH, starObs_plain, starObs_plain]
  --> ⊢ ((Mix bc (tt τ)) fun σ => chi (image (fun x => x + ev i) A) σ * chi B (σ ∘ mirror i n)) = (Mix bc (tt τ)) fun σ => chi A σ * chi B (σ ∘ mirror i (n - 1))
  · refine .trans (lin_congr _ fun σ => ?_) ((isMove_add (ev i)).mix hτ (by fun_prop))
    --> σ : Cfg Site
    --> ⊢ … = chi A (σ ∘ fun x => x + ev i) * chi B ((σ ∘ fun x => x + ev i) ∘ mirror i (n - 1))
    have (x : Site) : mirror i (n - 1) x + ev i = mirror i n x := by site_eq
    simp only [chi, prod_image (isMove_add _).inj.injOn, sp_comp, this]
  --> ⊢ ∀ u ∈ A, u ∈ B → 2 * u i + 1 ≠ n - 1
  · exact fun u hu _ => by have := hA u hu; /-> u : Site;  hu : u ∈ A;  x✝ : u ∈ B;  this : n ≤ 2 * u i + 1 -/ omega
  --> ⊢ ∀ u ∈ image (fun x => x + ev i) A, u ∈ B → 2 * u i + 1 ≠ n
  · exact forall_mem_image.2 fun u hu _ => by have := hA u hu; simp; /-> u : Site;  hu : u ∈ A;  x✝ : u + ev i ∈ B;  this : n ≤ 2 * u i + 1  ⊢ ¬2 * (u i + 1) + 1 = n -/ omega

/-- The transfer matrix is at most 1. -/
theorem psd_HH_sub (hτ : Pos τ) (i n) : PSDOn (half i n) fun A B => HH bc τ i n A B - HH bc τ i (n - 1) A B := by
  have sub (m : ℕ) : half i n ⊆ half i (n - m) := half_mono (by omega)
  have h (m : ℕ) := (psd_HH (bc := bc) hτ i (n - m)).mono (sub m)
  --> h : ∀ (m : ℕ), PSDOn (half i n) (HH bc τ i (n - ↑m))
  have up {A} (hA : A ∈ half i n) : A.image (· + ev i) ∈ half i n :=
    forall_mem_image.2 fun u hu => by have := hA u hu; simp; /-> A : Finset Site;  hA : A ∈ half i n;  u : Site;  hu : u ∈ A;  this : n ≤ 2 * u i + 1  ⊢ n ≤ 2 * (u i + 1) + 1 -/ omega
  refine (PSDOn.of_convex h (fun A hA B _ => ⟨1, fun m => ?_⟩) fun m => ?_).congr (by simp)
  --> A : Finset Site;  hA : A ∈ half i n;  B : Finset Site;  x✝ : B ∈ half i n;  m : ℕ
  --> ⊢ |HH bc τ i (n - ↑(m + 1)) A B| ≤ 1
  · rw [HH, starObs_plain fun u hu _ => by have := hA u hu; /-> u : Site;  hu : u ∈ A;  x✝ : u ∈ B;  this : n ≤ 2 * u i + 1  ⊢ 2 * u i + 1 ≠ n - ↑(m + 1) -/ omega]
    --> ⊢ |(Mix bc (tt τ)) fun σ => chi A σ * chi B (σ ∘ mirror i (n - ↑(m + 1)))| ≤ 1
    exact abs_mix_le hτ.adm (by fun_prop) (by simp)
  --> m : ℕ
  --> ⊢ PSDOn (half i n) fun x y => HH bc τ i (n - ↑m) x y - HH bc τ i (n - ↑(m + 1)) x y - (HH bc τ i (n - ↑(m + 1)) x y - HH bc τ i (n - ↑(m + 1 + 1)) x y)
  · refine ((h m).bind fun A hA => (Comb.eval hA).sub (.eval (up hA))).congr fun A hA B hB => ?_
    --> A : Finset Site;  hA : A ∈ half i n;  B : Finset Site;  hB : B ∈ half i n
    --> ⊢ (fun x => HH bc τ i (n - ↑m) x B - HH bc τ i (n - ↑m) x (image (fun x => x + ev i) B)) A - (fun x => HH bc τ i (n - ↑m) x B - HH bc τ i (n - ↑m) x (image (fun x => x + ev i) B)) (image (fun x => x + ev i) A) = HH bc τ i (n - ↑m) A B - HH bc τ i (n - ↑(m + 1)) A B - (HH bc τ i (n - ↑(m + 1)) A B - HH bc τ i (n - ↑(m + 1 + 1)) A B)
    have e (m : ℕ) {A} (hA : A ∈ half i n) (B) := HH_shift (bc := bc) hτ (sub m hA) B
    --> e : ∀ (m : ℕ) {A : Finset Site}, A ∈ half i n → ∀ (B : Finset Site), HH bc τ i (n - ↑m) (image (fun x => x + ev i) A) B = HH bc τ i (n - ↑m - 1) A B
    simp only [sub_sub, ← Nat.cast_add_one] at e
    --> e : ∀ (m : ℕ) {A : Finset Site}, A ∈ half i n → ∀ (B : Finset Site), … = HH bc τ i (n - ↑(m + 1)) A B
    simp only [e _ hA, e _ hB, (h _).symm A hA _ (up hB), (h _).symm A hA _ hB]

theorem invol_HH (hτ : Pos τ) {j : Fin 3} (h : i ≠ j) (c m n : ℤ) :
    Invol (half i m) (HH bc τ i n) (image (mirror j c)) := by
  have inv (A : Finset Site) : (A.image (mirror j c)).image (mirror j c) = A := by ext; /-> a✝ : Site  ⊢ a✝ ∈ image (mirror j c) (image (mirror j c) A) ↔ a✝ ∈ A -/ simp
  have e (x) : mirror j c x i = x i := by simp [mirror, h]
  refine ⟨inv, by simp [half, e], fun A B => ?_⟩
  --> A B : Finset Site  ⊢ HH bc τ i n (image (mirror j c) A) B = HH bc τ i n A (image (mirror j c) B)
  rw [← HH_image (A := A) hτ (isMove_mirror j c) (by simp [e]), inv]
  --> ⊢ HH bc τ i n (image (mirror j c) A) B = HH bc τ i (n + 2 * mirror j c 0 i) (image (mirror j c) A) B
  simp [e]

end

end Up

end

section -- Sdp.Code



/-! The meaning of the numbers in src/helper2/num.py. These proofs never unfold a definition from its HINT sections. -/

namespace Numerics

open Finset Ising Up
open Problem (Site coupling)

noncomputable section

section Facts

variable (h : Facts)

def okBeta := h.1
def okBlock := h.2.1
def okShape := h.2.2.1
def okCluster := h.2.2.2.1
def okGreen := h.2.2.2.2.1
def okCone := h.2.2.2.2.2.1
def okRest := h.2.2.2.2.2.2
def okDup := (okRest h).1
def okList := (okRest h).2.1
def okClass := (okRest h).2.2.1
def okUpper := (okRest h).2.2.2.2.1
def okLower := (okRest h).2.2.2.2.2.1

end Facts

theorem sum_range_mul {M : Type} [AddCommMonoid M] (m n : ℕ) (f : ℕ → M) :
    ∑ k ∈ range (m * n), f k = ∑ a ∈ range m, ∑ b ∈ range n, f (a * n + b) := by
  induction m <;> simp [add_mul, sum_range_add, *]

theorem digits {n b : ℕ} (a : ℕ) (h : b ∈ range n) : (a * n + b) / n = a ∧ (a * n + b) % n = b := by
  rw [mem_range] at h
  --> h : b < n
  exact (Nat.div_mod_unique (by omega)).2 ⟨by ring, h⟩

@[simp] theorem trim_eq (x) : trim x = x := by simp [trim, roughOne]

theorem signed_eq (n x) : signed n x = (-1) ^ n * x := by simp [signed, neg_one_pow_eq_ite, Nat.even_iff]

theorem bit_cases (u s) : bit u s = 0 ∨ bit u s = 1 := Nat.mod_two_eq_zero_or_one _

def ax (d : ℕ) : Fin 3 := ⟨d % 3, Nat.mod_lt _ (by simp)⟩

theorem ax_val (d) : d % 3 = ax d := rfl

@[simp] theorem ax_coe (d : Fin 3) : ax d = d := by fin_cases d <;> rfl

theorem cpl_eq (d : Fin 3) : cpl d = beta * coupling d := by fin_cases d <;> rfl

theorem ch_eq (x) : ch x = Real.cosh x := (Real.cosh_eq x).symm

theorem sh_eq (x) : sh x = Real.sinh x := (Real.sinh_eq x).symm

theorem tanh_eq (x) : sh x / ch x = Real.tanh x := by rw [ch_eq, sh_eq, Real.tanh_eq_sinh_div_cosh]

def tau (P : ℕ) (d : Fin 3) : ℝ := th P d

theorem okTau (h : Facts) {P} (hP : P < nJ) : Pos (tau P) := fun d => (okBeta h).2 P hP d d.2

theorem tt_tau (P) : tt (tau P) = fun e => Real.tanh (kk P e.2) := funext fun _ => tanh_eq _

theorem ct_eq (P) (d : Fin 3) : ct P d = tau P d + (tau P d)⁻¹ := by rw [ct, trim_eq, tau, one_div]

def dec (x : ℕ) : Site := fun d => co x d - 2048

def mot (g : ℕ) (x : Site) : Site := fun d => if g / 2 ^ d.1 % 2 = 0 then dec (g / 8) d + x d else dec (g / 8) d - x d

def spn (x : ℕ) : Obs Site := fun σ => if x = 0 then 1 else sp (dec x) σ

def sites (n : ℕ) (f : ℕ → ℕ) : Finset Site := {s ∈ range n | f s ≠ 0}.image fun s => dec (f s)

@[fun_prop] theorem local_spn (x) : Local fun σ => spn x σ := by unfold spn; /-> ⊢ Local fun σ => if x = 0 then 1 else sp (dec x) σ -/ fun_prop

theorem posPoly_spn (x) : PosPoly (spn x) := by unfold spn; split; /-> h✝ : x = 0  ⊢ PosPoly fun σ => 1 -/ exacts [.const zero_le_one, .sp _]

theorem spn_mul_self (x σ) : spn x σ * spn x σ = 1 := by unfold spn; /-> ⊢ ((if x = 0 then 1 else sp (dec x) σ) * if x = 0 then 1 else sp (dec x) σ) = 1 -/ split <;> simp

@[simp] theorem dec_inj {x y : ℕ} : dec x = dec y ↔ x = y := by
  simp [funext_iff, Fin.forall_fin_succ, dec, co]; /-> ⊢ ↑x % 4096 = ↑y % 4096 ∧ ↑x / 4096 % 4096 = ↑y / 4096 % 4096 ∧ ↑x / 16777216 = ↑y / 16777216 ↔ x = y -/ omega

theorem dec_pack {u v w : ℕ} (hu : u < 4096) (hv : v < 4096) :
    dec (pack u v w) = ![(u : ℤ) - 2048, (v : ℤ) - 2048, (w : ℤ) - 2048] := by
  simp [funext_iff, Fin.forall_fin_succ, dec, co, pack]; /-> ⊢ (↑u + 4096 * ↑v + 16777216 * ↑w) % 4096 = ↑u ∧ (↑u + 4096 * ↑v + 16777216 * ↑w) / 4096 % 4096 = ↑v ∧ (↑u + 4096 * ↑v + 16777216 * ↑w) / 16777216 = ↑w -/ omega

theorem dec_origin : dec origin = 0 := by simp [origin, dec_pack]

theorem axis_ne (d n) : axis d n ≠ 0 := by by_cases h : d = 0 <;> simp [axis, pack, h]

theorem origin_ne : origin ≠ 0 := by simp [origin, pack]

theorem dec_axis (d : Fin 3) {n : ℕ} (hn : n < 4096) : dec (axis d n) = Pi.single d ((n : ℤ) - 2048) := by
  fin_cases d <;> simp [axis, dec_pack, hn, funext_iff, Fin.forall_fin_succ]

theorem isMove_mot (g) : IsMove (mot g) := fun i => by unfold mot; /-> ⊢ (∀ (x : Site), (if g / 2 ^ ↑i % 2 = 0 then dec (g / 8) i + x i else dec (g / 8) i - x i) = (if g / 2 ^ ↑i % 2 = 0 then dec (g / 8) i + 0 i else dec (g / 8) i - 0 i) + x i) ∨ ∀ (x : Site), (if g / 2 ^ ↑i % 2 = 0 then dec (g / 8) i + x i else dec (g / 8) i - x i) = (if g / 2 ^ ↑i % 2 = 0 then dec (g / 8) i + 0 i else dec (g / 8) i - 0 i) - x i -/ split <;> simp

theorem mot_shift (m) : mot (8 * m) = (· + dec m) := by
  ext x d; /-> x : Site;  d : Fin 3  ⊢ mot (8 * m) x d = (x + dec m) d -/ fin_cases d <;> simp [mot] <;> omega

theorem mot_origin : mot (8 * origin) = id := by ext; /-> x✝¹ : Site;  x✝ : Fin 3  ⊢ mot (8 * origin) x✝¹ x✝ = id x✝¹ x✝ -/ simp [mot_shift, dec_origin]

theorem mot_mir (d : ℕ) {n : ℕ} (hn : n < 4096) : mot (mir d n) = mirror (ax d) (n - 2048) := by
  have (m : ℕ) (d i : Fin 3) : (8 * m + 2 ^ d.1) / 8 = m ∧ ((8 * m + 2 ^ d.1) / 2 ^ i.1 % 2 = 0 ↔ i ≠ d) := by
    fin_cases d <;> fin_cases i <;> simp <;> omega
  ext x i
  --> x : Site;  i : Fin 3  ⊢ mot (mir d n) x i = mirror (ax d) (↑n - 2048) x i
  simp only [mot, mir, ax_val, this _ _ i, dec_axis _ hn]
  --> ⊢ (if i ≠ ax d then Pi.single (ax d) (↑n - 2048) i + x i else Pi.single (ax d) (↑n - 2048) i - x i) = mirror (ax d) (↑n - 2048) x i
  by_cases h : i = ax d <;> simp [h, mirror]

theorem mv_spec {g x : ℕ} (h : mv g x ≠ 1) :
    x ≠ 1 ∧ (mv g x = 0 ↔ x = 0) ∧ (x ≠ 0 → dec (mv g x) = mot g (dec x)) := by
  have key {f m c : ℕ} (h : 0 < mv1 f m c) :
      (mv1 f m c : ℤ) - 2048 = if f % 2 = 0 then (m : ℤ) - 2048 + (c - 2048) else m - 2048 - (c - 2048) := by
    unfold mv1 at *; /-> h : 0 < if f % 2 = 0 then m + c - 2048 else m + 2048 - c  ⊢ ↑(if f % 2 = 0 then m + c - 2048 else m + 2048 - c) - 2048 = … -/ split_ifs at * <;> omega
  unfold mv fit at *
  --> h : (if x < 2 then x else if 0 < mv1 g (co (g / 8) 0) (co x 0) ∧ mv1 g (co (g / 8) 0) (co x 0) < 4096 ∧ 0 < mv1 (g / 2) (co (g / 8) 1) (co x 1) ∧ mv1 (g / 2) (co (g / 8) 1) (co x 1) < 4096 ∧ 0 < mv1 (g / 4) (co (g / 8) 2) (co x 2) then pack (mv1 g (co (g / 8) 0) (co x 0)) (mv1 (g / 2) (co (g / 8) 1) (co x 1)) (mv1 (g / 4) (co (g / 8) 2) (co x 2)) else 1) ≠ 1
  --> ⊢ (long)
  split_ifs at * with h1 h2
  --> h1 : x < 2;  h : x ≠ 1  ⊢ x ≠ 1 ∧ (x = 0 ↔ x = 0) ∧ (x ≠ 0 → dec x = mot g (dec x))
  · simp; /-> ⊢ ¬x = 1 ∧ (¬x = 0 → dec x = mot g (dec x)) -/ omega
  --> h1 : ¬x < 2
  --> h2 : 0 < mv1 g (co (g / 8) 0) (co x 0) ∧ mv1 g (co (g / 8) 0) (co x 0) < 4096 ∧ 0 < mv1 (g / 2) (co (g / 8) 1) (co x 1) ∧ mv1 (g / 2) (co (g / 8) 1) (co x 1) < 4096 ∧ 0 < mv1 (g / 4) (co (g / 8) 2) (co x 2)
  --> h : pack (mv1 g (co (g / 8) 0) (co x 0)) (mv1 (g / 2) (co (g / 8) 1) (co x 1)) (mv1 (g / 4) (co (g / 8) 2) (co x 2)) ≠ 1
  --> ⊢ x ≠ 1 ∧ (pack (mv1 g (co (g / 8) 0) (co x 0)) (mv1 (g / 2) (co (g / 8) 1) (co x 1)) (mv1 (g / 4) (co (g / 8) 2) (co x 2)) = 0 ↔ x = 0) ∧ (x ≠ 0 → dec (pack (mv1 g (co (g / 8) 0) (co x 0)) (mv1 (g / 2) (co (g / 8) 1) (co x 1)) (mv1 (g / 4) (co (g / 8) 2) (co x 2))) = mot g (dec x))
  · obtain ⟨a, b, c, d, e⟩ := h2
    --> a : 0 < mv1 g (co (g / 8) 0) (co x 0);  b : mv1 g (co (g / 8) 0) (co x 0) < 4096
    --> c : 0 < mv1 (g / 2) (co (g / 8) 1) (co x 1);  d : mv1 (g / 2) (co (g / 8) 1) (co x 1) < 4096
    --> e : 0 < mv1 (g / 4) (co (g / 8) 2) (co x 2)
    refine ⟨by omega, by unfold pack; omega, fun _ => ?_⟩
    --> x✝ : x ≠ 0
    --> ⊢ dec (pack (mv1 g (co (g / 8) 0) (co x 0)) (mv1 (g / 2) (co (g / 8) 1) (co x 1)) (mv1 (g / 4) (co (g / 8) 2) (co x 2))) = mot g (dec x)
    rw [dec_pack b d, key a, key c, key e]
    --> ⊢ ![if g % 2 = 0 then ↑(co (g / 8) 0) - 2048 + (↑(co x 0) - 2048) else ↑(co (g / 8) 0) - 2048 - (↑(co x 0) - 2048), if g / 2 % 2 = 0 then ↑(co (g / 8) 1) - 2048 + (↑(co x 1) - 2048) else ↑(co (g / 8) 1) - 2048 - (↑(co x 1) - 2048), if g / 4 % 2 = 0 then ↑(co (g / 8) 2) - 2048 + (↑(co x 2) - 2048) else ↑(co (g / 8) 2) - 2048 - (↑(co x 2) - 2048)] = mot g (dec x)
    ext i; /-> i : Fin (Nat.succ 0).succ.succ  ⊢ … i = mot g (dec x) i -/ fin_cases i <;> simp [mot, dec]
  --> h1 : ¬x < 2
  --> h2 : ¬(0 < mv1 g (co (g / 8) 0) (co x 0) ∧ mv1 g (co (g / 8) 0) (co x 0) < 4096 ∧ 0 < mv1 (g / 2) (co (g / 8) 1) (co x 1) ∧ mv1 (g / 2) (co (g / 8) 1) (co x 1) < 4096 ∧ 0 < mv1 (g / 4) (co (g / 8) 2) (co x 2))
  --> h : 1 ≠ 1  ⊢ x ≠ 1 ∧ (False ↔ x = 0) ∧ (x ≠ 0 → dec 1 = mot g (dec x))
  · contradiction

theorem spn_mv {g x : ℕ} (h : mv g x ≠ 1) (σ) : spn (mv g x) σ = spn x (σ ∘ mot g) := by
  simp +contextual [spn, (mv_spec h).2.1, (mv_spec h).2.2]

theorem sites_mv {g n : ℕ} {f : ℕ → ℕ} (h : ∀ s < n, mv g (f s) ≠ 1) :
    sites n (fun s => mv g (f s)) = (sites n f).image (mot g) := by
  rw [sites, sites, image_image, filter_congr fun s hs => (mv_spec (h s (mem_range.1 hs))).2.1.not]
  --> ⊢ image (fun s => dec (mv g (f s))) ({s ∈ range n | ¬f s = 0}) = image (mot g ∘ fun s => dec (f s)) ({s ∈ range n | f s ≠ 0})
  refine image_congr fun s hs => ?_
  --> s : ℕ;  hs : s ∈ ↑({s ∈ range n | ¬f s = 0})  ⊢ dec (mv g (f s)) = (mot g ∘ fun s => dec (f s)) s
  simp at hs
  --> hs : s < n ∧ ¬f s = 0
  exact (mv_spec (h s hs.1)).2.2 hs.2

theorem mem_sites {n : ℕ} {f : ℕ → ℕ} {u : Site} : u ∈ sites n f ↔ ∃ s < n, f s ≠ 0 ∧ dec (f s) = u := by
  simp [sites, and_assoc]

def op (b i j e : ℕ) : Finset Site := sites (size b i j e) fun s => site b i j e s

def entry (P b i j : ℕ) : Obs Site := starObs (tau P) (mot (motion b)) (ax (dirn b)) (plane b - 2048) (op b i j 0) (op b i j 1)

def sheet (bc : BC) (P b : ℕ) : ℝ :=
  ∑ i ∈ range (rows b), ∑ j ∈ range (cols b i), wt b i j * Mix bc (tt (tau P)) (entry P b i j)

def Entry (b i j : ℕ) : Prop := ∀ e < 2, ∀ s < size b i j e, dup b i j e s = 0

theorem okEntry (h : Facts) {b i j : ℕ} (hb : b < nB) (hi : i < rows b) (hj : j < cols b i) : Entry b i j := by
  have := okDup h b hb
  --> this : dups b = 0
  simp only [dups, sum_eq_zero_iff, mem_range] at this
  --> this : ∀ i < rows b, ∀ i_1 < cols b i, ∀ i_2 < 2, ∀ i_3 < size b i i_1 i_2, dup b i i_1 i_2 i_3 = 0
  exact this i hi j hj

variable {P b i j e : ℕ}

theorem Entry.ne (h : Entry b i j) (he : e < 2) (s) (hs : s < size b i j e) : site b i j e s ≠ 1 :=
  fun eq => by simpa [dup, eq] using h e he s hs

theorem Entry.prod (h : Entry b i j) (he : e < 2) (F : Site → ℝ) :
    ∏ u ∈ op b i j e, F u = ∏ s ∈ range (size b i j e), if site b i j e s = 0 then 1 else F (dec (site b i j e s)) := by
  rw [op, sites, prod_image, prod_filter]
  --> ⊢ (∏ a ∈ range (size b i j e), if site b i j e a ≠ 0 then F (dec (site b i j e a)) else 1) = …
  · simp only [ite_not]
  --> ⊢ Set.InjOn (fun s => dec (site b i j e s)) ↑({s ∈ range (size b i j e) | site b i j e s ≠ 0})
  intro s hs t ht eq
  --> s : ℕ;  hs : s ∈ ↑({s ∈ range (size b i j e) | site b i j e s ≠ 0});  t : ℕ
  --> ht : t ∈ ↑({s ∈ range (size b i j e) | site b i j e s ≠ 0})
  --> eq : (fun s => dec (site b i j e s)) s = (fun s => dec (site b i j e s)) t  ⊢ s = t
  simp at hs ht eq
  --> hs : s < size b i j e ∧ ¬site b i j e s = 0;  ht : t < size b i j e ∧ ¬site b i j e t = 0
  --> eq : site b i j e s = site b i j e t
  have h1 := h e he s hs.1
  --> h1 : dup b i j e s = 0
  have h2 := h e he t ht.1
  --> h2 : dup b i j e t = 0
  simp [dup, ite_eq_iff, hs.2, ht.2, same] at h1 h2
  --> h1 : 1 < site b i j e s ∧ ∀ ⦃x : ℕ⦄, x < s → ¬site b i j e x = site b i j e s
  --> h2 : 1 < site b i j e t ∧ ∀ ⦃x : ℕ⦄, x < t → ¬site b i j e x = site b i j e t
  exact le_antisymm (not_lt.1 fun l => h1.2 l eq.symm) (not_lt.1 fun l => h2.2 l eq)

theorem Entry.chi (h : Entry b i j) (he : e < 2) (σ) :
    chi (op b i j e) σ = ∏ s ∈ range (size b i j e), spn (site b i j e s) σ := h.prod he _

theorem Entry.plain (h : Entry b i j) (h2 : plane b = 0) : entry P b i j = fun σ =>
    (∏ s ∈ range (size b i j 0), spn (site b i j 0 s) σ) * ∏ s ∈ range (size b i j 1), spn (site b i j 1 s) (σ ∘ mot (motion b)) := by
  rw [entry, starObs_plain fun _ _ _ => by omega]
  --> ⊢ (fun σ => Ising.chi (op b i j 0) σ * Ising.chi (op b i j 1) (σ ∘ mot (motion b))) = …
  simp [h.chi]

end

end Numerics

end

section -- Sdp.Collect


/-! Expanding the sheets into monomials, and collecting those that are equal up to symmetry. -/

namespace Numerics

open Finset Ising Up
open Problem (Site)

noncomputable section

variable {P : ℕ}

theorem prod_sum_radix (r : ℕ → ℕ) (f : ℕ → ℕ → ℝ) (n : ℕ) : ∏ s ∈ range n, ∑ t ∈ range (r s), f s t =
    ∑ k ∈ range (∏ s ∈ range n, r s), ∏ s ∈ range n, f s (k / (∏ u ∈ range s, r u) % r s) := by
  induction n generalizing r f with
  --> ⊢ ∏ s ∈ range 0, ∑ t ∈ range (r s), f s t = ∑ k ∈ range (∏ s ∈ range 0, r s), ∏ s ∈ range 0, …
  | zero => simp
  | succ n ih =>
    --> ih : ∀ (r : ℕ → ℕ) (f : ℕ → ℕ → ℝ), ∏ s ∈ range n, ∑ t ∈ range (r s), f s t = ∑ k ∈ range (∏ s ∈ range n, r s), ∏ s ∈ range n, f s ((k / ∏ u ∈ range s, r u) % r s)
    --> ⊢ ∏ s ∈ range (n + 1), ∑ t ∈ range (r s), f s t = ∑ k ∈ range (∏ s ∈ range (n + 1), r s), ∏ s ∈ range (n + 1), …
    simp only [prod_range_succ', ih, sum_range_mul, sum_mul_sum, ← Nat.div_div_eq_div_mul, Nat.div_right_comm _ _ (r 0)]
    --> ⊢ ∑ i ∈ range (∏ s ∈ range n, r (s + 1)), ∑ j ∈ range (r 0), (∏ s ∈ range n, f (s + 1) ((i / ∏ s ∈ range s, r (s + 1)) % r (s + 1))) * f 0 j = ∑ a ∈ range (∏ s ∈ range n, r (s + 1)), ∑ b ∈ range (r 0), (∏ x ∈ range n, f (x + 1) (((a * r 0 + b) / r 0 / ∏ s ∈ range x, r (s + 1)) % r (x + 1))) * f 0 (((a * r 0 + b) / ∏ s ∈ range 0, r s) % r 0)
    congr! 2 with a _ b hb
    --> a : ℕ;  a✝ : a ∈ range (∏ s ∈ range n, r (s + 1));  b : ℕ;  hb : b ∈ range (r 0)
    --> ⊢ (∏ s ∈ range n, f (s + 1) ((a / ∏ s ∈ range s, r (s + 1)) % r (s + 1))) * f 0 b = …
    simp only [prod_range_zero, Nat.div_one, digits a hb]

theorem radix_eq (b i j s) : radix b i j s = radix1 b i j s :=
  ite_eq_right_iff.2 fun _ => (if_neg fun h => by have := h.2.1; clear h; omega).symm

def mon (b i j k : ℕ) : Obs Site := fun σ =>
  ∏ s ∈ range (size b i j 0 + size b i j 1), spn (slot b i j k (size b i j 0) s) σ

theorem Entry.expand {b i j : ℕ} (h : Entry b i j)
    (hk : ∀ k < terms b i j, ∀ s < size b i j 0 + size b i j 1, slot b i j k (size b i j 0) s ≠ 1) (σ) :
    entry P b i j σ = ∑ k ∈ range (terms b i j), factor P b i j k * mon b i j k σ := by
  have := prod_sum_radix (radix b i j) (fun s t => (-1) ^ (radix b i j s - 1 + t) * ct P (dirn b % 3) ^ t *
    if t = 0 then spn (site b i j 0 s) σ else spn (site b i j 0 s) (σ ∘ mot (motion b))) (size b i j 0)
  refine .trans ?_ (congr($this * Ising.chi (op b i j 1) (σ ∘ mot (motion b))).trans ?_) <;> clear this
  --> ⊢ entry P b i j σ = (∏ s ∈ range (size b i j 0), ∑ t ∈ range (radix b i j s), (-1) ^ (radix b i j s - 1 + t) * ct P (dirn b % 3) ^ t * if t = 0 then spn (site b i j 0 s) σ else spn (site b i j 0 s) (σ ∘ mot (motion b))) * Ising.chi (op b i j 1) (σ ∘ mot (motion b))
  · rw [entry, starObs, mul_right_comm, prod_filter, ← prod_ite_mem, Ising.chi, ← prod_mul_distrib, h.prod two_pos]
    congr! 2 with s
    --> s : ℕ;  a✝ : s ∈ range (size b i j 0)
    --> ⊢ (if site b i j 0 s = 0 then 1 else sp (dec (site b i j 0 s)) σ * if dec (site b i j 0 s) ∈ op b i j 1 then if 2 * dec (site b i j 0 s) (ax (dirn b)) + 1 = ↑(plane b) - 2048 then (tau P (ax (dirn b)) + (tau P (ax (dirn b)))⁻¹) * (sp (dec (site b i j 0 s)) σ * sp (mot (motion b) (dec (site b i j 0 s))) σ) - 1 else 1 else 1) = …
    simp only [radix_eq, radix1]
    generalize site b i j 0 s = x
    --> x : ℕ  ⊢ (long)
    by_cases h0 : x = 0
    --> h0 : x = 0  ⊢ (long)
    · simp [h0, spn]
    --> h0 : ¬x = 0  ⊢ (long)
    have h1 : ∑ u ∈ range (size b i j 1), same (site b i j 1 u) x ≠ 0 ↔ dec x ∈ op b i j 1 := by
      simp [op, mem_sites, same]; clear * - h0; /-> ⊢ (∃ x_1 < size b i j 1, site b i j 1 x_1 = x) ↔ ∃ s < size b i j 1, ¬site b i j 1 s = 0 ∧ site b i j 1 s = x -/ grind
    have h2 : 2 * co x (dirn b % 3) + 1 = plane b + 2048 ↔ 2 * dec x (ax (dirn b)) + 1 = plane b - 2048 := by
      rw [dec, ax_val]; /-> ⊢ 2 * co x ↑(ax (dirn b)) + 1 = plane b + 2048 ↔ 2 * (↑(co x ↑(ax (dirn b))) - 2048) + 1 = ↑(plane b) - 2048 -/ omega
    simp only [h1, h2]
    by_cases h1 : dec x ∈ op b i j 1 <;> by_cases h2 : 2 * dec x (ax (dirn b)) + 1 = plane b - 2048 <;>
      simp [h0, h1, h2, spn, sum_range_succ, ax_val, ct_eq]
    --> h1 : dec x ∈ op b i j 1;  h2 : 2 * dec x (ax (dirn b)) + 1 = ↑(plane b) - 2048
    --> ⊢ sp (dec x) σ * (… * (sp (dec x) σ * sp (mot (motion b) (dec x)) σ) - 1) = -sp (dec x) σ + (tau P (ax (dirn b)) + (tau P (ax (dirn b)))⁻¹) * sp (mot (motion b) (dec x)) σ
    ring_nf; /-> ⊢ -sp (dec x) σ + sp (dec x) σ ^ 2 * tau P (ax (dirn b)) * sp (mot (motion b) (dec x)) σ + sp (dec x) σ ^ 2 * (tau P (ax (dirn b)))⁻¹ * sp (mot (motion b) (dec x)) σ = -sp (dec x) σ + tau P (ax (dirn b)) * sp (mot (motion b) (dec x)) σ + (tau P (ax (dirn b)))⁻¹ * sp (mot (motion b) (dec x)) σ -/ simp
  · rw [sum_mul]
    refine sum_congr rfl fun k lt => ?_
    --> k : ℕ;  lt : k ∈ range (terms b i j)
    --> ⊢ (∏ s ∈ range (size b i j 0), (-1) ^ (radix b i j s - 1 + (k / ∏ u ∈ range s, radix b i j u) % radix b i j s) * ct P (dirn b % 3) ^ ((k / ∏ u ∈ range s, radix b i j u) % radix b i j s) * if (k / ∏ u ∈ range s, radix b i j u) % radix b i j s = 0 then spn (site b i j 0 s) σ else spn (site b i j 0 s) (σ ∘ mot (motion b))) * Ising.chi (op b i j 1) (σ ∘ mot (motion b)) = factor P b i j k * mon b i j k σ
    replace hk := hk k (mem_range.1 lt)
    --> hk : ∀ s < size b i j 0 + size b i j 1, slot b i j k (size b i j 0) s ≠ 1
    have e (s) : k / (∏ u ∈ range s, radix b i j u) % radix b i j s = digit b i j k s := by
      by_cases h : k = 0 <;> simp [digit, ways, h]
    simp only [e, prod_mul_distrib, prod_pow_eq_pow_sum, sum_add_distrib, factor, signed_eq, mon, prod_range_add,
      h.chi one_lt_two, ← mul_assoc]
    refine congrArg₂ _ (congrArg _ (prod_congr rfl fun s hs => ?_)) (prod_congr rfl fun s hs => ?_) <;>
      rw [mem_range] at hs
    --> s : ℕ;  hs : s < size b i j 0
    --> ⊢ (if digit b i j k s = 0 then spn (site b i j 0 s) σ else …) = spn (slot b i j k (size b i j 0) s) σ
    · replace hk := hk s (by omega)
      --> hk : slot b i j k (size b i j 0) s ≠ 1
      rw [slot, if_pos hs] at hk ⊢
      --> hk : (if digit b i j k s = 0 then site b i j 0 s else mv (motion b) (site b i j 0 s)) ≠ 1
      --> ⊢ … = spn (if digit b i j k s = 0 then site b i j 0 s else mv (motion b) (site b i j 0 s)) σ
      split_ifs at hk ⊢
      --> h✝ : digit b i j k s = 0;  hk : site b i j 0 s ≠ 1  ⊢ spn (site b i j 0 s) σ = spn (site b i j 0 s) σ
      exacts [rfl, (spn_mv hk σ).symm]
    --> s : ℕ;  hs : s < size b i j 1
    --> ⊢ spn (site b i j 1 s) (σ ∘ mot (motion b)) = spn (slot b i j k (size b i j 0) (size b i j 0 + s)) σ
    · replace hk := hk (size b i j 0 + s) (by omega)
      --> hk : slot b i j k (size b i j 0) (size b i j 0 + s) ≠ 1
      simp [slot] at hk ⊢
      --> hk : ¬mv (motion b) (site b i j 1 s) = 1
      --> ⊢ spn (site b i j 1 s) (σ ∘ mot (motion b)) = spn (mv (motion b) (site b i j 1 s)) σ
      exact (spn_mv hk σ).symm

def tMon (c : ℕ) : Obs Site := mon (tB c) (tI c) (tJ c) (tK c)

theorem prod_spn_even {M : ℕ} {y : ℕ → ℕ}
    (h : ∑ s ∈ range M, (if y s < 2 then y s else (∑ u ∈ range M, same (y u) (y s)) % 2) = 0) :
    (∀ s < M, y s ≠ 1) ∧ ∀ σ, ∏ s ∈ range M, spn (y s) σ = 1 := by
  rw [sum_eq_zero_iff] at h
  --> h : ∀ i ∈ range M, (if y i < 2 then y i else (∑ u ∈ range M, same (y u) (y i)) % 2) = 0
  refine ⟨fun s hs e => by simpa [e, hs] using h s, fun σ => ?_⟩
  --> σ : Cfg Site
  rw [prod_comp (spn · σ)]
  --> ⊢ ∏ b ∈ image y (range M), spn b σ ^ #({a ∈ range M | y a = b}) = 1
  refine prod_eq_one (forall_mem_image.2 fun s hs => ?_)
  --> s : ℕ;  hs : s ∈ range M  ⊢ spn (y s) σ ^ #({a ∈ range M | y a = y s}) = 1
  replace h := h s hs
  --> h : (if y s < 2 then y s else (∑ u ∈ range M, same (y u) (y s)) % 2) = 0
  split_ifs at h
  --> h✝ : y s < 2;  h : y s = 0
  · simp [h, spn]
  --> h✝ : ¬y s < 2;  h : (∑ u ∈ range M, same (y u) (y s)) % 2 = 0
  · simp [same] at h
    --> h : #({x ∈ range M | y x = y s}) % 2 = 0
    rw [pow_eq_pow_mod _ ((sq _).trans (spn_mul_self _ σ)), h, pow_zero]

theorem differ_spec (hτ : Pos (tau P)) (bc) {p N r : ℕ} (h : differ p N = 0) (hr : r ∈ range N) {c} (hc : term (p + r) = c) :
    (∀ s < tSize c 0 + tSize c 1, slot (tB c) (tI c) (tJ c) (tK c) (tSize c 0) s ≠ 1) ∧
      Mix bc (tt (tau P)) (tMon c) = Mix bc (tt (tau P)) (tMon (term p)) := by
  have key {g c} (h : ∀ s < tSize c 0 + tSize c 1, tSlot g c (tSize c 0) s ≠ 1) : Mix bc (tt (tau P)) (tMon c) =
      Mix bc (tt (tau P)) fun σ => ∏ s ∈ range (tSize c 0 + tSize c 1), spn (tSlot g c (tSize c 0) s) σ := by
    rw [← (isMove_mot g).mix hτ (by unfold tMon mon; /-> ⊢ Local fun σ => ∏ s ∈ range (size (tB c) (tI c) (tJ c) 0 + size (tB c) (tI c) (tJ c) 1), spn (slot (tB c) (tI c) (tJ c) (tK c) (size (tB c) (tI c) (tJ c) 0) s) σ -/ fun_prop)]
    --> ⊢ ((Mix bc (tt (tau P))) fun σ => tMon c (σ ∘ mot g)) = …
    exact lin_congr _ fun σ => prod_congr rfl fun s hs => (spn_mv (h s (mem_range.1 hs)) σ).symm
  simp only [differ, lt_irrefl, zero_ne_one, false_and, if_false, tsub_zero] at h
  obtain ⟨h1, h2⟩ := prod_spn_even (sum_eq_zero_iff.1 h r hr)
  --> h1 : ∀ s < tSize (term p) 0 + tSize (term p) 1 + (tSize (term (p + r)) 0 + tSize (term (p + r)) 1), (if s < tSize (term p) 0 + tSize (term p) 1 then tSlot (frame p) (term p) (tSize (term p) 0) s else tSlot (frame (p + r)) (term (p + r)) (tSize (term (p + r)) 0) (s - (tSize (term p) 0 + tSize (term p) 1))) ≠ 1
  --> h2 : ∀ (σ : Cfg Site), ∏ s ∈ range (tSize (term p) 0 + tSize (term p) 1 + (tSize (term (p + r)) 0 + tSize (term (p + r)) 1)), spn (if s < tSize (term p) 0 + tSize (term p) 1 then tSlot (frame p) (term p) (tSize (term p) 0) s else tSlot (frame (p + r)) (term (p + r)) (tSize (term (p + r)) 0) (s - (tSize (term p) 0 + tSize (term p) 1))) σ = 1
  rw [hc] at h1 h2
  --> h1 : ∀ s < tSize (term p) 0 + tSize (term p) 1 + (tSize c 0 + tSize c 1), (if … then … else tSlot (frame (p + r)) c (tSize c 0) …) ≠ 1
  --> h2 : ∀ (σ : Cfg Site), ∏ s ∈ range (tSize (term p) 0 + tSize (term p) 1 + (tSize c 0 + tSize c 1)), spn (if … then … else tSlot (frame (p + r)) c (tSize c 0) …) σ = 1
  have h3 (s) (hs : s < tSize c 0 + tSize c 1) := h1 _ (Nat.add_lt_add_left hs _)
  --> h3 : ∀ s < tSize c 0 + tSize c 1, (if tSize (term p) 0 + tSize (term p) 1 + s < tSize (term p) 0 + tSize (term p) 1 then tSlot (frame p) (term p) (tSize (term p) 0) (tSize (term p) 0 + tSize (term p) 1 + s) else tSlot (frame (p + r)) c (tSize c 0) (tSize (term p) 0 + tSize (term p) 1 + s - (tSize (term p) 0 + tSize (term p) 1))) ≠ 1
  simp only [add_lt_iff_neg_left, Nat.not_lt_zero, if_false, Nat.add_sub_cancel_left] at h3
  --> h3 : ∀ s < tSize c 0 + tSize c 1, tSlot (frame (p + r)) c (tSize c 0) s ≠ 1
  refine ⟨fun s hs => (mv_spec (h3 s hs)).1, ?_⟩
  --> ⊢ (Mix bc (tt (tau P))) (tMon c) = (Mix bc (tt (tau P))) (tMon (term p))
  rw [key h3, key (g := frame p) fun s hs => by simpa [hs] using h1 s (by omega)]
  --> ⊢ ((Mix bc (tt (tau P))) fun σ => ∏ s ∈ range (tSize c 0 + tSize c 1), spn (tSlot (frame (p + r)) c (tSize c 0) s) σ) = (Mix bc (tt (tau P))) fun σ => ∏ s ∈ range (tSize (term p) 0 + tSize (term p) 1), spn (tSlot (frame p) (term p) (tSize (term p) 0) s) σ
  refine lin_congr _ fun σ => inv_unique (x := ∏ s ∈ range _, spn _ σ) (.trans ?_ (h2 σ))
    (prod_mul_distrib.symm.trans (prod_eq_one fun _ _ => spn_mul_self _ σ))
  --> σ : Cfg Site
  --> ⊢ (∏ s ∈ …, …) * ∏ s ∈ range (tSize c 0 + tSize c 1), spn (tSlot (frame (p + r)) c (tSize c 0) s) σ = ∏ s ∈ range (tSize (term p) 0 + tSize (term p) 1 + (tSize c 0 + tSize c 1)), spn (if s < tSize (term p) 0 + tSize (term p) 1 then tSlot (frame p) (term p) (tSize (term p) 0) s else tSlot (frame (p + r)) c (tSize c 0) (s - (tSize (term p) 0 + tSize (term p) 1))) σ
  rw [eq_comm, prod_range_add]
  congr! 2 with s hs s
  --> s : ℕ;  hs : s ∈ range (tSize (term p) 0 + tSize (term p) 1)
  --> ⊢ … = spn (tSlot (frame p) (term p) (tSize (term p) 0) s) σ
  · rw [if_pos (mem_range.1 hs)]
  --> s : ℕ;  a✝ : s ∈ range (tSize c 0 + tSize c 1)
  --> ⊢ spn (if tSize (term p) 0 + tSize (term p) 1 + s < tSize (term p) 0 + tSize (term p) 1 then tSlot (frame p) (term p) (tSize (term p) 0) (tSize (term p) 0 + tSize (term p) 1 + s) else tSlot (frame (p + r)) c (tSize c 0) (tSize (term p) 0 + tSize (term p) 1 + s - …)) σ = …
  · simp

def tuple (c : ℕ) : Σ _ _ _ : ℕ, ℕ := ⟨tB c, tI c, tJ c, tK c⟩

theorem listed (h : Facts) : Set.InjOn (fun p => tuple (term p)) (range nT) ∧ (range nT).image (fun p => tuple (term p)) =
    (range nB).sigma fun b => (range (rows b)).sigma fun i => (range (cols b i)).sigma fun j => range (terms b i j) := by
  obtain ⟨h1, h2⟩ := okList h
  --> h1 : ∀ p < nT, valid (term0 p) = 1 ∧ order p < nT
  --> h2 : ∀ p < nT - 1, term0 p < term0 (p + 1) ∧ (cls (order p) < cls (order (p + 1)) ∨ cls (order p) = cls (order (p + 1)) ∧ order p < order (p + 1))
  have inj : Set.InjOn (fun p => tuple (term p)) (range nT) := fun p hp q hq e => by
    --> p : ℕ;  hp : p ∈ ↑(range nT);  q : ℕ;  hq : q ∈ ↑(range nT)
    --> e : (fun p => tuple (term p)) p = (fun p => tuple (term p)) q  ⊢ p = q
    have : term p = term q := by simp [tuple, tB, tI, tJ, tK] at e; /-> e : term p / 70368744177664 = term q / 70368744177664 ∧ term p / 268435456 % 262144 = term q / 268435456 % 262144 ∧ term p / 4096 % 65536 = term q / 4096 % 65536 ∧ term p % 4096 = term q % 4096 -/ omega
    rw [mem_coe, mem_range] at hp hq
    --> hp : p < nT;  hq : q < nT
    have le := @Nat.le_sub_one_of_lt
    --> le : ∀ {a b : ℕ}, a < b → a ≤ b - 1
    replace := (strictMonoOn_Iic_of_lt_succ (ψ := term0) fun p hp => (h2 p hp).1).injOn (le (h1 p hp).2) (le (h1 q hq).2) this
    --> this : order p = order q
    exact (strictMonoOn_Iic_of_lt_succ (ψ := fun p => toLex (cls (order p), order p))
      fun p hp => Prod.Lex.toLex_lt_toLex.2 (h2 p hp).2).injOn (le hp) (le hq) (by simp only [this])
  refine ⟨inj, eq_of_subset_of_card_le (image_subset_iff.2 fun p hp => ?_) ?_⟩
  --> p : ℕ;  hp : p ∈ range nT  ⊢ tuple (term p) ∈ …
  · simpa [valid, tuple, term] using (h1 _ (h1 p (mem_range.1 hp)).2).1
  --> ⊢ #((range nB).sigma …) ≤ #(image (fun p => tuple (term p)) (range nT))
  · rw [card_image_of_injOn inj]; /-> ⊢ … ≤ #(range nT) -/ simp [nT, total]

theorem collect (h : Facts) (bc) (hP : P < nJ) : ∑ b ∈ range nB, (if job b = P then sheet bc P b else 0) ≤ bound P := by
  have hτ := okTau h hP
  --> hτ : Pos (tau P)
  obtain ⟨inj, im⟩ := listed h
  --> inj : Set.InjOn (fun p => tuple (term p)) ↑(range nT)
  --> im : image (fun p => tuple (term p)) (range nT) = (range nB).sigma fun b => (range (rows b)).sigma fun i => (range (cols b i)).sigma fun j => range (terms b i j)
  obtain ⟨h0, hT, hm⟩ := okClass h
  --> h0 : start 0 = 0;  hT : start nM = nT
  --> hm : ∀ m < nM, start m ≤ start (m + 1) ∧ differ (start m) (start (m + 1) - start m) = 0
  let F (c : ℕ) := tCoef P c * Mix bc (tt (tau P)) (tMon c)
  have key (M) (hM : M ≤ nM) : (∀ p < start M, ∀ c, term p = c →
      ∀ s < tSize c 0 + tSize c 1, slot (tB c) (tI c) (tJ c) (tK c) (tSize c 0) s ≠ 1) ∧ ∑ p ∈ range (start M), F (term p) ≤
        ∑ m ∈ range M, max (∑ r ∈ range (start (m + 1) - start m), tCoef P (term (start m + r))) 0 := by
    induction M with
    --> hM : 0 ≤ nM  ⊢ (∀ p < start 0, …) ∧ ∑ p ∈ range (start 0), F (term p) ≤ ∑ m ∈ range 0, …
    | zero => simp [h0]
    | succ m ih =>
      --> m : ℕ
      --> ih : m ≤ nM → (∀ p < start m, ∀ (c : ℕ), term p = c → ∀ s < tSize c 0 + tSize c 1, slot (tB c) (tI c) (tJ c) (tK c) (tSize c 0) s ≠ 1) ∧ ∑ p ∈ range (start m), F (term p) ≤ ∑ m ∈ range m, max (∑ r ∈ range (start (m + 1) - start m), tCoef P (term (start m + r))) 0
      --> hM : m + 1 ≤ nM
      --> ⊢ (∀ p < start (m + 1), …) ∧ ∑ p ∈ range (start (m + 1)), F (term p) ≤ ∑ m ∈ range (m + 1), …
      obtain ⟨i1, i2⟩ := ih (by omega)
      --> i1 : ∀ p < start m, ∀ (c : ℕ), term p = c → ∀ s < tSize c 0 + tSize c 1, slot (tB c) (tI c) (tJ c) (tK c) (tSize c 0) s ≠ 1
      --> i2 : ∑ p ∈ range (start m), F (term p) ≤ ∑ m ∈ range m, max (∑ r ∈ range (start (m + 1) - start m), tCoef P (term (start m + r))) 0
      obtain ⟨h1, h2⟩ := hm m hM
      --> h1 : start m ≤ start (m + 1);  h2 : differ (start m) (start (m + 1) - start m) = 0
      refine ⟨fun p hp => (lt_or_ge p _).elim (i1 p) fun le c hc =>
        (differ_spec hτ bc h2 (r := p - start m) (by simp; omega) (by simpa [le])).1, ?_⟩
      --> ⊢ ∑ p ∈ range (start (m + 1)), F (term p) ≤ ∑ m ∈ range (m + 1), max (∑ r ∈ range (start (m + 1) - start m), tCoef P (term (start m + r))) 0
      grw [← Nat.add_sub_cancel' h1, sum_range_add, sum_range_succ, i2, add_le_add_iff_left,
        sum_congr rfl fun r hr => congrArg _ (differ_spec hτ bc h2 hr rfl).2, ← sum_mul, ← mul_one (max _ _)]
      --> ⊢ (∑ i ∈ range (start (m + 1) - start m), tCoef P (term (start m + i))) * (Mix bc (tt (tau P))) (tMon (term (start m))) ≤ … * 1
      refine mul_le_mul (le_max_left _ _) (le_of_abs_le (abs_mix_le hτ.adm (by unfold tMon mon; fun_prop) ?_))
        (mix_gks1 hτ.adm (by unfold tMon mon; exact .prod fun _ _ => posPoly_spn _)) (le_max_right _ _)
      --> ⊢ ∀ (σ : Cfg Site), |tMon (term (start m)) σ| ≤ 1
      simp [tMon, mon, abs_prod, spn, apply_ite abs]
  obtain ⟨k1, k2⟩ := hT ▸ key nM le_rfl
  --> k1 : ∀ p < nT, ∀ (c : ℕ), term p = c → ∀ s < tSize c 0 + tSize c 1, slot (tB c) (tI c) (tJ c) (tK c) (tSize c 0) s ≠ 1
  --> k2 : ∑ p ∈ range nT, F (term p) ≤ ∑ m ∈ range nM, max (∑ r ∈ range (start (m + 1) - start m), tCoef P (term (start m + r))) 0
  refine k2.trans_eq' ?_
  --> ⊢ ∑ p ∈ range nT, F (term p) = ∑ b ∈ range nB, if job b = P then sheet bc P b else 0
  refine (sum_image inj (f := fun ⟨b, i, j, k⟩ => 
    (if job b = P then wt b i j * factor P b i j k else 0) * Mix bc (tt (tau P)) (mon b i j k))).symm.trans ?_
  --> ⊢ (∑ x ∈ image (fun p => tuple (term p)) (range nT), match x with | ⟨b, ⟨i, ⟨j, k⟩⟩⟩ => (if job b = P then wt b i j * factor P b i j k else 0) * (Mix bc (tt (tau P))) (mon b i j k)) = …
  simp only [im, sum_sigma, sheet, ite_mul, zero_mul, sum_ite_irrel, sum_const_zero, mul_assoc, ← mul_sum]
  --> ⊢ (∑ x ∈ range nB, if job x = P then ∑ x_1 ∈ range (rows x), ∑ x_2 ∈ range (cols x x_1), wt x x_1 x_2 * ∑ i ∈ range (terms x x_1 x_2), factor P x x_1 x_2 i * (Mix bc (tt (tau P))) (mon x x_1 x_2 i) else 0) = ∑ b ∈ range nB, if job b = P then ∑ i ∈ range (rows b), ∑ j ∈ range (cols b i), wt b i j * (Mix bc (tt (tau P))) (entry P b i j) else 0
  congr! 5 with b hb _ i hi j hj
  --> b : ℕ;  hb : b ∈ range nB;  a✝ : job b = P;  i : ℕ;  hi : i ∈ range (rows b);  j : ℕ
  --> hj : j ∈ range (cols b i)
  --> ⊢ ∑ i_1 ∈ range (terms b i j), factor P b i j i_1 * (Mix bc (tt (tau P))) (mon b i j i_1) = …
  rw [mem_range] at hb hi hj
  --> hb : b < nB;  hi : i < rows b;  hj : j < cols b i
  simp only [← lin_const_mul, ← lin_sum]
  --> ⊢ ((Mix bc (tt (tau P))) fun σ => ∑ i_1 ∈ range (terms b i j), factor P b i j i_1 * mon b i j i_1 σ) = …
  refine lin_congr _ fun σ => ((okEntry h hb hi hj).expand (fun k hk => ?_) σ).symm
  --> σ : Cfg Site;  k : ℕ;  hk : k < terms b i j
  --> ⊢ ∀ s < size b i j 0 + size b i j 1, slot b i j k (size b i j 0) s ≠ 1
  obtain ⟨p, hp, e⟩ := mem_image.1 ((Finset.ext_iff.1 im ⟨b, i, j, k⟩).2 (by simp [hb, hi, hj, hk]))
  --> p : ℕ;  hp : p ∈ range nT;  e : tuple (term p) = ⟨b, ⟨i, ⟨j, k⟩⟩⟩
  simp [tuple] at e
  --> e : tB (term p) = b ∧ tI (term p) = i ∧ tJ (term p) = j ∧ tK (term p) = k
  obtain ⟨rfl, rfl, rfl, rfl⟩ := e
  --> hb : tB (term p) < nB;  a✝ : job (tB (term p)) = P;  hi : tI (term p) < rows (tB (term p))
  --> hj : tJ (term p) < cols (tB (term p)) (tI (term p))
  --> hk : tK (term p) < terms (tB (term p)) (tI (term p)) (tJ (term p))
  --> ⊢ ∀ s < size (tB (term p)) (tI (term p)) (tJ (term p)) 0 + size (tB (term p)) (tI (term p)) (tJ (term p)) 1, slot (tB (term p)) (tI (term p)) (tJ (term p)) (tK (term p)) (size (tB (term p)) (tI (term p)) (tJ (term p)) 0) s ≠ 1
  exact k1 p (mem_range.1 hp) _ rfl

end

end Numerics

end

section -- Sdp.Gram


/-! The weights of the blocks are Gram matrices. The diagonal makes up for the rounding. -/

namespace Numerics

open Finset

theorem yDiff_comm (x y) : yDiff x y = yDiff y x := by simp only [yDiff, max_comm y, add_comm (_ - y)]

theorem yDiff_spec (x y : ℕ) : ((x - y : ℝ) / 2 ^ 33) ^ 2 - yDiff x y ∈ Set.Icc 0 2 := by
  wlog h : y ≤ x
  --> this : ∀ (x y : ℕ), y ≤ x → ((↑x - ↑y) / 2 ^ 33) ^ 2 - ↑(yDiff x y) ∈ Set.Icc 0 2;  h : ¬y ≤ x
  · convert this y x (by omega) using 2
    --> ⊢ ((↑x - ↑y) / 2 ^ 33) ^ 2 = ((↑y - ↑x) / 2 ^ 33) ^ 2
    exacts [by ring, by rw [yDiff_comm]]
  --> h : y ≤ x
  simp only [yDiff, max_eq_left h, Nat.sub_self, zero_add, ← Nat.cast_sub h]
  --> ⊢ (↑(x - y) / 2 ^ 33) ^ 2 - ↑((x - y) / 8589934592 * ((x - y) / 8589934592) + (x - y) / 8589934592 * ((x - y) % 8589934592) / 4294967296) ∈ Set.Icc 0 2
  generalize x - y = d
  --> d : ℕ
  --> ⊢ (↑d / 2 ^ 33) ^ 2 - ↑(d / 8589934592 * (d / 8589934592) + d / 8589934592 * (d % 8589934592) / 4294967296) ∈ Set.Icc 0 2
  have h1 := Nat.div_add_mod d 8589934592
  --> h1 : 8589934592 * (d / 8589934592) + d % 8589934592 = d
  have h2 := Nat.pow_le_pow_left (Nat.mod_lt d (y := 8589934592) (by simp)).le 2
  --> h2 : (d % 8589934592) ^ 2 ≤ 8589934592 ^ 2
  generalize d / 8589934592 = a at *
  --> a : ℕ;  h1 : 8589934592 * a + d % 8589934592 = d
  --> ⊢ (↑d / 2 ^ 33) ^ 2 - ↑(a * a + a * (d % 8589934592) / 4294967296) ∈ Set.Icc 0 2
  generalize d % 8589934592 = b at *
  --> b : ℕ;  h2 : b ^ 2 ≤ 8589934592 ^ 2;  h1 : 8589934592 * a + b = d
  --> ⊢ (↑d / 2 ^ 33) ^ 2 - ↑(a * a + a * b / 4294967296) ∈ Set.Icc 0 2
  have h3 := Nat.mul_div_le (a * b) 4294967296
  --> h3 : 4294967296 * (a * b / 4294967296) ≤ a * b
  have h4 := Nat.lt_mul_div_succ (a * b) (b := 4294967296) (by simp)
  --> h4 : a * b < 4294967296 * (a * b / 4294967296 + 1)
  generalize a * b / 4294967296 = c at *
  --> c : ℕ;  h3 : 4294967296 * c ≤ a * b;  h4 : a * b < 4294967296 * (c + 1)
  --> ⊢ (↑d / 2 ^ 33) ^ 2 - ↑(a * a + c) ∈ Set.Icc 0 2
  subst h1
  --> ⊢ (↑(8589934592 * a + b) / 2 ^ 33) ^ 2 - ↑(a * a + c) ∈ Set.Icc 0 2
  rify at h2 h3 h4 ⊢
  --> h2 : ↑b ^ 2 ≤ 8589934592 ^ 2;  h3 : 4294967296 * ↑c ≤ ↑a * ↑b;  h4 : ↑a * ↑b < 4294967296 * (↑c + 1)
  --> ⊢ ((8589934592 * ↑a + ↑b) / 2 ^ 33) ^ 2 - (↑a * ↑a + ↑c) ∈ Set.Icc 0 2
  constructor <;> linarith [sq_nonneg (b : ℝ)]

theorem yDist_eq (a b n) : yDist a b n = ∑ k ∈ range n, yChunk a b k := by
  simp only [yDist, yChunk, yDiff, yGet, sum_range_succ, sum_range_zero, zero_add, lt_irrefl, zero_ne_one, false_and, if_false, tsub_zero]

theorem yDist_self (a n) : yDist a a n = 0 := by simp [yDist_eq, yChunk, yDiff]

noncomputable def yGram (a b n : ℕ) : ℝ := yNorm a n + yNorm b n - yDist a b n

theorem yGram_comm (a b n) : yGram a b n = yGram b a n := by
  simp only [yGram, yDist_eq, yChunk, yDiff_comm (yGet a _ _), add_comm (yNorm a n : ℝ)]

noncomputable def yVec (a k u : ℕ) : ℝ := (yGet a k u - yGet 0 k u) / 2 ^ 33

theorem yGram_spec {a b n : ℕ} (ha : yNorm a n = yDist a 0 n) (hb : yNorm b n = yDist b 0 n) :
    |yGram a b n - ∑ k ∈ range n, ∑ u ∈ range 4, 2 * (yVec a k u * yVec b k u)| ≤ 16 * n := by
  simp only [yGram, ha, hb, yDist_eq, yChunk, Nat.cast_sum, ← sum_add_distrib, ← sum_sub_distrib]
  --> ⊢ |∑ x ∈ range n, ∑ x_1 ∈ range 4, (↑(yDiff (yGet a x x_1) (yGet 0 x x_1)) + ↑(yDiff (yGet b x x_1) (yGet 0 x x_1)) - ↑(yDiff (yGet a x x_1) (yGet b x x_1)) - 2 * (yVec a x x_1 * yVec b x x_1))| ≤ 16 * ↑n
  rw [← sum_product']
  --> ⊢ |∑ x ∈ range n ×ˢ range 4, (↑(yDiff (yGet a x.1 x.2) (yGet 0 x.1 x.2)) + ↑(yDiff (yGet b x.1 x.2) (yGet 0 x.1 x.2)) - ↑(yDiff (yGet a x.1 x.2) (yGet b x.1 x.2)) - 2 * (yVec a x.1 x.2 * yVec b x.1 x.2))| ≤ 16 * ↑n
  refine (abs_sum_le_sum_abs _ _).trans ((sum_le_card_nsmul _ _ 4 fun ⟨k, u⟩ _ => ?_).trans_eq (by simp; /-> ⊢ ↑n * 4 * 4 = 16 * ↑n -/ ring))
  --> x✝¹ : ℕ × ℕ;  k u : ℕ;  x✝ : (k, u) ∈ range n ×ˢ range 4
  --> ⊢ |↑(yDiff (yGet a (k, u).1 (k, u).2) (yGet 0 (k, u).1 (k, u).2)) + ↑(yDiff (yGet b (k, u).1 (k, u).2) (yGet 0 (k, u).1 (k, u).2)) - ↑(yDiff (yGet a (k, u).1 (k, u).2) (yGet b (k, u).1 (k, u).2)) - 2 * (yVec a (k, u).1 (k, u).2 * yVec b (k, u).1 (k, u).2)| ≤ 4
  obtain ⟨_, _⟩ := yDiff_spec (yGet a k u) (yGet 0 k u)
  --> left✝ : 0 ≤ ((↑(yGet a k u) - ↑(yGet 0 k u)) / 2 ^ 33) ^ 2 - ↑(yDiff (yGet a k u) (yGet 0 k u))
  --> right✝ : ((↑(yGet a k u) - ↑(yGet 0 k u)) / 2 ^ 33) ^ 2 - ↑(yDiff (yGet a k u) (yGet 0 k u)) ≤ 2
  obtain ⟨_, _⟩ := yDiff_spec (yGet b k u) (yGet 0 k u)
  --> left✝ : 0 ≤ ((↑(yGet b k u) - ↑(yGet 0 k u)) / 2 ^ 33) ^ 2 - ↑(yDiff (yGet b k u) (yGet 0 k u))
  --> right✝ : ((↑(yGet b k u) - ↑(yGet 0 k u)) / 2 ^ 33) ^ 2 - ↑(yDiff (yGet b k u) (yGet 0 k u)) ≤ 2
  obtain ⟨_, _⟩ := yDiff_spec (yGet a k u) (yGet b k u)
  --> left✝ : 0 ≤ ((↑(yGet a k u) - ↑(yGet b k u)) / 2 ^ 33) ^ 2 - ↑(yDiff (yGet a k u) (yGet b k u))
  --> right✝ : ((↑(yGet a k u) - ↑(yGet b k u)) / 2 ^ 33) ^ 2 - ↑(yDiff (yGet a k u) (yGet b k u)) ≤ 2
  simp only [abs_le, yVec]
  --> ⊢ -4 ≤ ↑(yDiff (yGet a k u) (yGet 0 k u)) + ↑(yDiff (yGet b k u) (yGet 0 k u)) - ↑(yDiff (yGet a k u) (yGet b k u)) - 2 * ((↑(yGet a k u) - ↑(yGet 0 k u)) / 2 ^ 33 * ((↑(yGet b k u) - ↑(yGet 0 k u)) / 2 ^ 33)) ∧ ↑(yDiff (yGet a k u) (yGet 0 k u)) + ↑(yDiff (yGet b k u) (yGet 0 k u)) - ↑(yDiff (yGet a k u) (yGet b k u)) - 2 * ((↑(yGet a k u) - ↑(yGet 0 k u)) / 2 ^ 33 * ((↑(yGet b k u) - ↑(yGet 0 k u)) / 2 ^ 33)) ≤ 4
  constructor <;> linarith

theorem near_gram {n : ℕ} {g : ℕ → ℕ → ℝ} {v : ℕ → ℕ → ℕ → ℝ} {l : ℕ → ℕ} (hs : ∀ i j, g i j = g j i)
    (h : ∀ i < n, ∀ j < n, |g i j - ∑ k ∈ range (min (l i) (l j)), ∑ u ∈ range 4, 2 * (v i k u * v j k u)| ≤ 16 * (min (l i) (l j) : ℕ))
    (x : ℕ → ℝ) : 0 ≤ ∑ i ∈ range n, ∑ j ∈ range (i + 1), x i * x j * if j = i then g i j / 2 + (8 * n * l i : ℕ) else g i j := by
  have e (m) : (∑ i ∈ range m, ∑ j ∈ range (i + 1), x i * x j * if j = i then g i j / 2 + (8 * n * l i : ℕ) else g i j) =
      (∑ i ∈ range m, ∑ j ∈ range m, x i * x j * g i j) / 2 + n * ∑ i ∈ range m, 8 * l i * x i ^ 2 := by
    induction m with
    --> ⊢ (∑ i ∈ range 0, …) = (∑ i ∈ range 0, ∑ j ∈ range 0, x i * x j * g i j) / 2 + ↑n * ∑ i ∈ range 0, 8 * ↑(l i) * x i ^ 2
    | zero => simp
    | succ m ih =>
      --> ih : (∑ i ∈ range m, ∑ j ∈ range (i + 1), x i * x j * if j = i then g i j / 2 + ↑(8 * n * l i) else g i j) = (∑ i ∈ range m, ∑ j ∈ range m, x i * x j * g i j) / 2 + ↑n * ∑ i ∈ range m, 8 * ↑(l i) * x i ^ 2
      --> ⊢ (∑ i ∈ range (m + 1), …) = (∑ i ∈ range (m + 1), ∑ j ∈ range (m + 1), x i * x j * g i j) / 2 + ↑n * ∑ i ∈ range (m + 1), 8 * ↑(l i) * x i ^ 2
      rw [sum_range_succ, ih, sum_range_succ, sum_congr rfl fun j hj => congrArg (x m * x j * ·) (if_neg (mem_range.1 hj).ne)]
      --> ⊢ (∑ i ∈ range m, ∑ j ∈ range m, x i * x j * g i j) / 2 + ↑n * ∑ i ∈ range m, 8 * ↑(l i) * x i ^ 2 + (∑ j ∈ range m, x m * x j * g m j + x m * x m * if m = m then g m m / 2 + ↑(8 * n * l m) else g m m) = …
      simp [sum_range_succ, sum_add_distrib, hs _ m, mul_comm _ (x m)]; /-> ⊢ … + (∑ j ∈ range m, x m * x j * g m j + x m * x m * (g m m / 2 + 8 * ↑n * ↑(l m))) = (∑ i ∈ range m, ∑ j ∈ range m, x i * x j * g i j + ∑ j ∈ range m, x m * x j * g m j + (∑ x_1 ∈ range m, x m * x x_1 * g m x_1 + x m * x m * g m m)) / 2 + ↑n * (∑ i ∈ range m, 8 * ↑(l i) * x i ^ 2 + 8 * ↑(l m) * x m ^ 2) -/ ring
  let w (i k u) := if k < l i then x i * v i k u else 0
  have h1 : 0 ≤ ∑ k ∈ range ((range n).sup l), ∑ u ∈ range 4, 2 * (∑ i ∈ range n, w i k u) ^ 2 := by positivity
  simp only [sq, sum_mul_sum] at h1
  --> h1 : 0 ≤ ∑ x ∈ range ((range n).sup l), ∑ x_1 ∈ range 4, 2 * ∑ i ∈ range n, ∑ j ∈ range n, w i x x_1 * w j x x_1
  simp only [mul_sum, sum_comm (s := range 4), sum_comm (s := range (sup _ _)) (t := range n)] at h1
  --> h1 : 0 ≤ ∑ x ∈ range n, ∑ y ∈ range n, ∑ x_1 ∈ range ((range n).sup l), ∑ x_2 ∈ range 4, 2 * (w x x_1 x_2 * w y x_1 x_2)
  replace h1 := h1.trans (sum_le_sum fun i hi => sum_le_sum (g := fun j => x i * x j * g i j + 8 * l i * x i ^ 2 + 8 * l j * x j ^ 2) fun j hj => ?_)
  --> h1 : 0 ≤ ∑ i ∈ range n, ∑ i_1 ∈ range n, (x i * x i_1 * g i i_1 + 8 * ↑(l i) * x i ^ 2 + 8 * ↑(l i_1) * x i_1 ^ 2)
  · simp only [sum_add_distrib, sum_const, card_range, nsmul_eq_mul, ← mul_sum] at h1
    --> h1 : 0 ≤ ∑ x_1 ∈ range n, ∑ x_2 ∈ range n, x x_1 * x x_2 * g x_1 x_2 + ↑n * ∑ x_1 ∈ range n, 8 * ↑(l x_1) * x x_1 ^ 2 + ↑n * ∑ x_1 ∈ range n, 8 * ↑(l x_1) * x x_1 ^ 2
    linarith [e n]
  --> i : ℕ;  hi : i ∈ range n;  j : ℕ;  hj : j ∈ range n
  --> ⊢ ∑ x ∈ range ((range n).sup l), ∑ x_1 ∈ range 4, 2 * (w i x x_1 * w j x x_1) ≤ x i * x j * g i j + 8 * ↑(l i) * x i ^ 2 + 8 * ↑(l j) * x j ^ 2
  have : ∑ k ∈ range ((range n).sup l), ∑ u ∈ range 4, 2 * (w i k u * w j k u) =
      x i * x j * ∑ k ∈ range (min (l i) (l j)), ∑ u ∈ range 4, 2 * (v i k u * v j k u) := by
    simp only [mul_sum]
    --> ⊢ … = ∑ x_1 ∈ range (min (l i) (l j)), ∑ i_1 ∈ range 4, x i * x j * (2 * (v i x_1 i_1 * v j x_1 i_1))
    refine (sum_subset_zero_on_sdiff (range_mono (inf_le_left.trans (le_sup hi))) (fun k hk => sum_eq_zero ?_)
      fun k hk => sum_congr rfl ?_).symm <;> simp only [w] <;> clear * - hk <;> grind
  rw [this]
  --> ⊢ x i * x j * ∑ k ∈ range (min (l i) (l j)), ∑ u ∈ range 4, 2 * (v i k u * v j k u) ≤ …
  obtain ⟨h1, h2⟩ := abs_le.1 (h i (mem_range.1 hi) j (mem_range.1 hj))
  --> h1 : -(16 * ↑(min (l i) (l j))) ≤ g i j - ∑ k ∈ range (min (l i) (l j)), ∑ u ∈ range 4, 2 * (v i k u * v j k u)
  --> h2 : g i j - ∑ k ∈ range (min (l i) (l j)), ∑ u ∈ range 4, 2 * (v i k u * v j k u) ≤ 16 * ↑(min (l i) (l j))
  generalize hm : min (l i) (l j) = m at h1 h2
  --> m : ℕ;  hm : min (l i) (l j) = m
  --> h1 : -(16 * ↑m) ≤ g i j - ∑ k ∈ range m, ∑ u ∈ range 4, 2 * (v i k u * v j k u)
  --> h2 : g i j - ∑ k ∈ range m, ∑ u ∈ range 4, 2 * (v i k u * v j k u) ≤ 16 * ↑m
  --> ⊢ x i * x j * ∑ k ∈ range m, … ≤ …
  grw [← hm.ge.trans inf_le_left, ← hm.ge.trans inf_le_right]
  --> ⊢ … ≤ x i * x j * g i j + 8 * ↑m * x i ^ 2 + 8 * ↑m * x j ^ 2
  linarith [mul_le_mul_of_nonneg_left h1 (sq_nonneg (x i + x j)), mul_le_mul_of_nonneg_left h2 (sq_nonneg (x i - x j))]

noncomputable def rX (t i j c : ℕ) : ℝ := yScale t i * yScale t j * (rInt (rAt t i j) c - 2 ^ 61)

theorem rX_nonneg (h : Facts) {t c : ℕ} (ht : t < nR * 2) (hc : c < 4) (x : ℕ → ℝ) :
    0 ≤ ∑ i ∈ range (rN t), ∑ j ∈ range (i + 1), x i * rX t i j c * x j := by
  obtain ⟨-, h1, h2⟩ := (okRest h).2.2.2.1
  --> h1 : ∀ t < nR * 2, ∀ i < rN t, ∀ j < i + 1, eT (rAt t i j) = t ∧ eI (rAt t i j) = i ∧ eJ (rAt t i j) = j ∧ ∀ c < 4, 0 < rInt (rAt t i j) c ∧ rInt (rAt t i j) c ≤ 4611686018427387904
  --> h2 : ∀ t < nR * 2, ∀ c < 4, ∀ i < rN t, yNorm (yAt t c i) 0 = 0 ∧ ∀ k < yChunks t c i, yNorm (yAt t c i) (k + 1) = yNorm (yAt t c i) k + yChunk (yAt t c i) 0 k
  have norm {i n} (hi : i < rN t) (hn : n ≤ yChunks t c i) : yNorm (yAt t c i) n = yDist (yAt t c i) 0 n := by
    obtain ⟨h0, hs⟩ := h2 t ht c hc i hi
    --> h0 : yNorm (yAt t c i) 0 = 0
    --> hs : ∀ k < yChunks t c i, yNorm (yAt t c i) (k + 1) = yNorm (yAt t c i) k + yChunk (yAt t c i) 0 k
    rw [yDist_eq]
    --> ⊢ yNorm (yAt t c i) n = ∑ k ∈ range n, yChunk (yAt t c i) 0 k
    exact (sum_range_induction _ _ h0 n fun k hk => hs k (hk.trans_le hn)).symm
  refine (near_gram (l := yChunks t c) (g := fun i j => yGram (yAt t c i) (yAt t c j) (min (yChunks t c i) (yChunks t c j)))
    (fun i j => by rw [yGram_comm, min_comm])
    (fun i hi j hj => yGram_spec (norm hi inf_le_left) (norm hj inf_le_right)) fun i => x i * yScale t i).trans_eq ?_
  --> ⊢ (∑ i ∈ range (rN t), ∑ j ∈ range (i + 1), x i * yScale t i * (x j * yScale t j) * if j = i then yGram (yAt t c i) (yAt t c j) (min (yChunks t c i) (yChunks t c j)) / 2 + ↑(8 * rN t * yChunks t c i) else yGram (yAt t c i) (yAt t c j) (min (yChunks t c i) (yChunks t c j))) = …
  refine sum_congr rfl fun i hi => sum_congr rfl fun j hj => ?_
  --> i : ℕ;  hi : i ∈ range (rN t);  j : ℕ;  hj : j ∈ range (i + 1)  ⊢ (… * …) = x i * rX t i j c * x j
  obtain ⟨e1, e2, e3, pos⟩ := h1 t ht i (mem_range.1 hi) j (mem_range.1 hj)
  --> e1 : eT (rAt t i j) = t;  e2 : eI (rAt t i j) = i;  e3 : eJ (rAt t i j) = j
  --> pos : ∀ c < 4, 0 < rInt (rAt t i j) c ∧ rInt (rAt t i j) c ≤ 4611686018427387904
  replace pos := (pos c hc).1
  --> pos : 0 < rInt (rAt t i j) c
  simp only [rX, rInt, e1, e2, e3, rEntry, yGram] at pos ⊢
  --> pos : 0 < (2305843009213693952 + yNorm (yAt t c i) (min (yChunks t c i) (yChunks t c j)) + if j = i then 8 * rN t * min (yChunks t c i) (yChunks t c j) else yNorm (yAt t c j) (min (yChunks t c i) (yChunks t c j))) - yDist (yAt t c i) (yAt t c j) (min (yChunks t c i) (yChunks t c j))
  --> ⊢ (long)
  rw [Nat.cast_sub (Nat.lt_of_sub_pos pos).le]
  split_ifs with e <;> push_cast
  --> e : j = i  ⊢ (long)
  · simp only [e, yDist_self, min_self, Nat.cast_zero]; /-> ⊢ x i * yScale t i * (x i * yScale t i) * ((↑(yNorm (yAt t c i) (yChunks t c i)) + ↑(yNorm (yAt t c i) (yChunks t c i)) - 0) / 2 + 8 * ↑(rN t) * ↑(yChunks t c i)) = x i * (yScale t i * yScale t i * (2305843009213693952 + ↑(yNorm (yAt t c i) (yChunks t c i)) + 8 * ↑(rN t) * ↑(yChunks t c i) - 0 - 2 ^ 61)) * x i -/ ring
  --> e : ¬j = i
  --> ⊢ … * (↑(yNorm (yAt t c i) …) + ↑(yNorm (yAt t c j) …) - ↑(yDist (yAt t c i) (yAt t c j) (min (yChunks t c i) (yChunks t c j)))) = x i * (yScale t i * yScale t j * (2305843009213693952 + ↑(yNorm (yAt t c i) (min (yChunks t c i) (yChunks t c j))) + ↑(yNorm (yAt t c j) (min (yChunks t c i) (yChunks t c j))) - ↑(yDist (yAt t c i) (yAt t c j) (min (yChunks t c i) (yChunks t c j))) - 2 ^ 61)) * x j
  · ring

end Numerics

end

section -- Sdp.Block


/-! Reflection positivity blocks. -/

namespace Numerics

open Finset Ising Up
open Problem (Site)

noncomputable section

variable {P : ℕ}

def rMirror (b l : ℕ) : Finset Site → Finset Site := image (mirror (ax (rDir b + 1 + l)) ((rCen b l % 4096 : ℕ) - 2048))

theorem rFlip_spec {b l g n : ℕ} {f : ℕ → ℕ} (hg : g ∈ range (rG b l)) (h : ∀ s < n, rFlip b l g (f s) ≠ 1) :
    (∀ s < n, f s ≠ 1) ∧ sites n (fun s => rFlip b l g (f s)) = (rMirror b l)^[g] (sites n f) := by
  obtain rfl | rfl : g = 0 ∨ g = 1 := by simp [rG] at hg; /-> hg : g < 1 + rSym b l % 2 -/ omega
  --> ⊢ (∀ s < n, f s ≠ 1) ∧ (sites n fun s => rFlip b l 0 (f s)) = (rMirror b l)^[0] (sites n f)
  · exact ⟨h, rfl⟩
  --> ⊢ (∀ s < n, f s ≠ 1) ∧ (sites n fun s => rFlip b l 1 (f s)) = (rMirror b l)^[1] (sites n f)
  simp only [rFlip, one_ne_zero, if_false] at h ⊢
  --> h : ∀ s < n, mv (mir (rDir b + 1 + l) (rCen b l % 4096)) (f s) ≠ 1
  --> ⊢ (∀ s < n, f s ≠ 1) ∧ (sites n fun s => mv (mir (rDir b + 1 + l) (rCen b l % 4096)) (f s)) = (rMirror b l)^[1] (sites n f)
  exact ⟨fun s hs => (mv_spec (h s hs)).1, by rw [sites_mv h, mot_mir _ (by omega)]; /-> ⊢ image (mirror (ax (rDir b + 1 + l)) (↑(rCen b l % 4096) - 2048)) (sites n f) = (rMirror b l)^[1] (sites n f) -/ rfl⟩

def rOp (b i : ℕ) : Finset Site := sites (rLen b i) (rSite b i)

def rForm (b n : ℕ) (W : ℕ → ℕ → ℝ) (K : Finset Site → Finset Site → ℝ) : ℝ :=
  ∑ i ∈ range n, ∑ j ∈ range (i + 1), ∑ h ∈ range (rG b 1), ∑ g ∈ range (rG b 0),
    W i ((j * rG b 1 + h) * rG b 0 + g) * K (rOp b i) ((rMirror b 1)^[h] ((rMirror b 0)^[g] (rOp b j)))

theorem sheet_block (h : Facts) (bc) {b t : ℕ} (hb : b < nR) (h1 : t / 2 = b) :
    sheet bc P t = rForm b (rN t) (wt t) (HH bc (tau P) (ax (rDir b)) (rPlane t - 2048)) := by
  have ht : t < nR * 2 := by omega
  have h2 : rN t ≤ rN (b * 2 + 1) := by
    obtain rfl | rfl : t = b * 2 ∨ t = b * 2 + 1 := by omega
    --> ⊢ rN (b * 2) ≤ rN (b * 2 + 1)
    exacts [(okBlock h).1 b hb, le_rfl]
  have h3 : rPlane t < 4096 := by unfold rPlane; /-> ⊢ rPos (t / 2) % 4000 + 1 - t % 2 < 4096 -/ omega
  have hr : rows t = rN t := if_pos ht
  simp only [sheet, hr, rForm, cols, if_pos ht, h1, sum_range_mul]
  refine sum_congr rfl fun i hi => sum_congr rfl fun j hj => sum_congr rfl fun v hv => sum_congr rfl fun u hu => congrArg _ ?_
  --> i : ℕ;  hi : i ∈ range (rN t);  j : ℕ;  hj : j ∈ range (i + 1);  v : ℕ;  hv : v ∈ range (rG b 1)
  --> u : ℕ;  hu : u ∈ range (rG b 0)
  --> ⊢ (Mix bc (tt (tau P))) (entry P t i ((j * rG b 1 + v) * rG b 0 + u)) = HH bc (tau P) (ax (rDir b)) (↑(rPlane t) - 2048) (rOp b i) ((rMirror b 1)^[v] ((rMirror b 0)^[u] (rOp b j)))
  rw [mem_range] at hi hj
  --> hi : i < rN t;  hj : j < i + 1
  have E := okEntry (i := i) (j := (j * rG b 1 + v) * rG b 0 + u) h (ht.trans_le (by unfold nB nRO nRC; omega)) (by omega) (by
    --> ⊢ (j * rG b 1 + v) * rG b 0 + u < cols t i
    simp only [cols, if_pos ht, h1]
    --> ⊢ (j * rG b 1 + v) * rG b 0 + u < (i + 1) * rG b 1 * rG b 0
    exact Nat.lt_mul_of_div_lt (Nat.lt_mul_of_div_lt (by simp only [digits _ hu, digits _ hv]; omega) (by simp [rG])) (by simp [rG]))
  --> E : Entry t i ((j * rG b 1 + v) * rG b 0 + u)
  replace E := E.ne one_lt_two
  --> E : ∀ s < size t i ((j * rG b 1 + v) * rG b 0 + u) 1, site t i ((j * rG b 1 + v) * rG b 0 + u) 1 s ≠ 1
  simp only [entry, op, size, site, motion, plane, dirn, rCol, ht, h1, digits _ hu, digits _ hv,
    show j < rN (b * 2 + 1) by omega, one_ne_zero, reduceIte] at E ⊢
  --> E : ∀ s < rLen b j, rFlip b 1 v (rFlip b 0 u (rSite b j s)) ≠ 1
  --> ⊢ (Mix bc (tt (tau P))) (starObs (tau P) (mot (mir (rDir b) (rPlane t))) (ax (rDir b)) (↑(rPlane t) - 2048) (sites (rLen b i) fun s => rSite b i s) (sites (rLen b j) fun s => rFlip b 1 v (rFlip b 0 u (rSite b j s)))) = …
  obtain ⟨E, e1⟩ := rFlip_spec hv E
  --> E : ∀ s < rLen b j, rFlip b 0 u (rSite b j s) ≠ 1
  --> e1 : (sites (rLen b j) fun s => rFlip b 1 v (rFlip b 0 u (rSite b j s))) = (rMirror b 1)^[v] (sites (rLen b j) fun s => rFlip b 0 u (rSite b j s))
  rw [e1, (rFlip_spec hu E).2, mot_mir _ h3]
  --> ⊢ (Mix bc (tt (tau P))) (starObs (tau P) (mirror (ax (rDir b)) (↑(rPlane t) - 2048)) (ax (rDir b)) (↑(rPlane t) - 2048) … ((rMirror b 1)^[v] ((rMirror b 0)^[u] (sites (rLen b j) (rSite b j))))) = …
  rfl

theorem rSign_eq (n) {x} (h : x ≤ 4611686018427387904) : (rSign n x : ℝ) = 2 ^ 61 + (-1) ^ n * (x - 2 ^ 61) := by
  rw [← signed_eq, signed, rSign, Nat.cast_ite, Nat.cast_sub h]
  --> ⊢ (if n % 2 = 0 then ↑x else ↑4611686018427387904 - ↑x) = 2 ^ 61 + if n % 2 = 0 then ↑x - 2 ^ 61 else -(↑x - 2 ^ 61)
  split_ifs <;> ring

theorem rForm_nonneg (h : Facts) {b t : ℕ} (hb : b < nR) (h1 : t / 2 = b) {K} (hK : PSDOn (half (ax (rDir b)) (rPlane t - 2048)) K)
    (hs : ∀ l < 2, Invol (half (ax (rDir b)) (rPlane t - 2048)) K (rMirror b l)) : 0 ≤ rForm b (rN t) (rW t) K := by
  have ht : t < nR * 2 := by omega
  have hG (l) : rG b l = 1 ∨ rG b l = 2 := by unfold rG; /-> ⊢ 1 + rSym b l % 2 = 1 ∨ 1 + rSym b l % 2 = 2 -/ omega
  refine (hK.sectors (hs 0 two_pos) (hs 1 one_lt_two) (.finset_image fun x => ?_) (hG 0) (hG 1) (p := rOp b)
    (fun i hi u hu => ?_) (rX t) fun c => rX_nonneg h ht).trans_eq ?_
  --> x : Site
  --> ⊢ mirror (ax (rDir b + 1 + 1)) (↑(rCen b 1 % 4096) - 2048) (mirror (ax (rDir b + 1 + 0)) (↑(rCen b 0 % 4096) - 2048) x) = mirror (ax (rDir b + 1 + 0)) (↑(rCen b 0 % 4096) - 2048) (mirror (ax (rDir b + 1 + 1)) (↑(rCen b 1 % 4096) - 2048) x)
  · have : ax (rDir b + 1 + 1) ≠ ax (rDir b + 1 + 0) := by simp [ax]; /-> ⊢ ¬(rDir b + 1 + 1) % 3 = (rDir b + 1) % 3 -/ omega
    clear * - this; site_eq
  --> i : ℕ;  hi : i < rN t;  u : Site;  hu : u ∈ rOp b i  ⊢ ↑(rPlane t) - 2048 ≤ 2 * u (ax (rDir b)) + 1
  · obtain ⟨s, hs, -, rfl⟩ := mem_sites.1 hu
    --> s : ℕ;  hs : s < rLen b i;  hu : dec (rSite b i s) ∈ rOp b i
    --> ⊢ ↑(rPlane t) - 2048 ≤ 2 * dec (rSite b i s) (ax (rDir b)) + 1
    subst h1
    --> hb : t / 2 < nR;  hK : PSDOn (half (ax (rDir (t / 2))) (↑(rPlane t) - 2048)) K
    --> hs✝ : ∀ l < 2, Invol (half (ax (rDir (t / 2))) (↑(rPlane t) - 2048)) K (rMirror (t / 2) l)
    --> hG : ∀ (l : ℕ), rG (t / 2) l = 1 ∨ rG (t / 2) l = 2;  hs : s < rLen (t / 2) i
    --> hu : dec (rSite (t / 2) i s) ∈ rOp (t / 2) i
    --> ⊢ ↑(rPlane t) - 2048 ≤ 2 * dec (rSite (t / 2) i s) (ax (rDir (t / 2))) + 1
    have := (okBlock h).2 t ht i hi s hs
    --> this : rPlane t + 2048 ≤ 2 * co (rSite (t / 2) i s) (rDir (t / 2) % 3) + 1
    simp only [dec, ← ax_val]; /-> ⊢ ↑(rPlane t) - 2048 ≤ 2 * (↑(co (rSite (t / 2) i s) (rDir (t / 2) % 3)) - 2048) + 1 -/ omega
  --> ⊢ ∑ i ∈ range (rN t), ∑ j ∈ range (i + 1), ∑ h ∈ range (rG b 1), ∑ g ∈ range (rG b 0), (rX t i j 0 + (-1) ^ g * rX t i j 1 + (-1) ^ h * (rX t i j 2 + (-1) ^ g * rX t i j 3)) * K (rOp b i) ((rMirror b 1)^[h] ((rMirror b 0)^[g] (rOp b j))) = rForm b (rN t) (rW t) K
  rw [rForm]
  --> ⊢ … = ∑ i ∈ range (rN t), ∑ j ∈ range (i + 1), ∑ h ∈ range (rG b 1), ∑ g ∈ range (rG b 0), rW t i ((j * rG b 1 + h) * rG b 0 + g) * K (rOp b i) ((rMirror b 1)^[h] ((rMirror b 0)^[g] (rOp b j)))
  congr! 4 with i hi j hj v hv u hu
  --> i : ℕ;  hi : i ∈ range (rN t);  j : ℕ;  hj : j ∈ range (i + 1);  v : ℕ;  hv : v ∈ range (rG b 1)
  --> u : ℕ;  hu : u ∈ range (rG b 0)
  --> ⊢ (rX t i j 0 + (-1) ^ u * rX t i j 1 + (-1) ^ v * (rX t i j 2 + (-1) ^ u * rX t i j 3)) * K (rOp b i) ((rMirror b 1)^[v] ((rMirror b 0)^[u] (rOp b j))) = rW t i ((j * rG b 1 + v) * rG b 0 + u) * K (rOp b i) ((rMirror b 1)^[v] ((rMirror b 0)^[u] (rOp b j)))
  have (c) (hc : c < 4) (n) := rSign_eq n (((okRest h).2.2.2.1.2.1 t ht i (mem_range.1 hi) j (mem_range.1 hj)).2.2.2 c hc).2
  --> this : ∀ c < 4, ∀ (n : ℕ), ↑(rSign n (rInt (rAt t i j) c)) = 2 ^ 61 + (-1) ^ n * (↑(rInt (rAt t i j) c) - 2 ^ 61)
  simp only [rW, rMix, rX, h1, digits _ hu, digits _ hv, Nat.cast_add, this, Nat.reduceLT]
  ring

theorem blocks (h : Facts) (bc) (hP : P < nJ) : 0 ≤ ∑ t ∈ range (nR * 2), if job t = P then sheet bc P t else 0 := by
  rw [sum_range_mul]
  --> ⊢ 0 ≤ ∑ a ∈ range nR, ∑ b ∈ range 2, if job (a * 2 + b) = P then sheet bc P (a * 2 + b) else 0
  refine sum_nonneg fun b hb => ?_
  --> b : ℕ;  hb : b ∈ range nR
  --> ⊢ 0 ≤ ∑ b_1 ∈ range 2, if job (b * 2 + b_1) = P then sheet bc P (b * 2 + b_1) else 0
  rw [mem_range] at hb
  --> hb : b < nR
  have hτ := okTau h hP
  --> hτ : Pos (tau P)
  have inv (m n) (l) (hl : l < 2) : Invol (half (ax (rDir b)) m) (HH bc (tau P) (ax (rDir b)) n) (rMirror b l) :=
    invol_HH hτ (by simp [ax]; omega) _ m n
  obtain ⟨e0, e1, e⟩ : b * 2 / 2 = b ∧ (b * 2 + 1) / 2 = b ∧ b * 2 < nR * 2 ∧ b * 2 + 1 < nR * 2 ∧
    b * 2 % 2 = 0 ∧ (b * 2 + 1) % 2 = 1 := by omega
  simp only [sum_range_succ, sum_range_zero, zero_add, add_zero, job, e, e0, e1, if_true]
  --> ⊢ 0 ≤ (if rJob b = P then sheet bc P (b * 2) else 0) + if rJob b = P then sheet bc P (b * 2 + 1) else 0
  split; swap; /-> h✝ : ¬rJob b = P  ⊢ 0 ≤ 0 + 0 -/ simp
  --> h✝ : rJob b = P  ⊢ 0 ≤ sheet bc P (b * 2) + sheet bc P (b * 2 + 1)
  rw [sheet_block h bc hb e0, sheet_block h bc hb e1]
  --> ⊢ 0 ≤ rForm b (rN (b * 2)) (wt (b * 2)) (HH bc (tau P) (ax (rDir b)) (↑(rPlane (b * 2)) - 2048)) + rForm b (rN (b * 2 + 1)) (wt (b * 2 + 1)) (HH bc (tau P) (ax (rDir b)) (↑(rPlane (b * 2 + 1)) - 2048))
  refine (add_nonneg (rForm_nonneg h hb e0 (psd_HH_sub (bc := bc) hτ _ _) fun l hl =>
    { inv _ 0 l hl with adj := by simp [(inv 0 _ l hl).adj] }) (rForm_nonneg h hb e1 (psd_HH (bc := bc) hτ _ _) (inv _ _))).trans_eq ?_
  --> ⊢ (rForm b (rN (b * 2)) (rW (b * 2)) fun A B => HH bc (tau P) (ax (rDir b)) (↑(rPlane (b * 2)) - 2048) A B - HH bc (tau P) (ax (rDir b)) (↑(rPlane (b * 2)) - 2048 - 1) A B) + rForm b (rN (b * 2 + 1)) (rW (b * 2 + 1)) … = rForm b (rN (b * 2)) (wt (b * 2)) (HH bc (tau P) (ax (rDir b)) (↑(rPlane (b * 2)) - 2048)) + rForm b (rN (b * 2 + 1)) (wt (b * 2 + 1)) (HH bc (tau P) (ax (rDir b)) (↑(rPlane (b * 2 + 1)) - 2048))
  have e2 : (rPlane (b * 2) - 2048 - 1 : ℤ) = rPlane (b * 2 + 1) - 2048 := by simp only [rPlane, e0, e1]; /-> ⊢ ↑(rPos b % 4000 + 1 - b * 2 % 2) - 2048 - 1 = ↑(rPos b % 4000 + 1 - (b * 2 + 1) % 2) - 2048 -/ omega
  have e3 : {i ∈ range (rN (b * 2 + 1)) | i < rN (b * 2)} = range (rN (b * 2)) := by
    have := (okBlock h).1 b hb
    --> this : rN (b * 2) ≤ rN (b * 2 + 1)
    ext; simp; /-> ⊢ a✝ < rN (b * 2) → a✝ < rN (b * 2 + 1) -/ omega
  have e4 (i j) : wt (b * 2 + 1) i j = rW (b * 2 + 1) i j - if i < rN (b * 2) then rW (b * 2) i j else 0 := by
    split <;> simp [wt, *]
  simp only [rForm, e2, e4, wt.eq_1 (b * 2), e, zero_ne_one, false_and, reduceIte, mul_sub, sub_mul, sum_sub_distrib,
    ite_mul, zero_mul, sum_ite_irrel, sum_const_zero, ← sum_filter, e3]
  ring

end

end Numerics

end

section -- Sdp.Cluster


/-! Polynomials whose conditional expectation on a cluster is nonnegative. -/

namespace Numerics

open Finset Ising Up
open Problem (Site)

theorem bit_eq (u s) : bit u s = (u.testBit s).toNat := (Nat.toNat_testBit u s).symm

theorem bit_append {n v : ℕ} (h : v < 2 ^ n) (u s) : bit (two n * u + v) s = if s < n then bit v s else bit u (s - n) := by
  simp only [bit_eq, two, Nat.testBit_two_pow_mul_add u h, apply_ite Bool.toNat]

theorem exists_bits (n : ℕ) (x : ℕ → Site) (σ) : ∃ u < 2 ^ n, ∀ s < n, sp (x s) σ = (-1) ^ bit u s := by
  refine ⟨_, Nat.ofBits_lt_two_pow fun s => σ (x s) = -1, fun s hs => ?_⟩
  --> s : ℕ;  hs : s < n  ⊢ sp (x s) σ = (-1) ^ bit (Nat.ofBits fun s => decide (σ (x ↑s) = -1)) s
  rcases Int.units_eq_one_or (σ (x s)) with h | h <;> simp [bit_eq, hs, sp, h]

theorem lim_dlr {bc t} {f : Obs Site} (ht : Adm t) (hf : Local f) {n : ℕ} {x : ℕ → Site} {D : Finset Bond}
    (inj : ∀ s < n, ∀ u < n, x u = x s → u = s) (hD : touch ((range n).image x) ⊆ D)
    (h : ∀ (σ) (τ : ℕ → Cfg Site), (∀ v, ∀ s < n, sp (x s) (τ v) = (-1) ^ bit v s) →
      (∀ v y, (∀ s < n, x s ≠ y) → sp y (τ v) = sp y σ) → 0 ≤ ∑ v ∈ range (2 ^ n), f (τ v) * bw t D (τ v)) :
    0 ≤ Mix bc t f := by
  let T (v : ℕ) := {s ∈ range n | v.testBit s}.image x
  have hT (v : ℕ) : T v ⊆ (range n).image x := image_subset_image (filter_subset _ _)
  replace h (σ) : 0 ≤ ∑ v ∈ range (2 ^ n), f (σ * minus (T v)) * bw t D (σ * minus (T v)) := by
    obtain ⟨u, hu, e⟩ := exists_bits n x σ
    --> u : ℕ;  hu : u < 2 ^ n;  e : ∀ s < n, sp (x s) σ = (-1) ^ bit u s
    have m (v) (hv : v ∈ range (2 ^ n)) := mem_range.2 (Nat.xor_lt_two_pow hu (mem_range.1 hv))
    --> m : ∀ v ∈ range (2 ^ n), u ^^^ v ∈ range (2 ^ n)
    refine (h σ (fun v => σ * minus (T (u ^^^ v))) (fun v s hs => ?_) (by simp +contextual [sp_minus, T])).trans_eq
      (sum_nbij' _ _ m m (by simp) (by simp) (by simp))
    --> v s : ℕ;  hs : s < n  ⊢ sp (x s) (σ * minus (T (u ^^^ v))) = (-1) ^ bit v s
    have (v : ℕ) : x s ∈ T v ↔ v.testBit s := by simp [T]; clear * - inj hs; /-> ⊢ (∃ a, (a < n ∧ v.testBit a = true) ∧ x a = x s) ↔ v.testBit s = true -/ grind
    simp only [sp_mul, e s hs, sp_minus, this, bit_eq, Nat.testBit_xor]
    --> ⊢ ((-1) ^ (u.testBit s).toNat * if (u.testBit s ^^ v.testBit s) = true then -1 else 1) = (-1) ^ (v.testBit s).toNat
    cases u.testBit s <;> cases v.testBit s <;> simp
  suffices key : ∀ f, Local f → (∀ σ, 0 ≤ ∑ v ∈ range (2 ^ n), f (σ * minus (T v)) * bw t D (σ * minus (T v))) → 0 ≤ Lim bc.b t f by
    --> key : ∀ (f : Cfg Site → ℝ), Local f → (∀ (σ : Cfg Site), 0 ≤ ∑ v ∈ range (2 ^ n), f (σ * minus (T v)) * bw t D (σ * minus (T v))) → 0 ≤ (Lim bc.b t) f
    refine (mix_def ..).ge.trans' (add_nonneg (mul_nonneg (bc.pos.trans bc.le) (key f hf h)) (mul_nonneg bc.pos (key _ hf.comp_neg fun σ => ?_)))
    --> σ : Cfg Site  ⊢ 0 ≤ ∑ v ∈ range (2 ^ n), f (-(σ * minus (T v))) * bw t D (σ * minus (T v))
    simpa only [bw, edge, neg_mul σ, sp_neg, neg_mul_neg] using h (-σ)
  refine fun f hf h => ge_of_tendsto (tendsto_lim _ ht hf) ?_
  --> hf✝ : Local f✝
  --> h✝ : ∀ (σ : Cfg Site), 0 ≤ ∑ v ∈ range (2 ^ n), f✝ (σ * minus (T v)) * bw t D (σ * minus (T v))
  --> ⊢ ∀ᶠ (c : Finset Site) in Filter.atTop, 0 ≤ (finEx bc.b t c) f
  filter_upwards [eventually_subset_bonds bc.b D, Filter.eventually_ge_atTop ((range n).image x)] with Λ h1 h2
  --> Λ : Finset Site;  h1 : D ⊆ bonds bc.b Λ;  h2 : image x (range n) ⊆ Λ  ⊢ 0 ≤ (finEx bc.b t Λ) f
  refine div_nonneg ?_ (avg_pos (ht.ferro _).pos).le
  --> ⊢ 0 ≤ (avg Λ) fun σ => f σ * bw t (bonds bc.b Λ) σ
  have := avg_nonneg (Λ := Λ) fun σ => mul_nonneg (h σ) ((ht.ferro (bonds bc.b Λ \ D)).pos σ).le
  --> this : 0 ≤ (avg Λ) fun σ => (∑ v ∈ range (2 ^ n), f (σ * minus (T v)) * bw t D (σ * minus (T v))) * bw t (bonds bc.b Λ \ D) σ
  simp only [sum_mul, lin_sum] at this
  --> this : 0 ≤ ∑ i ∈ range (2 ^ n), (avg Λ) fun σ => f (σ * minus (T i)) * bw t D (σ * minus (T i)) * bw t (bonds bc.b Λ \ D) σ
  rw [sum_congr rfl fun v _ => .trans (lin_congr _ fun σ => ?_)
    (avg_flip ((hT v).trans h2) fun σ => f σ * bw t (bonds bc.b Λ) σ)] at this
  --> this : 0 ≤ ∑ v ∈ range (2 ^ n), (avg Λ) fun σ => f σ * bw t (bonds bc.b Λ) σ
  · simpa using this
  --> v : ℕ;  x✝ : v ∈ range (2 ^ n);  σ : Cfg Site
  --> ⊢ f (σ * minus (T v)) * bw t D (σ * minus (T v)) * bw t (bonds bc.b Λ \ D) σ = f (σ * minus (T v)) * bw t (bonds bc.b Λ) (σ * minus (T v))
  simp only [bw_sdiff t h1]
  --> ⊢ … = f (σ * minus (T v)) * (bw t (bonds bc.b Λ \ D) (σ * minus (T v)) * bw t D (σ * minus (T v)))
  rw [dependsOn_bw t (s := {y | y ∉ T v}) (x := σ) (y := σ * minus (T v)) (fun e he => not_or.1 fun h =>
    (mem_sdiff.1 he).2 (hD (mem_touch.2 (h.imp (hT v ·) (hT v ·))))) (by simp +contextual [minus])]
  --> ⊢ … * … = f (σ * minus (T v)) * (bw t (bonds bc.b Λ \ D) (σ * minus (T v)) * bw t D (σ * minus (T v)))
  ring

def Walsh (R : ℕ → ℝ) (m : ℕ) (w : ℕ → ℕ → ℝ) : Prop := ∀ (y : ℕ → ℝ) (a v), (∀ s < m, y s = (-1) ^ bit v s) →
  w a v = ∑ i ∈ range (2 ^ m), (∏ s ∈ range m, y s ^ bit i s) * R (2 ^ m * a + i)

theorem Walsh.step {R M} (l w) (h : Walsh R (min l M) w) : Walsh R (min (l + 1) M) fun a v =>
    if l < M then w (2 * a) (v % two l) + signed (bit v l) (w (2 * a + 1) (v % two l)) else w a v := by
  by_cases hl : l < M <;> simp only [hl, reduceIte]; swap
  --> hl : ¬l < M  ⊢ Walsh R (min (l + 1) M) fun a v => w a v
  · convert h using 1; /-> ⊢ min (l + 1) M = min l M -/ omega
  --> hl : l < M
  --> ⊢ Walsh R (min (l + 1) M) fun a v => w (2 * a) (v % two l) + signed (bit v l) (w (2 * a + 1) (v % two l))
  rw [min_eq_left (by omega)] at h ⊢
  --> h : Walsh R l w
  --> ⊢ Walsh R (l + 1) fun a v => w (2 * a) (v % two l) + signed (bit v l) (w (2 * a + 1) (v % two l))
  intro y a v hy
  --> y : ℕ → ℝ;  a v : ℕ;  hy : ∀ s < l + 1, y s = (-1) ^ bit v s
  --> ⊢ (fun a v => …) a v = ∑ i ∈ range (2 ^ (l + 1)), (∏ s ∈ range (l + 1), y s ^ bit i s) * R (2 ^ (l + 1) * a + i)
  simp only [h y _ (v % two l) fun s hs => by simp [hy s (by omega), bit_eq, two, hs], Nat.two_pow_succ,
    sum_range_add, prod_range_succ, signed_eq, ← hy l (by omega), mul_sum]
  --> ⊢ ∑ i ∈ range (2 ^ l), (∏ s ∈ range l, y s ^ bit i s) * R (2 ^ l * (2 * a) + i) + ∑ i ∈ range (2 ^ l), y l * ((∏ s ∈ range l, y s ^ bit i s) * R (2 ^ l * (2 * a + 1) + i)) = ∑ x ∈ range (2 ^ l), (∏ s ∈ range l, y s ^ bit x s) * y l ^ bit x l * R ((2 ^ l + 2 ^ l) * a + x) + ∑ x ∈ range (2 ^ l), (∏ s ∈ range l, y s ^ bit (2 ^ l + x) s) * y l ^ bit (2 ^ l + x) l * R ((2 ^ l + 2 ^ l) * a + (2 ^ l + x))
  congr! 2 with i hi i hi <;> replace hi := Nat.testBit_lt_two_pow (mem_range.1 hi)
  --> i : ℕ;  hi : i.testBit l = false
  --> ⊢ … = (∏ s ∈ range l, y s ^ bit i s) * y l ^ bit i l * R ((2 ^ l + 2 ^ l) * a + i)
  · rw [bit_eq i l, hi, Bool.toNat_false]; /-> ⊢ … = (∏ s ∈ range l, y s ^ bit i s) * y l ^ 0 * R ((2 ^ l + 2 ^ l) * a + i) -/ ring_nf
  --> i : ℕ;  hi : i.testBit l = false
  --> ⊢ … = (∏ s ∈ range l, y s ^ bit (2 ^ l + i) s) * y l ^ bit (2 ^ l + i) l * R ((2 ^ l + 2 ^ l) * a + (2 ^ l + i))
  · rw [prod_congr rfl fun s hs => show y s ^ bit (2 ^ l + i) s = y s ^ bit i s by
      simp only [bit_eq, Nat.testBit_two_pow_add_gt (mem_range.1 hs)],
      bit_eq _ l, Nat.testBit_two_pow_add_eq, hi, Bool.not_false, Bool.toNat_true]
    --> ⊢ … = (∏ s ∈ range l, y s ^ bit i s) * y l ^ 1 * …
    ring_nf

theorem cBad_spec {c h : ℕ} (e : cBad c h = 0) : ∃ w, Walsh (cRow c h) (min 14 (cM c)) w ∧ ∀ u < two (cM c - cI c),
    0 ≤ ∑ v ∈ range (two (cI c)), w 0 (two (cI c) * u + v) * cBoltz c (two (cM c) * h + (two (cI c) * u + v)) := by
  delta cBad at e
  extract_lets w0 w1 w2 w3 w4 w5 w6 w7 w8 w9 w10 w11 w12 w13 w14 at e
  --> w0 w1 w2 w3 w4 w5 w6 w7 w8 w9 w10 w11 w12 w13 w14 : ℕ → ℕ → ℝ
  --> e : (∑ u ∈ range (two (cM c - cI c)), if 0 ≤ ∑ v ∈ range (two (cI c)), w14 0 (two (cI c) * u + v) * cBoltz c (two (cM c) * h + (two (cI c) * u + v)) then 0 else 1) = 0
  refine ⟨w14, .step 13 w13 <| .step 12 w12 <| .step 11 w11 <| .step 10 w10 <| .step 9 w9 <| .step 8 w8 <| .step 7 w7 <|
    .step 6 w6 <| .step 5 w5 <| .step 4 w4 <| .step 3 w3 <| .step 2 w2 <| .step 1 w1 <| .step 0 w0 (by simp [Walsh, w0]), ?_⟩
  --> ⊢ ∀ u < two (cM c - cI c), 0 ≤ ∑ v ∈ range (two (cI c)), w14 0 (two (cI c) * u + v) * …
  clear_value w14
  simpa using e

theorem cluster (h : Facts) (bc) {c : ℕ} (hc : c < nC) (hP : cJob c < nJ) : 0 ≤ sheet bc (cJob c) (nR * 2 + c) := by
  obtain ⟨hI, hM, hH, hS, hB, hT⟩ := okShape h c hc
  --> hI : cI c ≤ cM c;  hM : cM c ≤ 14;  hH : cH c ≤ maxHi
  --> hS : ∀ s < cM c + cH c, 1 < cSite c s ∧ ∀ u < s, cSite c u ≠ cSite c s
  --> hB : ∀ k < cB c, cEnd c k 0 < cM c + cH c ∧ cEnd c k 1 < cM c + cH c ∧ mv (8 * axis (cDir c k % 3) 2049) (cSite c (cEnd c k 0)) = cSite c (cEnd c k 1) ∧ ∀ l < k, cSite c (cEnd c l 0) ≠ cSite c (cEnd c k 0) ∨ cDir c l % 3 ≠ cDir c k % 3
  --> hT : ∀ s < cI c, ∀ d < 3, ∀ e < 2, cBond c s d e < cB c ∧ cEnd c (cBond c s d e) e = s ∧ cDir c (cBond c s d e) = d
  let x (s : ℕ) := dec (cSite c s)
  let bond (k : ℕ) : Bond := (x (cEnd c k 0), ax (cDir c k))
  have inj {s u : ℕ} (hs : s < cM c + cH c) (hu : u < s) : x u ≠ x s := dec_inj.not.2 ((hS s hs).2 u hu)
  have ht {k : ℕ} (hk : k < cB c) : tgt (bond k) = x (cEnd c k 1) := by
    obtain ⟨h0, h1, e, -⟩ := hB k hk
    --> h0 : cEnd c k 0 < cM c + cH c;  h1 : cEnd c k 1 < cM c + cH c
    --> e : mv (8 * axis (cDir c k % 3) 2049) (cSite c (cEnd c k 0)) = cSite c (cEnd c k 1)
    refine .trans ?_ (e ▸ (mv_spec (e ▸ (hS _ h1).1.ne')).2.2 (hS _ h0).1.ne_bot).symm
    --> ⊢ tgt (bond k) = mot (8 * axis (cDir c k % 3) 2049) (dec (cSite c (cEnd c k 0)))
    simp [mot_shift, ax_val, dec_axis, tgt, bond, x]
  have e1 (i j) {s} (hs : s < cM c + cH c) (σ) : spn (bit i j * cSite c s) σ = sp (x s) σ ^ bit i j := by
    rcases bit_cases i j with e | e <;> simp [e, spn, x, Nat.ne_zero_of_lt (hS s hs).1]
  have e2 : sheet bc (cJob c) (nR * 2 + c) = Mix bc (tt (tau (cJob c))) fun σ => ∑ i ∈ range (2 ^ cM c), ∑ j ∈ range (cCols c i),
      cW c i j * ((∏ s ∈ range (cM c), sp (x s) σ ^ bit i s) * ∏ s ∈ range (cH c), sp (x (cM c + s)) σ ^ bit (cMask c i j) s) := by
    simp only [lin_sum, lin_const_mul]
    --> ⊢ sheet bc (cJob c) (nR * 2 + c) = ∑ x_1 ∈ range (2 ^ cM c), ∑ x_2 ∈ range (cCols c x_1), cW c x_1 x_2 * (Mix bc (tt (tau (cJob c)))) fun σ => (∏ s ∈ range (cM c), sp (x s) σ ^ bit x_1 s) * ∏ s ∈ range (cH c), sp (x (cM c + s)) σ ^ bit (cMask c x_1 x_2) s
    refine (sum_congr (by simp [rows, nRC, hc, two]) fun i hi => sum_congr (by simp [cols, nRC, hc]) fun j hj => ?_).symm
    --> i : ℕ;  hi : i ∈ range (rows (nR * 2 + c));  j : ℕ;  hj : j ∈ range (cols (nR * 2 + c) i)
    --> ⊢ (cW c i j * (Mix bc (tt (tau (cJob c)))) fun σ => (∏ s ∈ range (cM c), sp (x s) σ ^ bit i s) * ∏ s ∈ range (cH c), sp (x (cM c + s)) σ ^ bit (cMask c i j) s) = wt (nR * 2 + c) i j * (Mix bc (tt (tau (cJob c)))) (entry (cJob c) (nR * 2 + c) i j)
    rw [(okEntry h (by unfold nB nRO nRC; omega) (mem_range.1 hi) (mem_range.1 hj)).plain (by simp [plane])]
    --> ⊢ … = wt (nR * 2 + c) i j * (Mix bc (tt (tau (cJob c)))) fun σ => (∏ s ∈ range (size (nR * 2 + c) i j 0), spn (site (nR * 2 + c) i j 0 s) σ) * ∏ s ∈ range (size (nR * 2 + c) i j 1), spn (site (nR * 2 + c) i j 1 s) (σ ∘ mot (motion (nR * 2 + c)))
    simp [motion, show nR * 2 + c < nRO by unfold nRO nRC; omega, mot_origin, wt, size, site, nRC, hc, -mul_eq_mul_left_iff]
    --> ⊢ … = cW c i j * (Mix bc (tt (tau (cJob c)))) fun σ => (∏ x ∈ range (cM c), spn (bit i x * cSite c x) σ) * ∏ x ∈ range (cH c), spn (bit (cMask c i j) x * cSite c (cM c + x)) σ
    congr! 5 with σ s hs s hs <;> exact (e1 _ _ (by simp at hs; omega) σ).symm
  rw [e2]
  --> ⊢ 0 ≤ (Mix bc (tt (tau (cJob c)))) fun σ => ∑ i ∈ range (2 ^ cM c), ∑ j ∈ range (cCols c i), cW c i j * ((∏ s ∈ range (cM c), sp (x s) σ ^ bit i s) * ∏ s ∈ range (cH c), sp (x (cM c + s)) σ ^ bit (cMask c i j) s)
  refine lim_dlr (okTau h hP).adm (by fun_prop) (n := cI c) (x := x) (D := (range (cB c)).image bond)
    (fun s hs u hu e => le_antisymm (not_lt.1 (inj (by omega) · e.symm)) (not_lt.1 (inj (by omega) · e)))
    (fun ⟨y, d⟩ he => ?_) fun σ τ h1 h2 => ?_
  --> x✝ : Bond;  y : Site;  d : Fin 3;  he : (y, d) ∈ touch (image x (range (cI c)))
  --> ⊢ (y, d) ∈ image bond (range (cB c))
  · simp only [mem_touch, mem_image, mem_range] at he ⊢
    --> he : (∃ a < cI c, x a = y) ∨ ∃ a < cI c, x a = tgt (y, d)  ⊢ ∃ a < cB c, bond a = (y, d)
    obtain ⟨s, hs, e⟩ | ⟨s, hs, e⟩ := he
    --> s : ℕ;  hs : s < cI c;  e : x s = y
    · obtain ⟨a, b⟩ := hT s hs d d.2 0 two_pos
      --> a : cBond c s (↑d) 0 < cB c;  b : cEnd c (cBond c s (↑d) 0) 0 = s ∧ cDir c (cBond c s (↑d) 0) = ↑d
      exact ⟨_, a, by simp [bond, b, e]⟩
    --> s : ℕ;  hs : s < cI c;  e : x s = tgt (y, d)
    · obtain ⟨a, b⟩ := hT s hs d d.2 1 one_lt_two
      --> a : cBond c s (↑d) 1 < cB c;  b : cEnd c (cBond c s (↑d) 1) 1 = s ∧ cDir c (cBond c s (↑d) 1) = ↑d
      exact ⟨_, a, by simpa [bond, b, e, tgt] using ht a⟩
  --> σ : Cfg Site;  τ : ℕ → Cfg Site;  h1 : ∀ (v s : ℕ), s < cI c → sp (x s) (τ v) = (-1) ^ bit v s
  --> h2 : ∀ (v : ℕ) (y : Site), (∀ s < cI c, x s ≠ y) → sp y (τ v) = sp y σ
  --> ⊢ 0 ≤ ∑ v ∈ range (2 ^ cI c), (∑ i ∈ range (2 ^ cM c), ∑ j ∈ range (cCols c i), cW c i j * ((∏ s ∈ range (cM c), sp (x s) (τ v) ^ bit i s) * ∏ s ∈ range (cH c), sp (x (cM c + s)) (τ v) ^ bit (cMask c i j) s)) * bw (tt (tau (cJob c))) (image bond (range (cB c))) (τ v)
  obtain ⟨u, hu, eu⟩ := exists_bits (cM c - cI c) (fun s => x (cI c + s)) σ
  --> u : ℕ;  hu : u < 2 ^ (cM c - cI c);  eu : ∀ s < cM c - cI c, sp (x (cI c + s)) σ = (-1) ^ bit u s
  obtain ⟨a, ha, ea⟩ := exists_bits (cH c) (fun s => x (cM c + s)) σ
  --> a : ℕ;  ha : a < 2 ^ cH c;  ea : ∀ s < cH c, sp (x (cM c + s)) σ = (-1) ^ bit a s
  obtain ⟨w, hw, pos⟩ := cBad_spec ((okCluster h a (ha.trans_le (Nat.pow_le_pow_right two_pos hH)) c hc).resolve_left ha.not_ge)
  --> w : ℕ → ℕ → ℝ;  hw : Walsh (cRow c a) (min 14 (cM c)) w
  --> pos : ∀ u < two (cM c - cI c), 0 ≤ ∑ v ∈ range (two (cI c)), w 0 (two (cI c) * u + v) * cBoltz c (two (cM c) * a + (two (cI c) * u + v))
  refine (pos u hu).trans_eq (sum_congr rfl fun v hv => ?_)
  --> v : ℕ;  hv : v ∈ range (2 ^ cI c)
  --> ⊢ w 0 (two (cI c) * u + v) * cBoltz c (two (cM c) * a + (two (cI c) * u + v)) = …
  rw [mem_range] at hv
  --> hv : v < 2 ^ cI c
  replace h2 {s} (h : cI c ≤ s) (hs : s < cM c + cH c) := h2 v (x s) fun u hu => inj hs (by omega)
  --> h2 : ∀ {s : ℕ}, cI c ≤ s → s < cM c + cH c → sp (x s) (τ v) = sp (x s) σ
  have k1 (s) (hs : s < cM c) : sp (x s) (τ v) = (-1) ^ bit (two (cI c) * u + v) s := by
    rw [bit_append hv]; split
    --> h✝ : s < cI c  ⊢ sp (x s) (τ v) = (-1) ^ bit v s
    · exact h1 v s ‹_›
    --> h✝ : ¬s < cI c  ⊢ sp (x s) (τ v) = (-1) ^ bit u (s - cI c)
    · rw [← eu, h2, Nat.add_sub_cancel'] <;> omega
  have k2 {s} (hs : s < cM c + cH c) : sp (x s) (τ v) = (-1) ^ bit (two (cM c) * a + (two (cI c) * u + v)) s := by
    rw [bit_append (by rw [← Nat.add_sub_cancel' hI, pow_add, two]; clear * - hu hv; nlinarith)]; split
    --> h✝ : s < cM c  ⊢ sp (x s) (τ v) = (-1) ^ bit (two (cI c) * u + v) s
    · exact k1 s ‹_›
    --> h✝ : ¬s < cM c  ⊢ sp (x s) (τ v) = (-1) ^ bit a (s - cM c)
    · rw [← ea, h2, Nat.add_sub_cancel'] <;> omega
  congr 1
  --> ⊢ w 0 (two (cI c) * u + v) = ∑ i ∈ range (2 ^ cM c), …
  · simp only [(min_eq_right hM ▸ hw) _ 0 _ k1, mul_zero, zero_add, cRow, mul_sum, mul_left_comm (cW ..), signed_eq,
      mul_comm _ (cW ..), ← prod_pow_eq_pow_sum, pow_mul]
    --> ⊢ ∑ x_1 ∈ range (2 ^ cM c), ∑ i ∈ range (cCols c x_1), (∏ s ∈ range (cM c), sp (x s) (τ v) ^ bit x_1 s) * (cW c x_1 i * ∏ x ∈ range (cH c), ((-1) ^ bit a x) ^ bit (cMask c x_1 i) x) = ∑ x_1 ∈ range (2 ^ cM c), ∑ x_2 ∈ range (cCols c x_1), (∏ s ∈ range (cM c), sp (x s) (τ v) ^ bit x_1 s) * (cW c x_1 x_2 * ∏ s ∈ range (cH c), sp (x (cM c + s)) (τ v) ^ bit (cMask c x_1 x_2) s)
    congr! 6 with i _ j _ s hs
    --> i : ℕ;  a✝¹ : i ∈ range (2 ^ cM c);  j : ℕ;  a✝ : j ∈ range (cCols c i);  s : ℕ
    --> hs : s ∈ range (cH c)  ⊢ (-1) ^ bit a s = sp (x (cM c + s)) (τ v)
    rw [mem_range] at hs
    --> hs : s < cH c
    rw [h2, ea] <;> omega
  --> ⊢ cBoltz c (two (cM c) * a + (two (cI c) * u + v)) = bw (tt (tau (cJob c))) (image bond (range (cB c))) (τ v)
  rw [bw, prod_image fun k hk l hl e => ?_]
  --> ⊢ … = ∏ x ∈ range (cB c), edge (tt (tau (cJob c)) (bond x)) (bond x).1 (tgt (bond x)) (τ v)
  · refine prod_congr rfl fun k hk => ?_
    --> k : ℕ;  hk : k ∈ range (cB c)
    --> ⊢ cEdge c (cDir c k % 3) (bit … (cEnd c k 0) + bit (two (cM c) * a + (two (cI c) * u + v)) (cEnd c k 1)) = edge (tt (tau (cJob c)) (bond k)) (bond k).1 (tgt (bond k)) (τ v)
    obtain ⟨h0, h1, -⟩ := hB k (mem_range.1 hk)
    --> h0 : cEnd c k 0 < cM c + cH c;  h1 : cEnd c k 1 < cM c + cH c
    rw [edge, ht (mem_range.1 hk), k2 h0, k2 h1, cEdge, trim_eq, signed_eq, ax_val, tt, tau]; /-> ⊢ 1 + (-1) ^ … * th (cJob c) ↑(ax (cDir c k)) = 1 + th (cJob c) ↑(bond k).2 * ((-1) ^ bit (two (cM c) * a + (two (cI c) * u + v)) (cEnd c k 0) * (-1) ^ bit (two (cM c) * a + (two (cI c) * u + v)) (cEnd c k 1)) -/ ring
  --> k : ℕ;  hk : k ∈ ↑(range (cB c));  l : ℕ;  hl : l ∈ ↑(range (cB c));  e : bond k = bond l  ⊢ k = l
  simp [bond, x, ax] at hk hl e
  --> hk : k < cB c;  hl : l < cB c
  --> e : cSite c (cEnd c k 0) = cSite c (cEnd c l 0) ∧ cDir c k % 3 = cDir c l % 3
  have := (hB k hk).2.2.2 l
  --> this : l < k → cSite c (cEnd c l 0) ≠ cSite c (cEnd c k 0) ∨ cDir c l % 3 ≠ cDir c k % 3
  have := (hB l hl).2.2.2 k
  --> this : k < l → cSite c (cEnd c k 0) ≠ cSite c (cEnd c l 0) ∨ cDir c k % 3 ≠ cDir c l % 3
  omega

end Numerics

end

section -- Sdp.Extra




/-! The conclusion of parts A and B, for any couplings, objective and boundary condition. -/

namespace Numerics

open Finset Ising Up

noncomputable def objective (bc : BC) (P : ℕ) : ℝ :=
  ∑ i ∈ range (oN P), oW P i * Mix bc (tt (tau P)) fun σ => ∏ s ∈ range oLen, spn (oSite P i s) σ

noncomputable def extra (E : (Obs Problem.Site) → ℝ) (t : ℕ) : ℝ :=
  ∑ i ∈ range (xRows t), ∑ j ∈ range (xCols t i), xWt t i j * E fun σ =>
    (∏ s ∈ range (xSize t i j 0), spn (xSite t i j 0 s) σ) * ∏ s ∈ range (xSize t i j 1), spn (xSite t i j 1 s) (σ ∘ mot (xMotion t))

theorem le_bound (h : Facts) (bc) {P} (hP : P < nJ) :
    objective bc P + ∑ t ∈ range nX, (if 0 = P then extra (Mix bc (tt (tau P))) t else 0) ≤ bound P := by
  refine (collect h bc hP).trans' ?_
  --> ⊢ … ≤ ∑ b ∈ range nB, if job b = P then sheet bc P b else 0
  have e (t) : ¬nRC + t < nR * 2 ∧ ¬nRO + t < nR * 2 ∧ ¬nRO + t < nRC ∧ ¬nRO + t < nRO ∧ (nRC + t < nRO ↔ t < nJ) := by
    unfold nRO nRC; /-> ⊢ ¬nR * 2 + nC + t < nR * 2 ∧ ¬nR * 2 + nC + nJ + t < nR * 2 ∧ ¬nR * 2 + nC + nJ + t < nR * 2 + nC ∧ ¬nR * 2 + nC + nJ + t < nR * 2 + nC + nJ ∧ (nR * 2 + nC + t < nR * 2 + nC + nJ ↔ t < nJ) -/ omega
  rw [nB, sum_range_add]
  --> ⊢ … ≤ (∑ x ∈ range nRO, if job x = P then sheet bc P x else 0) + ∑ x ∈ range nX, if job (nRO + x) = P then sheet bc P (nRO + x) else 0
  refine add_le_add ?_ (sum_le_sum fun t ht => (if_congr (by simp [job, e]) ?_ rfl).ge)
  --> ⊢ objective bc P ≤ ∑ x ∈ range nRO, if job x = P then sheet bc P x else 0
  · rw [nRO, sum_range_add]
    --> ⊢ objective bc P ≤ (∑ x ∈ range nRC, …) + ∑ x ∈ range nJ, if job (nRC + x) = P then sheet bc P (nRC + x) else 0
    refine le_add_of_nonneg_of_le ?_ (ge_of_eq (.symm ?_))
    --> ⊢ 0 ≤ ∑ x ∈ range nRC, if job x = P then sheet bc P x else 0
    · rw [nRC, sum_range_add]
      --> ⊢ 0 ≤ (∑ x ∈ range (nR * 2), …) + ∑ x ∈ range nC, if job (nR * 2 + x) = P then sheet bc P (nR * 2 + x) else 0
      refine add_nonneg (blocks h bc hP) (sum_nonneg fun c hc => ?_)
      --> c : ℕ;  hc : c ∈ range nC  ⊢ 0 ≤ if job (nR * 2 + c) = P then sheet bc P (nR * 2 + c) else 0
      rw [mem_range] at hc
      --> hc : c < nC
      split_ifs with e; swap; /-> e : ¬job (nR * 2 + c) = P  ⊢ 0 ≤ 0 -/ rfl
      --> e : job (nR * 2 + c) = P  ⊢ 0 ≤ sheet bc P (nR * 2 + c)
      obtain rfl : cJob c = P := by simpa [job, nRC, hc] using e
      --> ⊢ 0 ≤ sheet bc (cJob c) (nR * 2 + c)
      exact cluster h bc hc hP
    --> ⊢ objective bc P = ∑ x ∈ range nJ, if job (nRC + x) = P then sheet bc P (nRC + x) else 0
    rw [sum_eq_single_of_mem P (mem_range.2 hP) (by simp +contextual [job, e]), if_pos (by simp [job, e, hP])]
    --> ⊢ objective bc P = sheet bc P (nRC + P)
    refine sum_congr (by simp [rows, e, hP]) fun i hi => ?_
    --> i : ℕ;  hi : i ∈ range (rows (nRC + P))
    --> ⊢ (oW P i * (Mix bc (tt (tau P))) fun σ => ∏ s ∈ range oLen, spn (oSite P i s) σ) = ∑ j ∈ range (cols (nRC + P) i), wt (nRC + P) i j * (Mix bc (tt (tau P))) (entry P (nRC + P) i j)
    have c : cols (nRC + P) i = 1 := by simp [cols, e, hP]
    rw [c, sum_range_one, (okEntry h (by unfold nB nRO; omega) (mem_range.1 hi) (by omega)).plain (by simp [plane, e])]
    --> ⊢ … = wt (nRC + P) i 0 * (Mix bc (tt (tau P))) fun σ => (∏ s ∈ range (size (nRC + P) i 0 0), spn (site (nRC + P) i 0 0 s) σ) * ∏ s ∈ range (size (nRC + P) i 0 1), spn (site (nRC + P) i 0 1 s) (σ ∘ mot (motion (nRC + P)))
    simp [wt, size, site, motion, e, hP, mot_origin]
  --> t : ℕ;  ht : t ∈ range nX  ⊢ sheet bc P (nRO + t) = extra (⇑(Mix bc (tt (tau P)))) t
  refine (sum_congr (by simp [rows, e]) fun i hi => sum_congr (by simp [cols, e]) fun j hj => ?_).symm
  --> i : ℕ;  hi : i ∈ range (rows (nRO + t));  j : ℕ;  hj : j ∈ range (cols (nRO + t) i)
  --> ⊢ (xWt t i j * (Mix bc (tt (tau P))) fun σ => (∏ s ∈ range (xSize t i j 0), spn (xSite t i j 0 s) σ) * ∏ s ∈ range (xSize t i j 1), spn (xSite t i j 1 s) (σ ∘ mot (xMotion t))) = wt (nRO + t) i j * (Mix bc (tt (tau P))) (entry P (nRO + t) i j)
  rw [mem_range] at ht hi hj
  --> ht : t < nX;  hi : i < rows (nRO + t);  hj : j < cols (nRO + t) i
  --> ⊢ (fun j => xWt t i j * …) j = (fun j => …) j
  beta_reduce
  --> ⊢ (xWt t i j * …) = …
  rw [(okEntry h (by simpa [nB]) hi hj).plain (by simp [plane, e])]
  --> ⊢ … = wt (nRO + t) i j * (Mix bc (tt (tau P))) fun σ => (∏ s ∈ range (size (nRO + t) i j 0), spn (site (nRO + t) i j 0 s) σ) * ∏ s ∈ range (size (nRO + t) i j 1), spn (site (nRO + t) i j 1 s) (σ ∘ mot (motion (nRO + t)))
  simp only [wt, size, site, motion, e, if_false, Nat.add_sub_cancel_left]

end Numerics

end

section -- Up.IR


/-! The infrared bound for a reflection positive kernel, in real space and infinite volume. -/

namespace Up

open Finset Function Filter Topology
open Problem (Site box)

noncomputable section

namespace Tent

def tent (N : ℕ) (n : ℤ) : ℝ := max (N - |(n : ℝ)|) 0 / N ^ 2

def av1 (N : ℕ) (u : ℤ → ℝ) : ℝ := ∑ n ∈ Icc (-(N : ℤ)) N, tent N n * u n

def av (N : ℕ) (u : Site → ℝ) : ℝ := ∑ x ∈ box N, (∏ j, tent N (x j)) * u x

/-- A smooth positive definite average: `(3N/2)^3 * av2 N g` is a cut-off version of `∑ z, g z`. -/
def av2 (N : ℕ) (g : Site → ℝ) : ℝ := av N fun x => av N fun y => g (x - y)

variable {N : ℕ}

theorem tent_nonneg (n : ℤ) : 0 ≤ tent N n := by unfold tent; /-> ⊢ 0 ≤ max (↑N - |↑n|) 0 / ↑N ^ 2 -/ positivity
theorem comb_av1 : Comb .univ (av1 N) := .finset' _ _ id
theorem comb_av : Comb .univ (av N) := .finset' _ _ id
theorem comb_av2 : Comb .univ (av2 N) := comb_av.bind fun x _ => comb_av.map (x - ·) (by simp)

theorem av1_eq (u : ℤ → ℝ) (F : ℕ → ℝ) (h0 : F 0 = N * u 0)
    (h : ∀ n : ℕ, F (n + 1) = F n + (N - (n + 1)) * (u (n + 1) + u (-(n + 1)))) :
    av1 N u = F N / N ^ 2 := by
  have (M : ℕ) : F M = ∑ n ∈ Icc (-(M : ℤ)) M, (N - |(n : ℝ)|) * u n := by
    induction M with
    --> ⊢ F 0 = ∑ n ∈ Icc (-↑0) ↑0, (↑N - |↑n|) * u n
    | zero => simp [h0]
    | succ M ih =>
      --> ih : F M = ∑ n ∈ Icc (-↑M) ↑M, (↑N - |↑n|) * u n
      --> ⊢ F (M + 1) = ∑ n ∈ Icc (-↑(M + 1)) ↑(M + 1), (↑N - |↑n|) * u n
      rw [h, ih, Nat.cast_succ, sum_Icc_succ_eq_add_endpoints]
      --> ⊢ ∑ n ∈ Icc (-↑M) ↑M, (↑N - |↑n|) * u n + (↑N - (↑M + 1)) * (u (↑M + 1) + u (-(↑M + 1))) = (↑N - |↑(↑M + 1)|) * u (↑M + 1) + (↑N - |↑(-(↑M + 1))|) * u (-(↑M + 1)) + ∑ m ∈ Icc (-↑M) ↑M, (↑N - |↑m|) * u m
      push_cast
      --> ⊢ … = (↑N - |↑M + 1|) * u (↑M + 1) + (↑N - |(-(↑M + 1))|) * u (-(↑M + 1)) + ∑ n ∈ Icc (-↑M) ↑M, (↑N - |↑n|) * u n
      rw [abs_neg, abs_of_nonneg (by positivity)]; /-> ⊢ … = (↑N - (↑M + 1)) * u (↑M + 1) + (↑N - (↑M + 1)) * u (-(↑M + 1)) + … -/ ring
  rw [this, sum_div]
  --> ⊢ av1 N u = ∑ i ∈ Icc (-↑N) ↑N, (↑N - |↑i|) * u i / ↑N ^ 2
  refine sum_congr rfl fun n hn => ?_
  --> n : ℤ;  hn : n ∈ Icc (-↑N) ↑N  ⊢ tent N n * u n = (↑N - |↑n|) * u n / ↑N ^ 2
  rw [tent, max_eq_left (sub_nonneg.2 (mod_cast abs_le.2 (mem_Icc.1 hn)))]; /-> ⊢ (↑N - |↑n|) / ↑N ^ 2 * u n = (↑N - |↑n|) * u n / ↑N ^ 2 -/ ring

theorem av1_const (hN : 0 < N) (c : ℝ) : av1 N (fun _ => c) = c := by
  rw [av1_eq _ (fun n => ((2 * n + 1) * N - n * (n + 1)) * c) (by simp) fun n => by push_cast; /-> n : ℕ  ⊢ ((2 * (↑n + 1) + 1) * ↑N - (↑n + 1) * (↑n + 1 + 1)) * c = ((2 * ↑n + 1) * ↑N - ↑n * (↑n + 1)) * c + (↑N - (↑n + 1)) * (c + c) -/ ring]
  --> ⊢ ((2 * ↑N + 1) * ↑N - ↑N * (↑N + 1)) * c / ↑N ^ 2 = c
  field_simp; /-> ⊢ (2 * ↑N + 1 - (↑N + 1)) * c = ↑N * c -/ ring

theorem av1_d2 (u : ℤ → ℝ) :
    av1 N (fun n => 2 * u n - u (n + 1) - u (n - 1)) = (2 * u 0 - u N - u (-N)) / N ^ 2 := by
  rw [av1_eq _ (fun n => 2 * u 0 - u n - u (-n) + (N - n) * (u n - u (n + 1) + u (-n) - u (-n - 1)))]
  --> ⊢ (2 * u 0 - u ↑N - u (-↑N) + (↑N - ↑N) * (u ↑N - u (↑N + 1) + u (-↑N) - u (-↑N - 1))) / ↑N ^ 2 = (2 * u 0 - u ↑N - u (-↑N)) / ↑N ^ 2
  all_goals intros; push_cast; ring_nf

theorem av1_tent (hN : 0 < N) : N * av1 N (tent N) = 2 / 3 + (1 / N) ^ 2 / 3 := by
  have : av1 N (tent N) = av1 N fun n => (N - |(n : ℝ)|) / N ^ 2 := sum_congr rfl fun n hn => by
    --> n : ℤ;  hn : n ∈ Icc (-↑N) ↑N  ⊢ tent N n * tent N n = tent N n * (fun n => (↑N - |↑n|) / ↑N ^ 2) n
    rw [tent, max_eq_left (sub_nonneg.2 (mod_cast abs_le.2 (mem_Icc.1 hn)))]
  rw [this, av1_eq _ fun n => ((2 * n + 1) * N ^ 2 + n * (n + 1) * ((2 * n + 1) / 3 - 2 * N)) / N ^ 2]
  --> ⊢ ↑N * (((2 * ↑N + 1) * ↑N ^ 2 + ↑N * (↑N + 1) * ((2 * ↑N + 1) / 3 - 2 * ↑N)) / ↑N ^ 2 / ↑N ^ 2) = 2 / 3 + (1 / ↑N) ^ 2 / 3
  · field_simp; /-> ⊢ ↑N * (↑N * 2 + 1) * 3 + (↑N + 1) * (↑N * 2 + 1 - ↑N * 2 * 3) = ↑N ^ 2 * 2 + 1 -/ ring
  --> ⊢ ((2 * ↑0 + 1) * ↑N ^ 2 + ↑0 * (↑0 + 1) * ((2 * ↑0 + 1) / 3 - 2 * ↑N)) / ↑N ^ 2 = ↑N * ((↑N - |↑0|) / ↑N ^ 2)
  · simp; /-> ⊢ ↑N ^ 2 / ↑N ^ 2 = ↑N * (↑N / ↑N ^ 2) -/ ring
  --> ⊢ ∀ (n : ℕ), ((2 * ↑(n + 1) + 1) * ↑N ^ 2 + ↑(n + 1) * (↑(n + 1) + 1) * ((2 * ↑(n + 1) + 1) / 3 - 2 * ↑N)) / ↑N ^ 2 = ((2 * ↑n + 1) * ↑N ^ 2 + ↑n * (↑n + 1) * ((2 * ↑n + 1) / 3 - 2 * ↑N)) / ↑N ^ 2 + (↑N - (↑n + 1)) * ((↑N - |↑(↑n + 1)|) / ↑N ^ 2 + (↑N - |↑(-(↑n + 1))|) / ↑N ^ 2)
  · intro n; push_cast; rw [abs_neg, abs_of_nonneg (by positivity)]; /-> n : ℕ  ⊢ ((2 * (↑n + 1) + 1) * ↑N ^ 2 + (↑n + 1) * (↑n + 1 + 1) * ((2 * (↑n + 1) + 1) / 3 - 2 * ↑N)) / ↑N ^ 2 = … + (↑N - (↑n + 1)) * ((↑N - (↑n + 1)) / ↑N ^ 2 + (↑N - (↑n + 1)) / ↑N ^ 2) -/ ring

theorem abs_wsum_le {ι : Type} {s : Finset ι} {w u : ι → ℝ} {c : ℝ} (hw : ∀ n, 0 ≤ w n)
    (h : ∀ n, |u n| ≤ c) : |∑ n ∈ s, w n * u n| ≤ ∑ n ∈ s, w n * c :=
  (abs_sum_le_sum_abs _ _).trans (sum_le_sum fun n _ => by
    --> ⊢ |w n * u n| ≤ w n * c
    rw [abs_mul, abs_of_nonneg (hw n)]; /-> ⊢ w n * |u n| ≤ w n * c -/ exact mul_le_mul_of_nonneg_left (h n) (hw n))

theorem abs_av1_le (hN : 0 < N) {u : ℤ → ℝ} {c : ℝ} (h : ∀ n, |u n| ≤ c) : |av1 N u| ≤ c :=
  (abs_wsum_le tent_nonneg h).trans (av1_const hN c).le

theorem av_prod (u : Fin 3 → ℤ → ℝ) : av N (fun x => ∏ j, u j (x j)) = ∏ j, av1 N (u j) := by
  simp only [av, av1, prod_univ_sum, Problem.box, prod_mul_distrib]

theorem abs_av_le (hN : 0 < N) {u : Site → ℝ} {c : ℝ} (h : ∀ x, |u x| ≤ c) : |av N u| ≤ c := by
  have := av_prod (N := N) fun _ _ => 1
  --> this : (av N fun x => ∏ j, 1) = ∏ j, av1 N fun x => 1
  simp only [av1_const hN, av, prod_const_one, mul_one] at this
  --> this : ∑ x ∈ Problem.box N, ∏ j, tent N (x j) = 1
  refine (abs_wsum_le (fun _ => prod_nonneg fun _ _ => tent_nonneg _) h).trans ?_
  --> ⊢ ∑ n ∈ Problem.box N, (∏ i, tent N (n i)) * c ≤ c
  rw [← sum_mul, this, one_mul]

theorem av_resample (hN : 0 < N) (i : Fin 3) (u : Site → ℝ) :
    av N u = av1 N fun n => av N fun x => u (update x i n) := by
  rw [← av1_const hN (av N u)]
  --> ⊢ (av1 N fun x => av N u) = av1 N fun n => av N fun x => u (update x i n)
  simp only [av, av1, mul_sum]
  --> ⊢ ∑ n ∈ Icc (-↑N) ↑N, ∑ i ∈ Problem.box N, tent N n * ((∏ j, tent N (i j)) * u i) = ∑ x ∈ Icc (-↑N) ↑N, ∑ i_1 ∈ Problem.box N, tent N x * ((∏ j, tent N (i_1 j)) * u (update i_1 i x))
  rw [← sum_product', ← sum_product']
  --> ⊢ ∑ x ∈ Icc (-↑N) ↑N ×ˢ Problem.box N, tent N x.1 * ((∏ j, tent N (x.2 j)) * u x.2) = ∑ x ∈ Icc (-↑N) ↑N ×ˢ Problem.box N, tent N x.1 * ((∏ j, tent N (x.2 j)) * u (update x.2 i x.1))
  let φ (p : ℤ × Site) : ℤ × Site := (p.2 i, update p.2 i p.1)
  have h : ∀ p ∈ Icc (-(N : ℤ)) N ×ˢ Problem.box N, φ p ∈ Icc (-(N : ℤ)) N ×ˢ Problem.box N := by
    simp only [φ, mem_product, Problem.box, Fintype.mem_piFinset, update_apply]; /-> ⊢ ∀ (p : ℤ × Site), (p.1 ∈ Icc (-↑N) ↑N ∧ ∀ (a : Fin 3), p.2 a ∈ Icc (-↑N) ↑N) → p.2 i ∈ Icc (-↑N) ↑N ∧ ∀ (a : Fin 3), (if a = i then p.1 else p.2 a) ∈ Icc (-↑N) ↑N -/ grind
  refine sum_nbij' φ φ h h (by simp [φ]) (by simp [φ]) fun p _ => ?_
  --> p : ℤ × Site;  x✝ : p ∈ Icc (-↑N) ↑N ×ˢ Problem.box N
  --> ⊢ tent N p.1 * ((∏ j, tent N (p.2 j)) * u p.2) = tent N (φ p).1 * ((∏ j, tent N ((φ p).2 j)) * u (update (φ p).2 i (φ p).1))
  simp only [φ, update_idem, update_eq_self]
  --> ⊢ tent N p.1 * ((∏ j, tent N (p.2 j)) * u p.2) = tent N (p.2 i) * ((∏ x, tent N (update p.2 i p.1 x)) * u p.2)
  fin_cases i <;> simp [Fin.prod_univ_three] <;> ring

theorem abs_av_lap_le (hN : 0 < N) (a : Fin 3 → ℝ) {u : Site → ℝ} {c : ℝ} (h : ∀ x, |u x| ≤ c) :
    |av N (lap a u)| ≤ (∑ i, |a i|) * (4 * c / N ^ 2) := by
  unfold lap
  --> ⊢ |av N fun x => ∑ i, a i * d2 (ev i) u x| ≤ (∑ i, |a i|) * (4 * c / ↑N ^ 2)
  rw [comb_av.map_sum, sum_mul]
  --> ⊢ |∑ a_1, av N fun x => a a_1 * d2 (ev a_1) u x| ≤ ∑ i, |a i| * (4 * c / ↑N ^ 2)
  refine (abs_sum_le_sum_abs _ _).trans (sum_le_sum fun i _ => ?_)
  --> i : Fin 3;  x✝ : i ∈ univ  ⊢ |av N fun x => a i * d2 (ev i) u x| ≤ |a i| * (4 * c / ↑N ^ 2)
  rw [comb_av.map_const_mul, abs_mul, av_resample hN i, comb_av1.comm comb_av]
  --> ⊢ |a i| * |av N fun y => av1 N fun x => d2 (ev i) u (update y i x)| ≤ |a i| * (4 * c / ↑N ^ 2)
  gcongr
  --> ⊢ |av N fun y => av1 N fun x => d2 (ev i) u (update y i x)| ≤ 4 * c / ↑N ^ 2
  refine abs_av_le hN fun x => ?_
  --> x : Site  ⊢ |av1 N fun x_1 => d2 (ev i) u (update x i x_1)| ≤ 4 * c / ↑N ^ 2
  have h1 (n) : update x i n + ev i = update x i (n + 1) := by site_eq
  have h2 (n) : update x i n - ev i = update x i (n - 1) := by site_eq
  simp only [d2, h1, h2]
  --> ⊢ |av1 N fun x_1 => 2 * u (update x i x_1) - u (update x i (x_1 + 1)) - u (update x i (x_1 - 1))| ≤ 4 * c / ↑N ^ 2
  rw [av1_d2 fun n => u (update x i n), abs_div, abs_sq]
  --> ⊢ |2 * u (update x i 0) - u (update x i ↑N) - u (update x i (-↑N))| / ↑N ^ 2 ≤ 4 * c / ↑N ^ 2
  gcongr
  --> ⊢ |2 * u (update x i 0) - u (update x i ↑N) - u (update x i (-↑N))| ≤ 4 * c
  have h (n) := abs_le.1 (h (update x i n))
  --> h : ∀ (n : ℤ), -c ≤ u (update x i n) ∧ u (update x i n) ≤ c
  rw [abs_le]
  --> ⊢ -(4 * c) ≤ … ∧ 2 * u (update x i 0) - u (update x i ↑N) - u (update x i (-↑N)) ≤ 4 * c
  constructor <;> linarith [h 0, h N, h (-N)]

theorem av2_nonneg (hN : 0 < N) {g : Site → ℝ} (i : Fin 3) (h : ∀ n, PD fun z => g (update z i n)) :
    0 ≤ av2 N g := by
  rw [av2, av_resample hN i]
  --> ⊢ 0 ≤ av1 N fun n => av N fun x => av N fun y => g (update x i n - y)
  refine sum_nonneg fun n _ => mul_nonneg (tent_nonneg n) ?_
  --> n : ℤ;  x✝ : n ∈ Icc (-↑N) ↑N  ⊢ 0 ≤ (fun n => av N fun x => av N fun y => g (update x i n - y)) n
  simp only [av_resample hN i fun y => g (_ - y)]
  --> ⊢ 0 ≤ av N fun x => av1 N fun n_1 => av N fun x_1 => g (update x i n - update x_1 i n_1)
  rw [comb_av.comm comb_av1]
  --> ⊢ 0 ≤ av1 N fun y => av N fun x => av N fun x_1 => g (update x i n - update x_1 i y)
  refine sum_nonneg fun m _ => mul_nonneg (tent_nonneg m) ?_
  --> m : ℤ;  x✝ : m ∈ Icc (-↑N) ↑N
  --> ⊢ 0 ≤ (fun y => av N fun x => av N fun x_1 => g (update x i n - update x_1 i y)) m
  simpa only [update_sub] using (h (n - m)).nonneg comb_av

theorem tendsto_av1 (v : ℤ) :
    Tendsto (fun N : ℕ => N * av1 N fun n => tent N (n - v)) atTop (𝓝 (2 / 3)) := by
  have h : Tendsto (fun N : ℕ => N * av1 N fun n => tent N (n - v) - tent N n) atTop (𝓝 0) := by
    refine squeeze_zero_norm' ?_ (tendsto_const_div_atTop_nhds_zero_nat |(v : ℝ)|)
    --> ⊢ ∀ᶠ (n : ℕ) in atTop, ‖↑n * av1 n fun n_1 => tent n (n_1 - v) - tent n n_1‖ ≤ |↑v| / ↑n
    filter_upwards [eventually_gt_atTop 0] with N hN
    --> N : ℕ;  hN : 0 < N  ⊢ ‖↑N * av1 N fun n => tent N (n - v) - tent N n‖ ≤ |↑v| / ↑N
    grw [Real.norm_eq_abs, abs_mul, Nat.abs_cast, abs_av1_le hN (c := |(v : ℝ)| / N ^ 2)]
    --> ⊢ ↑N * (|↑v| / ↑N ^ 2) ≤ |↑v| / ↑N
    · exact le_of_eq (by field_simp)
    --> ⊢ ∀ (n : ℤ), |tent N (n - v) - tent N n| ≤ |↑v| / ↑N ^ 2
    · intro n
      --> n : ℤ
      grw [tent, tent, ← sub_div, abs_div, abs_sq, abs_max_sub_max_le_abs, sub_sub_sub_cancel_left,
        abs_abs_sub_abs_le_abs_sub]
      --> ⊢ |↑n - ↑(n - v)| / ↑N ^ 2 ≤ |↑v| / ↑N ^ 2
      simp
  refine .congr' ?_ (by
    --> ⊢ Tendsto ?m.280 atTop (𝓝 (2 / 3))
    simpa using h.add (((tendsto_one_div_atTop_nhds_zero_nat.pow 2).div_const 3).const_add (2 / 3)))
  --> ⊢ (fun x => (↑x * av1 x fun n => tent x (n - v) - tent x n) + (2 / 3 + (↑x ^ 2)⁻¹ / 3)) =ᶠ[atTop] fun N => ↑N * av1 N fun n => tent N (n - v)
  filter_upwards [eventually_gt_atTop 0] with N hN
  --> N : ℕ;  hN : 0 < N
  --> ⊢ (↑N * av1 N fun n => tent N (n - v) - tent N n) + (2 / 3 + (↑N ^ 2)⁻¹ / 3) = ↑N * av1 N fun n => tent N (n - v)
  rw [comb_av1.map_sub, mul_sub, av1_tent hN]; /-> ⊢ (↑N * av1 N fun n => tent N (n - v)) - (2 / 3 + (1 / ↑N) ^ 2 / 3) + (2 / 3 + (↑N ^ 2)⁻¹ / 3) = ↑N * av1 N fun n => tent N (n - v) -/ ring

theorem tendsto_av2 (v : Site) :
    Tendsto (fun N : ℕ => N ^ 3 * av2 N fun z => delta (z - v)) atTop (𝓝 ((2 / 3) ^ 3)) := by
  have h (N : ℕ) (m : ℤ) : av1 N (fun n => if m - n = 0 then 1 else 0) = tent N m := by
    simp only [av1, sub_eq_zero, mul_ite, mul_one, mul_zero, sum_ite_eq, ite_eq_left_iff, mem_Icc,
      ← abs_le, not_le]
    --> ⊢ ↑N < |m| → 0 = tent N m
    intro h
    --> h : ↑N < |m|
    rw [tent, max_eq_right (sub_nonpos.2 (mod_cast h.le)), zero_div]
  have h' (N : ℕ) (x : Site) : av N (fun y => delta (x - y - v)) = ∏ j, tent N (x j - v j) := by
    simp only [← h, ← av_prod, delta_eq_prod, Pi.sub_apply, sub_right_comm]
  convert tendsto_finsetProd univ fun j _ => tendsto_av1 (v j) using 2
  --> x✝ : ℕ  ⊢ (↑x✝ ^ 3 * av2 x✝ fun z => delta (z - v)) = ∏ c, ↑x✝ * av1 x✝ fun n => tent x✝ (n - v c)
  · simp [av2, h', prod_mul_distrib, ← av_prod]
  --> ⊢ (2 / 3) ^ 3 = ∏ c, 2 / 3
  · norm_num

end Tent

open Tent

variable {G C P g : Site → ℝ} {a : Fin 3 → ℝ}

/-- If every slice of `P` that misses the origin is positive definite, its transform peaks at 0. -/
theorem av2_mul_le (hP : ∀ i, ∀ n ≠ 0, PD fun z => P (update z i n)) (hg : PD g) (hs : Even3 g)
    {N : ℕ} (hN : 0 < N) : av2 N (fun z => g z * P z) ≤ g 0 * av2 N P := by
  have step {g : Site → ℝ} (hg : PD g) (hs : Even3 g) (i) :
      av2 N (fun z => g z * P z) ≤ av2 N fun z => g (update z i 0) * P z := by
    rw [← sub_nonneg, ← comb_av2.map_sub]
    --> ⊢ 0 ≤ av2 N fun x => g (update x i 0) * P x - g x * P x
    refine av2_nonneg hN i fun n => ?_
    --> n : ℤ
    --> ⊢ PD fun z => g (update (update z i n) i 0) * P (update z i n) - g (update z i n) * P (update z i n)
    simp only [update_idem, ← sub_mul]
    --> ⊢ PD fun z => (g (update z i 0) - g (update z i n)) * P (update z i n)
    by_cases hn : n = 0
    --> hn : n = 0
    · exact (PSDOn.const le_rfl).congr (by simp [hn])
    --> hn : ¬n = 0
    · exact (hg.slice_sub hs i n).mul (hP i n hn)
  have (z : Site) : update (update (update z 2 0) 1 0) 0 0 = 0 := by ext j; /-> j : Fin 3  ⊢ update (update (update z 2 0) 1 0) 0 0 j = 0 j -/ fin_cases j <;> simp
  grw [step hg hs 0, step (hg.slice 0) (hs.slice 0) 1,
    step ((hg.slice 0).slice 1) ((hs.slice 0).slice 1) 2]
  --> ⊢ (av2 N fun z => g (update (update (update z 2 0) 1 0) 0 0) * P z) ≤ g 0 * av2 N P
  simp only [this, comb_av2.map_const_mul, le_rfl]

theorem pd_neg_of_slices (hs : Even3 P) (hP : ∀ i, ∀ n > 0, PD fun z => P (update z i n))
    {r : ℕ → ℝ} (hr : Tendsto r atTop (𝓝 0)) (h0 : ∀ N > 0, N ^ 3 * av2 N P ≤ r N) :
    PD fun z => -P z := by
  replace hP (i n) (hn : n ≠ 0) : PD fun z => P (update z i n) :=
    (hP i |n| (abs_pos.2 hn)).congr fun x _ y _ => hs.eq fun j => by
      --> i : Fin 3;  n : ℤ;  hn : n ≠ 0;  x : Site;  x✝¹ : x ∈ Set.univ;  y : Site;  x✝ : y ∈ Set.univ
      --> j : Fin 3
      --> ⊢ update (x - y) i |n| j = update (x - y) i n j ∨ update (x - y) i |n| j = -update (x - y) i n j
      by_cases h : j = i <;> simp [h, le_total]
  refine ⟨fun x _ y _ => congrArg _ (hs.eq (by simp)), fun {Λ} hΛ => ?_⟩
  --> Λ : (Site → ℝ) → ℝ;  hΛ : Comb Set.univ Λ  ⊢ 0 ≤ Λ fun x => Λ fun y => (fun z => -P z) (x - y)
  let M (u : Site → ℝ) : ℝ := ∑ s : Fin 3 → ℤˣ, Λ fun x => Λ fun y => u (s • (x - y))
  have hM : Comb .univ M := .sum fun s _ => hΛ.bind fun x _ => hΛ.bind fun y _ => .at _
  let g (z : Site) : ℝ := M fun v => delta (z - v)
  have hg : PD g := .sum fun s _ =>
    (pd_delta.bind fun z _ => hΛ.bind fun x _ => .at (z - s • x)).congr fun z _ z' _ => by
      --> s : Fin 3 → ℤˣ;  x✝² : s ∈ univ;  z : Site;  x✝¹ : z ∈ Set.univ;  z' : Site;  x✝ : z' ∈ Set.univ
      --> ⊢ (Λ fun x => (fun x => Λ fun x_1 => (fun y => delta (x - y)) (z' - s • x_1)) (z - s • x)) = Λ fun x => Λ fun y => (fun v => delta (z - z' - v)) (s • (x - y))
      simp only [smul_sub, sub_sub_sub_comm z z']
  have hgs : Even3 g := fun t z => (Fintype.sum_equiv (Equiv.mulLeft t) _ _ fun s => by
    --> t : Fin 3 → ℤˣ;  z : Site;  s : Fin 3 → ℤˣ
    --> ⊢ (Λ fun x => Λ fun y => (fun v => delta (z - v)) (s • (x - y))) = Λ fun x => Λ fun y => (fun v => delta (t • z - v)) ((Equiv.mulLeft t) s • (x - y))
    simp only [Equiv.coe_mulLeft, mul_smul, ← smul_sub, even3_delta t]).symm
  have hg0 : 0 ≤ g 0 := by simpa using hg.diag (x := 0) trivial
  have e (z v : Site) : delta (z - v) * P z = delta (z - v) * P v := by
    by_cases h : z = v <;> simp [delta, sub_eq_zero, h]
  have := le_of_tendsto_of_tendsto (hM.tendsto fun v => (tendsto_av2 v).mul_const (P v))
    (hr.const_mul (g 0)) (by
      --> ⊢ (fun n => M fun v => (↑n ^ 3 * av2 n fun z => delta (z - v)) * P v) ≤ᶠ[atTop] fun x => g 0 * r x
      filter_upwards [eventually_gt_atTop 0] with N hN
      --> N : ℕ;  hN : 0 < N  ⊢ (M fun v => (↑N ^ 3 * av2 N fun z => delta (z - v)) * P v) ≤ g 0 * r N
      grw [← h0 N hN, mul_left_comm, ← av2_mul_le hP hg hgs hN]
      --> ⊢ (M fun v => (↑N ^ 3 * av2 N fun z => delta (z - v)) * P v) ≤ ↑N ^ 3 * av2 N fun z => g z * P z
      simp only [g, ← hM.map_mul_const, fun z => funext (e z)]
      --> ⊢ … ≤ ↑N ^ 3 * av2 N fun z => M fun x => delta (z - x) * P x
      rw [comb_av2.comm hM fun z v => delta (z - v) * P v]
      --> ⊢ … ≤ ↑N ^ 3 * M fun y => av2 N fun x => delta (x - y) * P y
      rw [← hM.map_const_mul fun v => av2 N fun z => delta (z - v) * P v]
      --> ⊢ … ≤ M fun x => ↑N ^ 3 * av2 N fun z => delta (z - x) * P x
      simp only [comb_av2.map_mul_const, mul_assoc, le_rfl])
  --> this : (M fun v => (2 / 3) ^ 3 * P v) ≤ g 0 * 0
  rw [hM.map_const_mul] at this
  --> this : (2 / 3) ^ 3 * M P ≤ g 0 * 0
  simp only [M, hs _ _, hΛ.map_neg] at this ⊢
  --> this : ((2 / 3) ^ 3 * ∑ x, Λ fun x => Λ fun y => P (x - y)) ≤ g 0 * 0
  --> ⊢ 0 ≤ -Λ fun x => Λ fun x_1 => P (x - x_1)
  norm_num at this
  --> this : 8 / 27 * (8 * Λ fun x => Λ fun y => P (x - y)) ≤ 0
  linarith

/-- Reflection positivity of a two-point function, extended to the layer behind a bond plane. -/
def ExtRP (a : Fin 3 → ℝ) (G : Site → ℝ) : Prop :=
  ∀ i n, PSDOn {x : Site | n ≤ 2 * x i + 1} fun x y =>
    G (x - mirror i n y) + (a i)⁻¹ * delta (x - mirror i n y + ev i)

/-- The function `P`, whose transform is `ε² Ĝ - ε`. -/
def excess (a : Fin 3 → ℝ) (G : Site → ℝ) (z : Site) : ℝ := lap a (lap a G) z - lap a delta z

theorem ExtRP.slices (h : ExtRP a G) (i : Fin 3) (n : ℤ) (hn : 0 < n) :
    PD fun z => excess a G (update z i n) := by
  let G' (z : Site) := G z + (a i)⁻¹ * delta (z + ev i)
  have top {u : Site → ℝ} {z : Site} (hu : ∀ y : Site, z i ≤ y i → u y = 0) :
      lap a u z = -a i * u (z - ev i) := by
    rw [lap, Fintype.sum_eq_single i fun j hj => by simp [d2, hu, hj.symm]]
    --> ⊢ a i * d2 (ev i) u z = -a i * u (z - ev i)
    simp [d2, hu]
  have hd {z : Site} (hz : 0 < z i) : delta z = 0 := if_neg (by rintro rfl; /-> hz : 0 < 0 i  ⊢ False -/ simp at hz)
  have h1 {z : Site} (hz : 0 ≤ z i) : lap a (fun z => delta (z + ev i)) z = -a i * delta z := by
    rw [top fun y hy => hd (by simp; omega), sub_add_cancel]
  have e {z : Site} (hz : 0 < z i) : lap a (lap a G') z = excess a G z := by
    have (u v : Site → ℝ) (c : ℝ) : lap a (fun z => u z + c * v z) = fun z => lap a u z + c * lap a v z :=
      funext fun z => by rw [(Comb.lap' a z).map_add, (Comb.lap' a z).map_const_mul]
    simp only [G', this, excess]
    --> ⊢ lap a (lap a G) z + (a i)⁻¹ * lap a (lap a fun z => delta (z + ev i)) z = lap a (lap a G) z - lap a delta z
    rw [top (u := delta) fun y hy => hd (by omega), top (u := lap a fun z => delta _) fun y hy => by
      --> y : Site;  hy : z i ≤ y i  ⊢ lap a (fun z => delta (z + ev i)) y = 0
      rw [h1 (by omega), hd (by omega), mul_zero], h1 (by simp; /-> ⊢ 1 ≤ z i -/ omega)]
    --> ⊢ lap a (lap a G) z + (a i)⁻¹ * (-a i * (-a i * delta (z - ev i))) = lap a (lap a G) z - -a i * delta (z - ev i)
    linear_combination delta (z - ev i) * inv_mul_mul_self (a i)
  refine ((h i n).bind fun x _ => Comb.lap (a := a) (x := update x i n) fun y hy => ?_).congr
    fun x _ y _ => ?_
  --> x : Fin 3 → ℤ;  x✝ : x ∈ Set.univ;  y : Site;  hy : ∀ (i_1 : Fin 3), |y i_1 - update x i n i_1| ≤ 1
  --> ⊢ y ∈ {x | n ≤ 2 * x i + 1}
  · have := abs_le.1 (hy i)
    --> this : -1 ≤ y i - update x i n i ∧ y i - update x i n i ≤ 1
    simp at this ⊢; /-> this : n ≤ y i + 1 ∧ y i ≤ 1 + n  ⊢ n ≤ 2 * y i + 1 -/ omega
  --> x : Fin 3 → ℤ;  x✝¹ : x ∈ Set.univ;  y : Fin 3 → ℤ;  x✝ : y ∈ Set.univ
  --> ⊢ lap a (fun x => lap a (fun y => G (x - mirror i n y) + (a i)⁻¹ * delta (x - mirror i n y + ev i)) (update y i n)) (update x i n) = (fun z => excess a G (update z i n)) (x - y)
  · change lap a (fun x => lap a (fun y => G' (x - mirror i n y)) _) _ = _
    --> ⊢ lap a (fun x => lap a (fun y => G' (x - mirror i n y)) (update y i n)) (update x i n) = …
    simp only [fun x => lap_mirror (a := a) (g := fun y => G' (x - y)), lap_const_sub, lap_sub_const]
    --> ⊢ lap a (lap a G') (update x i n - mirror i n (update y i n)) = excess a G (update (x - y) i n)
    rw [e (by simpa)]
    --> ⊢ excess a G (update x i n - mirror i n (update y i n)) = excess a G (update (x - y) i n)
    congr 1; /-> ⊢ update x i n - mirror i n (update y i n) = update (x - y) i n -/ site_eq

/-- The infrared bound away from zero momentum: `ε² Ĝ ≤ ε`. -/
theorem ExtRP.infrared (h : ExtRP a G) (ha : ∀ i, 0 ≤ a i) (hs : Even3 G) (hb : ∀ x, |G x| ≤ 1) :
    PD fun z => -excess a G z := by
  refine pd_neg_of_slices (fun s z => ?_) h.slices
    (tendsto_const_div_atTop_nhds_zero_nat ((4 * ∑ i, |a i|) ^ 2)) fun N hN => ?_
  --> s : Fin 3 → ℤˣ;  z : Site  ⊢ excess a G (s • z) = excess a G z
  · simp only [excess, hs.lap.lap s, even3_delta.lap s]
  --> N : ℕ;  hN : N > 0  ⊢ ↑N ^ 3 * av2 N (excess a G) ≤ (4 * ∑ i, |a i|) ^ 2 / ↑N
  have h1 : 0 ≤ av2 N (lap a delta) := (pd_delta.lap ha).nonneg comb_av
  have h2 : av2 N (lap a (lap a G)) = av N (lap a fun x => av N (lap a fun y => G (x - y))) := by
    refine congrArg (av N) (funext fun x => ?_)
    --> x : Site
    --> ⊢ (av N fun y => lap a (lap a G) (x - y)) = lap a (fun x => av N (lap a fun y => G (x - y))) x
    rw [(Comb.lap' a x).comm comb_av]
    --> ⊢ (av N fun y => lap a (lap a G) (x - y)) = av N fun y => lap a (fun x => lap a (fun y => G (x - y)) y) x
    simp only [lap_const_sub, lap_sub_const]
  unfold excess
  --> ⊢ (↑N ^ 3 * av2 N fun z => lap a (lap a G) z - lap a delta z) ≤ (4 * ∑ i, |a i|) ^ 2 / ↑N
  grw [comb_av2.map_sub, ← h1, h2, le_abs_self (av N _),
    abs_av_lap_le hN a fun x => abs_av_lap_le hN a fun y => hb (x - y)]
  --> ⊢ ↑N ^ 3 * ((∑ i, |a i|) * (4 * ((∑ i, |a i|) * (4 * 1 / ↑N ^ 2)) / ↑N ^ 2) - 0) ≤ (4 * ∑ i, |a i|) ^ 2 / ↑N
  exact le_of_eq (by field_simp; /-> ⊢ (∑ i, |a i|) ^ 2 * 4 ^ 2 - ↑N ^ 4 * 0 = (∑ i, |a i|) ^ 2 * 4 ^ 2 -/ ring)

theorem clamp_spec {δ p q : ℝ} (h : -δ ≤ q) (h' : q ≤ δ) :
    0 ≤ (p - max (-δ) (min δ p)) * (max (-δ) (min δ p) - q) := by
  simp only [max_def, min_def]; /-> ⊢ 0 ≤ (p - if -δ ≤ if δ ≤ p then δ else p then if δ ≤ p then δ else p else -δ) * ((if -δ ≤ if δ ≤ p then δ else p then if δ ≤ p then δ else p else -δ) - q) -/ split_ifs <;> nlinarith

/-- Without long-range order, `G` is below any positive definite Green function. -/
theorem pd_green_sub (hG : PD G) (h : PD fun z => -excess a G z) (ha : ∀ i, 0 ≤ a i)
    (h0 : Tendsto G cofinite (𝓝 0)) (hC : PD C) (hL : lap a C = delta) : PD fun z => C z - G z := by
  refine ⟨fun x hx y hy => congrArg₂ _ (hC.symm x hx y hy) (hG.symm x hx y hy), fun {Λ} hΛ => ?_⟩
  --> Λ : (Site → ℝ) → ℝ;  hΛ : Comb Set.univ Λ  ⊢ 0 ≤ Λ fun x => Λ fun y => (fun z => C z - G z) (x - y)
  let u (x : Site) : ℝ := Λ fun y => G (x - y)
  have hu : Tendsto u cofinite (𝓝 0) :=
    hΛ.map_zero ▸ hΛ.tendsto fun y => h0.comp sub_left_injective.tendsto_cofinite
  suffices ∀ δ > 0, 2 * Λ (fun x => u x - max (-δ) (min δ (u x))) ≤ Λ u + Λ fun x => Λ fun y => C (x - y) by
    --> this : ∀ δ > 0, (2 * Λ fun x => u x - max (-δ) (min δ (u x))) ≤ Λ u + Λ fun x => Λ fun y => C (x - y)
    have := le_of_tendsto (((hΛ.tendsto (v := u) fun x => Continuous.tendsto' (by fun_prop) 0 _
      (by simp)).const_mul 2).mono_left nhdsWithin_le_nhds) (eventually_nhdsWithin_of_forall (s := .Ioi 0) this)
    --> this : 2 * Λ u ≤ Λ u + Λ fun x => Λ fun y => C (x - y)
    simp only [hΛ.map_sub]
    --> ⊢ 0 ≤ (Λ fun x => Λ fun x_1 => C (x - x_1)) - Λ fun x => Λ fun x_1 => G (x - x_1)
    linarith
  intro δ hδ
  --> δ : ℝ;  hδ : δ > 0
  let v (x : Site) := max (-δ) (min δ (u x))
  let f (x : Site) := u x - v x
  obtain ⟨s, hs⟩ : ∃ s : Finset Site, ∀ x ∉ s, f x = 0 :=
    ⟨(eventually_cofinite.1 (hu.eventually (Icc_mem_nhds (neg_neg_of_pos hδ) hδ))).toFinset,
      by simp +contextual [f, v]⟩
  let F (g : Site → ℝ) := ∑ x ∈ s, f x * g x
  have hF : Comb .univ F := .finset' s f id
  have hδF (x) : F (fun y => delta (x - y)) = f x := by
    by_cases h : x ∈ s <;> simp [F, delta, sub_eq_zero, h, hs]
  have hLF (x) : F (fun y => lap a delta (x - y)) = lap a f x := by
    simp only [← lap_sub_const, hF.comm (Comb.lap' a x), hδF]
  have cs {K : Site → ℝ} (hK : PD K) : 2 * (F fun x => Λ fun y => lap a K (x - y)) ≤
      (F fun x => F fun y => lap a (lap a K) (x - y)) + Λ fun x => Λ fun y => K (x - y) := by
    have hM := hF.bind fun x _ => Comb.lap' a x
    --> hM : Comb Set.univ fun u => F fun x => lap a u x
    have := hK.nonneg (hΛ.sub hM)
    --> this : 0 ≤ (Λ fun x => (Λ fun y => K (x - y)) - F fun x_1 => lap a (fun y => K (x - y)) x_1) - F fun x => lap a (fun x => (Λ fun y => K (x - y)) - F fun x_1 => lap a (fun y => K (x - y)) x_1) x
    rw [hΛ.map_sub, hM.map_sub, hK.swap hΛ hM] at this
    --> this : 0 ≤ ((Λ fun x => Λ fun y => K (x - y)) - F fun x => lap a (fun x => Λ fun y => K (x - y)) x) - ((F fun x => lap a (fun x => Λ fun y => K (x - y)) x) - F fun x => lap a (fun x => …) x)
    simp only [lap_const_sub, (Comb.lap' a _).comm hΛ, (Comb.lap' a _).comm hF, lap_sub_const] at this
    --> this : 0 ≤ ((Λ fun x => Λ fun y => K (x - y)) - F fun x => Λ fun y => lap a K (x - y)) - ((F fun x => Λ fun y => lap a K (x - y)) - F fun x => F fun y => lap a (lap a K) (x - y))
    linarith
  have h1 := cs hG
  --> h1 : (2 * F fun x => Λ fun y => lap a G (x - y)) ≤ (F fun x => F fun y => lap a (lap a G) (x - y)) + Λ fun x => Λ fun y => G (x - y)
  have h2 := cs hC
  --> h2 : (2 * F fun x => Λ fun y => lap a C (x - y)) ≤ (F fun x => F fun y => lap a (lap a C) (x - y)) + Λ fun x => Λ fun y => C (x - y)
  have h3 := h.nonneg hF
  --> h3 : 0 ≤ F fun x => F fun y => (fun z => -excess a G z) (x - y)
  have h4 : 0 ≤ F (lap a v) := sum_nonneg fun x _ => by
    --> x : Site;  x✝ : x ∈ s  ⊢ 0 ≤ f x * lap a v x
    rw [lap, mul_sum]
    --> ⊢ 0 ≤ ∑ i, f x * (a i * d2 (ev i) v x)
    refine sum_nonneg fun i _ => ?_
    --> i : Fin 3;  x✝ : i ∈ univ  ⊢ 0 ≤ f x * (a i * d2 (ev i) v x)
    have (y : Site) : 0 ≤ f x * (v x - v y) := clamp_spec (le_max_left _ _) (by simp [v, hδ.le])
    unfold d2
    --> ⊢ 0 ≤ f x * (a i * (2 * v x - v (x + ev i) - v (x - ev i)))
    linear_combination mul_nonneg (ha i) (add_nonneg (this (x + ev i)) (this (x - ev i)))
  have e (x) : Λ (fun y => lap a G (x - y)) = lap a f x + lap a v x := by
    simp only [← lap_sub_const, hΛ.comm (Comb.lap' a x), ← (Comb.lap' a x).map_add, f, sub_add_cancel, u]
  rw [hL, pd_delta.swap hF hΛ] at h2
  --> h2 : (2 * Λ fun x => F fun y => delta (x - y)) ≤ (F fun x => F fun y => lap a delta (x - y)) + Λ fun x => Λ fun y => C (x - y)
  simp only [excess, hF.map_neg, hF.map_sub, hLF, hδF, e, hF.map_add] at h1 h2 h3
  --> h1 : 2 * (F (lap a f) + F (lap a v)) ≤ …
  --> h2 : (2 * Λ fun x => f x) ≤ (F fun x => lap a f x) + Λ fun x => Λ fun y => C (x - y)
  --> h3 : 0 ≤ -((F fun x => F fun x_1 => lap a (lap a G) (x - x_1)) - F (lap a f))
  change 2 * Λ f ≤ _
  --> ⊢ 2 * Λ f ≤ Λ u + Λ fun x => Λ fun y => C (x - y)
  linarith

end

end Up

end

section -- Up.Green


/-! The lattice Green function and its tangents, as Fourier integrals. Momenta are in units of `π`. -/

namespace Up

open Finset MeasureTheory Real
open Problem (Site)

noncomputable section

def mu1 : Measure ℝ := volume.restrict (.Ioc 0 1)

instance mu1_prob : IsProbabilityMeasure mu1 := ⟨by simp [mu1]⟩

abbrev mu3 : Measure (Fin 3 → ℝ) := .pi fun _ => mu1

def cs (k : ℝ) (n : ℤ) : ℝ := cos (π * k * n)

def en (k : ℝ) : ℝ := (2 * sin (π * k / 2)) ^ 2

def Cs (k : Fin 3 → ℝ) (x : Site) : ℝ := ∏ i, cs (k i) (x i)

def eps (a k : Fin 3 → ℝ) : ℝ := ∑ i, a i * en (k i)

def FT (ρ : (Fin 3 → ℝ) → ℝ) (x : Site) : ℝ := ∫ k, ρ k * Cs k x ∂mu3

def green (a : Fin 3 → ℝ) : Site → ℝ := FT fun k => (eps a k)⁻¹

/-- `-aᵢ ∂(green a)/∂aᵢ`. These add up to `green a`. -/
def dgreen (a : Fin 3 → ℝ) (i : Fin 3) : Site → ℝ := FT fun k => a i * en (k i) / eps a k ^ 2

@[fun_prop] theorem continuous_cs (n : ℤ) : Continuous (cs · n) := by unfold cs; /-> ⊢ Continuous fun x => cos (π * x * ↑n) -/ fun_prop
@[fun_prop] theorem continuous_en : Continuous en := by unfold en; /-> ⊢ Continuous fun k => (2 * sin (π * k / 2)) ^ 2 -/ fun_prop
@[fun_prop] theorem continuous_Cs (x : Site) : Continuous (Cs · x) := by unfold Cs; /-> ⊢ Continuous fun x_1 => ∏ i, cs (x_1 i) (x i) -/ fun_prop
@[fun_prop] theorem continuous_eps (a) : Continuous (eps a) := by unfold eps; /-> ⊢ Continuous fun k => ∑ i, a i * en (k i) -/ fun_prop

theorem integral_mu1 (f : ℝ → ℝ) : ∫ k, f k ∂mu1 = ∫ k in 0..1, f k :=
  (intervalIntegral.integral_of_le zero_le_one).symm

theorem abs_cs_le (k n) : |cs k n| ≤ 1 := abs_cos_le_one _

theorem abs_Cs_le (k x) : |Cs k x| ≤ 1 := by
  rw [Cs, abs_prod]; /-> ⊢ ∏ x_1, |cs (k x_1) (x x_1)| ≤ 1 -/ exact prod_le_one (by simp) fun _ _ => abs_cs_le _ _

theorem en_nonneg (k) : 0 ≤ en k := sq_nonneg _

theorem en_eq (k) : en k = 2 - 2 * cs k 1 := by
  rw [en, cs, mul_pow, sin_sq_eq_half_sub]; push_cast; /-> ⊢ 2 ^ 2 * (1 / 2 - cos (2 * (π * k / 2)) / 2) = 2 - 2 * cos (π * k * 1) -/ ring_nf

theorem abs_en_le (k) : |en k| ≤ 4 := by
  rw [abs_of_nonneg (en_nonneg k), en_eq]; /-> ⊢ 2 - 2 * cs k 1 ≤ 4 -/ linarith [abs_le.1 (abs_cs_le k 1)]

theorem en_mul_cs (k n) : en k * cs k n = 2 * cs k n - cs k (n + 1) - cs k (n - 1) := by
  simp only [en_eq, cs]; push_cast; simp only [mul_add, mul_sub, cos_add, cos_sub]; /-> ⊢ (2 - 2 * cos (π * k * 1)) * cos (π * k * ↑n) = 2 * cos (π * k * ↑n) - (cos (π * k * ↑n) * cos (π * k * 1) - sin (π * k * ↑n) * sin (π * k * 1)) - (cos (π * k * ↑n) * cos (π * k * 1) + sin (π * k * ↑n) * sin (π * k * 1)) -/ ring

@[simp] theorem cs_neg (k n) : cs k (-n) = cs k n := by simp [cs]

@[simp] theorem cs_abs (k n) : cs k |n| = cs k n := by rcases abs_choice n with h | h <;> simp [h]

theorem deriv_of_sin (x : ℝ) : HasDerivAt sin (cos x) x := by
  simpa using ((hasDerivAt_mul_const Complex.I).cexp.mul_const (-Complex.I)).real_of_complex (z := x)

theorem mu1_ftc {f g : ℝ → ℝ} (hg : Continuous g) (h : ∀ k ∈ Set.Ioo 0 1, HasDerivAt g (f k) k) (hf : Integrable f mu1) :
    ∫ k, f k ∂mu1 = g 1 - g 0 :=
  (integral_mu1 f).trans (intervalIntegral.integral_eq_sub_of_hasDeriv_right_of_le_real zero_le_one hg.continuousOn
    (h · · |>.hasDerivWithinAt) (by rwa [integrableOn_Icc_iff_integrableOn_Ioc]))

theorem integral_cs (n : ℤ) : ∫ k, cs k n ∂mu1 = if n = 0 then 1 else 0 := by
  have := mu1_ftc (by fun_prop) (fun k _ => (deriv_of_sin _).comp k ((hasDerivAt_const_mul π).mul_const (n : ℝ)))
    (Continuous.integrableOn_Ioc (by fun_prop))
  --> this : ∫ (k : ℝ), cos (π * k * ↑n) * (π * ↑n) ∂mu1 = (sin ∘ fun y => π * y * ↑n) 1 - (sin ∘ fun y => π * y * ↑n) 0
  by_cases h : n = 0
  --> h : n = 0
  · simp [h, cs]
  --> h : ¬n = 0
  · simpa [integral_mul_const, h, cs, mul_comm π n] using this

theorem d2_Cs (k i x) : d2 (ev i) (Cs k) x = en (k i) * Cs k x := by
  simp only [d2, Cs, Fin.prod_univ_succAbove _ i, ← mul_assoc, en_mul_cs]
  --> ⊢ 2 * cs (k i) (x i) * ∏ i_1, cs (k (i.succAbove i_1)) (x (i.succAbove i_1)) - cs (k i) ((x + ev i) i) * ∏ i_1, cs (k (i.succAbove i_1)) ((x + ev i) (i.succAbove i_1)) - cs (k i) ((x - ev i) i) * ∏ i_1, cs (k (i.succAbove i_1)) ((x - ev i) (i.succAbove i_1)) = (2 * cs (k i) (x i) - cs (k i) (x i + 1) - cs (k i) (x i - 1)) * ∏ i_1, cs (k (i.succAbove i_1)) (x (i.succAbove i_1))
  simp [sub_mul]

theorem pd_Cs (k) : PD (Cs k) := .prod fun i _ =>
  ((PSDOn.sq fun x : Site => cos (π * k i * x i)).add (.sq fun x => sin (π * k i * x i))).congr
    (by simp [cs, mul_sub, cos_sub])

theorem even3_Cs (k) : Even3 (Cs k) := fun s x => prod_congr rfl fun i _ => by
  --> ⊢ cs (k i) ((s • x) i) = cs (k i) (x i)
  rcases Int.units_eq_one_or (s i) with e | e <;> simp [e]

theorem Comb.integral {X Y : Type} [MeasurableSpace Y] {μ : Measure Y} {S : Set X} {Λ} (h : Comb S Λ)
    {f : Y → X → ℝ} (hf : ∀ x, Integrable (f · x) μ) :
    Integrable (fun k => Λ (f k)) μ ∧ Λ (fun x => ∫ k, f k x ∂μ) = ∫ k, Λ (f k) ∂μ := by
  cases h
  --> c✝ : ι✝ → ℝ;  p✝ : ι✝ → X;  h✝ : ∀ (a : ι✝), p✝ a ∈ S
  --> ⊢ Integrable (fun k => (fun u => ∑ a, c✝ a * u (p✝ a)) (f k)) μ ∧ ((fun u => ∑ a, c✝ a * u (p✝ a)) fun x => ∫ (k : Y), f k x ∂μ) = ∫ (k : Y), (fun u => ∑ a, c✝ a * u (p✝ a)) (f k) ∂μ
  refine ⟨integrable_finsetSum _ fun _ _ => (hf _).const_mul _, ?_⟩
  --> ⊢ ((fun u => ∑ a, c✝ a * u (p✝ a)) fun x => ∫ (k : Y), f k x ∂μ) = ∫ (k : Y), (fun u => ∑ a, c✝ a * u (p✝ a)) (f k) ∂μ
  rw [integral_finsetSum _ fun _ _ => (hf _).const_mul _]
  --> ⊢ ((fun u => ∑ a, c✝ a * u (p✝ a)) fun x => ∫ (k : Y), f k x ∂μ) = ∑ i, ∫ (a : Y), c✝ i * f a (p✝ i) ∂μ
  simp only [integral_const_mul]

variable {ρ Φ : (Fin 3 → ℝ) → ℝ} {a α : Fin 3 → ℝ}

theorem integrable_mul_Cs (h : Integrable ρ mu3) (x) : Integrable (fun k => ρ k * Cs k x) mu3 :=
  h.mul_bdd (by fun_prop) (ae_of_all _ fun k => abs_Cs_le k x)

theorem even3_FT : Even3 (FT ρ) := fun s x => by simp only [FT, even3_Cs _ s]

theorem pd_FT (h : Integrable ρ mu3) (h0 : ∀ᵐ k ∂mu3, 0 ≤ ρ k) : PD (FT ρ) := by
  refine ⟨fun x _ y _ => even3_FT.eq (by simp), fun hΛ => ?_⟩
  --> Λ✝ : (Site → ℝ) → ℝ;  hΛ : Comb Set.univ Λ✝  ⊢ 0 ≤ Λ✝ fun x => Λ✝ fun y => FT ρ (x - y)
  have (x : Site) := hΛ.integral fun y => integrable_mul_Cs h (x - y)
  --> this : ∀ (x : Site), Integrable (fun k => Λ✝ fun y => ρ k * Cs k (x - y)) mu3 ∧ (Λ✝ fun x_1 => ∫ (k : Fin 3 → ℝ), ρ k * Cs k (x - x_1) ∂mu3) = ∫ (k : Fin 3 → ℝ), Λ✝ fun y => ρ k * Cs k (x - y) ∂mu3
  simp only [FT, (this _).2, (hΛ.integral fun x => (this x).1).2]
  --> ⊢ 0 ≤ ∫ (k : Fin 3 → ℝ), Λ✝ fun x => Λ✝ fun y => ρ k * Cs k (x - y) ∂mu3
  refine integral_nonneg_of_ae (h0.mono fun k hk => ?_)
  --> k : Fin 3 → ℝ;  hk : 0 ≤ ρ k  ⊢ 0 k ≤ (fun k => Λ✝ fun x => Λ✝ fun y => ρ k * Cs k (x - y)) k
  simpa [hΛ.map_const_mul] using mul_nonneg hk ((pd_Cs k).nonneg hΛ)

theorem lap_FT (h : Integrable ρ mu3) : lap a (FT ρ) = FT fun k => ρ k * eps a k := by
  ext x
  --> x : Site  ⊢ lap a (FT ρ) x = FT (fun k => ρ k * eps a k) x
  refine ((Comb.lap' a x).integral (integrable_mul_Cs h)).2.trans ?_
  --> ⊢ ∫ (k : Fin 3 → ℝ), lap a (fun x => ρ k * Cs k x) x ∂mu3 = FT (fun k => ρ k * eps a k) x
  simp only [(Comb.lap' a x).map_const_mul]
  --> ⊢ ∫ (k : Fin 3 → ℝ), ρ k * lap a (Cs k) x ∂mu3 = FT (fun k => ρ k * eps a k) x
  simp only [lap, d2_Cs, FT, eps, mul_assoc, sum_mul]

theorem FT_one : FT (fun _ => 1) = delta := by
  ext x
  --> x : Site  ⊢ FT (fun x => 1) x = delta x
  simp only [FT, one_mul, Cs, integral_fintype_prod_eq_prod fun i k => cs k (x i), integral_cs,
    delta_eq_prod]

/-- An integrable majorant of `ε ^ (-5/4)`. -/
def maj (k : Fin 3 → ℝ) : ℝ := ∏ i, k i ^ (-5 / 6 : ℝ)

theorem integral_maj : ∫ k, maj k ∂mu3 = 216 := by
  refine (integral_fintype_prod_eq_pow fun k : ℝ => k ^ (-5 / 6 : ℝ)).trans ?_
  --> ⊢ (∫ (x : ℝ), x ^ (-5 / 6) ∂mu1) ^ Fintype.card (Fin 3) = 216
  have c := continuous_rpow_const (q := 1 / 6) (by simp)
  --> c : Continuous fun x => x ^ (1 / 6)
  have d (k : ℝ) (h : k ∈ Set.Ioo 0 1) : HasDerivAt (fun k => k ^ (1 / 6 : ℝ) * 6) (k ^ (-5 / 6 : ℝ)) k := by
    replace h := h.1
    --> h : 0 < k
    refine (((hasDerivAt_pow 6 _).of_local_left_inverse c.continuousAt (by positivity)
      ((eventually_ge_nhds h).mono fun y hy => by simp [← rpow_mul_natCast hy])).mul_const _).congr_deriv ?_
    --> ⊢ (↑6 * (k ^ (1 / 6)) ^ (6 - 1))⁻¹ * 6 = k ^ (-5 / 6)
    norm_num [← rpow_mul_natCast h.le, rpow_neg h.le, mul_assoc]
  rw [mu1_ftc (c.mul_const 6) d (intervalIntegral.integrableOn_deriv_of_nonneg (c.mul_const 6).continuousOn d fun k h => rpow_nonneg h.1.le _)]
  --> ⊢ (1 ^ (1 / 6) * 6 - 0 ^ (1 / 6) * 6) ^ Fintype.card (Fin 3) = 216
  norm_num

theorem integrable_maj : Integrable maj mu3 := .of_integral_ne_zero (by simp [integral_maj])

theorem ae_mu3 : ∀ᵐ k ∂mu3, ∀ i, k i ∈ Set.Ioc 0 1 :=
  Filter.eventually_all.2 fun _ => Measure.tendsto_eval_ae_ae.eventually (ae_restrict_mem measurableSet_Ioc)

theorem sq_le_en {k : ℝ} (h : k ∈ Set.Ioc 0 1) : (2 * k) ^ 2 ≤ en k := by
  have := h.1
  --> this : 0 < k
  rw [en, mul_div_right_comm]
  --> ⊢ (2 * k) ^ 2 ≤ (2 * sin (π / 2 * k)) ^ 2
  gcongr
  --> ⊢ k ≤ sin (π / 2 * k)
  simpa [mul_comm k] using (AntitoneOn.concaveOn_of_deriv (convex_Icc 0 π) continuous_sin.continuousOn
    (fun x _ => (deriv_of_sin x).differentiableAt.differentiableWithinAt) (deriv_eq deriv_of_sin ▸ antitoneOn_cos.mono interior_subset)).2
    ⟨le_rfl, pi_nonneg⟩ ⟨pi_div_two_pos.le, half_le_self pi_nonneg⟩ (sub_nonneg.2 h.2) h.1.le

theorem eps_pos (ha : ∀ i, 0 < a i) {k} (hk : ∀ i, k i ∈ Set.Ioc 0 1) : 0 < eps a k :=
  sum_pos (fun i _ => mul_pos (ha i) ((sq_le_en (hk i)).trans_lt' (by have := (hk i).1; /-> this : 0 < k i  ⊢ 0 < (2 * k i) ^ 2 -/ positivity)))
    univ_nonempty

theorem le_eps (ha : ∀ i, 0 ≤ a i) (k i) : |a i * en (k i)| ≤ eps a k := by
  rw [abs_of_nonneg (mul_nonneg (ha i) (en_nonneg _))]
  --> ⊢ a i * en (k i) ≤ eps a k
  exact single_le_sum (fun i _ => mul_nonneg (ha i) (en_nonneg (k i))) (mem_univ i)

theorem maj_spec (hα : ∀ i, 1 / 4 ≤ α i) :
    ∀ᵐ k ∂mu3, ∃ q : ℝ, 0 < q ∧ q ≤ 1 ∧ q ^ 4 ≤ eps α k ∧ maj k = (q ^ 5)⁻¹ := by
  filter_upwards [ae_mu3] with k hk
  --> k : Fin 3 → ℝ;  hk : ∀ (i : Fin 3), k i ∈ Set.Ioc 0 1
  have h0 (i) := (hk i).1
  --> h0 : ∀ (i : Fin 3), 0 < k i
  have e (n : ℕ) : (∏ i, k i ^ (1 / 6 : ℝ)) ^ n = ∏ i, k i ^ (1 / 6 * n : ℝ) := by
    simp only [rpow_mul_natCast (h0 _).le, prod_pow]
  refine ⟨∏ i, k i ^ (1 / 6 : ℝ), prod_pos fun i _ => rpow_pos_of_pos (h0 i) _,
    prod_le_one (fun i _ => rpow_nonneg (h0 i).le _) fun i _ => rpow_le_one (h0 i).le (hk i).2 (by simp),
    le_of_pow_le_pow_left₀ three_ne_zero (eps_pos (by grind) hk).le ?_, ?_⟩
  --> ⊢ ((∏ i, k i ^ (1 / 6)) ^ 4) ^ 3 ≤ eps α k ^ 3
  · rw [← pow_mul, e, ← Fin.prod_const]
    --> ⊢ ∏ i, k i ^ (1 / 6 * ↑(4 * 3)) ≤ ∏ _i, eps α k
    refine prod_le_prod (fun i _ => rpow_nonneg (h0 i).le _) fun i _ => ?_
    --> i : Fin 3;  x✝ : i ∈ univ  ⊢ k i ^ (1 / 6 * ↑(4 * 3)) ≤ eps α k
    grw [← le_eps (by grind) k i, ← le_abs_self]
    --> ⊢ k i ^ (1 / 6 * ↑(4 * 3)) ≤ α i * en (k i)
    norm_num
    --> ⊢ k i ^ 2 ≤ α i * en (k i)
    nlinarith [sq_le_en (hk i), en_nonneg (k i), hα i]
  --> ⊢ maj k = ((∏ i, k i ^ (1 / 6)) ^ 5)⁻¹
  · simp only [e, ← prod_inv_distrib, ← rpow_neg (h0 _).le]
    --> ⊢ maj k = ∏ x, k x ^ (-(1 / 6 * ↑5))
    norm_num [maj]

theorem integrable_div_eps_sq (hα : ∀ i, 1 / 4 ≤ α i) (hc : Continuous Φ) (h : ∀ k, |Φ k| ≤ eps α k) :
    Integrable (fun k => Φ k / eps α k ^ 2) mu3 := by
  refine integrable_maj.mono' (Measurable.aestronglyMeasurable (by fun_prop)) ?_
  --> ⊢ ∀ᵐ (a : Fin 3 → ℝ) ∂mu3, ‖Φ a / eps α a ^ 2‖ ≤ maj a
  filter_upwards [maj_spec hα] with k ⟨q, h0, h1, h2, h3⟩
  --> k : Fin 3 → ℝ;  q : ℝ;  h0 : 0 < q;  h1 : q ≤ 1;  h2 : q ^ 4 ≤ eps α k;  h3 : maj k = (q ^ 5)⁻¹
  --> ⊢ ‖Φ k / eps α k ^ 2‖ ≤ maj k
  grw [norm_eq_abs, abs_div, abs_sq, h, sq, div_self_mul_self', ← h2, h3]
  --> ⊢ (q ^ 4)⁻¹ ≤ (q ^ 5)⁻¹
  exact inv_anti₀ (by positivity) (pow_le_pow_of_le_one h0.le h1 (by simp))

theorem integrable_dgreen (hα : ∀ i, 1 / 4 ≤ α i) (i) :
    Integrable (fun k => α i * en (k i) / eps α k ^ 2) mu3 :=
  integrable_div_eps_sq hα (by fun_prop) fun k => le_eps (by grind) k i

theorem inv_eps_le (ha : ∀ i, 0 < a i) (hα : ∀ i, 0 < α i) {k} (hk : ∀ i, k i ∈ Set.Ioc 0 1) :
    (eps a k)⁻¹ ≤ ∑ i, α i / a i * (α i * en (k i) / eps α k ^ 2) := by
  have := eps_pos hα hk
  --> this : 0 < eps α k
  simp only [← mul_div_assoc, ← sum_div]
  --> ⊢ (eps a k)⁻¹ ≤ (∑ i, α i / a i * (α i * en (k i))) / eps α k ^ 2
  rw [le_div_iff₀ (by positivity), inv_mul_le_iff₀ (eps_pos ha hk)]
  --> ⊢ eps α k ^ 2 ≤ eps a k * ∑ i, α i / a i * (α i * en (k i))
  refine sum_sq_le_sum_mul_sum_of_sq_le_mul _ ?_ ?_ ?_ <;> intro i _ <;>
    obtain ⟨_, _, _⟩ := And.intro (ha i) (And.intro (hα i) (en_nonneg (k i)))
  --> i : Fin 3;  a✝ : i ∈ univ;  left✝¹ : 0 < a i;  left✝ : 0 < α i;  right✝ : 0 ≤ en (k i)
  --> ⊢ 0 ≤ a i * en (k i)
  · positivity
  --> i : Fin 3;  a✝ : i ∈ univ;  left✝¹ : 0 < a i;  left✝ : 0 < α i;  right✝ : 0 ≤ en (k i)
  --> ⊢ 0 ≤ α i / a i * (α i * en (k i))
  · positivity
  --> i : Fin 3;  a✝ : i ∈ univ;  left✝¹ : 0 < a i;  left✝ : 0 < α i;  right✝ : 0 ≤ en (k i)
  --> ⊢ (α i * en (k i)) ^ 2 ≤ a i * en (k i) * (α i / a i * (α i * en (k i)))
  · exact le_of_eq (by field_simp)

theorem integrable_inv_eps (ha : ∀ i, 0 < a i) : Integrable (fun k => (eps a k)⁻¹) mu3 := by
  refine (integrable_finsetSum univ fun i _ => (integrable_dgreen (α := 1) (by norm_num) i).const_mul
    (1 / a i)).mono' (Measurable.aestronglyMeasurable (by fun_prop)) (ae_mu3.mono fun k hk => ?_)
  --> k : Fin 3 → ℝ;  hk : ∀ (i : Fin 3), k i ∈ Set.Ioc 0 1
  --> ⊢ ‖(eps a k)⁻¹‖ ≤ ∑ i, 1 / a i * (1 i * en (k i) / eps 1 k ^ 2)
  rw [norm_inv, norm_of_nonneg (eps_pos ha hk).le]
  --> ⊢ (eps a k)⁻¹ ≤ ∑ i, 1 / a i * (1 i * en (k i) / eps 1 k ^ 2)
  exact inv_eps_le ha (α := 1) (by simp) hk

theorem pd_green (ha : ∀ i, 0 < a i) : PD (green a) :=
  pd_FT (integrable_inv_eps ha) (ae_mu3.mono fun _ hk => inv_nonneg.2 (eps_pos ha hk).le)

theorem lap_green (ha : ∀ i, 0 < a i) : lap a (green a) = delta := by
  rw [green, lap_FT (integrable_inv_eps ha), ← FT_one]
  --> ⊢ (FT fun k => (eps a k)⁻¹ * eps a k) = FT fun x => 1
  exact funext fun x => integral_congr_ae (ae_mu3.mono fun k hk => by simp [(eps_pos ha hk).ne'])

/-- The Green function is concave in the resistances `1 / a i`, so it is below its tangent at `α`. -/
theorem pd_tangent (ha : ∀ i, 0 < a i) (hα : ∀ i, 1 / 4 ≤ α i) :
    PD fun z => ∑ i, α i / a i * dgreen α i z - green a z := by
  have hΛ := Comb.finset' univ (fun i => α i / a i) fun i => i
  --> hΛ : Comb Set.univ fun u => ∑ a_1, α a_1 / a a_1 * u a_1
  have h := (hΛ.integral (integrable_dgreen hα)).1
  --> h : Integrable (fun k => ∑ a_1, α a_1 / a a_1 * (fun x => α x * en (k x) / eps α k ^ 2) a_1) mu3
  refine (pd_FT (h.sub (integrable_inv_eps ha))
    (ae_mu3.mono fun k hk => sub_nonneg.2 (inv_eps_le ha (by grind) hk))).congr fun x _ y _ => ?_
  --> x : Site;  x✝¹ : x ∈ Set.univ;  y : Site;  x✝ : y ∈ Set.univ
  --> ⊢ FT ((fun k => ∑ a_1, α a_1 / a a_1 * (fun x => α x * en (k x) / eps α k ^ 2) a_1) - fun k => (eps a k)⁻¹) (x - y) = (fun z => …) (x - y)
  simp only [FT, Pi.sub_apply, sub_mul, green, dgreen]
  --> ⊢ ∫ (k : Fin 3 → ℝ), (∑ x, α x / a x * (α x * en (k x) / eps α k ^ 2)) * Cs k (x - y) - (eps a k)⁻¹ * Cs k (x - y) ∂mu3 = ∑ i, α i / a i * ∫ (k : Fin 3 → ℝ), α i * en (k i) / eps α k ^ 2 * Cs k (x - y) ∂mu3 - ∫ (k : Fin 3 → ℝ), (eps a k)⁻¹ * Cs k (x - y) ∂mu3
  rw [integral_sub (integrable_mul_Cs h _) (integrable_mul_Cs (integrable_inv_eps ha) _),
    (hΛ.integral fun i => integrable_mul_Cs (integrable_dgreen hα i) _).2]
  --> ⊢ ∫ (a_1 : Fin 3 → ℝ), (∑ a_2, α a_2 / a a_2 * (fun x => α x * en (a_1 x) / eps α a_1 ^ 2) a_2) * Cs a_1 (x - y) ∂mu3 - ∫ (a_1 : Fin 3 → ℝ), (eps a a_1)⁻¹ * Cs a_1 (x - y) ∂mu3 = ∫ (k : Fin 3 → ℝ), ∑ a_1, α a_1 / a a_1 * (fun i => …) a_1 ∂mu3 - …
  simp only [sum_mul, mul_assoc]

end

end Up

end

section -- Up.TwoPt




/-! The sharpened infrared bound for the free state. -/

namespace Up

open Finset Ising
open Problem (Site Ordered coupling)

noncomputable section

variable {β : ℝ}

/-- The two-point function. -/
def G2 (β : ℝ) (x : Site) : ℝ := Free (tb β) fun σ => sp 0 σ * sp x σ

/-- The resistance `2 w` of a bond in the dominating free field. -/
def res (β : ℝ) (i : Fin 3) : ℝ := cth β i - 2 * G2 β (ev i)

theorem G2_sub (hβ : 0 ≤ β) (x y : Site) : G2 β (x - y) = Free (tb β) fun σ => sp x σ * sp y σ := by
  rw [G2, ← lim_shift hβ y (by fun_prop)]
  --> ⊢ ((Lim false (tb β)) fun σ => sp 0 (σ ∘ fun x => x + y) * sp (x - y) (σ ∘ fun x => x + y)) = …
  simp [mul_comm]

theorem G2_zero (hβ : 0 ≤ β) : G2 β 0 = 1 := by simp [G2, lim_const (adm_tb hβ)]

theorem even3_G2 (hβ : 0 ≤ β) : Even3 (G2 β) := fun s x => by
  --> ⊢ G2 β (s • x) = G2 β x
  refine .trans (by simp [G2]) (lim_symm hβ (s • ·) (fun i => ?_) (by fun_prop))
  --> i : Fin 3  ⊢ (∀ (x : Site), (s • x) i = (s • 0) i + x i) ∨ ∀ (x : Site), (s • x) i = (s • 0) i - x i
  rcases Int.units_eq_one_or (s i) with h | h <;> simp [h]

theorem abs_G2_le (hβ : 0 ≤ β) (x) : |G2 β x| ≤ 1 := abs_lim_le (adm_tb hβ) (by fun_prop) (by simp)

theorem Comb.loc {X : Type} {S : Set X} {Λ} (h : Comb S Λ) {f : X → Obs Site} (hf : ∀ x ∈ S, Local (f x)) :
    Local fun σ => Λ (f · σ) := by
  obtain ⟨c, p, h⟩ := h
  --> c : ι✝ → ℝ;  p : ι✝ → X;  h : ∀ (a : ι✝), p a ∈ S
  --> ⊢ Local fun σ => (fun u => ∑ a, c a * u (p a)) fun x => f x σ
  exact .sum fun a _ => .mul (.const _) (hf _ (h a))

/-- Ordinary positivity. -/
theorem psd_lim {b t} (ht : Adm t) : PSDOn {f | Local f} fun f g => Lim b t fun σ => f σ * g σ where
  symm _ _ _ _ := by simp only [mul_comm]
  nonneg hΛ := by
    --> ⊢ 0 ≤ Λ✝ fun x => Λ✝ fun g => (Lim b t) fun σ => x σ * g σ
    have := hΛ.loc fun _ h => h
    --> this : Local fun σ => Λ✝ fun x => x σ
    simp only [← hΛ.lin_comm, hΛ.map_const_mul, hΛ.map_mul_const]
    --> ⊢ 0 ≤ (Lim b t) fun y => (Λ✝ fun x => x y) * Λ✝ fun x => x y
    exact lim_nonneg ht (this.mul this) fun _ => mul_self_nonneg _

theorem pd_G2 (hβ : 0 ≤ β) : PD (G2 β) :=
  ((psd_lim (adm_tb hβ)).comp sp fun x _ => .sp x).congr fun x _ y _ => (G2_sub hβ x y).symm

theorem res_pos (hβ : 0 < β) (i) : 0 < res β i := by
  have h0 := tanh_pos (mul_pos hβ (coupling_pos i))
  --> h0 : 0 < Real.tanh (β * coupling i)
  have h1 := Real.tanh_lt_one (β * coupling i)
  --> h1 : Real.tanh (β * coupling i) < 1
  grw [res, cth, le_of_abs_le (abs_G2_le hβ.le _)]
  --> ⊢ 0 < Real.tanh (β * coupling i) + (Real.tanh (β * coupling i))⁻¹ - 2 * 1
  field_simp; /-> ⊢ 0 * Real.tanh (β * coupling i) < Real.tanh (β * coupling i) ^ 2 + 1 - Real.tanh (β * coupling i) * 2 -/ nlinarith

theorem extRP_G2 (hβ : 0 < β) : ExtRP (res β)⁻¹ (G2 β) := fun i n => by
  --> ⊢ PSDOn {x | n ≤ 2 * x i + 1} fun x y => G2 β (x - mirror i n y) + ((res β)⁻¹ i)⁻¹ * delta (x - mirror i n y + ev i)
  refine ((rp_ext (b := false) hβ i n (D := ∅) (by simp)).comp (fun x : Site => {x}) (by simp)).congr
    fun x (hx : n ≤ 2 * x i + 1) y (hy : n ≤ 2 * y i + 1) => ?_
  --> x : Site;  hx : n ≤ 2 * x i + 1;  y : Site;  hy : n ≤ 2 * y i + 1
  --> ⊢ (Lim false (tb β)) (rpObs (Real.tanh (β * coupling i)) i n ∅ {x} {y}) = …
  unfold rpObs delta
  --> ⊢ ((Lim false (tb β)) fun σ => (chi {x} σ * chi {y} (σ ∘ mirror i n) * ∏ u ∈ {x} ∩ {y} with 2 * u i + 1 = n, ((Real.tanh (β * coupling i) + (Real.tanh (β * coupling i))⁻¹) * (sp u σ * sp (mirror i n u) σ) - 1)) * ∏ u ∈ ∅, edge (-Real.tanh (β * coupling i)) u (mirror i n u) σ) = G2 β (x - mirror i n y) + ((res β)⁻¹ i)⁻¹ * if x - mirror i n y + ev i = 0 then 1 else 0
  rw [← cth]
  --> ⊢ ((Lim false (tb β)) fun σ => (… * ∏ u ∈ {x} ∩ {y} with 2 * u i + 1 = n, (cth β i * (sp u σ * sp (mirror i n u) σ) - 1)) * …) = …
  have : x - mirror i n y + ev i = 0 ↔ y = x ∧ 2 * x i + 1 = n := by
    fin_cases i <;> simp [funext_iff, Fin.forall_fin_succ, mirror] at hx hy ⊢ <;> omega
  split_ifs with h
  --> h : x - mirror i n y + ev i = 0  ⊢ … = G2 β (x - mirror i n y) + ((res β)⁻¹ i)⁻¹ * 1
  · obtain ⟨rfl, hn⟩ := this.1 h
    --> hx : n ≤ 2 * y i + 1;  this : y - mirror i n y + ev i = 0 ↔ y = y ∧ 2 * y i + 1 = n
    --> h : y - mirror i n y + ev i = 0;  hn : 2 * y i + 1 = n
    --> ⊢ ((Lim false (tb β)) fun σ => (chi {y} σ * chi {y} (σ ∘ mirror i n) * ∏ u ∈ {y} ∩ {y} with 2 * u i + 1 = n, …) * …) = G2 β (y - mirror i n y) + ((res β)⁻¹ i)⁻¹ * 1
    rw [Pi.inv_apply, inv_inv, res, eq_neg_of_add_eq_zero_right h, (even3_G2 hβ.le).neg, G2_sub hβ.le]
    --> ⊢ … = ((Free (tb β)) fun σ => sp y σ * sp (mirror i n y) σ) + (cth β i - 2 * (Free (tb β)) fun σ => sp y σ * sp (mirror i n y) σ) * 1
    have (u v : Site) (σ) : sp u σ * sp v σ * (cth β i * (sp u σ * sp v σ) - 1) = cth β i - sp u σ * sp v σ := by
      ring_nf; /-> ⊢ -(sp u σ * sp v σ) + sp u σ ^ 2 * sp v σ ^ 2 * cth β i = -(sp u σ * sp v σ) + cth β i -/ simp
    simp [prod_filter, hn, this, lin_sub, lim_const (adm_tb hβ.le)]
    --> ⊢ (cth β i - (Lim false (tb β)) …) = ((Free (tb β)) …) + (cth β i - 2 * (Free (tb β)) fun σ => sp y σ * sp (mirror i n y) σ)
    ring
  --> h : ¬x - mirror i n y + ev i = 0  ⊢ … = G2 β (x - mirror i n y) + ((res β)⁻¹ i)⁻¹ * 0
  · rw [filter_false_of_mem (by simp only [mem_inter, mem_singleton]; rintro u ⟨rfl, rfl⟩; /-> u : Site;  hx hy : n ≤ 2 * u i + 1;  this : u - mirror i n u + ev i = 0 ↔ u = u ∧ 2 * u i + 1 = n;  h : ¬u - mirror i n u + ev i = 0  ⊢ ¬2 * u i + 1 = n -/ simpa [this] using h)]
    --> ⊢ ((Lim false (tb β)) fun σ => (… * ∏ u ∈ ∅, …) * …) = …
    simp [G2_sub hβ.le]

/-- `ε² Ĝ ≤ ε`, with or without order. -/
theorem infrared (hβ : 0 < β) : PD fun z => -excess (res β)⁻¹ (G2 β) z :=
  (extRP_G2 hβ).infrared (fun i => inv_nonneg.2 (res_pos hβ i).le) (even3_G2 hβ.le) (abs_G2_le hβ.le)

theorem infrared_green (hβ : 0 < β) (h : ¬Ordered β) : PD fun z => green (res β)⁻¹ z - G2 β z :=
  have ha (i) : 0 < (res β)⁻¹ i := inv_pos.2 (res_pos hβ i)
  pd_green_sub (pd_G2 hβ.le) (infrared hβ) (fun i => (ha i).le) (tendsto_pair_zero hβ.le h) (pd_green ha)
    (lap_green ha)

/-- The infrared bound in a form that is linear in the moments, for any reference conductances. -/
theorem infrared_tangent (hβ : 0 < β) (h : ¬Ordered β) {α : Fin 3 → ℝ} (hα : ∀ i, 1 / 4 ≤ α i) :
    PD fun z => ∑ i, α i * res β i * dgreen α i z - G2 β z :=
  ((pd_tangent (a := (res β)⁻¹) (fun i => inv_pos.2 (res_pos hβ i)) hα).add (infrared_green hβ h)).congr (by simp)

end

end Up

end

section -- Sdp.Infra



/-! The infrared bound for the plus state, which may be ordered. -/

namespace Up

open Finset Ising Filter Topology
open Problem (Site)

noncomputable section

variable {τ : Fin 3 → ℝ}

def Gp (τ : Fin 3 → ℝ) (x : Site) : ℝ := Plus (tt τ) fun σ => sp 0 σ * sp x σ

/-- The resistance `2 w` of a bond in the dominating free field. -/
def resp (τ : Fin 3 → ℝ) (i : Fin 3) : ℝ := (τ i + (τ i)⁻¹) - 2 * Gp τ (ev i)

theorem Gp_sub (hτ : Pos τ) (x y : Site) : Gp τ (x - y) = Plus (tt τ) fun σ => sp x σ * sp y σ := by
  rw [Gp, ← (isMove_add y).lim hτ (by fun_prop)]
  --> ⊢ ((Lim true (tt τ)) fun σ => sp 0 (σ ∘ fun x => x + y) * sp (x - y) (σ ∘ fun x => x + y)) = …
  simp [mul_comm]

theorem Gp_zero (hτ : Pos τ) : Gp τ 0 = 1 := by simp [Gp, lim_const hτ.adm]

theorem even3_Gp (hτ : Pos τ) : Even3 (Gp τ) := fun s x => by
  --> ⊢ Gp τ (s • x) = Gp τ x
  refine .trans (by simp [Gp]) (IsMove.lim (φ := (s • ·)) (fun i => ?_) hτ (by fun_prop))
  --> i : Fin 3
  --> ⊢ (∀ (x : Site), (fun x => s • x) x i = (fun x => s • x) 0 i + x i) ∨ ∀ (x : Site), (fun x => s • x) x i = (fun x => s • x) 0 i - x i
  rcases Int.units_eq_one_or (s i) with h | h <;> simp [h]

theorem abs_Gp_le (hτ : Pos τ) (x) : |Gp τ x| ≤ 1 := abs_lim_le hτ.adm (by fun_prop) (by simp)
theorem resp_pos (hτ : Pos τ) (i) : 0 < resp τ i := by
  obtain ⟨h0, h1⟩ := hτ i
  --> h0 : 0 < τ i;  h1 : τ i < 1
  grw [resp, le_of_abs_le (abs_Gp_le hτ _)]
  --> ⊢ 0 < τ i + (τ i)⁻¹ - 2 * 1
  field_simp; /-> ⊢ 0 * τ i < τ i ^ 2 + 1 - τ i * 2 -/ nlinarith

theorem extRP_Gp (hτ : Pos τ) : ExtRP (resp τ)⁻¹ (Gp τ) := fun i n => by
  --> ⊢ PSDOn {x | n ≤ 2 * x i + 1} fun x y => Gp τ (x - mirror i n y) + ((resp τ)⁻¹ i)⁻¹ * delta (x - mirror i n y + ev i)
  refine ((hτ.rp_ext (b := true) i n (D := ∅) (by simp)).comp (fun x : Site => {x}) (by simp)).congr
    fun x (hx : n ≤ 2 * x i + 1) y (hy : n ≤ 2 * y i + 1) => ?_
  --> x : Site;  hx : n ≤ 2 * x i + 1;  y : Site;  hy : n ≤ 2 * y i + 1
  --> ⊢ (Lim true (tt τ)) (rpObs (τ i) i n ∅ {x} {y}) = …
  unfold rpObs delta
  --> ⊢ ((Lim true (tt τ)) fun σ => (chi {x} σ * chi {y} (σ ∘ mirror i n) * ∏ u ∈ {x} ∩ {y} with 2 * u i + 1 = n, ((τ i + (τ i)⁻¹) * (sp u σ * sp (mirror i n u) σ) - 1)) * ∏ u ∈ ∅, edge (-τ i) u (mirror i n u) σ) = Gp τ (x - mirror i n y) + ((resp τ)⁻¹ i)⁻¹ * if x - mirror i n y + ev i = 0 then 1 else 0
  have : x - mirror i n y + ev i = 0 ↔ y = x ∧ 2 * x i + 1 = n := by
    fin_cases i <;> simp [funext_iff, Fin.forall_fin_succ, mirror] at hx hy ⊢ <;> omega
  split_ifs with h
  --> h : x - mirror i n y + ev i = 0  ⊢ … = Gp τ (x - mirror i n y) + ((resp τ)⁻¹ i)⁻¹ * 1
  · obtain ⟨rfl, hn⟩ := this.1 h
    --> hx : n ≤ 2 * y i + 1;  this : y - mirror i n y + ev i = 0 ↔ y = y ∧ 2 * y i + 1 = n
    --> h : y - mirror i n y + ev i = 0;  hn : 2 * y i + 1 = n
    --> ⊢ ((Lim true (tt τ)) fun σ => (chi {y} σ * chi {y} (σ ∘ mirror i n) * ∏ u ∈ {y} ∩ {y} with 2 * u i + 1 = n, …) * …) = Gp τ (y - mirror i n y) + ((resp τ)⁻¹ i)⁻¹ * 1
    rw [Pi.inv_apply, inv_inv, resp, eq_neg_of_add_eq_zero_right h, (even3_Gp hτ).neg, Gp_sub hτ]
    --> ⊢ … = ((Plus (tt τ)) fun σ => sp y σ * sp (mirror i n y) σ) + (τ i + (τ i)⁻¹ - 2 * (Plus (tt τ)) fun σ => sp y σ * sp (mirror i n y) σ) * 1
    have (u v : Site) (σ) : sp u σ * sp v σ * ((τ i + (τ i)⁻¹) * (sp u σ * sp v σ) - 1) = (τ i + (τ i)⁻¹) - sp u σ * sp v σ := by
      ring_nf; /-> ⊢ -(sp u σ * sp v σ) + sp u σ ^ 2 * sp v σ ^ 2 * τ i + sp u σ ^ 2 * sp v σ ^ 2 * (τ i)⁻¹ = -(sp u σ * sp v σ) + τ i + (τ i)⁻¹ -/ simp
    simp [prod_filter, hn, this, lin_sub, lim_const hτ.adm]
    --> ⊢ (τ i + (τ i)⁻¹ - (Lim true (tt τ)) …) = ((Plus (tt τ)) …) + (τ i + (τ i)⁻¹ - 2 * (Plus (tt τ)) fun σ => sp y σ * sp (mirror i n y) σ)
    ring
  --> h : ¬x - mirror i n y + ev i = 0  ⊢ … = Gp τ (x - mirror i n y) + ((resp τ)⁻¹ i)⁻¹ * 0
  · rw [filter_false_of_mem (by simp only [mem_inter, mem_singleton]; rintro u ⟨rfl, rfl⟩; simpa [this] using h)]
    --> ⊢ ((Lim true (tt τ)) fun σ => (… * ∏ u ∈ ∅, …) * …) = …
    simp [Gp_sub hτ]

theorem plus_sp (hτ : Pos τ) (x) : Plus (tt τ) (sp x) = Plus (tt τ) (sp 0) := by simpa using (isMove_add x).lim hτ (.sp 0)

theorem tendsto_Gp (hτ : Pos τ) : Tendsto (Gp τ) cofinite (𝓝 (Plus (tt τ) (sp 0) ^ 2)) := by
  refine tendsto_order.2 ⟨fun a ha => .of_forall fun x => ha.trans_le (le_of_eq_of_le (by rw [plus_sp hτ x, sq])
    (lim_gks2 hτ.adm (.sp 0) (.sp x))), fun a ha => ?_⟩
  --> a : ℝ;  ha : a > (Plus (tt τ)) (sp 0) ^ 2  ⊢ ∀ᶠ (b : Site) in cofinite, Gp τ b < a
  obtain ⟨Λ, hΛ⟩ := (((tendsto_plus hτ.adm (.sp 0)).pow 2).eventually_lt_const ha).exists
  --> Λ : Finset Site;  hΛ : ((plusEx (tt τ) Λ) fun σ => sp 0 σ) ^ 2 < a
  obtain ⟨S, hS⟩ := exists_subset_inside (insert (0, 0) (touch Λ))
  --> S : Finset Site;  hS : insert (0, 0) (touch Λ) ⊆ inside S
  simp only [subset_iff, forall_mem_insert, mem_inside] at hS
  --> hS : (0 ∈ S ∧ tgt (0, 0) ∈ S) ∧ ∀ x ∈ touch Λ, x.1 ∈ S ∧ tgt x ∈ S
  have sub (y) (h : y ∈ Λ) : y ∈ S := (hS.2 (y, 0) (by simp [h])).1
  filter_upwards [(image₂ (· - ·) S S).eventually_cofinite_notMem] with x hx
  --> x : Site;  hx : x ∉ image₂ (fun x1 x2 => x1 - x2) S S  ⊢ Gp τ x < a
  have far (y) (h : y ∈ S) : y + x ∉ S := fun h' => hx (mem_image₂.2 ⟨_, h', _, h, by simp⟩)
  have key {f : Obs Site} (hf : DependsOn f S) : avg (Λ ∪ Λ.image (· + x)) (fun σ => f σ * f (σ ∘ (· + x))) = avg Λ f ^ 2 := by
    rw [avg_mul_of_dependsOn hf (g := fun σ => f (σ ∘ (· + x))) (t := (↑S)ᶜ) (fun _ _ h => hf fun y hy => h _ (far y hy)) (by simp), sq,
      avg_comp (Λ := Λ.image (· + -x) ∪ Λ) (add_left_injective x) (by simp)]
    --> ⊢ … f * (avg (image (fun x_1 => x_1 + -x) Λ ∪ Λ)) f = (avg Λ) f * (avg Λ) f
    refine congrArg₂ _ (avg_eq_of_dependsOn hf fun y hy => ?_) (avg_eq_of_dependsOn hf fun y hy => by simp [mt (sub _) (far y hy)])
    --> y : Site;  hy : y ∈ ↑S  ⊢ y ∈ Λ ∪ image (fun x_1 => x_1 + x) Λ ↔ y ∈ Λ
    simp [show y + -x ∉ Λ from fun h => far _ (sub _ h) (by simpa)]
  have : bw (tt τ) (touch (Λ ∪ Λ.image (· + x))) = fun σ => bw (tt τ) (touch Λ) σ * bw (tt τ) (touch Λ) (σ ∘ (· + x)) := by
    ext σ
    --> σ : Cfg Site  ⊢ bw (tt τ) … σ = …
    rw [bw, show touch _ = touch Λ ∪ (touch Λ).image (· + (x, 0)) by ext; /-> a✝ : Bond  ⊢ a✝ ∈ touch (Λ ∪ image (fun x_1 => x_1 + x) Λ) ↔ a✝ ∈ touch Λ ∪ image (fun x_1 => x_1 + (x, 0)) (touch Λ) -/ simp [tgt, or_or_or_comm, add_right_comm _ (-x)],
      prod_union (disjoint_right.2 (forall_mem_image.2 fun e h h' => far _ (hS.2 _ h).1 (hS.2 _ h').1)), prod_image (add_left_injective _).injOn]
    --> ⊢ (∏ x ∈ touch Λ, edge (tt τ x) x.1 (tgt x) σ) * ∏ x_1 ∈ touch Λ, edge (tt τ (x_1 + (x, 0))) (x_1 + (x, 0)).1 (tgt (x_1 + (x, 0))) σ = …
    simp [bw, tt, tgt, add_right_comm _ x]
  refine ((lim_le_plusEx hτ.adm (.pair 0 x) (Λ ∪ Λ.image (· + x))).trans_eq ?_).trans_lt hΛ
  --> ⊢ ((plusEx (tt τ) (Λ ∪ image (fun x_1 => x_1 + x) Λ)) fun σ => sp 0 σ * sp x σ) = ((plusEx (tt τ) Λ) fun σ => sp 0 σ) ^ 2
  have dep := dependsOn_bw (tt τ) (s := S) hS.2
  --> dep : DependsOn (bw (tt τ) (touch Λ)) ↑S
  rw [plusEx, plusEx, ex_def, ex_def, this, div_pow, ← key dep, ← key (dependsOn_mul (dependsOn_sp hS.1.1) dep)]
  exact congrArg (· / _) (lin_congr _ fun σ => by rw [sp_comp, zero_add, mul_mul_mul_comm])

theorem infrared_plus (hτ : Pos τ) {α : Fin 3 → ℝ} (hα : ∀ i, 1 / 4 ≤ α i) :
    PD fun z => ∑ i, α i * resp τ i * dgreen α i z - (Gp τ z - Plus (tt τ) (sp 0) ^ 2) := by
  have ha (i) : 0 < (resp τ)⁻¹ i := inv_pos.2 (resp_pos hτ i)
  refine ((pd_tangent ha hα).add (pd_green_sub ?_ ?_ (ha · |>.le) (tendsto_sub_nhds_zero_iff.2 (tendsto_Gp hτ)) (pd_green ha) (lap_green ha))).congr (by simp)
  --> ⊢ PD fun x => Gp τ x - (Plus (tt τ)) (sp 0) ^ 2
  · refine ((psd_lim (b := true) hτ.adm).comp (fun x σ => sp x σ - Plus (tt τ) (sp 0)) fun x _ => .sub (.sp x) (.const _)).congr fun x _ y _ => ?_
    --> x : Site;  x✝¹ : x ∈ Set.univ;  y : Site;  x✝ : y ∈ Set.univ
    --> ⊢ ((Lim true (tt τ)) fun σ => (fun σ => sp x σ - (Plus (tt τ)) (sp 0)) σ * (fun σ => sp y σ - (Plus (tt τ)) (sp 0)) σ) = (fun x => Gp τ x - (Plus (tt τ)) (sp 0) ^ 2) (x - y)
    simp only [Gp_sub hτ, sub_mul, mul_sub, lin_sub, lim_const hτ.adm, lin_const_mul, lin_mul_const, plus_sp hτ x, plus_sp hτ y]
    --> ⊢ ((Lim true (tt τ)) fun σ => sp x σ * sp y σ) - (Plus (tt τ)) (sp 0) * (Plus (tt τ)) (sp 0) - ((Plus (tt τ)) (sp 0) * (Plus (tt τ)) (sp 0) - (Plus (tt τ)) (sp 0) * (Plus (tt τ)) (sp 0)) = ((Plus (tt τ)) fun σ => sp x σ * sp y σ) - (Plus (tt τ)) (sp 0) ^ 2
    ring
  --> ⊢ PD fun z => -excess (resp τ)⁻¹ (fun x => Gp τ x - (Plus (tt τ)) (sp 0) ^ 2) z
  · have (a : Fin 3 → ℝ) (c : ℝ) : lap a (Gp τ · - c) = lap a (Gp τ) := funext fun x => sum_congr rfl fun i _ => by unfold d2; /-> a : Fin 3 → ℝ;  c : ℝ;  x : Site;  i : Fin 3;  x✝ : i ∈ univ  ⊢ a i * (2 * (fun x => Gp τ x - c) x - (fun x => Gp τ x - c) (x + ev i) - (fun x => Gp τ x - c) (x - ev i)) = a i * (2 * Gp τ x - Gp τ (x + ev i) - Gp τ (x - ev i)) -/ ring
    simpa only [excess, this] using (extRP_Gp hτ).infrared (ha · |>.le) (even3_Gp hτ) (abs_Gp_le hτ)

end

end Up

end

section -- Up.Quad


/-! A quadrature rule for `dgreen`, with an error bound. Heat-kernel time is cut into dyadic panels, each with
the same Gauss rule, and each one-dimensional heat kernel is a truncated midpoint sum.
The definitions under `Rule` mirror ./src/helper3/green.py. -/

namespace Up

open Finset MeasureTheory Real
open Problem (Site)
open scoped Nat

noncomputable section

namespace Quad

def psi (y : ℝ) : ℝ := (1 + y) * exp (-y)

def mom (u b : ℝ) (n : ℕ) : ℝ := u ^ n * ((u ^ 2 / (n + 2) + b * u) / (n + 1))

theorem psi_bounds {y : ℝ} (hy : 0 ≤ y) : 0 ≤ psi y ∧ psi y ≤ 1 ∧ 1 - y ≤ psi y ∧ y * psi y ≤ 2 := by
  have := quadratic_le_exp_of_nonneg hy
  --> this : 1 + y + y ^ 2 / 2 ≤ rexp y
  unfold psi
  --> ⊢ 0 ≤ (1 + y) * rexp (-y) ∧ (1 + y) * rexp (-y) ≤ 1 ∧ 1 - y ≤ (1 + y) * rexp (-y) ∧ y * ((1 + y) * rexp (-y)) ≤ 2
  refine ⟨by positivity, ?_, by nlinarith [add_one_le_exp (-y), exp_pos (-y)], ?_⟩ <;>
    rw [exp_neg] <;> field_simp <;> nlinarith

theorem hasSum_exp (x : ℝ) : HasSum (fun n : ℕ => x ^ n / n !) (exp x) :=
  exp_eq_exp_ℝ ▸ NormedSpace.expSeries_div_hasSum_exp x

theorem hasSum_mom (u b y : ℝ) :
    HasSum (fun n => mom u b n * (y ^ 2 * (y ^ n / n !))) ((1 + b * y) * exp (u * y) - 1 - (u + b) * y) := by
  have h (k : ℕ) := (hasSum_nat_add_iff' k).2 (hasSum_exp (u * y))
  --> h : ∀ (k : ℕ), HasSum (fun n => (u * y) ^ (n + k) / ↑(n + k)!) (rexp (u * y) - ∑ i ∈ range k, (u * y) ^ i / ↑i !)
  convert! (h 2).add ((h 1).mul_left (b * y)) using 1
  --> ⊢ … = fun b_1 => (u * y) ^ (b_1 + 2) / ↑(b_1 + 2)! + b * y * ((u * y) ^ (b_1 + 1) / ↑(b_1 + 1)!)
  · ext n; simp only [mom, Nat.factorial_succ]; push_cast; field_simp; /-> n : ℕ  ⊢ u ^ n * u * (u + (↑n + 2) * b) * y ^ 2 * y ^ n * (↑n + 1 + 1) = (↑n + 2) * ((u * y) ^ (n + 2) + b * y * (↑n + 1 + 1) * (u * y) ^ (n + 1)) -/ ring
  --> ⊢ (1 + b * y) * rexp (u * y) - 1 - (u + b) * y = rexp (u * y) - ∑ i ∈ range 2, (u * y) ^ i / ↑i ! + b * y * (rexp (u * y) - ∑ i ∈ range 1, (u * y) ^ i / ↑i !)
  · simp [sum_range_succ]; /-> ⊢ (1 + b * y) * rexp (u * y) - 1 - (u + b) * y = rexp (u * y) - (1 + u * y) + b * y * (rexp (u * y) - 1) -/ ring

theorem panel {L : ℕ} {u c : ℕ → ℝ} {δ y : ℝ} (hy : 0 ≤ y)
    (h : ∀ n, |mom (1 / 2) 1 n - mom (-1 / 2) 2 n - ∑ l ∈ range L, c l * u l ^ n| ≤ δ) :
    |psi y - psi (2 * y) - ∑ l ∈ range L, y ^ 2 * c l * exp ((u l - 3 / 2) * y)| ≤ 8 * δ := by
  have hδ := (abs_nonneg _).trans (h 0)
  --> hδ : 0 ≤ δ
  have := (((hasSum_mom (1 / 2) 1 y).sub (hasSum_mom (-1 / 2) 2 y)).sub (hasSum_sum (s := range L)
    fun l _ => (hasSum_exp (u l * y)).mul_left (y ^ 2 * c l))).norm_le_of_bounded
    (((hasSum_exp y).mul_left (y ^ 2)).mul_left δ) fun n => by
      --> n : ℕ
      --> ⊢ ‖mom (1 / 2) 1 n * (y ^ 2 * (y ^ n / ↑n !)) - mom (-1 / 2) 2 n * (y ^ 2 * (y ^ n / ↑n !)) - ∑ i ∈ range L, y ^ 2 * c i * ((u i * y) ^ n / ↑n !)‖ ≤ δ * (y ^ 2 * (y ^ n / ↑n !))
      have e (l : ℕ) : y ^ 2 * c l * ((u l * y) ^ n / n !) = c l * u l ^ n * (y ^ 2 * (y ^ n / n !)) := by
        ring
      simp only [e, ← sum_mul, ← sub_mul]
      --> ⊢ ‖(mom (1 / 2) 1 n - mom (-1 / 2) 2 n - ∑ i ∈ range L, c i * u i ^ n) * (y ^ 2 * (y ^ n / ↑n !))‖ ≤ δ * (y ^ 2 * (y ^ n / ↑n !))
      grw [norm_eq_abs, abs_mul, h n, abs_of_nonneg (by positivity)]
  --> this : ‖(1 + 1 * y) * rexp (1 / 2 * y) - 1 - (1 / 2 + 1) * y - ((1 + 2 * y) * rexp (-1 / 2 * y) - 1 - (-1 / 2 + 2) * y) - ∑ i ∈ range L, y ^ 2 * c i * rexp (u i * y)‖ ≤ δ * (y ^ 2 * rexp y)
  have h2 : y ^ 2 ≤ 8 * exp (y / 2) := by nlinarith [quadratic_le_exp_of_nonneg (div_nonneg hy zero_le_two)]
  refine le_of_mul_le_mul_right (le_trans (le_of_eq ?_) (this.trans ?_)) (exp_pos (3 / 2 * y))
  --> ⊢ … * rexp (3 / 2 * y) = ‖(1 + 1 * y) * rexp (1 / 2 * y) - 1 - (1 / 2 + 1) * y - ((1 + 2 * y) * rexp (-1 / 2 * y) - 1 - (-1 / 2 + 2) * y) - ∑ i ∈ range L, y ^ 2 * c i * rexp (u i * y)‖
  · rw [← abs_exp (3 / 2 * y), ← abs_mul, norm_eq_abs]
    --> ⊢ |(psi y - psi (2 * y) - …) * rexp (3 / 2 * y)| = |…|
    simp only [psi, sub_mul, sum_mul, mul_assoc, ← exp_add]
    --> ⊢ |(1 + y) * rexp (-y + 3 / 2 * y) - (1 + 2 * y) * rexp (-(2 * y) + 3 / 2 * y) - ∑ x ∈ range L, y ^ 2 * (c x * rexp (u x * y - 3 / 2 * y + 3 / 2 * y))| = |… - ∑ x ∈ range L, y ^ 2 * (c x * rexp (u x * y))|
    ring_nf
  --> ⊢ δ * (y ^ 2 * rexp y) ≤ 8 * δ * rexp (3 / 2 * y)
  · grw [h2, mul_assoc, ← exp_add]
    --> ⊢ δ * (8 * rexp (y / 2 + y)) ≤ 8 * δ * rexp (3 / 2 * y)
    exact le_of_eq (by ring_nf)

theorem expansion {α : Fin 3 → ℝ} {Φ : (Fin 3 → ℝ) → ℝ} {Q : ℝ → ℝ} {δ t T r : ℝ} (hα : ∀ i, 1 / 4 ≤ α i)
    (hΦ : ∀ k, |Φ k| ≤ eps α k) (hδ : 0 ≤ δ) (hr : 0 ≤ r) (hT : 2 ≤ T * r ^ 4)
    (h : ∀ y ≥ 0, |1 - y ^ 2 * Q y| ≤ δ + psi (T * y) + t * y) :
    |∫ k, Φ k / eps α k ^ 2 - Φ k * Q (eps α k) ∂mu3| ≤ 216 * (δ + r) + t := by
  have hT0 : 0 < T := pos_of_mul_pos_left (two_pos.trans_le hT) (by positivity)
  refine (norm_integral_le_of_norm_le (G := ℝ)
    ((integrable_maj.mul_const (δ + r)).add (integrable_const t)) ?_).trans ?_
  --> ⊢ ∀ᵐ (x : Fin 3 → ℝ) ∂mu3, ‖Φ x / eps α x ^ 2 - Φ x * Q (eps α x)‖ ≤ ((fun x => maj x * (δ + r)) + fun x => t) x
  · filter_upwards [maj_spec hα] with k ⟨q, h0, h1, h2, h3⟩
    --> k : Fin 3 → ℝ;  q : ℝ;  h0 : 0 < q;  h1 : q ≤ 1;  h2 : q ^ 4 ≤ eps α k;  h3 : maj k = (q ^ 5)⁻¹
    --> ⊢ ‖Φ k / eps α k ^ 2 - Φ k * Q (eps α k)‖ ≤ ((fun x => maj x * (δ + r)) + fun x => t) k
    specialize hΦ k
    --> hΦ : |Φ k| ≤ eps α k
    generalize eps α k = y at *
    --> y : ℝ;  hΦ : |Φ k| ≤ y;  h2 : q ^ 4 ≤ y
    --> ⊢ ‖Φ k / y ^ 2 - Φ k * Q y‖ ≤ ((fun x => maj x * (δ + r)) + fun x => t) k
    have hy : 0 < y := h2.trans_lt' (by positivity)
    obtain ⟨p0, p1, -, p2⟩ := psi_bounds (mul_pos hT0 hy).le
    --> p0 : 0 ≤ psi (T * y);  p1 : psi (T * y) ≤ 1;  p2 : T * y * psi (T * y) ≤ 2
    have hp : psi (T * y) * q ≤ r := le_of_pow_le_pow_left₀ four_ne_zero hr (by
      --> ⊢ (psi (T * y) * q) ^ 4 ≤ r ^ 4
      grw [mul_pow, h2, pow_le_of_le_one p0 p1 four_ne_zero]
      --> ⊢ psi (T * y) * y ≤ r ^ 4
      exact le_of_mul_le_mul_left (by linarith) hT0)
    calc _ = |Φ k * (1 - y ^ 2 * Q y) / y ^ 2| := congrArg abs (by field_simp)
      _ ≤ y * (δ + psi (T * y) + t * y) / y ^ 2 := by grw [abs_div, abs_mul, abs_sq, hΦ, h y hy.le]
      _ = (δ * q + psi (T * y) * q) / (y * q) + t := by field_simp
      _ ≤ (δ * 1 + r) / (q ^ 4 * q) + t := by gcongr
      _ = _ := by rw [Pi.add_apply, h3]; /-> ⊢ (δ * 1 + r) / (q ^ 4 * q) + t = (q ^ 5)⁻¹ * (δ + r) + t -/ ring
  --> ⊢ ∫ (x : Fin 3 → ℝ), ((fun x => maj x * (δ + r)) + fun x => t) x ∂mu3 ≤ 216 * (δ + r) + t
  · rw [integral_add' (integrable_maj.mul_const _) (integrable_const t), integral_mul_const, integral_maj]
    --> ⊢ 216 * (δ + r) + ∫ (a : Fin 3 → ℝ), t ∂mu3 ≤ 216 * (δ + r) + t
    simp

variable {μ ν : Measure ℝ} [IsFiniteMeasure μ] [IsFiniteMeasure ν] {s : ℝ}

def hk (s : ℝ) (b : ℕ) (n : ℤ) (k : ℝ) : ℝ := exp (-s * en k) * (en k ^ b * cs k n)

theorem abs_hk_le (b n k) : |hk s b n k| ≤ exp (-s * en k) * 4 ^ b := by
  grw [hk, abs_mul, abs_mul, abs_cs_le, abs_pow, abs_en_le, abs_exp, mul_one]

theorem abs_hk_le' (hs : 0 ≤ s) (b n k) : |hk s b n k| ≤ 4 ^ b := by
  grw [abs_hk_le, exp_le_one_iff.2 (by nlinarith [en_nonneg k]), one_mul]

theorem integrable_hk (hs : 0 ≤ s) (b n) : Integrable (hk s b n) μ :=
  .of_bound (by unfold hk; fun_prop) _ (ae_of_all _ (abs_hk_le' hs b n))

def walk (μ : Measure ℝ) (p : ℕ) (n : ℤ) : ℝ := ∫ k, (2 * cs k 1) ^ p * cs k n ∂μ

theorem walk_bound (p : ℕ) (n k) : ‖(2 * cs k 1) ^ p * cs k n‖ ≤ 2 ^ p := by
  grw [norm_eq_abs, abs_mul, abs_cs_le, abs_pow, abs_mul, abs_cs_le]; /-> ⊢ (|2| * 1) ^ p * 1 ≤ 2 ^ p -/ simp

theorem walk_succ (p n) : walk μ (p + 1) n = walk μ p (n + 1) + walk μ p (n - 1) := by
  have h (n : ℤ) := Integrable.of_bound (by fun_prop) _ (ae_of_all μ (walk_bound p n))
  --> h : ∀ (n : ℤ), Integrable (fun a => (2 * cs a 1) ^ p * cs a n) μ
  refine .trans (integral_congr_ae (ae_of_all _ fun k => ?_)) (integral_add (h _) (h _))
  --> k : ℝ
  --> ⊢ (fun k => (2 * cs k 1) ^ (p + 1) * cs k n) k = (2 * cs k 1) ^ p * cs k (n + 1) + (2 * cs k 1) ^ p * cs k (n - 1)
  linear_combination (2 * cs k 1) ^ p * (cs k n * en_eq k - en_mul_cs k n)

theorem hasSum_walk (hs : 0 ≤ s) (n : ℤ) :
    HasSum (fun p => exp (-2 * s) * (s ^ p / p !) * walk μ p n) (∫ k, hk s 0 n k ∂μ) := by
  simp only [walk, ← integral_const_mul]
  --> ⊢ HasSum (fun p => ∫ (a : ℝ), rexp (-2 * s) * (s ^ p / ↑p !) * ((2 * cs a 1) ^ p * cs a n) ∂μ) (∫ (k : ℝ), hk s 0 n k ∂μ)
  refine hasSum_integral_of_dominated_convergence _ (fun _ => by fun_prop) (fun p => ae_of_all _ fun k => ?_)
    (ae_of_all _ fun _ => ((hasSum_exp (2 * s)).mul_left (exp (-2 * s))).summable) (integrable_const _)
    (ae_of_all _ fun k => ?_)
  --> p : ℕ;  k : ℝ
  --> ⊢ ‖rexp (-2 * s) * (s ^ p / ↑p !) * ((2 * cs k 1) ^ p * cs k n)‖ ≤ rexp (-2 * s) * ((2 * s) ^ p / ↑p !)
  · grw [norm_mul, walk_bound, norm_of_nonneg (by positivity)]
    --> ⊢ rexp (-2 * s) * (s ^ p / ↑p !) * 2 ^ p ≤ rexp (-2 * s) * ((2 * s) ^ p / ↑p !)
    exact le_of_eq (by ring)
  --> k : ℝ
  --> ⊢ HasSum (fun n_1 => rexp (-2 * s) * (s ^ n_1 / ↑n_1 !) * ((2 * cs k 1) ^ n_1 * cs k n)) (hk s 0 n k)
  · convert! (hasSum_exp (s * (2 * cs k 1))).mul_left (cs k n * exp (-2 * s)) using 1
    --> ⊢ … = fun i => cs k n * rexp (-2 * s) * ((s * (2 * cs k 1)) ^ i / ↑i !)
    · ext p; /-> p : ℕ  ⊢ rexp (-2 * s) * (s ^ p / ↑p !) * ((2 * cs k 1) ^ p * cs k n) = cs k n * rexp (-2 * s) * ((s * (2 * cs k 1)) ^ p / ↑p !) -/ ring
    --> ⊢ hk s 0 n k = cs k n * rexp (-2 * s) * rexp (s * (2 * cs k 1))
    · rw [hk, mul_assoc, ← exp_add, en_eq]; /-> ⊢ rexp (-s * (2 - 2 * cs k 1)) * ((2 - 2 * cs k 1) ^ 0 * cs k n) = cs k n * rexp (-2 * s + s * (2 * cs k 1)) -/ ring_nf

theorem integral_hk_one (hs : 0 ≤ s) (n : ℤ) : ∫ k, hk s 1 n k ∂μ =
    2 * ∫ k, hk s 0 n k ∂μ - ∫ k, hk s 0 (n + 1) k ∂μ - ∫ k, hk s 0 (n - 1) k ∂μ := by
  rw [(((((Comb.at n).const_mul 2).sub (.at (n + 1))).sub (.at (n - 1))).integral (integrable_hk hs 0)).2]
  --> ⊢ ∫ (k : ℝ), hk s 1 n k ∂μ = ∫ (k : ℝ), 2 * (fun x => hk s 0 x k) n - (fun x => hk s 0 x k) (n + 1) - (fun x => hk s 0 x k) (n - 1) ∂μ
  simp only [hk, pow_one, en_mul_cs]
  --> ⊢ ∫ (k : ℝ), rexp (-s * en k) * (2 * cs k n - cs k (n + 1) - cs k (n - 1)) ∂μ = ∫ (k : ℝ), 2 * (rexp (-s * en k) * (en k ^ 0 * cs k n)) - rexp (-s * en k) * (en k ^ 0 * cs k (n + 1)) - rexp (-s * en k) * (en k ^ 0 * cs k (n - 1)) ∂μ
  congr 1; ext k; /-> k : ℝ  ⊢ rexp (-s * en k) * (2 * cs k n - cs k (n + 1) - cs k (n - 1)) = 2 * (rexp (-s * en k) * (en k ^ 0 * cs k n)) - rexp (-s * en k) * (en k ^ 0 * cs k (n + 1)) - rexp (-s * en k) * (en k ^ 0 * cs k (n - 1)) -/ ring

/-- Aliasing errors spread no faster than a random walk. -/
theorem aliasing {w A lam W : ℝ} (hs : 0 ≤ s) (hA : 0 ≤ A) (hl : 0 ≤ lam)
    (h : ∀ n : ℤ, |∫ k, cs k n ∂μ - w * ∫ k, cs k n ∂ν| ≤ A * cosh (lam * n)) {b n : ℕ} (hb : b ≤ 1)
    (hn : n + 1 ≤ W) : |∫ k, hk s b n k ∂μ - w * ∫ k, hk s b n k ∂ν| ≤
      4 * (A * exp (lam * W) * exp (s * lam ^ 2 * exp (lam ^ 2 / 2))) := by
  have h1 (p : ℕ) (n : ℤ) : |walk μ p n - w * walk ν p n| ≤ A * cosh (lam * n) * (2 * cosh lam) ^ p := by
    induction p generalizing n with
    --> ⊢ |walk μ 0 n - w * walk ν 0 n| ≤ A * cosh (lam * ↑n) * (2 * cosh lam) ^ 0
    | zero => simpa [walk] using h n
    | succ p ih =>
      --> ih : ∀ (n : ℤ), |walk μ p n - w * walk ν p n| ≤ A * cosh (lam * ↑n) * (2 * cosh lam) ^ p
      --> ⊢ |walk μ (p + 1) n - w * walk ν (p + 1) n| ≤ A * cosh (lam * ↑n) * (2 * cosh lam) ^ (p + 1)
      grw [walk_succ, walk_succ, mul_add, add_sub_add_comm, abs_add_le, ih, ih]
      --> ⊢ A * cosh (lam * ↑(n + 1)) * (2 * cosh lam) ^ p + A * cosh (lam * ↑(n - 1)) * (2 * cosh lam) ^ p ≤ …
      push_cast
      --> ⊢ A * cosh (lam * (↑n + 1)) * (2 * cosh lam) ^ p + A * cosh (lam * (↑n - 1)) * (2 * cosh lam) ^ p ≤ …
      rw [mul_add, mul_sub, cosh_add, cosh_sub]
      --> ⊢ A * (cosh (lam * ↑n) * cosh (lam * 1) + sinh (lam * ↑n) * sinh (lam * 1)) * (2 * cosh lam) ^ p + A * (cosh (lam * ↑n) * cosh (lam * 1) - sinh (lam * ↑n) * sinh (lam * 1)) * (2 * cosh lam) ^ p ≤ …
      exact le_of_eq (by ring_nf)
  have h2 : cosh lam - 1 ≤ lam ^ 2 / 2 * exp (lam ^ 2 / 2) := by
    have := mul_le_mul_of_nonneg_right (add_one_le_exp (-(lam ^ 2 / 2))) (exp_nonneg (lam ^ 2 / 2))
    --> this : (-(lam ^ 2 / 2) + 1) * rexp (lam ^ 2 / 2) ≤ rexp (-(lam ^ 2 / 2)) * rexp (lam ^ 2 / 2)
    rw [← exp_add, neg_add_cancel, exp_zero] at this
    --> this : (-(lam ^ 2 / 2) + 1) * rexp (lam ^ 2 / 2) ≤ 1
    linarith [cosh_le_exp_half_sq lam]
  have h3 (m : ℤ) (hm : |m| ≤ n + 1) : |∫ k, hk s 0 m k ∂μ - w * ∫ k, hk s 0 m k ∂ν| ≤
      A * exp (lam * W) * exp (s * lam ^ 2 * exp (lam ^ 2 / 2)) := by
    have : cosh (lam * m) ≤ exp (lam * W) := by
      grw [← hn, ← show |(m : ℝ)| ≤ n + 1 from mod_cast hm, ← cosh_abs, abs_mul, abs_of_nonneg hl,
        ← cosh_add_sinh]
      --> ⊢ cosh (lam * |↑m|) ≤ cosh (lam * |↑m|) + sinh (lam * |↑m|)
      exact le_add_of_nonneg_right (Ising.sinh_nonneg (by positivity))
    refine (((hasSum_walk hs m).sub ((hasSum_walk hs m).mul_left w)).norm_le_of_bounded
      (((hasSum_exp (s * (2 * cosh lam))).mul_left (exp (-2 * s))).mul_left (A * exp (lam * W)))
      fun p => ?_).trans ?_
    --> p : ℕ
    --> ⊢ ‖rexp (-2 * s) * (s ^ p / ↑p !) * walk μ p m - w * (rexp (-2 * s) * (s ^ p / ↑p !) * walk ν p m)‖ ≤ A * rexp (lam * W) * (rexp (-2 * s) * ((s * (2 * cosh lam)) ^ p / ↑p !))
    · grw [mul_left_comm w, ← mul_sub, norm_eq_abs, abs_mul, h1, this, abs_of_nonneg (by positivity)]
      --> ⊢ rexp (-2 * s) * (s ^ p / ↑p !) * (A * rexp (lam * W) * (2 * cosh lam) ^ p) ≤ …
      exact le_of_eq (by ring)
    --> ⊢ A * rexp (lam * W) * (rexp (-2 * s) * rexp (s * (2 * cosh lam))) ≤ …
    · rw [← exp_add]; gcongr; /-> ⊢ -2 * s + s * (2 * cosh lam) ≤ s * lam ^ 2 * rexp (lam ^ 2 / 2) -/ nlinarith
  interval_cases b
  --> hb : 0 ≤ 1  ⊢ |∫ (k : ℝ), hk s 0 (↑n) k ∂μ - w * ∫ (k : ℝ), hk s 0 (↑n) k ∂ν| ≤ …
  · exact (h3 n (by simp)).trans (le_mul_of_one_le_left (by positivity) (by simp))
  --> hb : 1 ≤ 1  ⊢ |∫ (k : ℝ), hk s 1 (↑n) k ∂μ - w * ∫ (k : ℝ), hk s 1 (↑n) k ∂ν| ≤ …
  · rw [integral_hk_one hs, integral_hk_one hs, abs_le]
    have h0 := abs_le.1 (h3 n (by simp))
    --> h0 : -(A * rexp (lam * W) * rexp (s * lam ^ 2 * rexp (lam ^ 2 / 2))) ≤ ∫ (k : ℝ), hk s 0 (↑n) k ∂μ - w * ∫ (k : ℝ), hk s 0 (↑n) k ∂ν ∧ ∫ (k : ℝ), hk s 0 (↑n) k ∂μ - w * ∫ (k : ℝ), hk s 0 (↑n) k ∂ν ≤ A * rexp (lam * W) * rexp (s * lam ^ 2 * rexp (lam ^ 2 / 2))
    --> ⊢ (long)
    have h1 := abs_le.1 (h3 (n + 1) (abs_le.2 (by omega)))
    --> h1 : -(A * rexp (lam * W) * rexp (s * lam ^ 2 * rexp (lam ^ 2 / 2))) ≤ ∫ (k : ℝ), hk s 0 (↑n + 1) k ∂μ - w * ∫ (k : ℝ), hk s 0 (↑n + 1) k ∂ν ∧ ∫ (k : ℝ), hk s 0 (↑n + 1) k ∂μ - w * ∫ (k : ℝ), hk s 0 (↑n + 1) k ∂ν ≤ A * rexp (lam * W) * rexp (s * lam ^ 2 * rexp (lam ^ 2 / 2))
    --> ⊢ (long)
    have h2 := abs_le.1 (h3 (n - 1) (abs_le.2 (by omega)))
    --> h2 : -(A * rexp (lam * W) * rexp (s * lam ^ 2 * rexp (lam ^ 2 / 2))) ≤ ∫ (k : ℝ), hk s 0 (↑n - 1) k ∂μ - w * ∫ (k : ℝ), hk s 0 (↑n - 1) k ∂ν ∧ ∫ (k : ℝ), hk s 0 (↑n - 1) k ∂μ - w * ∫ (k : ℝ), hk s 0 (↑n - 1) k ∂ν ≤ A * rexp (lam * W) * rexp (s * lam ^ 2 * rexp (lam ^ 2 / 2))
    --> ⊢ (long)
    constructor <;> linarith

theorem midpoint_cs {N : ℕ} (hN : 0 < N) {lam : ℝ} (hl : 0 ≤ lam) (n : ℤ) :
    |∫ k, cs k n ∂mu1 - (N : ℝ)⁻¹ * ∑ m ∈ range N, cs ((m + 1 / 2) / N) n| ≤
      2 / exp (lam * (2 * N)) * cosh (lam * n) := by
  rw [integral_cs]
  --> ⊢ |(if n = 0 then 1 else 0) - …| ≤ …
  by_cases h0 : n = 0
  --> h0 : n = 0
  · simp [h0, cs, hN.ne']; /-> ⊢ 0 ≤ 2 / rexp (lam * (2 * ↑N)) -/ positivity
  --> h0 : ¬n = 0
  rw [if_neg h0, zero_sub, abs_neg, abs_mul]
  --> ⊢ |(↑N)⁻¹| * |∑ m ∈ range N, cs ((↑m + 1 / 2) / ↑N) n| ≤ 2 / rexp (lam * (2 * ↑N)) * cosh (lam * ↑n)
  rcases lt_or_ge |(n : ℝ)| (2 * N) with h | h
  --> h : |↑n| < 2 * ↑N
  · have hs : sin (n / (2 * N) * Real.pi) ≠ 0 := by
      have : |n / (2 * N) * Real.pi| < Real.pi := by
        simpa [abs_div, abs_of_pos pi_pos, pi_pos, div_lt_one, hN] using h
      simp [sin_eq_zero_iff_of_lt_of_lt (abs_lt.1 this).1 (abs_lt.1 this).2, h0, hN.ne']
    have (m : ℕ) : sin (n * Real.pi * ((m + 1 : ℕ) / N)) - sin (n * Real.pi * (m / N)) =
        2 * sin (n / (2 * N) * Real.pi) * cs ((m + 1 / 2) / N) n := by
      rw [sin_sub_sin, cs]; push_cast; /-> ⊢ 2 * sin ((↑n * π * ((↑m + 1) / ↑N) - ↑n * π * (↑m / ↑N)) / 2) * cos ((↑n * π * ((↑m + 1) / ↑N) + ↑n * π * (↑m / ↑N)) / 2) = 2 * sin (↑n / (2 * ↑N) * π) * cos (π * ((↑m + 1 / 2) / ↑N) * ↑n) -/ ring_nf
    have e := sum_range_sub (fun m => sin (n * Real.pi * (m / N))) N
    --> e : ∑ i ∈ range N, (sin (↑n * π * (↑(i + 1) / ↑N)) - sin (↑n * π * (↑i / ↑N))) = sin (↑n * π * (↑N / ↑N)) - sin (↑n * π * (↑0 / ↑N))
    simp only [this, ← mul_sum] at e
    --> e : 2 * sin (↑n / (2 * ↑N) * π) * ∑ i ∈ range N, cs ((↑i + 1 / 2) / ↑N) n = …
    rw [mul_left_cancel₀ (mul_ne_zero two_ne_zero hs) (c := 0) (e.trans (by simp [hN.ne']))]
    --> ⊢ |(↑N)⁻¹| * |0| ≤ 2 / rexp (lam * (2 * ↑N)) * cosh (lam * ↑n)
    simp; /-> ⊢ 0 ≤ 2 / rexp (lam * (2 * ↑N)) * cosh (lam * ↑n) -/ positivity
  --> h : 2 * ↑N ≤ |↑n|
  · grw [abs_sum_le_sum_abs, abs_cs_le, h, ← cosh_abs, abs_mul, abs_of_nonneg hl, cosh_eq,
      ← exp_nonneg (-_)]
    --> ⊢ |(↑N)⁻¹| * ∑ i ∈ range N, 1 ≤ 2 / rexp (lam * |↑n|) * ((rexp (lam * |↑n|) + 0) / 2)
    simp [hN.ne']

/-- The error of the midpoint rule with `N` steps, of which `M` are kept. -/
def err1 (s lam W M N : ℝ) : ℝ :=
  4 * (2 / exp (lam * (2 * N)) * exp (lam * W) * exp (s * lam ^ 2 * exp (lam ^ 2 / 2))) +
    (N - M) * (exp (-s * en (M / N)) * 4) / N

theorem heat_rule {N M W b n : ℕ} {lam : ℝ} (hs : 0 ≤ s) (hl : 0 ≤ lam) (hN : 0 < N) (hM : M ≤ N)
    (hb : b ≤ 1) (hn : n < W) :
    |∫ k, hk s b n k ∂mu1 - (∑ m ∈ range M, hk s b n ((m + 1 / 2) / N)) / N| ≤ err1 s lam W M N := by
  let ν : Measure ℝ := ∑ m ∈ range N, .dirac ((m + 1 / 2) / N)
  have e (f : ℝ → ℝ) : ∫ k, f k ∂ν = ∑ m ∈ range N, f ((m + 1 / 2) / N) := by
    rw [integral_finsetSum_measure fun _ _ => integrable_dirac (by simp)]
    --> ⊢ ∑ i ∈ range N, ∫ (a : ℝ), f a ∂Measure.dirac ((↑i + 1 / 2) / ↑N) = ∑ m ∈ range N, f ((↑m + 1 / 2) / ↑N)
    simp only [integral_dirac]
  refine (abs_sub_le _ _ _).trans (add_le_add (aliasing (ν := ν) (w := (N : ℝ)⁻¹) hs (by positivity) hl
    (fun n => e _ ▸ midpoint_cs hN hl n) hb (mod_cast hn)) ?_)
  --> ⊢ |(↑N)⁻¹ * ∫ (k : ℝ), hk s b (↑n) k ∂ν - …| ≤ (↑N - ↑M) * (rexp (-s * en (↑M / ↑N)) * 4) / ↑N
  rw [e, inv_mul_eq_div, ← sub_div, ← sum_Ico_eq_sub _ hM, abs_div, Nat.abs_cast, ← Nat.cast_sub hM,
    ← Nat.card_Ico, ← nsmul_eq_mul]
  --> ⊢ |∑ k ∈ Ico M N, hk s b (↑n) ((↑k + 1 / 2) / ↑N)| / ↑N ≤ #(Ico M N) • (rexp (-s * en (↑M / ↑N)) * 4) / ↑N
  gcongr
  --> ⊢ |∑ k ∈ Ico M N, hk s b (↑n) ((↑k + 1 / 2) / ↑N)| ≤ #(Ico M N) • (rexp (-s * en (↑M / ↑N)) * 4)
  refine (abs_sum_le_sum_abs _ _).trans (sum_le_card_nsmul _ _ _ fun m hm => ?_)
  --> m : ℕ;  hm : m ∈ Ico M N  ⊢ |hk s b (↑n) ((↑m + 1 / 2) / ↑N)| ≤ rexp (-s * en (↑M / ↑N)) * 4
  have : (M : ℝ) ≤ m ∧ (m : ℝ) + 1 ≤ N := mod_cast mem_Ico.1 hm
  have : en (M / N) ≤ en ((m + 1 / 2) / N) := by
    simp only [en_eq, cs, Int.cast_one, mul_one]
    --> ⊢ 2 - 2 * cos (π * (↑M / ↑N)) ≤ 2 - 2 * cos (π * ((↑m + 1 / 2) / ↑N))
    gcongr 2
    --> ⊢ cos (π * ((↑m + 1 / 2) / ↑N)) ≤ cos (π * (↑M / ↑N))
    exact cos_le_cos_of_nonneg_of_le_pi (by positivity) (by field_simp; linarith) (by gcongr; /-> ⊢ ↑M ≤ ↑m + 1 / 2 -/ linarith)
  grw [abs_hk_le, neg_mul, neg_mul, this, pow_le_pow_right₀ (by simp) hb, pow_one]

theorem prod_err {x y : Fin 3 → ℝ} {η : ℝ} (hx : ∀ i, |x i| ≤ 4) (h : ∀ i, |x i - y i| ≤ η) (hη : η ≤ 1) :
    |∏ i, x i - ∏ i, y i| ≤ 61 * η := by
  have hy (i) : |y i| ≤ 5 := by linarith [hx i, h i, abs_le.1 (abs_abs_sub_abs_le_abs_sub (x i) (y i))]
  have h0 := (abs_nonneg _).trans (h 0)
  --> h0 : 0 ≤ η
  have : ∏ i, x i - ∏ i, y i =
      (x 0 - y 0) * x 1 * x 2 + y 0 * (x 1 - y 1) * x 2 + y 0 * y 1 * (x 2 - y 2) := by
    simp only [Fin.prod_univ_three]; /-> ⊢ x 0 * x 1 * x 2 - y 0 * y 1 * y 2 = … -/ ring
  grw [this, abs_add_three]
  --> ⊢ |(x 0 - y 0) * x 1 * x 2| + |y 0 * (x 1 - y 1) * x 2| + |y 0 * y 1 * (x 2 - y 2)| ≤ 61 * η
  simp only [abs_mul]
  --> ⊢ |x 0 - y 0| * |x 1| * |x 2| + |y 0| * |x 1 - y 1| * |x 2| + |y 0| * |y 1| * |x 2 - y 2| ≤ 61 * η
  grw [h, h, h, hx, hx, hy, hy]
  --> ⊢ η * 4 * 4 + 5 * η * 4 + 5 * 5 * η ≤ 61 * η
  linarith

end Quad

open Quad

structure Rule where
  (J L K M W : ℕ)
  (t0 r eta err : ℝ)
  (al u c lam : ℕ → ℝ)
  (n1 n2 : ℕ → ℕ)

namespace Rule

variable (R : Rule)

def T (j : ℕ) : ℝ := R.t0 * 2 ^ j

def N (j : ℕ) : ℝ := R.n1 j * 2 ^ R.n2 j

def time (j l i : ℕ) : ℝ := R.T j * (3 / 2 - R.u l) * R.al i

def H (i b n j l : ℕ) : ℝ :=
  (∑ m ∈ range R.M, exp (-R.time j l i * en ((m + 1 / 2) / R.N j)) *
    (en ((m + 1 / 2) / R.N j) ^ b * cos (Real.pi * ((m + 1 / 2) / R.N j) * n))) / R.N j

def D (i x y z : ℕ) : ℝ :=
  ∑ j ∈ range R.J, R.al i * R.T j ^ 2 * ∑ l ∈ range R.L, R.c l *
    (R.H 0 (if 0 = i then 1 else 0) x j l * R.H 1 (if 1 = i then 1 else 0) y j l *
      R.H 2 (if 2 = i then 1 else 0) z j l)

/-- The reference conductances. -/
def α (i : Fin 3) : ℝ := R.al i

def OK : Prop :=
  0 < R.M ∧ 0 ≤ R.t0 ∧ 0 ≤ R.r ∧ R.eta ≤ 1 ∧ 2 ≤ R.T R.J * R.r ^ 4 ∧ (∀ i < 3, 1 / 4 ≤ R.al i) ∧
  (∀ l < R.L, |R.u l| ≤ 1 / 2) ∧ ∑ l ∈ range R.L, |R.c l| ≤ 2 ∧
  (∀ n < R.K, |mom (1 / 2) 1 n - mom (-1 / 2) 2 n - ∑ l ∈ range R.L, R.c l * R.u l ^ n| ≤ 6 * (1 / 2) ^ R.K) ∧
  (∀ j < R.J, R.M ≤ R.n1 j ∧ 0 ≤ R.lam j ∧
    ∀ l < R.L, ∀ i < 3, err1 (R.time j l i) (R.lam j) R.W R.M (R.N j) ≤ R.eta) ∧
  ∀ i < 3, 216 * (R.J * (8 * (6 * (1 / 2) ^ R.K)) + R.r) + R.t0 +
    ∑ j ∈ range R.J, |R.al i * R.T j ^ 2| * ∑ l ∈ range R.L, |R.c l| * (61 * R.eta) ≤ R.err

def Q (y : ℝ) : ℝ :=
  ∑ j ∈ range R.J, R.T j ^ 2 * ∑ l ∈ range R.L, R.c l * exp ((R.u l - 3 / 2) * (R.T j * y))

variable {R}

theorem OK.le_α (h : R.OK) (i : Fin 3) : 1 / 4 ≤ R.α i := h.2.2.2.2.2.1 i i.2

theorem OK.Q_spec (h : R.OK) (y : ℝ) (hy : 0 ≤ y) :
    |1 - y ^ 2 * R.Q y| ≤ R.J * (8 * (6 * (1 / 2) ^ R.K)) + psi (R.T R.J * y) + R.t0 * y := by
  obtain ⟨-, ht, -, -, -, -, hu, hc, hm, -⟩ := h
  --> ht : 0 ≤ R.t0;  hu : ∀ l < R.L, |R.u l| ≤ 1 / 2;  hc : ∑ l ∈ range R.L, |R.c l| ≤ 2
  --> hm : ∀ n < R.K, |mom (1 / 2) 1 n - mom (-1 / 2) 2 n - ∑ l ∈ range R.L, R.c l * R.u l ^ n| ≤ 6 * (1 / 2) ^ R.K
  have hT (j) : 0 ≤ R.T j * y := by unfold T; /-> ⊢ 0 ≤ R.t0 * 2 ^ j * y -/ positivity
  have tail {u b : ℝ} (n : ℕ) (hu : |u| ≤ 1 / 2) (hb : |b| ≤ 2) : |mom u b n| ≤ (1 / 2) ^ n * 2 := by
    grw [mom, abs_mul, abs_div, abs_add_le, abs_div, abs_mul, abs_pow, abs_pow, hu, hu, hb,
      ← le_abs_self, ← le_abs_self, ← n.cast_nonneg (α := ℝ), ← n.cast_nonneg (α := ℝ)]
    --> ⊢ (1 / 2) ^ n * (((1 / 2) ^ 2 / (0 + 2) + 2 * (1 / 2)) / (0 + 1)) ≤ (1 / 2) ^ n * 2
    norm_num
  have h1 (j : ℕ) := panel (hT j) fun n => (lt_or_ge n R.K).elim (hm n) fun hn => by
    --> j n : ℕ;  hn : R.K ≤ n
    --> ⊢ |mom (1 / 2) 1 n - mom (-1 / 2) 2 n - ∑ l ∈ range R.L, R.c l * R.u l ^ n| ≤ 6 * (1 / 2) ^ R.K
    have : |∑ l ∈ range R.L, R.c l * R.u l ^ n| ≤ (∑ l ∈ range R.L, |R.c l|) * (1 / 2) ^ n := by
      grw [abs_sum_le_sum_abs, sum_mul]
      --> ⊢ ∑ i ∈ range R.L, |R.c i * R.u i ^ n| ≤ ∑ i ∈ range R.L, |R.c i| * (1 / 2) ^ n
      gcongr with l hl
      --> l : ℕ;  hl : l ∈ range R.L  ⊢ |R.c l * R.u l ^ n| ≤ |R.c l| * (1 / 2) ^ n
      grw [abs_mul, abs_pow, hu l (mem_range.1 hl)]
    grw [abs_sub, abs_sub, this, hc, tail n (by norm_num) (by simp), tail n (by norm_num) (by simp)]
    --> ⊢ (1 / 2) ^ n * 2 + (1 / 2) ^ n * 2 + 2 * (1 / 2) ^ n ≤ 6 * (1 / 2) ^ R.K
    linarith [pow_le_pow_of_le_one (a := (1 / 2 : ℝ)) (by simp) (by norm_num) hn]
  --> h1 : ∀ (j : ℕ), |psi (R.T j * y) - psi (2 * (R.T j * y)) - ∑ l ∈ range R.L, (R.T j * y) ^ 2 * R.c l * rexp ((R.u l - 3 / 2) * (R.T j * y))| ≤ 8 * (6 * (1 / 2) ^ R.K)
  have h2 : |psi (R.T 0 * y) - psi (R.T R.J * y) - y ^ 2 * R.Q y| ≤ R.J * (8 * (6 * (1 / 2) ^ R.K)) := by
    grw [← sum_range_sub' fun j => psi (R.T j * y), Q, mul_sum, ← sum_sub_distrib, abs_sum_le_sum_abs]
    --> ⊢ ∑ i ∈ range R.J, |psi (R.T i * y) - psi (R.T (i + 1) * y) - y ^ 2 * (R.T i ^ 2 * ∑ l ∈ range R.L, R.c l * rexp ((R.u l - 3 / 2) * (R.T i * y)))| ≤ ↑R.J * (8 * (6 * (1 / 2) ^ R.K))
    refine (sum_le_sum fun j _ => (h1 j).trans_eq' ?_).trans (by simp)
    --> j : ℕ;  x✝ : j ∈ range R.J
    --> ⊢ |psi (R.T j * y) - psi (2 * (R.T j * y)) - ∑ l ∈ range R.L, (R.T j * y) ^ 2 * R.c l * rexp ((R.u l - 3 / 2) * (R.T j * y))| = |psi (R.T j * y) - psi (R.T (j + 1) * y) - y ^ 2 * (R.T j ^ 2 * ∑ l ∈ range R.L, R.c l * rexp ((R.u l - 3 / 2) * (R.T j * y)))|
    simp only [T, mul_sum]
    --> ⊢ |psi (R.t0 * 2 ^ j * y) - psi (2 * (R.t0 * 2 ^ j * y)) - ∑ l ∈ range R.L, (R.t0 * 2 ^ j * y) ^ 2 * R.c l * rexp ((R.u l - 3 / 2) * (R.t0 * 2 ^ j * y))| = |psi (R.t0 * 2 ^ j * y) - psi (R.t0 * 2 ^ (j + 1) * y) - ∑ i ∈ range R.L, y ^ 2 * ((R.t0 * 2 ^ j) ^ 2 * (R.c i * rexp ((R.u i - 3 / 2) * (R.t0 * 2 ^ j * y))))|
    congr 2
    --> ⊢ psi (R.t0 * 2 ^ j * y) - psi (2 * (R.t0 * 2 ^ j * y)) = psi (R.t0 * 2 ^ j * y) - psi (R.t0 * 2 ^ (j + 1) * y)
    · ring_nf
    --> ⊢ ∑ l ∈ range R.L, (R.t0 * 2 ^ j * y) ^ 2 * R.c l * rexp ((R.u l - 3 / 2) * (R.t0 * 2 ^ j * y)) = ∑ i ∈ range R.L, y ^ 2 * ((R.t0 * 2 ^ j) ^ 2 * (R.c i * rexp ((R.u i - 3 / 2) * (R.t0 * 2 ^ j * y))))
    · exact sum_congr rfl fun _ _ => by ring
  have h3 := psi_bounds (hT 0)
  --> h3 : 0 ≤ psi (R.T 0 * y) ∧ psi (R.T 0 * y) ≤ 1 ∧ 1 - R.T 0 * y ≤ psi (R.T 0 * y) ∧ R.T 0 * y * psi (R.T 0 * y) ≤ 2
  have h4 := (psi_bounds (hT R.J)).1
  --> h4 : 0 ≤ psi (R.T R.J * y)
  rw [show R.T 0 = R.t0 by simp [T]] at h2 h3
  --> h2 : |psi (R.t0 * y) - psi (R.T R.J * y) - y ^ 2 * R.Q y| ≤ ↑R.J * (8 * (6 * (1 / 2) ^ R.K))
  --> h3 : 0 ≤ psi (R.t0 * y) ∧ psi (R.t0 * y) ≤ 1 ∧ 1 - R.t0 * y ≤ psi (R.t0 * y) ∧ R.t0 * y * psi (R.t0 * y) ≤ 2
  rw [abs_le] at h2 ⊢
  --> h2 : -(↑R.J * (8 * (6 * (1 / 2) ^ R.K))) ≤ … ∧ psi (R.t0 * y) - psi (R.T R.J * y) - y ^ 2 * R.Q y ≤ ↑R.J * (8 * (6 * (1 / 2) ^ R.K))
  --> ⊢ -(… + R.t0 * y) ≤ 1 - y ^ 2 * R.Q y ∧ 1 - y ^ 2 * R.Q y ≤ ↑R.J * (8 * (6 * (1 / 2) ^ R.K)) + psi (R.T R.J * y) + R.t0 * y
  constructor <;> linarith

theorem OK.dgreen (h : R.OK) (i : Fin 3) {x : Site} (hx : ∀ j, (x j).natAbs < R.W) :
    |dgreen R.α i x - R.D i (x 0).natAbs (x 1).natAbs (x 2).natAbs| ≤ R.err := by
  have hα := h.le_α
  --> hα : ∀ (i : Fin 3), 1 / 4 ≤ R.α i
  have ⟨hM, ht, hr, hη, hT, _, hu, _, _, hj, he⟩ := h
  --> hM : 0 < R.M;  ht : 0 ≤ R.t0;  hr : 0 ≤ R.r;  hη : R.eta ≤ 1;  hT : 2 ≤ R.T R.J * R.r ^ 4
  --> left✝² : ∀ i < 3, 1 / 4 ≤ R.al i;  hu : ∀ l < R.L, |R.u l| ≤ 1 / 2
  --> left✝¹ : ∑ l ∈ range R.L, |R.c l| ≤ 2
  --> left✝ : ∀ n < R.K, |mom (1 / 2) 1 n - mom (-1 / 2) 2 n - ∑ l ∈ range R.L, R.c l * R.u l ^ n| ≤ 6 * (1 / 2) ^ R.K
  --> hj : ∀ j < R.J, R.M ≤ R.n1 j ∧ 0 ≤ R.lam j ∧ ∀ l < R.L, ∀ i < 3, err1 (R.time j l i) (R.lam j) (↑R.W) (↑R.M) (R.N j) ≤ R.eta
  --> he : ∀ i < 3, 216 * (↑R.J * (8 * (6 * (1 / 2) ^ R.K)) + R.r) + R.t0 + ∑ j ∈ range R.J, |R.al i * R.T j ^ 2| * ∑ l ∈ range R.L, |R.c l| * (61 * R.eta) ≤ R.err
  let Φ (k : Fin 3 → ℝ) := R.α i * en (k i) * Cs k x
  have hΦ (k) : |Φ k| ≤ eps R.α k := by
    grw [abs_mul, abs_Cs_le, le_eps fun i => by linarith [hα i], mul_one]
  have hs (j) {l} (hl : l < R.L) (d : Fin 3) : 0 ≤ R.time j l d :=
    mul_nonneg (mul_nonneg (by unfold T; positivity) (by linarith [abs_le.1 (hu l hl)]))
      ((hα d).trans' (by simp))
  let b (d : Fin 3) : ℕ := if d.1 = i then 1 else 0
  have hb (d) : b d ≤ 1 := by unfold b; /-> ⊢ (if ↑d = ↑i then 1 else 0) ≤ 1 -/ split <;> simp
  let f (j : ℕ) (l : Fin R.L) (d : Fin 3) := hk (R.time j l d) (b d) (x d).natAbs
  have ⟨hi, e⟩ := (Comb.sum (s := range R.J) fun j _ =>
    (Comb.finset' univ (fun l : Fin R.L => R.c l) (j, ·)).const_mul (R.al i * R.T j ^ 2)).integral (μ := mu3)
    fun p => Integrable.fintype_prod (f := f p.1 p.2) fun d => integrable_hk (hs _ p.2.2 d) _ _
  --> hi : Integrable (fun k => ∑ a ∈ range R.J, R.al ↑i * R.T a ^ 2 * ∑ a_1, R.c ↑a_1 * (fun p => ∏ i, f p.1 p.2 i (k i)) (a, a_1)) mu3
  --> e : ∑ a ∈ range R.J, R.al ↑i * R.T a ^ 2 * ∑ a_1, R.c ↑a_1 * (fun x => ∫ (k : Fin 3 → ℝ), ∏ i, f x.1 x.2 i (k i) ∂mu3) (a, a_1) = ∫ (k : Fin 3 → ℝ), ∑ a ∈ range R.J, R.al ↑i * R.T a ^ 2 * ∑ a_1, R.c ↑a_1 * (fun p => ∏ i, f p.1 p.2 i (k i)) (a, a_1) ∂mu3
  have e' (k : Fin 3 → ℝ) : ∑ j ∈ range R.J, R.al i * R.T j ^ 2 * ∑ l : Fin R.L, R.c l * ∏ d, f j l d (k d) =
      Φ k * R.Q (eps R.α k) := by
    simp only [Q, mul_sum]
    --> ⊢ ∑ x ∈ range R.J, ∑ i_1, R.al ↑i * R.T x ^ 2 * (R.c ↑i_1 * ∏ d, f x i_1 d (k d)) = ∑ x ∈ range R.J, ∑ i ∈ range R.L, Φ k * (R.T x ^ 2 * (R.c i * rexp ((R.u i - 3 / 2) * (R.T x * eps R.α k))))
    refine sum_congr rfl fun j _ => .trans (sum_congr rfl fun l _ => ?_) (sum_range _).symm
    --> j : ℕ;  x✝¹ : j ∈ range R.J;  l : Fin R.L;  x✝ : l ∈ univ
    --> ⊢ R.al ↑i * R.T j ^ 2 * (R.c ↑l * ∏ d, f j l d (k d)) = Φ k * (R.T j ^ 2 * (R.c ↑l * rexp ((R.u ↑l - 3 / 2) * (R.T j * eps R.α k))))
    have : ∏ d, en (k d) ^ b d = en (k i) := by simp [b, Fin.val_inj]
    simp only [f, hk, prod_mul_distrib, this, Nat.cast_natAbs, Int.cast_id, cs_abs, ← exp_sum, Φ, Cs, eps,
      time, α, Fin.sum_univ_three]
    --> ⊢ R.al ↑i * R.T j ^ 2 * (R.c ↑l * (rexp (-(R.T j * (3 / 2 - R.u ↑l) * R.al ↑0) * en (k 0) + -(R.T j * (3 / 2 - R.u ↑l) * R.al ↑1) * en (k 1) + -(R.T j * (3 / 2 - R.u ↑l) * R.al ↑2) * en (k 2)) * (en (k i) * ∏ x_1, cs (k x_1) (x x_1)))) = (R.al ↑i * en (k i) * ∏ x_1, cs (k x_1) (x x_1)) * (R.T j ^ 2 * (R.c ↑l * rexp ((R.u ↑l - 3 / 2) * (R.T j * (R.al ↑0 * en (k 0) + R.al ↑1 * en (k 1) + R.al ↑2 * en (k 2))))))
    ring_nf
  simp only [e', integral_fintype_prod_eq_prod] at hi e
  --> hi : Integrable (fun k => Φ k * R.Q (eps R.α k)) mu3
  --> e : ∑ x ∈ range R.J, R.al ↑i * R.T x ^ 2 * ∑ x_1, R.c ↑x_1 * ∏ i, ∫ (x_2 : ℝ), f x x_1 i x_2 ∂mu1 = ∫ (k : Fin 3 → ℝ), Φ k * R.Q (eps R.α k) ∂mu3
  refine (abs_sub_le _ (∫ k, Φ k * R.Q (eps R.α k) ∂mu3) _).trans ((add_le_add ?_ ?_).trans (he i i.2))
  --> ⊢ |Up.dgreen R.α i x - ∫ (k : Fin 3 → ℝ), Φ k * R.Q (eps R.α k) ∂mu3| ≤ 216 * (↑R.J * (8 * (6 * (1 / 2) ^ R.K)) + R.r) + R.t0
  · have := expansion hα hΦ (by positivity) hr hT h.Q_spec
    --> this : |∫ (k : Fin 3 → ℝ), Φ k / eps R.α k ^ 2 - Φ k * R.Q (eps R.α k) ∂mu3| ≤ 216 * (↑R.J * (8 * (6 * (1 / 2) ^ R.K)) + R.r) + R.t0
    rw [integral_sub (integrable_div_eps_sq hα (by fun_prop) hΦ) hi] at this
    --> this : |∫ (a : Fin 3 → ℝ), Φ a / eps R.α a ^ 2 ∂mu3 - ∫ (a : Fin 3 → ℝ), Φ a * R.Q (eps R.α a) ∂mu3| ≤ …
    simpa only [Up.dgreen, FT, div_mul_eq_mul_div] using this
  --> ⊢ |∫ (k : Fin 3 → ℝ), Φ k * R.Q (eps R.α k) ∂mu3 - …| ≤ ∑ j ∈ range R.J, |R.al ↑i * R.T j ^ 2| * ∑ l ∈ range R.L, |R.c l| * (61 * R.eta)
  · grw [← e, D, ← sum_sub_distrib, abs_sum_le_sum_abs]
    --> ⊢ ∑ i_1 ∈ range R.J, |R.al ↑i * R.T i_1 ^ 2 * ∑ x, R.c ↑x * ∏ i, ∫ (x_1 : ℝ), f i_1 x i x_1 ∂mu1 - R.al ↑i * R.T i_1 ^ 2 * ∑ l ∈ range R.L, R.c l * (R.H 0 (if 0 = ↑i then 1 else 0) (x 0).natAbs i_1 l * R.H 1 (if 1 = ↑i then 1 else 0) (x 1).natAbs i_1 l * R.H 2 (if 2 = ↑i then 1 else 0) (x 2).natAbs i_1 l)| ≤ …
    gcongr with j hj'
    --> j : ℕ;  hj' : j ∈ range R.J
    --> ⊢ |R.al ↑i * R.T j ^ 2 * ∑ x, R.c ↑x * ∏ i, ∫ (x_1 : ℝ), f j x i x_1 ∂mu1 - R.al ↑i * R.T j ^ 2 * ∑ l ∈ range R.L, R.c l * (R.H 0 (if 0 = ↑i then 1 else 0) (x 0).natAbs j l * R.H 1 (if 1 = ↑i then 1 else 0) (x 1).natAbs j l * R.H 2 (if 2 = ↑i then 1 else 0) (x 2).natAbs j l)| ≤ …
    grw [← mul_sub, abs_mul, sum_range, sum_range, ← sum_sub_distrib, abs_sum_le_sum_abs]
    --> ⊢ |R.al ↑i * R.T j ^ 2| * ∑ i_1, |R.c ↑i_1 * ∏ i, ∫ (x : ℝ), f j i_1 i x ∂mu1 - R.c ↑i_1 * (R.H 0 (if 0 = ↑i then 1 else 0) (x 0).natAbs j ↑i_1 * R.H 1 (if 1 = ↑i then 1 else 0) (x 1).natAbs j ↑i_1 * R.H 2 (if 2 = ↑i then 1 else 0) (x 2).natAbs j ↑i_1)| ≤ |R.al ↑i * R.T j ^ 2| * ∑ i, |R.c ↑i| * (61 * R.eta)
    gcongr with l
    --> l : Fin R.L;  a✝ : l ∈ univ
    --> ⊢ |R.c ↑l * ∏ i, ∫ (x : ℝ), f j l i x ∂mu1 - R.c ↑l * (R.H 0 (if 0 = ↑i then 1 else 0) (x 0).natAbs j ↑l * R.H 1 (if 1 = ↑i then 1 else 0) (x 1).natAbs j ↑l * R.H 2 (if 2 = ↑i then 1 else 0) (x 2).natAbs j ↑l)| ≤ |R.c ↑l| * (61 * R.eta)
    rw [← mul_sub, abs_mul]
    --> ⊢ |R.c ↑l| * |∏ i, ∫ (x : ℝ), f j l i x ∂mu1 - … * …| ≤ |R.c ↑l| * (61 * R.eta)
    gcongr
    --> ⊢ … ≤ 61 * R.eta
    obtain ⟨h1, h2, h3⟩ := hj j (mem_range.1 hj')
    --> h1 : R.M ≤ R.n1 j;  h2 : 0 ≤ R.lam j
    --> h3 : ∀ l < R.L, ∀ i < 3, err1 (R.time j l i) (R.lam j) (↑R.W) (↑R.M) (R.N j) ≤ R.eta
    replace h1 := h1.trans (Nat.le_mul_of_pos_right _ (Nat.two_pow_pos (R.n2 j)))
    --> h1 : R.M ≤ R.n1 j * 2 ^ R.n2 j
    refine .trans ?_ (prod_err (x := fun d => ∫ k, f j l d k ∂mu1)
      (y := fun d => R.H d (b d) (x d).natAbs j l) (fun d => ?_) (fun d => ?_) hη)
    --> ⊢ … ≤ |∏ i, ∫ (k : ℝ), f j l i k ∂mu1 - ∏ i, R.H (↑i) (b i) (x i).natAbs j ↑l|
    · simp only [Fin.prod_univ_three]; /-> ⊢ |((∫ (x : ℝ), f j l 0 x ∂mu1) * ∫ (x : ℝ), f j l 1 x ∂mu1) * ∫ (x : ℝ), f j l 2 x ∂mu1 - …| ≤ |((∫ (x : ℝ), f j l 0 x ∂mu1) * ∫ (x : ℝ), f j l 1 x ∂mu1) * ∫ (x : ℝ), f j l 2 x ∂mu1 - R.H (↑0) (b 0) (x 0).natAbs j ↑l * R.H (↑1) (b 1) (x 1).natAbs j ↑l * R.H (↑2) (b 2) (x 2).natAbs j ↑l| -/ rfl
    --> d : Fin 3  ⊢ |∫ (k : ℝ), f j l d k ∂mu1| ≤ 4
    · refine (norm_integral_le_of_norm_le_const (ae_of_all mu1 (abs_hk_le' (hs j l.2 d) _ _))
        (f := f j l d)).trans ?_
      --> ⊢ 4 ^ b d * mu1.real Set.univ ≤ 4
      simpa using pow_le_pow_right₀ (a := (4 : ℝ)) (by simp) (hb d)
    --> d : Fin 3  ⊢ |∫ (k : ℝ), f j l d k ∂mu1 - R.H (↑d) (b d) (x d).natAbs j ↑l| ≤ R.eta
    · have := heat_rule (hs j l.2 d) h2 (hM.trans_le h1) h1 (hb d) (hx d)
      --> this : |∫ (k : ℝ), hk (R.time j ↑l ↑d) (b d) (↑(x d).natAbs) k ∂mu1 - (∑ m ∈ range R.M, hk (R.time j ↑l ↑d) (b d) (↑(x d).natAbs) ((↑m + 1 / 2) / ↑(R.n1 j * 2 ^ R.n2 j))) / ↑(R.n1 j * 2 ^ R.n2 j)| ≤ err1 (R.time j ↑l ↑d) (R.lam j) ↑R.W ↑R.M ↑(R.n1 j * 2 ^ R.n2 j)
      rw [show ((R.n1 j * 2 ^ R.n2 j : ℕ) : ℝ) = R.N j by simp [N]] at this
      --> this : |… - (∑ m ∈ range R.M, hk (R.time j ↑l ↑d) (b d) (↑(x d).natAbs) ((↑m + 1 / 2) / R.N j)) / R.N j| ≤ err1 (R.time j ↑l ↑d) (R.lam j) (↑R.W) (↑R.M) (R.N j)
      exact this.trans (h3 l l.2 d d.2)

end Rule

end

end Up

end

section -- Base.Backbone


/-! The backbone expansion: a maximum principle, Newman's inequality, and Fisher's site recursion. -/

namespace Ising

open Finset Filter Topology Problem

noncomputable section

section Finite

variable {V ι : Type} {Λ : Finset V} {f g w : Obs V}

theorem Ferro.exists_multiset (hw : Ferro w) : ∃ (c : ℝ) (m : Multiset (Set.Ico (0 : ℝ) 1 × V × V)),
    0 < c ∧ w = fun σ => c * (m.map fun e => Ising.edge e.1.1 e.2.1 e.2.2 σ).prod := by
  induction hw with
  --> c✝ : ℝ;  h : 0 < c✝
  --> ⊢ ∃ c m, 0 < c ∧ (fun x => c✝) = fun σ => c * (Multiset.map (fun e => Ising.edge (↑e.1) e.2.1 e.2.2 σ) m).prod
  | const h => exact ⟨_, 0, h, by simp⟩
  --> t✝ : ℝ;  u v : V;  h0 : 0 ≤ t✝;  h1 : t✝ < 1  ⊢ ∃ c m, 0 < c ∧ Ising.edge t✝ u v = …
  | edge u v h0 h1 => exact ⟨1, {(⟨_, h0, h1⟩, u, v)}, one_pos, by simp⟩
  | mul _ _ h h' =>
    --> a✝¹ : Ferro w✝;  a✝ : Ferro w'✝
    --> h : ∃ c m, 0 < c ∧ w✝ = fun σ => c * (Multiset.map (fun e => Ising.edge (↑e.1) e.2.1 e.2.2 σ) m).prod
    --> h' : ∃ c m, 0 < c ∧ w'✝ = fun σ => c * (Multiset.map (fun e => Ising.edge (↑e.1) e.2.1 e.2.2 σ) m).prod
    --> ⊢ ∃ c m, 0 < c ∧ (fun σ => w✝ σ * w'✝ σ) = …
    obtain ⟨c, m, h, rfl⟩ := h
    --> c : ℝ;  m : Multiset (↑(Set.Ico 0 1) × V × V);  h : 0 < c
    --> a✝ : Ferro fun σ => c * (Multiset.map (fun e => Ising.edge (↑e.1) e.2.1 e.2.2 σ) m).prod
    --> ⊢ ∃ c_1 m_1, 0 < c_1 ∧ (fun σ => (fun σ => …) σ * w'✝ σ) = fun σ => c_1 * (Multiset.map (fun e => Ising.edge (↑e.1) e.2.1 e.2.2 σ) m_1).prod
    obtain ⟨c', m', h', rfl⟩ := h'
    --> c' : ℝ;  m' : Multiset (↑(Set.Ico 0 1) × V × V);  h' : 0 < c'
    --> a✝ : Ferro fun σ => c' * (Multiset.map (fun e => Ising.edge (↑e.1) e.2.1 e.2.2 σ) m').prod
    --> ⊢ ∃ c_1 m_1, 0 < c_1 ∧ (fun σ => … * (fun σ => c' * (Multiset.map … m').prod) σ) = fun σ => c_1 * (Multiset.map (fun e => Ising.edge (↑e.1) e.2.1 e.2.2 σ) m_1).prod
    exact ⟨_, m + m', mul_pos h h', by simp [mul_mul_mul_comm]⟩

/-- Induction on the number of bonds: any set of sites is isolated, or has a bond that can be removed. -/
theorem Ferro.edge_induction {P : Obs V → Prop} (hw : Ferro w)
    (step : ∀ w, Ferro w → (∀ s : Set V, DependsOn w s ∨ ∃ w' t u v, Ferro w' ∧ 0 ≤ t ∧ t < 1 ∧ u ∉ s ∧
      P w' ∧ w = fun σ => w' σ * Ising.edge t u v σ) → P w) : P w := by
  obtain ⟨c, m, hc, rfl⟩ := hw.exists_multiset
  --> c : ℝ;  m : Multiset (↑(Set.Ico 0 1) × V × V);  hc : 0 < c
  --> hw : Ferro fun σ => c * (Multiset.map (fun e => Ising.edge (↑e.1) e.2.1 e.2.2 σ) m).prod
  --> ⊢ P fun σ => c * (Multiset.map (fun e => Ising.edge (↑e.1) e.2.1 e.2.2 σ) m).prod
  have ferro (m : Multiset (Set.Ico (0 : ℝ) 1 × V × V)) :
      Ferro fun σ => c * (m.map fun e => Ising.edge e.1.1 e.2.1 e.2.2 σ).prod := by
    induction m using Multiset.induction with
    --> hw : Ferro fun σ => c * (Multiset.map (fun e => Ising.edge (↑e.1) e.2.1 e.2.2 σ) m).prod
    --> ⊢ Ferro fun σ => c * (Multiset.map (fun e => Ising.edge (↑e.1) e.2.1 e.2.2 σ) 0).prod
    | empty => simpa using .const hc
    --> e : ↑(Set.Ico 0 1) × V × V
    --> h : Ferro fun σ => c * (Multiset.map (fun e => Ising.edge (↑e.1) e.2.1 e.2.2 σ) m).prod
    --> ⊢ Ferro fun σ => c * (Multiset.map (fun e => Ising.edge (↑e.1) e.2.1 e.2.2 σ) (e ::ₘ m)).prod
    | cons e m h => exact (h.mul (.edge e.2.1 e.2.2 e.1.2.1 e.1.2.2)).congr fun σ => by simp; /-> σ : Cfg V  ⊢ c * (Multiset.map … m).prod * Ising.edge (↑e.1) e.2.1 e.2.2 σ = c * (Ising.edge (↑e.1) e.2.1 e.2.2 σ * (Multiset.map (fun e => Ising.edge (↑e.1) e.2.1 e.2.2 σ) m).prod) -/ ring
  induction m using Multiset.strongInductionOn with | _ m ih => ?_
  --> ih : ∀ t < m, (Ferro fun σ => c * (Multiset.map (fun e => Ising.edge (↑e.1) e.2.1 e.2.2 σ) t).prod) → P fun σ => c * (Multiset.map (fun e => Ising.edge (↑e.1) e.2.1 e.2.2 σ) t).prod
  refine step _ hw fun s => ?_
  --> s : Set V
  --> ⊢ DependsOn (fun σ => …) s ∨ ∃ w' t u v, Ferro w' ∧ 0 ≤ t ∧ t < 1 ∧ u ∉ s ∧ P w' ∧ (fun σ => c * (Multiset.map (fun e => Ising.edge (↑e.1) e.2.1 e.2.2 σ) m).prod) = fun σ => w' σ * Ising.edge t u v σ
  by_cases h : ∀ e ∈ m, e.2.1 ∈ s ∧ e.2.2 ∈ s
  --> h : ∀ e ∈ m, e.2.1 ∈ s ∧ e.2.2 ∈ s
  · refine .inl fun σ τ eq => ?_
    --> σ τ : (i : V) → (fun i => ℤˣ) i;  eq : ∀ i ∈ s, σ i = τ i
    --> ⊢ (fun σ => c * (Multiset.map (fun e => Ising.edge (↑e.1) e.2.1 e.2.2 σ) m).prod) σ = (fun σ => c * (Multiset.map (fun e => Ising.edge (↑e.1) e.2.1 e.2.2 σ) m).prod) τ
    simp only [Multiset.map_congr rfl fun e he => dependsOn_edge e.1.1 (h e he).1 (h e he).2 eq]
  --> h : ¬∀ e ∈ m, e.2.1 ∈ s ∧ e.2.2 ∈ s
  · simp only [not_forall, not_and_or] at h
    --> h : ∃ x, ∃ (_ : x ∈ m), x.2.1 ∉ s ∨ x.2.2 ∉ s
    obtain ⟨⟨⟨t, h0, h1⟩, u, v⟩, he, h⟩ := h
    --> t : ℝ;  h0 : 0 ≤ t;  h1 : t < 1;  u v : V;  he : (⟨t, ⋯⟩, u, v) ∈ m
    --> h : (⟨t, ⋯⟩, u, v).2.1 ∉ s ∨ (⟨t, ⋯⟩, u, v).2.2 ∉ s
    obtain ⟨m, rfl⟩ := Multiset.exists_cons_of_mem he
    --> ih : ∀ t_1 < (⟨t, ⋯⟩, u, v) ::ₘ m, (Ferro fun σ => c * (Multiset.map … t_1).prod) → P fun σ => c * (Multiset.map … t_1).prod
    --> hw : Ferro fun σ => c * (Multiset.map (fun e => Ising.edge (↑e.1) e.2.1 e.2.2 σ) ((⟨t, ⋯⟩, u, v) ::ₘ m)).prod
    --> he : (⟨t, ⋯⟩, u, v) ∈ (⟨t, ⋯⟩, u, v) ::ₘ m
    --> ⊢ DependsOn (fun σ => c * (Multiset.map … ((⟨t, ⋯⟩, u, v) ::ₘ m)).prod) s ∨ ∃ w' t_1 u_1 v_1, Ferro w' ∧ 0 ≤ t_1 ∧ t_1 < 1 ∧ u_1 ∉ s ∧ P w' ∧ (fun σ => c * (Multiset.map … ((⟨t, ⋯⟩, u, v) ::ₘ m)).prod) = fun σ => w' σ * Ising.edge t_1 u_1 v_1 σ
    have := ih m (Multiset.lt_cons_self _ _) (ferro m)
    --> this : P fun σ => c * (Multiset.map (fun e => Ising.edge (↑e.1) e.2.1 e.2.2 σ) m).prod
    rcases h with h | h
    --> h : (⟨t, ⋯⟩, u, v).2.1 ∉ s
    · exact .inr ⟨_, t, u, v, ferro m, h0, h1, h, this, by ext; simp; /-> x✝ : Cfg V  ⊢ c * (Ising.edge t u v x✝ * (Multiset.map (fun e => Ising.edge (↑e.1) e.2.1 e.2.2 x✝) m).prod) = c * (Multiset.map (fun e => Ising.edge (↑e.1) e.2.1 e.2.2 x✝) m).prod * Ising.edge t u v x✝ -/ ring⟩
    --> h : (⟨t, ⋯⟩, u, v).2.2 ∉ s
    · exact .inr ⟨_, t, v, u, ferro m, h0, h1, h, this, by ext; simp [edge_comm]; ring⟩

variable [DecidableEq V]

/-- An isolated spin has mean zero. -/
theorem ex_isolated {x : V} (hx : x ∈ Λ) (hw : DependsOn w {y | y ≠ x}) (hf : DependsOn f {y | y ≠ x}) :
    ex Λ w (fun σ => sp x σ * f σ) = 0 := by
  have h (σ : Cfg V) (y : V) (hy : y ≠ x) : (σ * minus {x} : Cfg V) y = σ y := by simp [minus, hy]
  have := ex_flip (singleton_subset_iff.2 hx) (r := fun _ => 1) (fun σ => (hw (h σ)).trans (one_mul _).symm)
    fun σ => sp x σ * f σ
  --> this : ((ex Λ w) fun σ => sp x (σ * minus {x}) * f (σ * minus {x})) = (ex Λ w) fun σ => sp x σ * f σ * 1
  simpa [hf (h _), sp_minus, lin_neg, CharZero.neg_eq_self_iff] using this

/-- Maximum principle. To show `0 ≤ ⟨σ_y g⟩` for all `y`, frozen or not, it is enough to do so in
subgraphs in which `y` is an isolated site of the support of `g`. -/
theorem backbone {s : Set V} (hw : Ferro w) (hs : s ⊆ Λ) (hg : DependsOn g s) (odd : ∀ σ, g (-σ) = -g σ)
    (base : ∀ w' w'', Ferro w' → Ferro w'' → (w = fun σ => w' σ * w'' σ) → ∀ y ∈ s,
      DependsOn w' {z | z ≠ y} → 0 ≤ ex Λ w' fun σ => sp y σ * g σ) (y : V) :
    0 ≤ ex Λ w fun σ => sp y σ * g σ := by
  refine hw.edge_induction (P := fun w' => ∀ w'', Ferro w'' → (w = fun σ => w' σ * w'' σ) →
    ∀ y, 0 ≤ ex Λ w' fun σ => sp y σ * g σ) ?_ _ (.const one_pos) (by simp) y
  --> ⊢ ∀ (w_1 : Cfg V → ℝ), Ferro w_1 → (∀ (s : Set V), DependsOn w_1 s ∨ ∃ w' t u v, Ferro w' ∧ 0 ≤ t ∧ t < 1 ∧ u ∉ s ∧ (∀ (w'' : Cfg V → ℝ), Ferro w'' → (w = fun σ => w' σ * w'' σ) → ∀ (y : V), 0 ≤ (ex Λ w') fun σ => sp y σ * g σ) ∧ w_1 = fun σ => w' σ * edge t u v σ) → ∀ (w'' : Cfg V → ℝ), Ferro w'' → (w = fun σ => w_1 σ * w'' σ) → ∀ (y : V), 0 ≤ (ex Λ w_1) fun σ => sp y σ * g σ
  intro w' hw' ih w'' hw'' eq y
  --> w' : Cfg V → ℝ;  hw' : Ferro w'
  --> ih : ∀ (s : Set V), DependsOn w' s ∨ ∃ w'_1 t u v, Ferro w'_1 ∧ 0 ≤ t ∧ t < 1 ∧ u ∉ s ∧ (∀ (w'' : Cfg V → ℝ), Ferro w'' → (w = fun σ => w'_1 σ * w'' σ) → ∀ (y : V), 0 ≤ (ex Λ w'_1) fun σ => sp y σ * g σ) ∧ w' = fun σ => w'_1 σ * edge t u v σ
  --> w'' : Cfg V → ℝ;  hw'' : Ferro w'';  eq : w = fun σ => w' σ * w'' σ
  --> ⊢ 0 ≤ (ex Λ w') fun σ => sp y σ * g σ
  obtain h | ⟨w₀, t, u, v, hw₀, h0, h1, hu, ih₀, rfl⟩ := ih {z | z ≠ y ∧ (y ∈ Λ ∨ z ∈ Λ)}
  --> h : DependsOn w' {z | z ≠ y ∧ (y ∈ Λ ∨ z ∈ Λ)}
  · by_cases hy : y ∈ s
    --> hy : y ∈ s
    · exact base w' w'' hw' hw'' eq y hy (h.mono fun _ h => h.1)
    --> hy : y ∉ s
    by_cases hΛ : y ∈ Λ
    --> hΛ : y ∈ Λ
    · exact (ex_isolated hΛ (h.mono fun _ h => h.1) (hg.mono (by grind))).ge
    --> hΛ : y ∉ Λ
    rw [ex_congr_on (g := g) fun σ hσ => by simp [sp, hσ y hΛ],
      ex_odd hw' (h.mono fun _ h => h.2.resolve_left hΛ) (hg.mono hs) odd]
  --> w₀ : Cfg V → ℝ;  t : ℝ;  u v : V;  hw₀ : Ferro w₀;  h0 : 0 ≤ t;  h1 : t < 1
  --> hu : u ∉ {z | z ≠ y ∧ (y ∈ Λ ∨ z ∈ Λ)}
  --> ih₀ : ∀ (w'' : Cfg V → ℝ), Ferro w'' → (w = fun σ => w₀ σ * w'' σ) → ∀ (y : V), 0 ≤ (ex Λ w₀) fun σ => sp y σ * g σ
  --> hw' : Ferro fun σ => w₀ σ * edge t u v σ
  --> ih : ∀ (s : Set V), DependsOn (fun σ => w₀ σ * edge t u v σ) s ∨ ∃ w' t_1 u_1 v_1, Ferro w' ∧ 0 ≤ t_1 ∧ t_1 < 1 ∧ u_1 ∉ s ∧ (∀ (w'' : Cfg V → ℝ), Ferro w'' → (w = fun σ => w' σ * w'' σ) → ∀ (y : V), 0 ≤ (ex Λ w') fun σ => sp y σ * g σ) ∧ (fun σ => w₀ σ * edge t u v σ) = fun σ => w' σ * edge t_1 u_1 v_1 σ
  --> eq : w = fun σ => (fun σ => w₀ σ * edge t u v σ) σ * w'' σ
  --> ⊢ 0 ≤ (ex Λ fun σ => w₀ σ * edge t u v σ) fun σ => sp y σ * g σ
  · replace ih := ih₀ _ (.mul (.edge u v h0 h1) hw'') (by simp only [eq, mul_assoc])
    --> ih : ∀ (y : V), 0 ≤ (ex Λ w₀) fun σ => sp y σ * g σ
    rw [ex_congr_on (g := fun σ => sp u σ * g σ) fun σ hσ => by rw [(sp_eq_sp (y := u) (τ := σ)).2 (by grind)],
      ex_mul_edge hw₀.pos]
    --> ⊢ 0 ≤ (((ex Λ w₀) fun σ => sp u σ * g σ) + t * (ex Λ w₀) fun σ => sp u σ * g σ * (sp u σ * sp v σ)) / (1 + t * (ex Λ w₀) fun σ => sp u σ * sp v σ)
    have e (σ : Cfg V) : sp u σ * g σ * (sp u σ * sp v σ) = sp v σ * g σ := by
      linear_combination sp v σ * g σ * sp_mul_self u σ
    simp only [e]
    --> ⊢ 0 ≤ (((ex Λ w₀) fun σ => sp u σ * g σ) + t * (ex Λ w₀) fun σ => sp v σ * g σ) / …
    have := ih u
    --> this : 0 ≤ (ex Λ w₀) fun σ => sp u σ * g σ
    have := ih v
    --> this : 0 ≤ (ex Λ w₀) fun σ => sp v σ * g σ
    have := gks1 (Λ := Λ) hw₀ (.pair u v)
    --> this : 0 ≤ (ex Λ w₀) fun σ => sp u σ * sp v σ
    positivity

/-- Newman's inequality, for an odd polynomial `g` with derivatives `dg j ≥ 0`. `y` may be frozen. -/
theorem newman_deriv {s : Finset V} (dg : V → Obs V) (hw : Ferro w) (hs : s ⊆ Λ)
    (hg : DependsOn g (s : Set V)) (odd : ∀ σ, g (-σ) = -g σ) (pos : ∀ j ∈ s, PosPoly (dg j))
    (deriv : ∀ j ∈ s, DependsOn (fun σ => g σ - sp j σ * dg j σ) {z | z ≠ j}) (y : V) :
    ex Λ w (fun σ => sp y σ * g σ) ≤ ∑ j ∈ s, ex Λ w (dg j) * ex Λ w fun σ => sp y σ * sp j σ := by
  have := backbone (g := fun σ => ∑ j ∈ s, ex Λ w (dg j) * sp j σ - g σ) hw (coe_subset.2 hs)
    (fun σ τ e => congrArg₂ (· - ·) (sum_congr rfl fun j hj => by rw [dependsOn_sp hj e]) (hg e))
    (fun σ => by simp [odd]; /-> σ : Cfg V  ⊢ -∑ x ∈ s, (ex Λ w) (dg x) * sp x σ + g σ = g σ - ∑ j ∈ s, (ex Λ w) (dg j) * sp j σ -/ ring)
  --> this : (∀ (w' w'' : Cfg V → ℝ), Ferro w' → Ferro w'' → (w = fun σ => w' σ * w'' σ) → ∀ y ∈ ↑s, DependsOn w' {z | z ≠ y} → 0 ≤ (ex Λ w') fun σ => sp y σ * (∑ j ∈ s, (ex Λ w) (dg j) * sp j σ - g σ)) → ∀ (y : V), 0 ≤ (ex Λ w) fun σ => sp y σ * (∑ j ∈ s, (ex Λ w) (dg j) * sp j σ - g σ)
  simp only [mul_sub, mul_sum, mul_left_comm (sp _ _) (ex _ _ _), lin_sub, lin_sum, lin_const_mul,
    sub_nonneg] at this
  --> this : (∀ (w' w'' : Cfg V → ℝ), Ferro w' → Ferro w'' → (w = fun σ => w' σ * w'' σ) → ∀ y ∈ ↑s, DependsOn w' {z | z ≠ y} → ((ex Λ w') fun σ => sp y σ * g σ) ≤ ∑ x ∈ s, (ex Λ w) (dg x) * (ex Λ w') fun σ => sp y σ * sp x σ) → ∀ (y : V), ((ex Λ w) fun σ => sp y σ * g σ) ≤ ∑ x ∈ s, (ex Λ w) (dg x) * (ex Λ w) fun σ => sp y σ * sp x σ
  refine this (fun w' w'' hw' hw'' eq j hj iso => ?_) y
  --> w' w'' : Cfg V → ℝ;  hw' : Ferro w';  hw'' : Ferro w'';  eq : w = fun σ => w' σ * w'' σ;  j : V
  --> hj : j ∈ ↑s;  iso : DependsOn w' {z | z ≠ j}
  --> ⊢ ((ex Λ w') fun σ => sp j σ * g σ) ≤ ∑ x ∈ s, (ex Λ w) (dg x) * (ex Λ w') fun σ => sp j σ * sp x σ
  refine le_trans ?_ (single_le_sum (fun k hk => mul_nonneg (gks1 hw (pos k hk)) (gks1 hw' (.pair j k))) hj)
  --> ⊢ ((ex Λ w') fun σ => sp j σ * g σ) ≤ (ex Λ w) (dg j) * (ex Λ w') fun σ => sp j σ * sp j σ
  have := ex_isolated (hs hj) iso (deriv j hj)
  --> this : ((ex Λ w') fun σ => sp j σ * (g σ - sp j σ * dg j σ)) = 0
  simp only [mul_sub, ← mul_assoc, sp_mul_self, one_mul, lin_sub, sub_eq_zero] at this
  --> this : ((ex Λ w') fun σ => sp j σ * g σ) = (ex Λ w') (dg j)
  simpa [this, ex_const hw'.pos, eq] using ex_le_mul hw' hw'' (pos j hj)

/-- Newman's Gaussian inequality. For three sites it is Lebowitz's. -/
theorem newman {A : Finset V} (hw : Ferro w) (hA : A ⊆ Λ) (odd : Odd #A) (y : V) :
    ex Λ w (fun σ => sp y σ * chi A σ) ≤
      ∑ j ∈ A, ex Λ w (chi (A.erase j)) * ex Λ w fun σ => sp y σ * sp j σ :=
  newman_deriv _ hw hA (dependsOn_chi fun _ h => h) (fun σ => by simp [chi_neg, odd.neg_one_pow])
    (fun _ _ => .chi _) (fun j hj σ τ _ => by simp [chi, ← mul_prod_erase A _ hj]) y

/-- Newman's inequality for the star with centre `x` and leaves `A`. -/
theorem newman_star {A : Finset V} {x y : V} {t : V → ℝ} (ht : ∀ j ∈ A, 0 ≤ t j ∧ t j < 1) (hw : Ferro w)
    (hx : x ∉ A) (hA : insert x A ⊆ Λ) (iso : DependsOn w {z | z ≠ x}) (hy : y ≠ x) :
    ex Λ w (fun σ => sp y σ * (sp x σ * ∏ k ∈ A, edge (t k) x k σ)) ≤
      ∑ j ∈ A, t j * ex Λ w (fun σ => ∏ k ∈ A.erase j, edge (t k) x k σ) *
        ex Λ w fun σ => sp y σ * sp j σ := by
  let st (B : Finset V) : Obs V := fun σ => ∏ k ∈ B, edge (t k) x k σ
  have pos {B : Finset V} (h : B ⊆ A) : PosPoly (st B) :=
    (Ferro.prod fun k hk => .edge _ _ (ht k (h hk)).1 (ht k (h hk)).2).posPoly
  have dep {B : Finset V} {s : Set V} (hx : x ∈ s) (h : ∀ k ∈ B, k ∈ s) :
      DependsOn (fun σ => sp x σ * st B σ) s :=
    dependsOn_mul (dependsOn_sp hx) fun _ _ e => prod_congr rfl fun k hk => dependsOn_edge _ hx (h k hk) e
  refine (newman_deriv (fun j σ => if j = x then 1 / 2 * (st A σ + st A (σ * minus {x}))
    else t j * st (A.erase j) σ) hw hA (dep (by simp) (by simp +contextual)) (by simp [st])
    (fun j hj => ?_) (fun j hj => ?_) y).trans_eq ?_
  --> j : V;  hj : j ∈ insert x A
  --> ⊢ PosPoly fun σ => if j = x then 1 / 2 * (st A σ + st A (σ * minus {x})) else t j * st (A.erase j) σ
  · split
    --> h✝ : j = x  ⊢ PosPoly fun σ => 1 / 2 * (st A σ + st A (σ * minus {x}))
    · exact .mul (.const (by norm_num)) ((pos subset_rfl).double _).1
    --> h✝ : ¬j = x  ⊢ PosPoly fun σ => t j * st (A.erase j) σ
    · exact .mul (.const (ht j (by grind)).1) (pos (erase_subset _ _))
  --> j : V;  hj : j ∈ insert x A
  --> ⊢ DependsOn (fun σ => sp x σ * st A σ - sp j σ * if j = x then 1 / 2 * (st A σ + st A (σ * minus {x})) else t j * st (A.erase j) σ) {z | z ≠ j}
  · split
    --> h✝ : j = x
    --> ⊢ DependsOn (fun σ => sp x σ * st A σ - sp j σ * (1 / 2 * (st A σ + st A (σ * minus {x})))) {z | z ≠ j}
    · subst j
      --> hj : x ∈ insert x A
      --> ⊢ DependsOn (fun σ => sp x σ * st A σ - sp x σ * (1 / 2 * (st A σ + st A (σ * minus {x})))) {z | z ≠ x}
      intro σ τ e
      --> σ τ : (i : V) → (fun a => ℤˣ) i;  e : ∀ i ∈ {z | z ≠ x}, σ i = τ i
      --> ⊢ … σ = (fun σ => sp x σ * st A σ - sp x σ * (1 / 2 * (st A σ + st A (σ * minus {x})))) τ
      obtain rfl | rfl : σ = τ ∨ σ = τ * minus {x} := by
        refine (em (σ x = τ x)).imp (fun h => funext fun z => by grind) fun h => funext fun z => ?_
        --> h : ¬σ x = τ x;  z : V  ⊢ σ z = (τ * minus {x}) z
        by_cases hz : z = x
        --> hz : z = x
        · subst hz; /-> hx : z ∉ A;  hA : insert z A ⊆ Λ;  iso : DependsOn w {z_1 | z_1 ≠ z};  hy : y ≠ z;  dep : ∀ {B : Finset V} {s : Set V}, z ∈ s → (∀ k ∈ B, k ∈ s) → DependsOn (fun σ => sp z σ * st B σ) s;  hj : z ∈ insert z A;  e : ∀ i ∈ {z_1 | z_1 ≠ z}, σ i = τ i;  h : ¬σ z = τ z  ⊢ σ z = (τ * minus {z}) z -/ simpa [minus] using Int.units_ne_iff_eq_neg.1 h
        --> hz : ¬z = x
        · simpa [minus, hz] using e z hz
      --> ⊢ (fun σ => sp x σ * st A σ - sp x σ * (1 / 2 * (st A σ + st A (σ * minus {x})))) σ = (fun σ => sp x σ * st A σ - sp x σ * (1 / 2 * (st A σ + st A (σ * minus {x})))) σ
      · rfl
      --> ⊢ … (τ * minus {x}) = …
      · simp [mul_assoc, sp_minus]; /-> ⊢ -(sp x τ * st A (τ * minus {x})) + sp x τ * (2⁻¹ * (st A (τ * minus {x}) + st A τ)) = sp x τ * st A τ - sp x τ * (2⁻¹ * (st A τ + st A (τ * minus {x}))) -/ ring
    --> h✝ : ¬j = x  ⊢ DependsOn (fun σ => sp x σ * st A σ - sp j σ * (t j * st (A.erase j) σ)) {z | z ≠ j}
    · convert dep (B := A.erase j) (s := {z | z ≠ j}) (by grind) (by grind) using 2 with σ
      --> σ : V → ℤˣ  ⊢ sp x σ * st A σ - sp j σ * (t j * st (A.erase j) σ) = sp x σ * st (A.erase j) σ
      simp only [st]
      --> ⊢ sp x σ * ∏ k ∈ A, edge (t k) x k σ - sp j σ * (t j * ∏ k ∈ A.erase j, edge (t k) x k σ) = sp x σ * ∏ k ∈ A.erase j, edge (t k) x k σ
      rw [← mul_prod_erase A _ (show j ∈ A by grind), edge]
      --> ⊢ sp x σ * ((1 + t j * (sp x σ * sp j σ)) * ∏ x_1 ∈ A.erase j, edge (t x_1) x x_1 σ) - … = …
      linear_combination t j * sp j σ * (∏ k ∈ A.erase j, edge (t k) x k σ) * sp_mul_self x σ
  --> ⊢ (∑ j ∈ insert x A, ((ex Λ w) fun σ => if j = x then 1 / 2 * (st A σ + st A (σ * minus {x})) else t j * st (A.erase j) σ) * (ex Λ w) fun σ => sp y σ * sp j σ) = …
  · simp only [sum_insert hx, mul_comm (sp y _) (sp x _), mul_zero, zero_add,
      ex_isolated (hA (mem_insert_self _ _)) iso (dependsOn_sp (x := y) hy)]
    --> ⊢ (∑ j ∈ A, …) = …
    exact sum_congr rfl fun j hj => by simp only [if_neg (ne_of_mem_of_not_mem hj hx), lin_const_mul, st]

end Finite

variable {b : Bool} {t : Bond → ℝ} {β : ℝ} {A B : Finset Site} {x : Site} {f : Obs Site}

theorem lim_newman (ht : Adm t) (odd : Odd #A) (y : Site) :
    Lim b t (fun σ => sp y σ * chi A σ) ≤
      ∑ j ∈ A, Lim b t (chi (A.erase j)) * Lim b t fun σ => sp y σ * sp j σ :=
  le_of_tendsto_of_tendsto (tendsto_lim b ht (by fun_prop))
    (tendsto_finsetSum _ fun _ _ => (tendsto_lim b ht (.chi _)).mul (tendsto_lim b ht (by fun_prop)))
    (eventually_atTop.2 ⟨A, fun _ h => newman (ht.ferro _) h odd y⟩)

/-- Any frozen site can serve as the ghost. -/
theorem exists_ghost (Λ : Finset Site) : ∃ y ∉ Λ, ∀ w f : Obs Site, ex Λ w (fun σ => sp y σ * f σ) = ex Λ w f :=
  (Infinite.exists_notMem_finset Λ).imp fun y hy => ⟨hy, fun _ _ => ex_congr_on fun σ hσ => by simp [sp, hσ y hy]⟩

theorem lim_newman_ghost (ht : Adm t) (odd : Odd #A) :
    Lim b t (chi A) ≤ ∑ j ∈ A, Lim b t (chi (A.erase j)) * Lim b t (sp j) := by
  refine le_of_tendsto_of_tendsto (tendsto_lim b ht (.chi _))
    (tendsto_finsetSum _ fun _ _ => (tendsto_lim b ht (.chi _)).mul (tendsto_lim b ht (.sp _)))
    (eventually_atTop.2 ⟨A, fun Λ h => ?_⟩)
  --> Λ : Finset Site;  h : A ⊆ Λ
  --> ⊢ (fun Λ => (finEx b t Λ) (chi A)) Λ ≤ (fun b_1 => ∑ c ∈ A, ((finEx b t b_1) fun σ => chi (A.erase c) σ) * (finEx b t b_1) (sp c)) Λ
  obtain ⟨y, -, hy⟩ := exists_ghost Λ
  --> y : Site;  hy : ∀ (w f : Cfg Site → ℝ), ((ex Λ w) fun σ => sp y σ * f σ) = (ex Λ w) f
  simpa only [hy, finEx] using newman (ht.ferro _) h odd y

theorem dependsOn_bw_cut (t : Bond → ℝ) (hx : x ∈ A) (E : Finset Bond) :
    DependsOn (bw (cut (touch A) t) E) {y | y ≠ x} :=
  bw_cut .. ▸ (dependsOn_bw_sdiff t E A).mono (by grind)

theorem lim_isolated (ht : Adm t) (hx : x ∈ A) (hf : Local f) (h : DependsOn f {y | y ≠ x}) :
    Lim b (cut (touch A) t) (fun σ => sp x σ * f σ) = 0 :=
  tendsto_nhds_unique_of_eventuallyEq (tendsto_lim b (ht.cut _) (by fun_prop)) tendsto_const_nhds
    (eventually_atTop.2 ⟨A, fun _ hΛ => ex_isolated (hΛ hx) (dependsOn_bw_cut t hx _) h⟩)

/-- An axis, and `true` for forwards. -/
abbrev Dir := Fin 3 × Bool

def nbr (x : Site) (d : Dir) : Site := x + Pi.single d.1 (bif d.2 then 1 else -1)

def bondAt (x : Site) (d : Dir) : Bond := (bif d.2 then x else nbr x d, d.1)

theorem nbr_ne (x : Site) (d : Dir) : nbr x d ≠ x := by
  rw [nbr, add_ne_left]; revert d; /-> ⊢ ∀ (d : Dir), Pi.single d.1 (bif d.2 then 1 else -1) ≠ 0 -/ decide

theorem nbr_injective (x : Site) : (nbr x).Injective := by
  simp only [Function.Injective, nbr, add_right_inj]; /-> ⊢ ∀ ⦃a₁ a₂ : Dir⦄, Pi.single a₁.1 (bif a₁.2 then 1 else -1) = Pi.single a₂.1 (bif a₂.2 then 1 else -1) → a₁ = a₂ -/ decide

theorem sp_bondAt (x : Site) (d : Dir) (σ : Cfg Site) :
    sp (bondAt x d).1 σ * sp (tgt (bondAt x d)) σ = sp x σ * sp (nbr x d) σ := by
  obtain ⟨i, _ | _⟩ := d <;> simp [bondAt, tgt, nbr, Pi.single_neg, mul_comm]

theorem bw_touch_eq_prod_dir (t : Bond → ℝ) (x : Site) :
    bw t (touch {x}) = fun σ => ∏ d, edge (t (bondAt x d)) x (nbr x d) σ := by
  ext σ
  --> σ : Cfg Site  ⊢ bw t (touch {x}) σ = ∏ d, edge (t (bondAt x d)) x (nbr x d) σ
  simp [bw_touch_singleton, Fintype.prod_prod_type, bondAt, nbr, Pi.single_neg, sub_eq_add_neg]

/-- Fisher's site recursion, with the factor from loops through each bond. -/
theorem lim_site_recursion (ht : Adm t) (x : Site) :
    Lim b t (sp x) ≤ ∑ d, t (bondAt x d) /
      (1 + t (bondAt x d) * Lim b (cut {bondAt x d} t) fun σ => sp x σ * sp (nbr x d) σ) *
        Lim b (cut (touch {x}) t) (sp (nbr x d)) := by
  have ht' := ht.cut (touch {x})
  --> ht' : Adm (cut (touch {x}) t)
  have inj := nbr_injective x
  --> inj : Function.Injective (nbr x)
  have key : Lim b (cut (touch {x}) t) (fun σ => sp x σ * bw t (touch {x}) σ) ≤ ∑ d, t (bondAt x d) *
      Lim b (cut (touch {x}) t) (fun σ => ∏ k ∈ univ.erase d, edge (t (bondAt x k)) x (nbr x k) σ) *
        Lim b (cut (touch {x}) t) (sp (nbr x d)) := by
    refine le_of_tendsto_of_tendsto (tendsto_lim b ht' (by fun_prop))
      (tendsto_finsetSum _ fun _ _ => ((tendsto_lim b ht' (by fun_prop)).const_mul _).mul (tendsto_lim b ht' (.sp _)))
      (eventually_atTop.2 ⟨insert x (univ.image (nbr x)), fun Λ h => ?_⟩)
    --> Λ : Finset Site;  h : insert x (image (nbr x) univ) ⊆ Λ
    --> ⊢ (fun Λ => (finEx b (cut (touch {x}) t) Λ) …) Λ ≤ (fun b_1 => ∑ c, (t (bondAt x c) * (finEx b (cut (touch {x}) t) b_1) fun σ => ∏ k ∈ univ.erase c, edge (t (bondAt x k)) x (nbr x k) σ) * (finEx b (cut (touch {x}) t) b_1) (sp (nbr x c))) Λ
    obtain ⟨y, hy, e⟩ := exists_ghost Λ
    --> y : Site;  hy : y ∉ Λ;  e : ∀ (w f : Cfg Site → ℝ), ((ex Λ w) fun σ => sp y σ * f σ) = (ex Λ w) f
    obtain ⟨r, hr⟩ := inj.hasLeftInverse
    --> r : Site → Dir;  hr : Function.LeftInverse r (nbr x)
    have := newman_star (y := y) (t := fun j => t (bondAt x (r j))) (fun _ _ => ht _) (ht'.ferro (bonds b Λ))
      (by simp [nbr_ne]) h (dependsOn_bw_cut t (mem_singleton_self x) _) fun e => hy (h (by simp [e]))
    --> this : ((ex Λ (bw (cut (touch {x}) t) (bonds b Λ))) fun σ => sp y σ * (sp x σ * ∏ k ∈ image (nbr x) univ, edge (t (bondAt x (r k))) x k σ)) ≤ ∑ j ∈ image (nbr x) univ, (t (bondAt x (r j)) * (ex Λ (bw (cut (touch {x}) t) (bonds b Λ))) fun σ => ∏ k ∈ (image (nbr x) univ).erase j, edge (t (bondAt x (r k))) x k σ) * (ex Λ (bw (cut (touch {x}) t) (bonds b Λ))) fun σ => sp y σ * sp j σ
    simpa only [e, sum_image inj.injOn, ← image_erase inj, prod_image inj.injOn, hr _, finEx,
      bw_touch_eq_prod_dir] using this
  rw [lim_cut ht (touch {x}) (.sp x)]
  --> ⊢ ((Lim b (cut (touch {x}) t)) fun σ => sp x σ * bw t (touch {x}) σ) / (Lim b (cut (touch {x}) t)) (bw t (touch {x})) ≤ …
  refine (div_le_div_of_nonneg_right key (lim_gks1 ht' (ht.ferro _).posPoly)).trans_eq ?_
  --> ⊢ (∑ d, (t (bondAt x d) * (Lim b (cut (touch {x}) t)) fun σ => ∏ k ∈ univ.erase d, edge (t (bondAt x k)) x (nbr x k) σ) * …) / (Lim b (cut (touch {x}) t)) (bw t (touch {x})) = ∑ d, t (bondAt x d) / (1 + t (bondAt x d) * (Lim b (cut {bondAt x d} t)) fun σ => sp x σ * sp (nbr x d) σ) * (Lim b (cut (touch {x}) t)) (sp (nbr x d))
  rw [sum_div]
  --> ⊢ ∑ i, (t (bondAt x i) * (Lim b (cut (touch {x}) t)) fun σ => ∏ k ∈ univ.erase i, edge (t (bondAt x k)) x (nbr x k) σ) * (Lim b (cut (touch {x}) t)) (sp (nbr x i)) / … = …
  refine sum_congr rfl fun d _ => ?_
  --> d : Dir;  x✝ : d ∈ univ
  --> ⊢ (t (bondAt x d) * (Lim b (cut (touch {x}) t)) fun σ => ∏ k ∈ univ.erase d, edge (t (bondAt x k)) x (nbr x k) σ) * … / (Lim b (cut (touch {x}) t)) (bw t (touch {x})) = t (bondAt x d) / (1 + t (bondAt x d) * (Lim b (cut {bondAt x d} t)) fun σ => sp x σ * sp (nbr x d) σ) * (Lim b (cut (touch {x}) t)) (sp (nbr x d))
  have loc : Local fun σ => (edge (t (bondAt x d)) x (nbr x d) σ)⁻¹ := by fun_prop
  have ne (σ : Cfg Site) := ((Ferro.edge x (nbr x d) (ht (bondAt x d)).1 (ht _).2).pos σ).ne'
  --> ne : ∀ (σ : Cfg Site), edge (t (bondAt x d)) x (nbr x d) σ ≠ 0
  have e : bw t {bondAt x d} = edge (t (bondAt x d)) x (nbr x d) := by ext; /-> x✝ : Cfg Site  ⊢ bw t {bondAt x d} x✝ = edge (t (bondAt x d)) x (nbr x d) x✝ -/ simp [bw, edge, sp_bondAt]
  have e' (σ : Cfg Site) := (congrFun (bw_touch_eq_prod_dir t x) σ).trans (mul_prod_erase _ _ (mem_univ d)).symm
  --> e' : ∀ (σ : Cfg Site), bw t (touch {x}) σ = edge (t (bondAt x d)) x (nbr x d) σ * ∏ x_1 ∈ univ.erase d, edge (t (bondAt x x_1)) x (nbr x x_1) σ
  have := (lim_cut (b := b) ht (touch {x}) loc).symm.trans (lim_cut ht {bondAt x d} loc)
  --> this : ((Lim b (cut (touch {x}) t)) fun σ => (edge (t (bondAt x d)) x (nbr x d) σ)⁻¹ * bw t (touch {x}) σ) / (Lim b (cut (touch {x}) t)) (bw t (touch {x})) = ((Lim b (cut {bondAt x d} t)) fun σ => (edge (t (bondAt x d)) x (nbr x d) σ)⁻¹ * bw t {bondAt x d} σ) / (Lim b (cut {bondAt x d} t)) (bw t {bondAt x d})
  simp only [e, e', inv_mul_cancel₀ (ne _), inv_mul_cancel_left₀ (ne _), lim_const (ht.cut _)] at this
  --> this : ((Lim b (cut (touch {x}) t)) fun σ => ∏ x_1 ∈ univ.erase d, edge (t (bondAt x x_1)) x (nbr x x_1) σ) / … = 1 / (Lim b (cut {bondAt x d} t)) (edge (t (bondAt x d)) x (nbr x d))
  rw [mul_div_right_comm, mul_div_assoc, this]
  --> ⊢ t (bondAt x d) * (1 / (Lim b (cut {bondAt x d} t)) (edge (t (bondAt x d)) x (nbr x d))) * … = …
  unfold edge
  --> ⊢ t (bondAt x d) * (1 / (Lim b (cut {bondAt x d} t)) fun σ => 1 + t (bondAt x d) * (sp x σ * sp (nbr x d) σ)) * … = …
  rw [lin_add, lin_const_mul, lim_const (ht.cut _), mul_one_div]

/-! ### The magnetisation with deleted sites -/

/-- The spontaneous magnetisation at `x` when the sites `A` are deleted. -/
def magDel (β : ℝ) (A : Finset Site) (x : Site) : ℝ := Plus (cut (touch A) (tb β)) (sp x)

theorem cut_cut (D E : Finset Bond) (t : Bond → ℝ) : cut D (cut E t) = cut (D ∪ E) t := by
  ext; /-> x✝ : Bond  ⊢ cut D (cut E t) x✝ = cut (D ∪ E) t x✝ -/ grind [cut]

theorem touch_union (A B : Finset Site) : touch (A ∪ B) = touch A ∪ touch B := by
  ext; /-> a✝ : Bond  ⊢ a✝ ∈ touch (A ∪ B) ↔ a✝ ∈ touch A ∪ touch B -/ grind [mem_touch]

theorem touch_mono (h : A ⊆ B) : touch A ⊆ touch B := by grind [mem_touch]

theorem lim_cut_anti {D E : Finset Bond} (ht : Adm t) (h : D ⊆ E) (hf : PosPoly f) :
    Lim b (cut E t) f ≤ Lim b (cut D t) f :=
  lim_le_lim (ht.cut E) (ht.cut D) (fun e => by have := ht e; grind [cut]) hf

theorem magDel_nonneg (hβ : 0 ≤ β) : 0 ≤ magDel β A x := lim_gks1 ((adm_tb hβ).cut _) (.sp x)

theorem magDel_le_one (hβ : 0 ≤ β) : magDel β A x ≤ 1 :=
  le_of_abs_le (abs_lim_le ((adm_tb hβ).cut _) (.sp x) (by simp))

theorem magDel_anti (hβ : 0 ≤ β) (h : A ⊆ B) : magDel β B x ≤ magDel β A x :=
  lim_cut_anti (adm_tb hβ) (touch_mono h) (.sp x)

theorem magDel_of_mem (hβ : 0 ≤ β) (h : x ∈ A) : magDel β A x = 0 := by
  simpa [magDel] using lim_isolated (b := true) (adm_tb hβ) h (.const 1) fun _ _ _ => rfl

theorem cut_touch_move (ε : Fin 3 → ℤˣ) (a : Site) (e : Bond) :
    cut (touch (A.image (move ε a))) (tb β) (moveBond ε a e) = cut (touch A) (tb β) e := by
  rcases Sym2.eq_iff.1 (moveBond_ends ε a e) with h | h <;> simp [cut, h, or_comm, tb]

theorem magDel_move (hβ : 0 ≤ β) (ε : Fin 3 → ℤˣ) (a : Site) :
    magDel β (A.image (move ε a)) (move ε a x) = magDel β A x := by
  simpa [cut_touch_move, magDel] using
    lim_move (b := true) ε a ((adm_tb hβ).cut (touch (A.image (move ε a)))) (.sp x)

theorem magDel_recursion (hβ : 0 ≤ β) (A : Finset Site) (x : Site) :
    magDel β A x ≤ ∑ d : Dir, Real.tanh (β * coupling d.1) / (1 + Real.tanh (β * coupling d.1) *
      Plus (cut (insert (bondAt x d) (touch A)) (tb β)) fun σ => sp x σ * sp (nbr x d) σ) *
        magDel β (insert x A) (nbr x d) := by
  have := lim_site_recursion (b := true) ((adm_tb hβ).cut (touch A)) x
  --> this : (Lim true (cut (touch A) (tb β))) (sp x) ≤ ∑ d, cut (touch A) (tb β) (bondAt x d) / (1 + cut (touch A) (tb β) (bondAt x d) * (Lim true (cut {bondAt x d} (cut (touch A) (tb β)))) fun σ => sp x σ * sp (nbr x d) σ) * (Lim true (cut (touch {x}) (cut (touch A) (tb β)))) (sp (nbr x d))
  simp only [cut_cut, ← touch_union, ← insert_eq] at this
  --> this : … ≤ ∑ x_1, cut (touch A) (tb β) (bondAt x x_1) / (1 + cut (touch A) (tb β) (bondAt x x_1) * (Lim true (cut (insert (bondAt x x_1) (touch A)) (tb β))) fun σ => sp x σ * sp (nbr x x_1) σ) * (Lim true (cut (touch (insert x A)) (tb β))) (sp (nbr x x_1))
  refine this.trans (sum_le_sum fun d _ => mul_le_mul_of_nonneg_right ?_ (magDel_nonneg hβ))
  --> d : Dir;  x✝ : d ∈ univ
  --> ⊢ cut (touch A) (tb β) (bondAt x d) / (1 + cut (touch A) (tb β) (bondAt x d) * (Lim true …) fun σ => sp x σ * sp (nbr x d) σ) ≤ Real.tanh (β * coupling d.1) / (1 + Real.tanh (β * coupling d.1) * (Plus (cut (insert (bondAt x d) (touch A)) (tb β))) fun σ => sp x σ * sp (nbr x d) σ)
  rw [cut]
  --> ⊢ (if bondAt x d ∈ touch A then 0 else tb β (bondAt x d)) / (1 + (if bondAt x d ∈ touch A then 0 else tb β (bondAt x d)) * …) ≤ …
  split
  --> h✝ : bondAt x d ∈ touch A  ⊢ 0 / (1 + 0 * …) ≤ …
  · have : 0 ≤ Real.tanh (β * coupling d.1) := (adm_tb hβ (x, d.1)).1
    have := lim_gks1 (b := true) ((adm_tb hβ).cut (insert (bondAt x d) (touch A))) (.pair x (nbr x d))
    --> this : 0 ≤ (Lim true (cut (insert (bondAt x d) (touch A)) (tb β))) fun σ => sp x σ * sp (nbr x d) σ
    rw [zero_div]
    --> ⊢ 0 ≤ Real.tanh (β * coupling d.1) / (1 + Real.tanh (β * coupling d.1) * (Plus (cut (insert (bondAt x d) (touch A)) (tb β))) fun σ => sp x σ * sp (nbr x d) σ)
    positivity
  --> h✝ : bondAt x d ∉ touch A  ⊢ tb β (bondAt x d) / (1 + tb β (bondAt x d) * …) ≤ …
  · rfl

/-- The self-avoiding walk bound. -/
theorem magDel_saw (hβ : 0 ≤ β) (A : Finset Site) (x : Site) :
    magDel β A x ≤ ∑ d : Dir, Real.tanh (β * coupling d.1) * magDel β (insert x A) (nbr x d) := by
  refine (magDel_recursion hβ A x).trans (sum_le_sum fun d _ => ?_)
  --> d : Dir;  x✝ : d ∈ univ
  --> ⊢ Real.tanh (β * coupling d.1) / (1 + Real.tanh (β * coupling d.1) * (Plus (cut (insert (bondAt x d) (touch A)) (tb β))) fun σ => sp x σ * sp (nbr x d) σ) * magDel β (insert x A) (nbr x d) ≤ …
  have := (adm_tb hβ (x, d.1)).1
  --> this : 0 ≤ tb β (x, d.1)
  exact mul_le_mul_of_nonneg_right (div_le_self this (le_add_of_nonneg_right
    (mul_nonneg this (lim_gks1 ((adm_tb hβ).cut _) (.pair _ _))))) (magDel_nonneg hβ)

theorem lower_of_magDel (h0 : 0 ≤ β) (h1 : β ≤ 1) (h : magDel β ∅ 0 ≤ 0) : Lower β := by
  have : cut (touch ∅) (tb β) = tb β := by ext; /-> x✝ : Bond  ⊢ cut (touch ∅) (tb β) x✝ = tb β x✝ -/ simp [cut]
  exact lower_of_not_ordered h1 (by rwa [ordered_iff h0, not_lt, ← this])

/-- A subsolution `H` is nonpositive if there is a strict supersolution `W`. -/
theorem nonpos_of_supersolution {ι : Type} {s : Finset ι} {H W : ι → ℝ} (hW : ∀ i ∈ s, 0 < W i)
    (h : ∀ c, 0 < c → (∀ i ∈ s, H i ≤ c * W i) → ∀ i ∈ s, H i < c * W i) {i : ι} (hi : i ∈ s) :
    H i ≤ 0 := by
  by_contra! pos
  --> pos : 0 < H i  ⊢ False
  obtain ⟨j, hj, max⟩ := s.exists_max_image (fun i => H i / W i) ⟨i, hi⟩
  --> j : ι;  hj : j ∈ s;  max : ∀ x' ∈ s, H x' / W x' ≤ H j / W j
  exact (h _ ((div_pos pos (hW i hi)).trans_le (max i hi)) (fun k hk => (div_le_iff₀ (hW k hk)).1 (max k hk))
    j hj).ne' (div_mul_cancel₀ _ (hW j hj).ne')

end

end Ising

end

section -- Lo.ClosePerc


/-! The percolation of two replicas (the trace of the double random current) on any finite graph.
The first replica lives on the bonds `X`, the second on those of them that satisfy `R`,
and the bonds that satisfy `D` are also opened with probability `t²`. -/

namespace Lo.Close

open Finset Ising
open scoped Classical

noncomputable section

variable {V ι : Type} [DecidableEq V]

@[local grind] def ind (p : Prop) : ℝ := if p then 1 else 0

@[bound] theorem ind_nonneg (p) : 0 ≤ ind p := by grind

@[simp] theorem ind_pos {p : Prop} (h : p) : ind p = 1 := if_pos h

@[simp] theorem ind_neg {p : Prop} (h : ¬p) : ind p = 0 := if_neg h

theorem ind_and (p q) : ind (p ∧ q) = ind p * ind q := by grind

def wsum (s : Finset ι) (p : ι → ℝ) : (ι → ℝ) →ₗ[ℝ] ℝ where
  toFun f := ∑ i ∈ s, p i * f i
  map_add' _ _ := by simp [mul_add, sum_add_distrib]
  map_smul' _ _ := by simp [mul_sum, mul_left_comm]

theorem wsum_def (s : Finset ι) (p f) : wsum s p f = ∑ i ∈ s, p i * f i := rfl

theorem avg_odd {A Λ : Finset V} {f : Obs V} (sub : A ⊆ Λ) (h : ∀ σ, f (σ * minus A) = -f σ) : avg Λ f = 0 := by
  rw [← CharZero.eq_neg_self_iff, ← lin_neg, ← avg_flip sub, lin_congr _ h]

theorem dep_one {s : Set V} : DependsOn (1 : Obs V) s := fun _ _ _ => rfl

/-- The bond `e` joins `u e` and `v e`. The spins outside `Λ` are plus. -/
structure Graph (V ι : Type) where
  (u v : ι → V) (t : ι → ℝ) (Λ : Finset V)
  t0 : ∀ e, 0 ≤ t e
  t1 : ∀ e, t e < 1

namespace Graph

variable (G : Graph V ι) (R D : ι → Prop) (A B C : Finset V) (X ω : Finset ι) (S : Finset V) (e : ι) (f g : Obs V)

def In := G.u e ∈ A ∧ G.v e ∈ A
def Out := G.u e ∉ A ∧ G.v e ∉ A
def ins := {e ∈ X | G.In A e}
def out := {e ∈ X | G.Out A e}
def bd := {e ∈ X | ¬(G.u e ∈ A ↔ G.v e ∈ A)}
def src := if G.u e ∈ A then G.u e else G.v e
def dst := if G.u e ∈ A then G.v e else G.u e
def Closed := ∀ e ∈ ω, G.u e ∈ S ↔ G.v e ∈ S

attribute [scoped grind] ind In Out ins out bd src dst Closed

/-- The sites that `ω` does not connect to the complement of `S`. -/
def away := {y ∈ S | ∃ A ⊆ S, G.Closed ω A ∧ y ∈ A}

def Cluster := Minimal (fun B => A ⊆ B ∧ G.Closed ω B) C

def s : Obs V := fun σ => G.t e * (sp (G.u e) σ * sp (G.v e) σ)
def w : Obs V := fun σ => ∏ e ∈ X, (1 + G.s e σ)
def Z := avg G.Λ fun σ => f σ * G.w X σ
def z := G.Z (G.ins S X) 1
def c := 1 - G.t e ^ 2
def cls := if D e then G.c e else 1
def opn (σ σ' : Cfg V) := (1 + G.s e σ) * (1 + ind (R e) * G.s e σ') - G.cls D e
def I := avg G.Λ fun σ => avg G.Λ fun σ' => f σ * g σ' * ∏ e ∈ ω, G.opn R D e σ σ'

/-- The unnormalised law of the open bonds, with sources `f` and `g`. -/
def J := wsum X.powerset fun ω => (∏ e ∈ X \ ω, G.cls D e) * G.I R D ω f g

/-- The weight of the ghost cluster `Sᶜ`. Its law is `b X S * z X S ^ 2`. -/
def O := G.J ⊤ ⊤ (G.out S X) 1 1 fun ω => ind (G.away ω G.Λ = S)
def b := G.O X S * ∏ e ∈ G.bd S X, G.c e
def P := wsum G.Λ.powerset (G.b X)

def Pos (Φ : Finset V → ℝ) := ∀ Y ⊆ X, 0 ≤ G.P Y fun S => G.z Y S ^ 2 * Φ S

theorem ferro : Ferro (G.w X) := .prod fun e _ => .edge _ _ (G.t0 e) (G.t1 e)

theorem s_eq (σ) : G.s e σ = G.t e * sp (G.src A e) σ * sp (G.dst A e) σ := by grind [s]

variable {G R D A B C X ω S e f g} {f' g' : Obs V} {Y : Finset ι} {o x y : V}

theorem away_subset : G.away ω B ⊆ B := filter_subset _ _

theorem Closed.subset (h : G.Closed ω A) (sub : A ⊆ B) : A ⊆ G.away ω B := fun _ hy => mem_filter.2 ⟨sub hy, A, sub, h, hy⟩

theorem closed_away : G.Closed ω (G.away ω B) := fun e he => by
  --> ⊢ G.u e ∈ G.away ω B ↔ G.v e ∈ G.away ω B
  constructor <;> intro h <;> obtain ⟨A, sub, h, hy⟩ := (mem_filter.1 h).2
  --> h✝ : G.u e ∈ G.away ω B;  A : Finset V;  sub : A ⊆ B;  h : G.Closed ω A;  hy : G.u e ∈ A
  --> ⊢ G.v e ∈ G.away ω B
  exacts [h.subset sub ((h e he).1 hy), h.subset sub ((h e he).2 hy)]

theorem away_out (h : G.Closed ω C) (sub : C ⊆ B) : G.away (G.out C ω) B = G.away ω B := by
  have : G.Closed _ (G.away (G.out C ω) B) := closed_away
  --> this : G.Closed (G.out C ω) (G.away (G.out C ω) B)
  exact (subset_union_left.trans (Closed.subset (fun e he => by have := this e; grind) (union_subset away_subset sub))).antisymm
    (Closed.subset (fun e he => closed_away e (mem_filter.1 he).1) away_subset)

theorem bd_eq_empty : G.bd C ω = ∅ ↔ G.Closed ω C := by simp only [bd, filter_eq_empty_iff, not_not, Closed]

theorem s_flip (σ) : G.s e (σ * minus A) = G.s e σ * if G.u e ∈ A ↔ G.v e ∈ A then 1 else -1 := by
  simp only [s, sp_mul, sp_minus]; /-> ⊢ G.t e * ((sp (G.u e) σ * if G.u e ∈ A then -1 else 1) * (sp (G.v e) σ * if G.v e ∈ A then -1 else 1)) = G.t e * (sp (G.u e) σ * sp (G.v e) σ) * … -/ grind

theorem s_pos : PosPoly (G.s e) := .mul (.const (G.t0 e)) (.pair _ _)

theorem pos_one : PosPoly (1 : Obs V) := .const zero_le_one

theorem pos_mul (hf : PosPoly f) (hg : PosPoly g) : PosPoly (f * g) := hf.mul hg

attribute [aesop safe apply (rule_sets := [Bound])] s_pos pos_one pos_mul PosPoly.sp t0

@[bound] theorem c_nonneg : 0 ≤ G.c e := sub_nonneg.2 (pow_le_one₀ (G.t0 e) (G.t1 e).le)

@[bound] theorem c_le : G.c e ≤ 1 := sub_le_self _ (sq_nonneg _)

@[simp] theorem cls_top : G.cls ⊤ e = G.c e := if_pos trivial

@[bound] theorem prod_c_nonneg : 0 ≤ ∏ e ∈ X, G.c e := prod_nonneg fun _ _ => c_nonneg

@[bound] theorem cls_nonneg : 0 ≤ ∏ e ∈ X, G.cls D e := prod_nonneg fun _ _ => ite_nonneg c_nonneg zero_le_one

@[bound] theorem Z_nonneg (hf : PosPoly f) : 0 ≤ G.Z X f := (hf.mul (G.ferro X).posPoly).avg_nonneg

@[bound] theorem z_nonneg : 0 ≤ G.z X S := Z_nonneg pos_one

theorem Z_pos : 0 < G.Z X 1 := avg_pos fun σ => mul_pos one_pos ((G.ferro X).pos σ)

theorem Z_eq (f) : G.Z X f = ex G.Λ (G.w X) f * G.Z X 1 := by simp [Z, ex_def, (avg_pos (G.ferro X).pos).ne']

theorem Z_le (h : Y ⊆ X) (hf : PosPoly f) {M} (le : ex G.Λ (G.w X) f ≤ M) : G.Z Y f ≤ M * G.Z Y 1 :=
  (Z_eq f).trans_le <| mul_le_mul_of_nonneg_right
    ((ex_prod_mono _ _ h (fun e _ => ⟨G.t0 e, le_rfl⟩) (fun e _ => ⟨G.t0 e, G.t1 e⟩) hf).trans le) Z_pos.le

theorem Z_insert (h : e ∉ X) (f) : G.Z (insert e X) f = G.Z X f + G.t e * G.Z X (f * (sp (G.src A e) * sp (G.dst A e))) := by
  simp only [Z, w, prod_insert h, ← lin_const_mul, ← lin_add, G.s_eq A e]
  --> ⊢ ((avg G.Λ) fun σ => f σ * ((1 + G.t e * sp (G.src A e) σ * sp (G.dst A e) σ) * ∏ e ∈ X, (1 + G.s e σ))) = (avg G.Λ) fun σ => f σ * ∏ e ∈ X, (1 + G.s e σ) + G.t e * (… σ * ∏ e ∈ X, (1 + G.s e σ))
  exact lin_congr _ fun σ => by dsimp; /-> σ : Cfg V  ⊢ … = f σ * ∏ e ∈ X, (1 + G.s e σ) + G.t e * (f σ * (sp (G.src A e) σ * sp (G.dst A e) σ) * ∏ e ∈ X, (1 + G.s e σ)) -/ ring

@[simp] theorem sp_sp : sp x * sp x = 1 := funext (sp_mul_self x)

theorem I_insert (h : e ∉ ω) : G.I R D (insert e ω) f g = (1 - G.cls D e) * G.I R D ω f g + G.I R D ω (f * G.s e) g +
    ind (R e) * (G.I R D ω f (g * G.s e) + G.I R D ω (f * G.s e) (g * G.s e)) := by
  simp only [I, ← lin_const_mul, ← lin_add, prod_insert h]
  --> ⊢ ((avg G.Λ) fun σ => (avg G.Λ) fun σ' => f σ * g σ' * (G.opn R D e σ σ' * ∏ e ∈ ω, G.opn R D e σ σ')) = (avg G.Λ) fun σ => (avg G.Λ) fun σ_1 => (1 - G.cls D e) * (f σ * g σ_1 * ∏ e ∈ ω, G.opn R D e σ σ_1) + (f * G.s e) σ * g σ_1 * ∏ e ∈ ω, G.opn R D e σ σ_1 + ind (R e) * (f σ * (g * G.s e) σ_1 * ∏ e ∈ ω, G.opn R D e σ σ_1 + (f * G.s e) σ * (g * G.s e) σ_1 * ∏ e ∈ ω, G.opn R D e σ σ_1)
  exact lin_congr _ fun σ => lin_congr _ fun σ' => by rw [opn]; dsimp; /-> σ σ' : Cfg V  ⊢ f σ * g σ' * (((1 + G.s e σ) * (1 + ind (R e) * G.s e σ') - G.cls D e) * ∏ e ∈ ω, G.opn R D e σ σ') = (1 - G.cls D e) * (f σ * g σ' * ∏ e ∈ ω, G.opn R D e σ σ') + f σ * G.s e σ * g σ' * ∏ e ∈ ω, G.opn R D e σ σ' + ind (R e) * (f σ * (g σ' * G.s e σ') * ∏ e ∈ ω, G.opn R D e σ σ' + f σ * G.s e σ * (g σ' * G.s e σ') * ∏ e ∈ ω, G.opn R D e σ σ') -/ ring

@[aesop safe apply (rule_sets := [Bound])] theorem I_nonneg (hf : PosPoly f) (hg : PosPoly g) : 0 ≤ G.I R D ω f g := by
  induction ω using Finset.induction generalizing f g with
  --> ⊢ 0 ≤ G.I R D ∅ f g
  | empty => simpa [I, lin_const_mul, lin_mul_const] using mul_nonneg hf.avg_nonneg hg.avg_nonneg
  | insert e ω h ih =>
    --> e : ι;  h : e ∉ ω;  ih : ∀ {f g : Cfg V → ℝ}, PosPoly f → PosPoly g → 0 ≤ G.I R D ω f g
    --> ⊢ 0 ≤ G.I R D (insert e ω) f g
    rw [I_insert h]
    --> ⊢ 0 ≤ (1 - G.cls D e) * G.I R D ω f g + G.I R D ω (f * G.s e) g + ind (R e) * (G.I R D ω f (g * G.s e) + G.I R D ω (f * G.s e) (g * G.s e))
    exact add_nonneg (add_nonneg (mul_nonneg (sub_nonneg.2 (ite_le_one c_le le_rfl)) (ih hf hg)) (ih (hf.mul s_pos) hg))
      (mul_nonneg (ind_nonneg _) (add_nonneg (ih hf (hg.mul s_pos)) (ih (hf.mul s_pos) (hg.mul s_pos))))

theorem I_odd (sub : A ⊆ G.Λ) (ho : o ∈ A) (hf : DependsOn f (↑A)ᶜ) (h : Even #(G.bd A ω) ∧ ∀ e ∈ G.bd A ω, ¬R e ∧ ¬D e) :
    G.I R D ω (sp o * f) g = 0 := avg_odd sub fun σ => by
  --> ⊢ ((avg G.Λ) fun σ' => (sp o * f) (σ * minus A) * g σ' * ∏ e ∈ ω, G.opn R D e (σ * minus A) σ') = -(avg G.Λ) fun σ' => (sp o * f) σ * g σ' * ∏ e ∈ ω, G.opn R D e σ σ'
  have (σ' : Cfg V) : ∏ e ∈ ω, G.opn R D e (σ * minus A) σ' = (∏ e ∈ ω, G.opn R D e σ σ') * ∏ _ ∈ G.bd A ω, -1 := by
    rw [bd, prod_filter, ← prod_mul_distrib]
    --> ⊢ ∏ e ∈ ω, G.opn R D e (σ * minus A) σ' = ∏ x ∈ ω, G.opn R D x σ σ' * if ¬(G.u x ∈ A ↔ G.v x ∈ A) then -1 else 1
    refine prod_congr rfl fun e he => ?_
    --> e : ι;  he : e ∈ ω
    --> ⊢ G.opn R D e (σ * minus A) σ' = G.opn R D e σ σ' * if ¬(G.u e ∈ A ↔ G.v e ∈ A) then -1 else 1
    split_ifs with a
    --> a : G.u e ∈ A ↔ G.v e ∈ A  ⊢ G.opn R D e (σ * minus A) σ' = G.opn R D e σ σ' * 1
    · simp [opn, s_flip, a]
    --> a : ¬(G.u e ∈ A ↔ G.v e ∈ A)  ⊢ G.opn R D e (σ * minus A) σ' = G.opn R D e σ σ' * -1
    · simp [opn, s_flip, a, cls, h.2 e (mem_filter.2 ⟨he, a⟩)]
  --> this : ∀ (σ' : Cfg V), ∏ e ∈ ω, G.opn R D e (σ * minus A) σ' = (∏ e ∈ ω, G.opn R D e σ σ') * ∏ x ∈ G.bd A ω, -1
  simp [this, sp_minus, ho, @hf (σ * minus A) σ (by simp [minus]), h.1.neg_one_pow, lin_neg]

theorem I_odd' (sub : A ⊆ G.Λ) (h : G.Closed ω A) (odd : ∀ σ, g (σ * minus A) = -g σ) : G.I R D ω f g = 0 := by
  refine (lin_congr _ fun σ => avg_odd sub fun σ' => ?_).trans (lin_zero _)
  --> σ σ' : Cfg V
  --> ⊢ f σ * g (σ' * minus A) * ∏ e ∈ ω, G.opn R D e σ (σ' * minus A) = -(f σ * g σ' * ∏ e ∈ ω, G.opn R D e σ σ')
  rw [odd, mul_neg, neg_mul]
  --> ⊢ -(f σ * g σ' * ∏ e ∈ ω, G.opn R D e σ (σ' * minus A)) = -(f σ * g σ' * ∏ e ∈ ω, G.opn R D e σ σ')
  congr! 3 with e he
  --> e : ι;  he : e ∈ ω  ⊢ G.opn R D e σ (σ' * minus A) = G.opn R D e σ σ'
  simp [opn, s_flip, h e he]

/-- The switching lemma. -/
theorem I_congr (h : ∀ A ⊆ G.Λ, G.Closed {e ∈ ω | D e} A → ∀ σ, f σ * g (σ * minus A) = f' σ * g' (σ * minus A)) :
    G.I D D ω f g = G.I D D ω f' g' := avg_congr_on fun σ hσ => by
  --> ⊢ ((avg G.Λ) fun σ' => f σ * g σ' * ∏ e ∈ ω, G.opn D D e σ σ') = (avg G.Λ) fun σ' => f' σ * g' σ' * ∏ e ∈ ω, G.opn D D e σ σ'
  rw [eq_comm, ← avg_mul_right hσ, eq_comm, ← avg_mul_right hσ, avg_def, avg_def]
  --> ⊢ (∑ S ∈ G.Λ.powerset, f σ * g (minus S * σ) * ∏ e ∈ ω, G.opn D D e σ (minus S * σ)) / 2 ^ #G.Λ = (∑ S ∈ G.Λ.powerset, f' σ * g' (minus S * σ) * ∏ e ∈ ω, G.opn D D e σ (minus S * σ)) / 2 ^ #G.Λ
  congr! 2 with A hA
  --> A : Finset V;  hA : A ∈ G.Λ.powerset
  --> ⊢ f σ * g (minus A * σ) * ∏ e ∈ ω, G.opn D D e σ (minus A * σ) = f' σ * g' (minus A * σ) * ∏ e ∈ ω, G.opn D D e σ (minus A * σ)
  rw [mul_comm _ σ, mul_eq_mul_right_iff, or_iff_not_imp_right]
  --> ⊢ ¬∏ e ∈ ω, G.opn D D e σ (σ * minus A) = 0 → f σ * g (σ * minus A) = f' σ * g' (σ * minus A)
  refine fun ne => h A (mem_powerset.1 hA) (fun e he => of_not_not fun a => ne (prod_eq_zero (mem_filter.1 he).1 ?_)) σ
  --> ne : ¬∏ e ∈ ω, G.opn D D e σ (σ * minus A) = 0;  e : ι;  he : e ∈ {e ∈ ω | D e}
  --> a : ¬(G.u e ∈ A ↔ G.v e ∈ A)  ⊢ G.opn D D e σ (σ * minus A) = 0
  rw [opn, cls, s_flip, if_neg a, if_pos (mem_filter.1 he).2, ind_pos (mem_filter.1 he).2, c, s]
  --> ⊢ (1 + G.t e * (sp (G.u e) σ * sp (G.v e) σ)) * (1 + 1 * (G.t e * (sp (G.u e) σ * sp (G.v e) σ) * -1)) - (1 - G.t e ^ 2) = 0
  ring_nf
  --> ⊢ G.t e ^ 2 - G.t e ^ 2 * sp (G.u e) σ ^ 2 * sp (G.v e) σ ^ 2 = 0
  simp

theorem I_switch : G.I ⊤ ⊤ ω f (sp y) = G.I ⊤ ⊤ ω (sp y * f) 1 * ind (y ∉ G.away ω G.Λ) := by
  by_cases hy : y ∈ G.away ω G.Λ
  --> hy : y ∈ G.away ω G.Λ
  · simpa [hy] using I_odd' away_subset closed_away (by simp [sp_minus, hy])
  --> hy : y ∉ G.away ω G.Λ
  · simpa [hy] using I_congr fun A sub h σ => by
      --> A : Finset V;  sub : A ⊆ G.Λ;  h : G.Closed ({e ∈ ω | ⊤ e}) A;  σ : Cfg V
      --> ⊢ f σ * sp y (σ * minus A) = (sp y * f) σ * 1 (σ * minus A)
      simp [sp_minus, notMem_mono (Closed.subset (by simpa using h) sub) hy, mul_comm]

theorem I_split (h : G.Closed ω C) (hf : DependsOn f C) (hg : DependsOn g (↑C)ᶜ) :
    G.I R D ω (f * g) 1 = G.I R D (G.ins C ω) f 1 * G.I R D (G.out C ω) g 1 := by
  let F (f : Obs V) (ω σ σ') := f σ * 1 * ∏ e ∈ ω, G.opn R D e σ σ'
  have dep {f A} (hf : DependsOn f A) (ω) (h : ∀ e ∈ ω, G.u e ∈ A ∧ G.v e ∈ A) :
      DependsOn (fun σ => avg G.Λ (F f ω σ)) A ∧ ∀ σ, DependsOn (F f ω σ) A := by
    refine ⟨fun _ _ eq => lin_congr _ fun _ => ?_, fun _ _ _ eq => ?_⟩ <;> simp only [F, hf eq] <;> congr! 2 with e he <;>
      simp only [opn, s, sp, eq _ (h e he).1, eq _ (h e he).2]
  have d1 := dep hf (G.ins C ω) fun _ he => (mem_filter.1 he).2
  --> d1 : DependsOn (fun σ => (avg G.Λ) (F f (G.ins C ω) σ)) ↑C ∧ ∀ (σ : Cfg V), DependsOn (F f (G.ins C ω) σ) ↑C
  have d2 := dep hg (G.out C ω) fun _ he => (mem_filter.1 he).2
  --> d2 : DependsOn (fun σ => (avg G.Λ) (F g (G.out C ω) σ)) (↑C)ᶜ ∧ ∀ (σ : Cfg V), DependsOn (F g (G.out C ω) σ) (↑C)ᶜ
  refine (lin_congr _ fun σ => (lin_congr _ fun σ' => ?_).trans (avg_mul_of_dependsOn (d1.2 σ) (d2.2 σ) (by simp))).trans
    (avg_mul_of_dependsOn d1.1 d2.1 (by simp))
  --> σ σ' : Cfg V
  --> ⊢ (f * g) σ * 1 σ' * ∏ e ∈ ω, G.opn R D e σ σ' = F f (G.ins C ω) σ σ' * F g (G.out C ω) σ σ'
  rw [show G.out C ω = ω \ G.ins C ω by clear * - h; grind, ← prod_sdiff (s₁ := G.ins C ω) (filter_subset _ _)]
  --> ⊢ (f * g) σ * 1 σ' * ((∏ x ∈ ω \ G.ins C ω, G.opn R D x σ σ') * ∏ x ∈ G.ins C ω, G.opn R D x σ σ') = F f (G.ins C ω) σ σ' * F g (ω \ G.ins C ω) σ σ'
  dsimp [F]; /-> ⊢ f σ * g σ * 1 * … = (f σ * 1 * ∏ e ∈ G.ins C ω, G.opn R D e σ σ') * (g σ * 1 * ∏ e ∈ ω \ G.ins C ω, G.opn R D e σ σ') -/ ring

section

variable {Φ Ψ : Finset ι → ℝ}

theorem J_def : G.J R D X f g Φ = ∑ ω ∈ X.powerset, (∏ e ∈ X \ ω, G.cls D e) * (G.I R D ω f g * Φ ω) :=
  sum_congr rfl fun _ _ => mul_assoc ..

theorem J_le (h : ∀ ω ⊆ X, G.I R D ω f g * Φ ω ≤ G.I R D ω f' g' * Ψ ω) : G.J R D X f g Φ ≤ G.J R D X f' g' Ψ := by
  rw [J_def, J_def]
  --> ⊢ ∑ ω ∈ X.powerset, (∏ e ∈ X \ ω, G.cls D e) * (G.I R D ω f g * Φ ω) ≤ ∑ ω ∈ X.powerset, (∏ e ∈ X \ ω, G.cls D e) * (G.I R D ω f' g' * Ψ ω)
  exact sum_le_sum fun ω hω => mul_le_mul_of_nonneg_left (h ω (mem_powerset.1 hω)) cls_nonneg

theorem J_mono (h : ∀ ω ⊆ X, G.I R D ω f 1 ≠ 0 → Φ ω ≤ Ψ ω) (hf : PosPoly f := by bound) : G.J R D X f 1 Φ ≤ G.J R D X f 1 Ψ :=
  J_le fun ω hω => if a : G.I R D ω f 1 = 0 then by simp [a] else mul_le_mul_of_nonneg_left (h ω hω a) (I_nonneg hf pos_one)

@[aesop safe apply (rule_sets := [Bound])] theorem J_nonneg (hf : PosPoly f) (h : ∀ ω, 0 ≤ Φ ω) : 0 ≤ G.J R D X f 1 Φ :=
  (lin_zero _).ge.trans (J_mono (fun ω _ _ => h ω) hf)

theorem J_top (h : ∀ e ∈ X, R e ∧ D e) : G.J R D X f g Φ = G.J ⊤ ⊤ X f g Φ := by
  simp only [J_def, I]
  --> ⊢ ∑ ω ∈ X.powerset, (∏ e ∈ X \ ω, G.cls D e) * (((avg G.Λ) fun σ => (avg G.Λ) fun σ' => f σ * g σ' * ∏ e ∈ ω, G.opn R D e σ σ') * Φ ω) = ∑ ω ∈ X.powerset, (∏ e ∈ X \ ω, G.cls ⊤ e) * (((avg G.Λ) fun σ => (avg G.Λ) fun σ' => f σ * g σ' * ∏ e ∈ ω, G.opn ⊤ ⊤ e σ σ') * Φ ω)
  congr! 2 with ω hω
  --> ω : Finset ι;  hω : ω ∈ X.powerset  ⊢ ∏ e ∈ X \ ω, G.cls D e = ∏ e ∈ X \ ω, G.cls ⊤ e
  · exact prod_congr rfl fun e he => by simp [cls, h e (mem_sdiff.1 he).1]
  --> ω : Finset ι;  hω : ω ∈ X.powerset  ⊢ … * Φ ω = … * Φ ω
  · congr! 7 with _ _ e he
    --> x✝¹ x✝ : Cfg V;  e : ι;  he : e ∈ ω  ⊢ G.opn R D e x✝¹ x✝ = G.opn ⊤ ⊤ e x✝¹ x✝
    simp [opn, cls, h e (mem_powerset.1 hω he)]

theorem J_all (p : ι → Prop) (h : ∀ e, R e ∨ D e → p e) :
    (G.J R D X f g fun ω => ind (∀ e ∈ ω, p e)) = G.Z {e ∈ X | p e} f * G.Z {e ∈ X | R e} g := by
  rw [Z, ← lin_mul_const]
  --> ⊢ … = (avg G.Λ) fun σ => f σ * G.w ({e ∈ X | p e}) σ * G.Z ({e ∈ X | R e}) g
  simp only [J_def, I, Z, ← lin_const_mul, ← lin_mul_const, ← lin_sum]
  --> ⊢ ((avg G.Λ) fun σ => (avg G.Λ) fun σ_1 => ∑ i ∈ X.powerset, (∏ e ∈ X \ i, G.cls D e) * ((f σ * g σ_1 * ∏ e ∈ i, G.opn R D e σ σ_1) * ind (∀ e ∈ i, p e))) = (avg G.Λ) fun σ => (avg G.Λ) fun σ_1 => f σ * G.w ({e ∈ X | p e}) σ * (g σ_1 * G.w ({e ∈ X | R e}) σ_1)
  refine lin_congr _ fun σ => lin_congr _ fun σ' => ?_
  --> σ σ' : Cfg V
  --> ⊢ ∑ i ∈ X.powerset, (∏ e ∈ X \ i, G.cls D e) * ((f σ * g σ' * ∏ e ∈ i, G.opn R D e σ σ') * ind (∀ e ∈ i, p e)) = f σ * G.w ({e ∈ X | p e}) σ * (g σ' * G.w ({e ∈ X | R e}) σ')
  rw [mul_mul_mul_comm, w, w, prod_filter, prod_filter, ← prod_mul_distrib,
    prod_congr (g := fun e => (if p e then G.opn R D e σ σ' else 0) + G.cls D e) rfl fun e _ => by grind [opn, cls], prod_add, mul_sum]
  --> ⊢ … = ∑ i ∈ X.powerset, f σ * g σ' * ((∏ i ∈ i, if p i then G.opn R D i σ σ' else 0) * ∏ i ∈ X \ i, G.cls D i)
  exact sum_congr rfl fun ω _ => by rw [prod_ite_zero, ind]; /-> ω : Finset ι;  x✝ : ω ∈ X.powerset  ⊢ (∏ e ∈ X \ ω, G.cls D e) * ((f σ * g σ' * ∏ e ∈ ω, G.opn R D e σ σ') * if ∀ e ∈ ω, p e then 1 else 0) = f σ * g σ' * ((if ∀ i ∈ ω, p i then ∏ i ∈ ω, G.opn R D i σ σ' else 0) * ∏ i ∈ X \ ω, G.cls D i) -/ split_ifs <;> ring

theorem J_one : (G.J R D X f g fun _ => 1) = G.Z X f * G.Z {e ∈ X | R e} g := by
  simpa using J_all (G := G) (R := R) (D := D) (X := X) ⊤ (by simp)

theorem J_two : (G.J ⊤ D X f g fun _ => 1) = G.Z X f * G.Z X g := by simp [J_one]

theorem J_split (sub : Y ⊆ G.bd C X) {a} (h : ∀ ω, G.bd C ω = Y → G.I R D ω f' 1 = a * (G.I R D (G.ins C ω) f 1 * G.I R D (G.out C ω) g 1)) :
    (G.J R D X f' 1 fun ω => ind (G.bd C ω = Y) * Φ (G.ins C ω) * Ψ (G.out C ω)) =
      a * G.J R D (G.ins C X) f 1 Φ * (∏ e ∈ G.bd C X \ Y, G.cls D e) * G.J R D (G.out C X) g 1 Ψ := by
  simp only [J_def, mul_sum, sum_mul]
  --> ⊢ ∑ ω ∈ X.powerset, (∏ e ∈ X \ ω, G.cls D e) * (G.I R D ω f' 1 * (ind (G.bd C ω = Y) * Φ (G.ins C ω) * Ψ (G.out C ω))) = ∑ x ∈ (G.out C X).powerset, ∑ i ∈ (G.ins C X).powerset, (a * ((∏ e ∈ G.ins C X \ i, G.cls D e) * (G.I R D i f 1 * Φ i)) * ∏ e ∈ G.bd C X \ Y, G.cls D e) * ((∏ e ∈ G.out C X \ x, G.cls D e) * (G.I R D x g 1 * Ψ x))
  have key : ∀ p ∈ (G.out C X).powerset ×ˢ (G.ins C X).powerset, p.1 ∪ Y ∪ p.2 ⊆ X ∧ G.out C (p.1 ∪ Y ∪ p.2) = p.1 ∧
      G.bd C (p.1 ∪ Y ∪ p.2) = Y ∧ G.ins C (p.1 ∪ Y ∪ p.2) = p.2 := by
    simp only [mem_product, mem_powerset, Finset.ext_iff, subset_iff, ← forall_and]
    --> ⊢ ∀ (p : Finset ι × Finset ι), (∀ (x : ι), (x ∈ p.1 → x ∈ G.out C X) ∧ (x ∈ p.2 → x ∈ G.ins C X)) → ∀ (x : ι), (x ∈ p.1 ∪ Y ∪ p.2 → x ∈ X) ∧ (x ∈ G.out C (p.1 ∪ Y ∪ p.2) ↔ x ∈ p.1) ∧ (x ∈ G.bd C (p.1 ∪ Y ∪ p.2) ↔ x ∈ Y) ∧ (x ∈ G.ins C (p.1 ∪ Y ∪ p.2) ↔ x ∈ p.2)
    exact fun p h e => by have := h e; have := @sub e; clear h; /-> p : Finset ι × Finset ι;  e : ι;  this✝ : (e ∈ p.1 → e ∈ G.out C X) ∧ (e ∈ p.2 → e ∈ G.ins C X);  this : e ∈ Y → e ∈ G.bd C X  ⊢ (e ∈ p.1 ∪ Y ∪ p.2 → e ∈ X) ∧ (e ∈ G.out C (p.1 ∪ Y ∪ p.2) ↔ e ∈ p.1) ∧ (e ∈ G.bd C (p.1 ∪ Y ∪ p.2) ↔ e ∈ Y) ∧ (e ∈ G.ins C (p.1 ∪ Y ∪ p.2) ↔ e ∈ p.2) -/ grind
  rw [← sum_product', eq_comm]
  --> ⊢ ∑ x ∈ (G.out C X).powerset ×ˢ (G.ins C X).powerset, (a * ((∏ e ∈ G.ins C X \ x.2, G.cls D e) * (G.I R D x.2 f 1 * Φ x.2)) * ∏ e ∈ G.bd C X \ Y, G.cls D e) * ((∏ e ∈ G.out C X \ x.1, G.cls D e) * (G.I R D x.1 g 1 * Ψ x.1)) = …
  refine sum_of_injOn (fun p => p.1 ∪ Y ∪ p.2) (Set.LeftInvOn.injOn (f₁' := fun ω => (G.out C ω, G.ins C ω)) fun p hp => by simp only [key p hp])
    (fun p hp => mem_powerset.2 (key p hp).1) (fun ω hω ne => ?_) fun p hp => ?_
  --> ω : Finset ι;  hω : ω ∈ X.powerset
  --> ne : ω ∉ (fun p => p.1 ∪ Y ∪ p.2) '' ↑((G.out C X).powerset ×ˢ (G.ins C X).powerset)
  --> ⊢ (∏ e ∈ X \ ω, G.cls D e) * (G.I R D ω f' 1 * (ind (G.bd C ω = Y) * Φ (G.ins C ω) * Ψ (G.out C ω))) = 0
  · rw [ind_neg fun eq => ne ⟨(G.out C ω, G.ins C ω), by clear * - hω eq; grind⟩]; /-> ⊢ (∏ e ∈ X \ ω, G.cls D e) * (G.I R D ω f' 1 * (0 * Φ (G.ins C ω) * Ψ (G.out C ω))) = 0 -/ simp
  --> p : Finset ι × Finset ι;  hp : p ∈ (G.out C X).powerset ×ˢ (G.ins C X).powerset
  --> ⊢ (a * ((∏ e ∈ G.ins C X \ p.2, G.cls D e) * (G.I R D p.2 f 1 * Φ p.2)) * ∏ e ∈ G.bd C X \ Y, G.cls D e) * ((∏ e ∈ G.out C X \ p.1, G.cls D e) * (G.I R D p.1 g 1 * Ψ p.1)) = (∏ e ∈ X \ (p.1 ∪ Y ∪ p.2), G.cls D e) * (G.I R D (p.1 ∪ Y ∪ p.2) f' 1 * (ind (G.bd C (p.1 ∪ Y ∪ p.2) = Y) * Φ (G.ins C (p.1 ∪ Y ∪ p.2)) * Ψ (G.out C (p.1 ∪ Y ∪ p.2))))
  · obtain ⟨-, e1, e2, e3⟩ := key p hp
    --> e1 : G.out C (p.1 ∪ Y ∪ p.2) = p.1;  e2 : G.bd C (p.1 ∪ Y ∪ p.2) = Y
    --> e3 : G.ins C (p.1 ∪ Y ∪ p.2) = p.2
    generalize p.1 ∪ Y ∪ p.2 = ω at e1 e2 e3
    --> ω : Finset ι;  e1 : G.out C ω = p.1;  e2 : G.bd C ω = Y;  e3 : G.ins C ω = p.2
    --> ⊢ … = (∏ e ∈ X \ ω, G.cls D e) * (G.I R D ω f' 1 * (ind (G.bd C ω = Y) * Φ (G.ins C ω) * Ψ (G.out C ω)))
    rw [h ω e2, ind_pos e2, ← e1, ← e2, ← e3]
    --> ⊢ (a * ((∏ e ∈ G.ins C X \ G.ins C ω, G.cls D e) * (G.I R D (G.ins C ω) f 1 * Φ (G.ins C ω))) * ∏ e ∈ G.bd C X \ G.bd C ω, G.cls D e) * ((∏ e ∈ G.out C X \ G.out C ω, G.cls D e) * (G.I R D (G.out C ω) g 1 * Ψ (G.out C ω))) = (∏ e ∈ X \ ω, G.cls D e) * (a * (G.I R D (G.ins C ω) f 1 * G.I R D (G.out C ω) g 1) * (1 * Φ (G.ins C ω) * Ψ (G.out C ω)))
    clear * -
    rw [show X \ ω = G.out C X \ G.out C ω ∪ G.bd C X \ G.bd C ω ∪ G.ins C X \ G.ins C ω by grind,
      prod_union (by grind [disjoint_left]), prod_union (by grind [disjoint_left])]
    --> ⊢ … = (((∏ x ∈ G.out C X \ G.out C ω, G.cls D x) * ∏ x ∈ G.bd C X \ G.bd C ω, G.cls D x) * ∏ x ∈ G.ins C X \ G.ins C ω, G.cls D x) * …
    ring

theorem J_closed (hf : DependsOn f C) (hg : DependsOn g (↑C)ᶜ) (Φ Ψ) :
    (G.J R D X (f * g) 1 fun ω => ind (G.Closed ω C) * Φ (G.ins C ω) * Ψ (G.out C ω)) =
      G.J R D (G.ins C X) f 1 Φ * (∏ e ∈ G.bd C X, G.cls D e) * G.J R D (G.out C X) g 1 Ψ := by
  simp only [← bd_eq_empty]
  --> ⊢ ((G.J R D X (f * g) 1) fun ω => ind (G.bd C ω = ∅) * Φ (G.ins C ω) * Ψ (G.out C ω)) = …
  rw [J_split (empty_subset _) (a := 1) fun ω h => by rw [one_mul, I_split (bd_eq_empty.1 h) hf hg], one_mul, sdiff_empty]

end

variable {Φ Ψ : Finset V → ℝ}

@[bound] theorem b_nonneg : 0 ≤ G.b X S := by unfold b O; /-> ⊢ 0 ≤ ((G.J ⊤ ⊤ (G.out S X) 1 1) fun ω => ind (G.away ω G.Λ = S)) * ∏ e ∈ G.bd S X, G.c e -/ bound

theorem J_away (hf : DependsOn f A) (hD : ∀ e, G.Out A e → D e) (Φ : Finset V → ℝ) :
    (G.J ⊤ D X f 1 fun ω => ind (A ⊆ G.away ω G.Λ) * Φ (G.away ω G.Λ)) =
      ∑ S ∈ G.Λ.powerset, G.O X S * (∏ e ∈ G.bd S X, G.cls D e) * (ind (A ⊆ S) * Φ S * G.Z (G.ins S X) f * G.z X S) := by
  rw [lin_congr _ (g := fun ω => ∑ S ∈ G.Λ.powerset, ind (A ⊆ S) * Φ S * ind (G.away ω G.Λ = S)) fun ω => by
    --> ω : Finset ι
    --> ⊢ ind (A ⊆ G.away ω G.Λ) * Φ (G.away ω G.Λ) = ∑ S ∈ G.Λ.powerset, ind (A ⊆ S) * Φ S * ind (G.away ω G.Λ = S)
    simp [ind.eq_1 (_ = _), away_subset], lin_sum]
  --> ⊢ (∑ i ∈ G.Λ.powerset, (G.J ⊤ D X f 1) fun ω => ind (A ⊆ i) * Φ i * ind (G.away ω G.Λ = i)) = …
  refine sum_congr rfl fun S hS => ?_
  --> S : Finset V;  hS : S ∈ G.Λ.powerset
  --> ⊢ ((G.J ⊤ D X f 1) fun ω => ind (A ⊆ S) * Φ S * ind (G.away ω G.Λ = S)) = …
  by_cases h : A ⊆ S; swap; /-> h : ¬A ⊆ S -/ · simp [h]
  --> h : A ⊆ S
  have := G.J_closed (R := ⊤) (D := D) (X := X) (hf.mono h) dep_one (fun _ => 1) fun ω => ind (G.away ω G.Λ = S)
  --> this : ((G.J ⊤ D X (f * 1) 1) fun ω => ind (G.Closed ω S) * 1 * ind (G.away (G.out S ω) G.Λ = S)) = (((G.J ⊤ D (G.ins S X) f 1) fun x => 1) * ∏ e ∈ G.bd S X, G.cls D e) * (G.J ⊤ D (G.out S X) 1 1) fun ω => ind (G.away ω G.Λ = S)
  rw [mul_one, J_two, J_top (R := ⊤) (X := G.out S X) fun e he => ⟨trivial, hD e (by clear this; grind)⟩, ← O] at this
  --> this : ((G.J ⊤ D X f 1) …) = (G.Z (G.ins S X) f * G.Z (G.ins S X) 1 * ∏ e ∈ G.bd S X, G.cls D e) * G.O X S
  rw [lin_const_mul, (lin_congr _ fun ω => ?_).trans this]
  --> ⊢ ind (A ⊆ S) * Φ S * ((G.Z (G.ins S X) f * G.Z (G.ins S X) 1 * ∏ e ∈ G.bd S X, G.cls D e) * G.O X S) = …
  · simp [z]; /-> ⊢ … = … * (… * G.Z (G.ins S X) 1) -/ ring
  --> ω : Finset ι  ⊢ ind (G.away ω G.Λ = S) = ind (G.Closed ω S) * 1 * ind (G.away (G.out S ω) G.Λ = S)
  · by_cases h : G.Closed ω S
    --> h : G.Closed ω S
    · simp [h, away_out h (mem_powerset.1 hS)]
    --> h : ¬G.Closed ω S
    · rw [ind_neg h, ind_neg (by rintro rfl; exact h closed_away)]; /-> ⊢ 0 = 0 * 1 * ind (G.away (G.out S ω) G.Λ = S) -/ simp

theorem P_eq (Φ : Finset V → ℝ) : (G.P X fun S => G.z X S ^ 2 * Φ S) = G.J ⊤ ⊤ X 1 1 fun ω => Φ (G.away ω G.Λ) := by
  simpa [P, wsum_def, b, z, sq, mul_assoc, mul_comm _ (Φ _)] using (G.J_away (A := ∅) (D := ⊤) (X := X) dep_one (by simp) Φ).symm

theorem J_switch : (G.J ⊤ ⊤ X (sp y * f) 1 fun ω => ind (y ∉ G.away ω G.Λ)) = G.Z X f * G.Z X (sp y) := by
  simpa [J_def, I_switch] using G.J_one (R := ⊤) (D := ⊤) (X := X) (g := sp y)

theorem P_one : (G.P X fun S => G.z X S ^ 2) = G.Z X 1 ^ 2 := by simpa [J_one, sq] using G.P_eq (X := X) 1

theorem P_notMem : (G.P X fun S => G.z X S ^ 2 * ind (y ∉ S)) = G.Z X (sp y) ^ 2 := by
  rw [P_eq, sq, ← J_switch, sp_sp]

theorem sum_cluster : ∑ C ∈ B.powerset, ind (G.Cluster A C ω) = ind (A ⊆ G.away ω B) := by
  by_cases h : A ⊆ G.away ω B
  --> h : A ⊆ G.away ω B
  · obtain ⟨C, sub, hC⟩ := exists_minimal_le_of_wellFoundedLT (fun B => A ⊆ B ∧ G.Closed ω B) _ ⟨h, closed_away⟩
    --> C : Finset V;  sub : C ⊆ G.away ω B;  hC : Minimal (fun B => A ⊆ B ∧ G.Closed ω B) C
    rw [ind_pos h, sum_eq_single_of_mem C (mem_powerset.2 (Subset.trans sub away_subset)), ind_pos (by exact hC)]
    --> ⊢ ∀ b ∈ B.powerset, b ≠ C → ind (G.Cluster A b ω) = 0
    exact fun S _ ne => ind_neg fun hS => ne <| hC.eq_of_le hS.1 <| (hS.2 (y := S ∩ C)
      ⟨subset_inter hS.1.1 hC.1.1, fun e he => by simp [hS.1.2 e he, hC.1.2 e he]⟩ inter_subset_left).trans inter_subset_right
  --> h : ¬A ⊆ G.away ω B
  · rw [ind_neg h, sum_eq_zero fun C sub => ind_neg fun hC => h (hC.1.1.trans (hC.1.2.subset (mem_powerset.1 sub)))]

/-- The domain Markov property. -/
theorem J_cluster (X) (pos : PosPoly f) (hf : DependsOn f A) (hD : ∀ e, G.Out A e → D e) (sub : C ⊆ G.Λ) :
    ∃ k : ℝ, (k = 0 ∨ 0 ≤ k ∧ A ⊆ C) ∧ ∀ {g} (Φ : Finset V → ℝ), DependsOn g (↑C)ᶜ →
      (G.J ⊤ D X (f * g) 1 fun ω => ind (G.Cluster A C ω) * Φ (G.away ω G.Λ)) =
        k * G.J ⊤ ⊤ (G.out C X) g 1 fun ω => Φ (G.away ω G.Λ) := by
  by_cases h : A ⊆ C; swap; /-> h : ¬A ⊆ C -/ · exact ⟨0, by simp [Cluster, Minimal, h]⟩
  --> h : A ⊆ C
  refine ⟨G.J ⊤ D (G.ins C X) f 1 (fun ω => ind (G.Cluster A C ω)) * ∏ e ∈ G.bd C X, G.cls D e, .inr ⟨by bound, h⟩, fun Φ hg => ?_⟩
  --> g✝ : (V → ℤˣ) → ℝ;  Φ : Finset V → ℝ;  hg : DependsOn g✝ (↑C)ᶜ
  --> ⊢ ((G.J ⊤ D X (f * g✝) 1) …) = (((G.J ⊤ D (G.ins C X) f 1) fun ω => ind (G.Cluster A C ω)) * ∏ e ∈ G.bd C X, G.cls D e) * (G.J ⊤ ⊤ (G.out C X) g✝ 1) fun ω => Φ (G.away ω G.Λ)
  rw [← J_top (X := G.out C X) (R := ⊤) fun e he => ⟨trivial, hD e (by grind)⟩, ← J_closed (hf.mono h) hg]
  --> ⊢ … = (G.J ⊤ D X (f * g✝) 1) fun ω => ind (G.Closed ω C) * ind (G.Cluster A C (G.ins C ω)) * Φ (G.away (G.out C ω) G.Λ)
  refine lin_congr _ fun ω => ?_
  --> ω : Finset ι
  --> ⊢ ind (G.Cluster A C ω) * Φ (G.away ω G.Λ) = ind (G.Closed ω C) * ind (G.Cluster A C (G.ins C ω)) * Φ (G.away (G.out C ω) G.Λ)
  by_cases h : G.Closed ω C; swap; /-> h : ¬G.Closed ω C -/ · simp [Cluster, Minimal, h]
  --> h : G.Closed ω C
  have : ∀ B ⊆ C, G.Closed (G.ins C ω) B ↔ G.Closed ω B := fun B sub => forall_congr' fun e => by grind
  simp +contextual [h, away_out h sub, Cluster, Minimal, imp.swap (b := _ ⊆ C), this]

theorem Pos.markov (h : G.Pos (G.out A X) Φ) (hD : ∀ e, G.Out A e → D e) :
    0 ≤ G.J ⊤ D X 1 1 fun ω => ind (A ⊆ G.away ω G.Λ) * Φ (G.away ω G.Λ) := by
  simp only [← sum_cluster, sum_mul, lin_sum]
  --> ⊢ 0 ≤ ∑ i ∈ G.Λ.powerset, (G.J ⊤ D X 1 1) fun σ => ind (G.Cluster A i σ) * Φ (G.away σ G.Λ)
  refine sum_nonneg fun C hC => ?_
  --> C : Finset V;  hC : C ∈ G.Λ.powerset
  --> ⊢ 0 ≤ (G.J ⊤ D X 1 1) fun σ => ind (G.Cluster A C σ) * Φ (G.away σ G.Λ)
  obtain ⟨k, hk, eq⟩ := J_cluster X pos_one dep_one hD (mem_powerset.1 hC)
  --> k : ℝ;  hk : k = 0 ∨ 0 ≤ k ∧ A ⊆ C
  --> eq : ∀ {g : (V → ℤˣ) → ℝ} (Φ : Finset V → ℝ), DependsOn g (↑C)ᶜ → ((G.J ⊤ D X (1 * g) 1) fun ω => ind (G.Cluster A C ω) * Φ (G.away ω G.Λ)) = k * (G.J ⊤ ⊤ (G.out C X) g 1) fun ω => Φ (G.away ω G.Λ)
  nth_rw 1 [← mul_one (1 : Obs V), eq Φ dep_one, ← P_eq]
  --> ⊢ 0 ≤ k * (G.P (G.out C X)) fun S => G.z (G.out C X) S ^ 2 * Φ S
  exact hk.elim (by simp [·]) fun hk => mul_nonneg hk.1 (h _ (by clear * - hk; /-> hk : 0 ≤ k ∧ A ⊆ C  ⊢ G.out C X ⊆ G.out A X -/ grind))

theorem Pos.mem (h : G.Pos X Φ) (y) : G.Pos X fun S => ind (y ∈ S) * Φ S := fun Y hY => by
  --> ⊢ 0 ≤ (G.P Y) fun S => G.z Y S ^ 2 * (fun S => ind (y ∈ S) * Φ S) S
  simpa [P_eq] using Pos.markov (A := {y}) (D := ⊤) (fun _ a => h _ (a.trans ((filter_subset _ _).trans hY))) (by simp)

theorem b_out (sub : C ⊆ G.Λ) : G.b (G.out C X) S = ind (C ⊆ S) * (G.O X S * ∏ e ∈ G.bd S X, G.cls (G.Out C) e) := by
  by_cases h : C ⊆ S
  --> h : C ⊆ S
  · rw [ind_pos h, one_mul, b, O, show G.out S (G.out C X) = G.out S X by grind, ← O, bd, out, filter_comm, prod_filter]; /-> ⊢ (G.O X S * ∏ a ∈ X with ¬(G.u a ∈ S ↔ G.v a ∈ S), if G.Out C a then G.c a else 1) = G.O X S * ∏ e ∈ G.bd S X, G.cls (G.Out C) e -/ rfl
  --> h : ¬C ⊆ S
  · rw [ind_neg h, b, O, J_def, sum_eq_zero fun ω hω => ?_, zero_mul, zero_mul]
    --> ω : Finset ι;  hω : ω ∈ (G.out S (G.out C X)).powerset
    --> ⊢ (∏ e ∈ G.out S (G.out C X) \ ω, G.cls ⊤ e) * (G.I ⊤ ⊤ ω 1 1 * ind (G.away ω G.Λ = S)) = 0
    rw [ind_neg (by rintro rfl; exact h (Closed.subset (by grind) sub))]; /-> ⊢ (∏ e ∈ G.out S (G.out C X) \ ω, G.cls ⊤ e) * (G.I ⊤ ⊤ ω 1 1 * 0) = 0 -/ simp

theorem Pos.cut (h : G.Pos (G.out A X) Φ) (sub : A ⊆ G.Λ) : 0 ≤ G.P (G.out A X) fun S => G.z X S ^ 2 * Φ S :=
  (h.markov fun _ => id).trans_eq <| (J_away dep_one (fun _ => id) Φ).trans <| sum_congr rfl fun S _ => by
    --> ⊢ (G.O X S * ∏ e ∈ G.bd S X, G.cls (G.Out A) e) * (ind (A ⊆ S) * Φ S * G.Z (G.ins S X) 1 * G.z X S) = G.b (G.out A X) S * (fun S => G.z X S ^ 2 * Φ S) S
    simp only [b_out sub, z]; /-> ⊢ … * (… * G.Z (G.ins S X) 1) = ind (A ⊆ S) * (G.O X S * ∏ e ∈ G.bd S X, G.cls (G.Out A) e) * (G.Z (G.ins S X) 1 ^ 2 * Φ S) -/ ring

theorem exit_le {M} (hM : ∀ C, x ∈ C → y ∉ C → G.Z (G.out C X) (sp y) ≤ M * G.Z (G.out C X) 1) :
    (G.P X fun S => ind ({o, x} ⊆ S) * ind (y ∉ S) * G.Z (G.ins S X) (sp o * sp x) * G.z X S) ≤
      M * G.J ⊤ ⊤ X (sp o * sp x * sp y) 1 fun ω => ind ({o, x} ⊆ G.away ω (G.Λ.erase y)) * 1 := by
  have dep : DependsOn (sp o * sp x) ({o, x} : Finset V) := dependsOn_mul (dependsOn_sp (by simp)) (dependsOn_sp (by simp))
  have := G.J_away (D := ⊤) (X := X) dep (by simp) fun S => ind (y ∉ S)
  --> this : ((G.J ⊤ ⊤ X (sp o * sp x) 1) fun ω => ind ({o, x} ⊆ G.away ω G.Λ) * ind (y ∉ G.away ω G.Λ)) = ∑ S ∈ G.Λ.powerset, (G.O X S * ∏ e ∈ G.bd S X, G.cls ⊤ e) * (ind ({o, x} ⊆ S) * ind (y ∉ S) * G.Z (G.ins S X) (sp o * sp x) * G.z X S)
  simp only [cls_top] at this
  --> this : … = ∑ x_1 ∈ G.Λ.powerset, (G.O X x_1 * ∏ x ∈ G.bd x_1 X, G.c x) * (ind ({o, x} ⊆ x_1) * ind (y ∉ x_1) * G.Z (G.ins x_1 X) (sp o * sp x) * G.z X x_1)
  refine this.ge.trans ?_
  --> ⊢ ((G.J ⊤ ⊤ X (sp o * sp x) 1) fun ω => ind ({o, x} ⊆ G.away ω G.Λ) * ind (y ∉ G.away ω G.Λ)) ≤ …
  simp only [← sum_cluster, sum_mul, lin_sum, mul_sum]
  --> ⊢ (∑ i ∈ G.Λ.powerset, (G.J ⊤ ⊤ X (sp o * sp x) 1) fun σ => ind (G.Cluster {o, x} i σ) * ind (y ∉ G.away σ G.Λ)) ≤ ∑ i ∈ (G.Λ.erase y).powerset, M * (G.J ⊤ ⊤ X (sp o * sp x * sp y) 1) fun σ => ind (G.Cluster {o, x} i σ) * 1
  have sub := powerset_mono.2 (erase_subset y G.Λ)
  --> sub : (G.Λ.erase y).powerset ⊆ G.Λ.powerset
  refine (sum_subset sub fun C hC hy => (lin_congr _ fun ω => ?_).trans (lin_zero _)).ge.trans (sum_le_sum fun C hC => ?_)
  --> C : Finset V;  hC : C ∈ G.Λ.powerset;  hy : C ∉ (G.Λ.erase y).powerset;  ω : Finset ι
  --> ⊢ ind (G.Cluster {o, x} C ω) * ind (y ∉ G.away ω G.Λ) = 0
  · rw [← ind_and, ind_neg fun h => h.2 (h.1.1.2.subset (mem_powerset.1 hC) (by clear * - hC hy; /-> ⊢ y ∈ C -/ grind))]
  --> C : Finset V;  hC : C ∈ (G.Λ.erase y).powerset
  --> ⊢ ((G.J ⊤ ⊤ X (sp o * sp x) 1) fun σ => ind (G.Cluster {o, x} C σ) * ind (y ∉ G.away σ G.Λ)) ≤ M * (G.J ⊤ ⊤ X (sp o * sp x * sp y) 1) fun σ => ind (G.Cluster {o, x} C σ) * 1
  obtain ⟨k, hk, eq⟩ := J_cluster (D := ⊤) X (by bound) dep (by simp) (mem_powerset.1 (sub hC))
  --> k : ℝ;  hk : k = 0 ∨ 0 ≤ k ∧ {o, x} ⊆ C
  --> eq : ∀ {g : (V → ℤˣ) → ℝ} (Φ : Finset V → ℝ), DependsOn g (↑C)ᶜ → ((G.J ⊤ ⊤ X (sp o * sp x * g) 1) fun ω => ind (G.Cluster {o, x} C ω) * Φ (G.away ω G.Λ)) = k * (G.J ⊤ ⊤ (G.out C X) g 1) fun ω => Φ (G.away ω G.Λ)
  have hy := (subset_erase.1 (mem_powerset.1 hC)).2
  --> hy : y ∉ C
  rw [eq (fun _ => 1) (dependsOn_sp hy), ← mul_one (sp o * sp x), eq (ind <| y ∉ ·) dep_one, ← P_eq (ind <| y ∉ ·), P_notMem,
    J_two]
  --> ⊢ k * G.Z (G.out C X) (sp y) ^ 2 ≤ M * (k * (G.Z (G.out C X) (sp y) * G.Z (G.out C X) 1))
  rcases hk with rfl | hk; /-> eq : ∀ {g : (V → ℤˣ) → ℝ} (Φ : Finset V → ℝ), DependsOn g (↑C)ᶜ → … = 0 * …  ⊢ 0 * G.Z (G.out C X) (sp y) ^ 2 ≤ M * (0 * (G.Z (G.out C X) (sp y) * G.Z (G.out C X) 1)) -/ · simp
  --> hk : 0 ≤ k ∧ {o, x} ⊆ C
  linear_combination mul_le_mul_of_nonneg_left (hM C (hk.2 (by simp)) hy) (mul_nonneg hk.1 (G.Z_nonneg (X := G.out C X) (.sp y)))

theorem exit_le_cov {M} (M0 : 0 ≤ M) (hM : ∀ C, e ∈ G.bd C X → G.Z (G.out C X) (sp (G.dst C e)) ≤ M * G.Z (G.out C X) 1) (he : e ∈ X) :
    (G.P X fun S => ind (e ∈ G.bd S X) * ind (o ∈ S) * G.Z (G.ins S X) (sp o * sp (G.src S e)) * G.z X S) ≤
      M * (G.Z X (sp o * (sp (G.u e) * sp (G.v e))) * G.Z X 1 - G.Z X (sp (G.u e) * sp (G.v e)) * G.Z X (sp o)) := by
  have := add_le_add (G.exit_le (X := X) (M := M) (o := o) (x := G.u e) (y := G.v e) fun C a b => by simpa [bd, dst, a, b, he] using hM C)
    (G.exit_le (X := X) (M := M) (o := o) (x := G.v e) (y := G.u e) fun C a b => by simpa [bd, dst, a, b, he] using hM C)
  rw [mul_right_comm _ (sp (G.v e)), mul_assoc, ← mul_add, ← lin_add, ← lin_add] at this
  --> this : ((G.P X) fun σ => ind ({o, G.u e} ⊆ σ) * ind (G.v e ∉ σ) * G.Z (G.ins σ X) (sp o * sp (G.u e)) * G.z X σ + ind ({o, G.v e} ⊆ σ) * ind (G.u e ∉ σ) * G.Z (G.ins σ X) (sp o * sp (G.v e)) * G.z X σ) ≤ M * (G.J ⊤ ⊤ X (sp o * (sp (G.u e) * sp (G.v e))) 1) fun σ => ind ({o, G.u e} ⊆ G.away σ (G.Λ.erase (G.v e))) * 1 + ind ({o, G.v e} ⊆ G.away σ (G.Λ.erase (G.u e))) * 1
  refine (lin_congr _ fun S => ?_).trans_le (this.trans (mul_le_mul_of_nonneg_left ?_ M0)) <;> clear this hM
  --> S : Finset V
  --> ⊢ … = ind ({o, G.u e} ⊆ S) * ind (G.v e ∉ S) * G.Z (G.ins S X) (sp o * sp (G.u e)) * G.z X S + ind ({o, G.v e} ⊆ S) * ind (G.u e ∉ S) * G.Z (G.ins S X) (sp o * sp (G.v e)) * G.z X S
  · by_cases a : G.u e ∈ S <;> by_cases b : G.v e ∈ S <;> simp [bd, src, insert_subset_iff, *]
  --> ⊢ ((G.J ⊤ ⊤ X (sp o * (sp (G.u e) * sp (G.v e))) 1) fun σ => ind ({o, G.u e} ⊆ G.away σ (G.Λ.erase (G.v e))) * 1 + ind ({o, G.v e} ⊆ G.away σ (G.Λ.erase (G.u e))) * 1) ≤ … - …
  rw [← J_switch, ← J_two (D := ⊤), ← lin_sub]
  --> ⊢ … ≤ (G.J ⊤ ⊤ X (sp o * (sp (G.u e) * sp (G.v e))) 1) fun σ => 1 - ind (o ∉ G.away σ G.Λ)
  refine J_mono fun ω _ ne => ?_
  --> ω : Finset ι;  x✝ : ω ⊆ X;  ne : G.I ⊤ ⊤ ω (sp o * (sp (G.u e) * sp (G.v e))) 1 ≠ 0
  --> ⊢ ind ({o, G.u e} ⊆ G.away ω (G.Λ.erase (G.v e))) * 1 + ind ({o, G.v e} ⊆ G.away ω (G.Λ.erase (G.u e))) * 1 ≤ 1 - ind (o ∉ G.away ω G.Λ)
  have sub (y) : G.away ω (G.Λ.erase y) ⊆ G.away ω G.Λ := closed_away.subset (away_subset.trans (erase_subset ..))
  have no (y) : y ∉ G.away ω (G.Λ.erase y) := notMem_mono away_subset (by simp)
  have : o ∉ G.away ω (G.Λ.erase (G.u e)) ∩ G.away ω (G.Λ.erase (G.v e)) := fun h => ne <|
    I_odd (inter_subset_left.trans ((sub _).trans away_subset)) h (dependsOn_mul (dependsOn_sp (by simp [no])) (dependsOn_sp (by simp [no])))
      (by rw [bd_eq_empty.2 fun e he => by simp [closed_away e he]]; /-> h : o ∈ G.away ω (G.Λ.erase (G.u e)) ∩ G.away ω (G.Λ.erase (G.v e))  ⊢ Even #∅ ∧ ∀ e ∈ ∅, ¬⊤ e ∧ ¬⊤ e -/ simp)
  simp only [insert_subset_iff]
  --> ⊢ ind (o ∈ G.away ω (G.Λ.erase (G.v e)) ∧ {G.u e} ⊆ G.away ω (G.Λ.erase (G.v e))) * 1 + ind (o ∈ G.away ω (G.Λ.erase (G.u e)) ∧ {G.v e} ⊆ G.away ω (G.Λ.erase (G.u e))) * 1 ≤ 1 - ind (o ∉ G.away ω G.Λ)
  have := @sub (G.u e) o
  --> this : o ∈ G.away ω (G.Λ.erase (G.u e)) → o ∈ G.away ω G.Λ
  have := @sub (G.v e) o
  --> this : o ∈ G.away ω (G.Λ.erase (G.v e)) → o ∈ G.away ω G.Λ
  clear sub no
  grind

end Graph

end

end Lo.Close

end

section -- Lo.ClosePivot


/-! Decomposition at the first pivotal bond. -/

namespace Lo.Close.Graph

open Finset Ising
open scoped Classical

noncomputable section

variable {V ι : Type} [DecidableEq V] (G : Graph V ι) (R D : ι → Prop) (a : ι → ℝ) (X ω : Finset ι) (o : V) (C S : Finset V)
  (e : ι) (i : Finset V × ι)

def Thin := o ∈ C ∧ #(G.bd C ω) ≤ 1

/-- `i.2` is the first pivotal bond on the way from `o`, and `i.1` is the cluster before it. -/
def First := G.bd i.1 ω = {i.2} ∧ Minimal (G.Thin ω o) i.1

def cuts := {i ∈ G.Λ.powerset ×ˢ X | o ∈ i.1 ∧ i.2 ∈ G.bd i.1 X}

def W := G.t i.2 * G.J ⊤ ⊤ (G.ins i.1 X) (sp o * sp (G.src i.1 i.2)) 1 (fun ω => ind (Minimal (G.Thin (insert i.2 ω) o) i.1)) *
  ∏ e ∈ G.bd i.1 X \ {i.2}, G.cls D e

def Via (a : ι) := G.In S a ∨ a = e

def Ze := G.Z {a ∈ X | G.Via S e a} (sp o * sp (G.dst S e))

def pen := ∏ e ∈ X, if G.dst C e ∈ S then 1 else a e

def Good (χ : Finset V → ℝ) := ∀ ⦃X Φ⦄, G.Pos X Φ → G.Pos X fun S => χ S * Φ S

variable {G R D a X ω o C S e i} {g : Obs V} {S' : Finset V} {Φ Ψ Θ : Finset V → ℝ}

theorem mem_cuts : i ∈ G.cuts X o ↔ i.1 ⊆ G.Λ ∧ o ∈ i.1 ∧ i.2 ∈ G.bd i.1 X := by grind [cuts]

@[bound] theorem W_nonneg : 0 ≤ G.W D X o i := by unfold W; /-> ⊢ 0 ≤ (G.t i.2 * (G.J ⊤ ⊤ (G.ins i.1 X) (sp o * sp (G.src i.1 i.2)) 1) fun ω => ind (Minimal (G.Thin (insert i.2 ω) o) i.1)) * ∏ e ∈ G.bd i.1 X \ {i.2}, G.cls D e -/ bound

@[bound] theorem Ze_nonneg : 0 ≤ G.Ze X o S e := Z_nonneg (.pair _ _)

theorem src_mem (h : e ∈ G.bd C X) : G.src C e ∈ C := by grind

theorem dst_notMem (h : e ∈ G.bd C X) : G.dst C e ∉ C := by grind

theorem I_first (sub : C ⊆ G.Λ) (ho : o ∈ C) (hg : DependsOn g (↑C)ᶜ) (h : G.bd C ω = {e}) : G.I R D ω (sp o * g) 1 =
    G.t e * (G.I R D (G.ins C ω) (sp o * sp (G.src C e)) 1 * G.I R D (G.out C ω) (sp (G.dst C e) * g) 1) := by
  obtain ⟨he, h'⟩ := eq_singleton_iff_unique_mem.1 h
  --> he : e ∈ G.bd C ω;  h' : ∀ x ∈ G.bd C ω, x = e
  have cl : G.Closed (ω.erase e) C := fun a => by have := h' a; clear * - this; /-> a : ι;  this : a ∈ G.bd C ω → a = e  ⊢ a ∈ ω.erase e → (G.u a ∈ C ↔ G.v a ∈ C) -/ grind
  have odd (f) : G.I R D (ω.erase e) f (1 * G.s e) = 0 := I_odd' sub cl (by simp [s_flip, (mem_filter.1 he).2])
  rw [show G.ins C ω = G.ins C (ω.erase e) by clear * - he; grind, show G.out C ω = G.out C (ω.erase e) by clear * - he; grind,
    ← I_split (f := _ * _) (g := _ * _) cl (dependsOn_mul (dependsOn_sp ho) (dependsOn_sp (src_mem he)))
      (dependsOn_mul (dependsOn_sp (dst_notMem he)) hg)]
  --> ⊢ G.I R D ω (sp o * g) 1 = G.t e * G.I R D (ω.erase e) (sp o * sp (G.src C e) * (sp (G.dst C e) * g)) 1
  nth_rw 1 [← insert_erase (mem_filter.1 he).1]
  --> ⊢ G.I R D (insert e (ω.erase e)) (sp o * g) 1 = …
  rw [I_insert (notMem_erase _ _), odd, odd, I_odd sub ho hg (by simp [bd_eq_empty.2 cl])]
  --> ⊢ (1 - G.cls D e) * 0 + G.I R D (ω.erase e) (sp o * g * G.s e) 1 + ind (R e) * (0 + 0) = …
  simp only [add_zero, zero_add, mul_zero, I, ← lin_const_mul, Pi.mul_apply, G.s_eq C]
  --> ⊢ ((avg G.Λ) fun σ => (avg G.Λ) fun σ' => sp o σ * g σ * (G.t e * sp (G.src C e) σ * sp (G.dst C e) σ) * 1 σ' * ∏ e ∈ ω.erase e, G.opn R D e σ σ') = (avg G.Λ) fun σ => (avg G.Λ) fun σ_1 => G.t e * (sp o σ * sp (G.src C e) σ * (sp (G.dst C e) σ * g σ) * 1 σ_1 * ∏ e ∈ ω.erase e, G.opn R D e σ σ_1)
  exact lin_congr _ fun σ => lin_congr _ fun σ' => by ring

theorem J_first (hi : i ∈ G.cuts X o) (hg : DependsOn g (↑i.1)ᶜ) (hD : ∀ e, G.In i.1 e → R e ∧ D e) (Ψ : Finset ι → ℝ) :
    (G.J R D X (sp o * g) 1 fun ω => ind (G.First ω o i) * Ψ (G.out i.1 ω)) =
      G.W D X o i * G.J R D (G.out i.1 X) (sp (G.dst i.1 i.2) * g) 1 Ψ := by
  obtain ⟨sub, ho, he⟩ := mem_cuts.1 hi
  --> sub : i.1 ⊆ G.Λ;  ho : o ∈ i.1;  he : i.2 ∈ G.bd i.1 X
  rw [W, ← J_top (X := G.ins _ _) fun e he => hD e (mem_filter.1 he).2, ← J_split (singleton_subset_iff.2 he) fun _ => I_first sub ho hg]
  --> ⊢ … = (G.J R D X (sp o * g) 1) fun ω => ind (G.bd i.1 ω = {i.2}) * ind (Minimal (G.Thin (insert i.2 (G.ins i.1 ω)) o) i.1) * Ψ (G.out i.1 ω)
  simp only [← ind_and, First]
  --> ⊢ ((G.J R D X (sp o * g) 1) fun ω => ind (G.bd i.1 ω = {i.2} ∧ Minimal (G.Thin ω o) i.1) * Ψ (G.out i.1 ω)) = (G.J R D X (sp o * g) 1) fun ω => ind (G.bd i.1 ω = {i.2} ∧ Minimal … i.1) * Ψ (G.out i.1 ω)
  congr! 4 with ω
  --> ω : Finset ι  ⊢ G.bd i.1 ω = {i.2} ∧ Minimal (G.Thin ω o) i.1 ↔ G.bd i.1 ω = {i.2} ∧ …
  refine and_congr_right fun h => ?_
  --> h : G.bd i.1 ω = {i.2}
  --> ⊢ Minimal (G.Thin ω o) i.1 ↔ Minimal (G.Thin (insert i.2 (G.ins i.1 ω)) o) i.1
  have : ∀ B ⊆ i.1, G.Thin (insert i.2 (G.ins i.1 ω)) o B ↔ G.Thin ω o B := fun B sub => by
    --> B : Finset V;  sub : B ⊆ i.1  ⊢ G.Thin (insert i.2 (G.ins i.1 ω)) o B ↔ G.Thin ω o B
    unfold Thin; congr! 3; ext e; have := Finset.ext_iff.1 h e; clear * - this sub; /-> e : ι;  this : e ∈ G.bd i.1 ω ↔ e ∈ {i.2}  ⊢ e ∈ G.bd B (insert i.2 (G.ins i.1 ω)) ↔ e ∈ G.bd B ω -/ grind
  simp +contextual [Minimal, imp.swap (b := _ ⊆ i.1), this]

theorem bd_nonempty (ne : G.I R D ω (sp o * g) 1 ≠ 0) (sub : S ⊆ G.Λ) (hg : DependsOn g (↑S)ᶜ) (h : C ⊆ S) (ho : o ∈ C) :
    0 < #(G.bd C ω) := card_pos.2 <| nonempty_of_ne_empty fun eq => ne (I_odd (h.trans sub) ho (hg.mono (by simpa)) (by simp [eq]))

theorem First.le {j} (hi : G.First ω o i) (hj : G.First ω o j) (h : 0 < #(G.bd (i.1 ∪ j.1) ω)) : i = j := by
  have : #(G.bd (i.1 ∩ j.1) ω) + #(G.bd (i.1 ∪ j.1) ω) ≤ #(G.bd i.1 ω) + #(G.bd j.1 ω) := by
    simp only [bd, card_filter, ← sum_add_distrib]
    --> ⊢ ∑ x ∈ ω, ((if ¬(G.u x ∈ i.1 ∩ j.1 ↔ G.v x ∈ i.1 ∩ j.1) then 1 else 0) + if ¬(G.u x ∈ i.1 ∪ j.1 ↔ G.v x ∈ i.1 ∪ j.1) then 1 else 0) ≤ ∑ x ∈ ω, ((if ¬(G.u x ∈ i.1 ↔ G.v x ∈ i.1) then 1 else 0) + if ¬(G.u x ∈ j.1 ↔ G.v x ∈ j.1) then 1 else 0)
    exact sum_le_sum fun e _ => by clear hi hj h; /-> e : ι;  x✝ : e ∈ ω  ⊢ ((if ¬(G.u e ∈ i.1 ∩ j.1 ↔ G.v e ∈ i.1 ∩ j.1) then 1 else 0) + if ¬(G.u e ∈ i.1 ∪ j.1 ↔ G.v e ∈ i.1 ∪ j.1) then 1 else 0) ≤ (if ¬(G.u e ∈ i.1 ↔ G.v e ∈ i.1) then 1 else 0) + if ¬(G.u e ∈ j.1 ↔ G.v e ∈ j.1) then 1 else 0 -/ grind
  rw [hi.1, hj.1, card_singleton, card_singleton] at this
  --> this : #(G.bd (i.1 ∩ j.1) ω) + #(G.bd (i.1 ∪ j.1) ω) ≤ 1 + 1
  have eq := hj.2.eq_of_le hi.2.1 ((hi.2.2 (y := i.1 ∩ j.1) ⟨mem_inter.2 ⟨hi.2.1.1, hj.2.1.1⟩, by omega⟩ inter_subset_left).trans inter_subset_right)
  --> eq : i.1 = j.1
  exact Prod.ext eq (singleton_injective (hi.1.symm.trans (eq ▸ hj.1)))

theorem sum_ind_le (h : ∀ i j, D i → D j → i = j) : ∑ i ∈ X, ind (D i) ≤ 1 := by simp [ind, card_le_one]; /-> ⊢ ∀ a ∈ X, D a → ∀ b ∈ X, D b → a = b -/ tauto

theorem first_le (sub : S ⊆ G.Λ) (h : S' ⊆ S) (he : e ∈ G.bd S X) :
    ∑ i ∈ G.cuts X o, ind (i.1 ⊆ S' ∧ G.Via S e i.2) * (G.W (G.In S') X o i *
      (G.Ze (G.out i.1 X) (G.dst i.1 i.2) S e * G.z (G.out i.1 X) S)) ≤ G.Ze X o S e * G.z X S := by
  let Ψ (ω : Finset ι) := ind (∀ a ∈ ω, G.Via S e a)
  have eq (X o) : G.J (G.In S) (G.In S') X (sp o * sp (G.dst S e)) 1 Ψ = G.Ze X o S e * G.z X S := J_all _ (by clear * - h; /-> ⊢ ∀ (e_1 : ι), G.In S e_1 ∨ G.In S' e_1 → G.Via S e e_1 -/ grind [Via])
  have dep : DependsOn (sp (G.dst S e)) (↑S)ᶜ := dependsOn_sp (dst_notMem he)
  simp only [← eq]
  --> ⊢ ∑ x ∈ G.cuts X o, ind (x.1 ⊆ S' ∧ G.Via S e x.2) * (G.W (G.In S') X o x * (G.J (G.In S) (G.In S') (G.out x.1 X) (sp (G.dst x.1 x.2) * sp (G.dst S e)) 1) Ψ) ≤ (G.J (G.In S) (G.In S') X (sp o * sp (G.dst S e)) 1) Ψ
  refine le_trans ?_ (J_mono (Φ := fun ω => ∑ i ∈ G.cuts X o, ind (i.1 ⊆ S' ∧ G.Via S e i.2) * (ind (G.First ω o i) * Ψ (G.out i.1 ω)))
    (fun ω _ ne => ?_) (.pair _ _)) <;> clear eq
  --> ⊢ … ≤ … fun ω => ∑ i ∈ G.cuts X o, ind (i.1 ⊆ S' ∧ G.Via S e i.2) * (ind (G.First ω o i) * Ψ (G.out i.1 ω))
  · refine (sum_le_sum fun i hi => ?_).trans (lin_sum ..).ge
    --> i : Finset V × ι;  hi : i ∈ G.cuts X o
    --> ⊢ ind (i.1 ⊆ S' ∧ G.Via S e i.2) * (G.W (G.In S') X o i * (G.J (G.In S) (G.In S') (G.out i.1 X) (sp (G.dst i.1 i.2) * sp (G.dst S e)) 1) Ψ) ≤ … fun ω => …
    by_cases a : i.1 ⊆ S'; swap; /-> a : ¬i.1 ⊆ S' -/ · simp [a]
    --> a : i.1 ⊆ S'
    rw [lin_const_mul, J_first hi (dep.mono (by simpa using a.trans h)) (by clear * - a h; /-> ⊢ ∀ (e : ι), G.In i.1 e → G.In S e ∧ G.In S' e -/ grind)]
  --> ω : Finset ι;  x✝ : ω ⊆ X;  ne : G.I (G.In S) (G.In S') ω (sp o * sp (G.dst S e)) 1 ≠ 0
  --> ⊢ ∑ i ∈ G.cuts X o, ind (i.1 ⊆ S' ∧ G.Via S e i.2) * (ind (G.First ω o i) * Ψ (G.out i.1 ω)) ≤ Ψ ω
  simp only [Ψ, ← ind_and]
  --> ⊢ ∑ x ∈ G.cuts X o, ind ((x.1 ⊆ S' ∧ G.Via S e x.2) ∧ G.First ω o x ∧ ∀ a ∈ G.out x.1 ω, G.Via S e a) ≤ ind (∀ a ∈ ω, G.Via S e a)
  by_cases a : ∀ a ∈ ω, G.Via S e a
  --> a : ∀ a ∈ ω, G.Via S e a
  · rw [ind_pos a]
    --> ⊢ ∑ x ∈ G.cuts X o, ind ((x.1 ⊆ S' ∧ G.Via S e x.2) ∧ G.First ω o x ∧ ∀ a ∈ G.out x.1 ω, G.Via S e a) ≤ 1
    exact sum_ind_le fun i j ⟨⟨a, _⟩, hi, _⟩ ⟨⟨b, _⟩, hj, _⟩ =>
      hi.le hj (bd_nonempty ne sub dep ((union_subset a b).trans h) (mem_union_left _ hi.2.1.1))
  --> a : ¬∀ a ∈ ω, G.Via S e a
  · refine (sum_eq_zero fun i _ => ind_neg fun ⟨b, c, d⟩ => a fun a ha => ?_).trans_le (ind_nonneg _)
    --> i : Finset V × ι;  x✝¹ : i ∈ G.cuts X o
    --> x✝ : (i.1 ⊆ S' ∧ G.Via S e i.2) ∧ G.First ω o i ∧ ∀ a ∈ G.out i.1 ω, G.Via S e a
    --> b : i.1 ⊆ S' ∧ G.Via S e i.2;  c : G.First ω o i;  d : ∀ a ∈ G.out i.1 ω, G.Via S e a;  a : ι
    --> ha : a ∈ ω  ⊢ G.Via S e a
    have := Finset.ext_iff.1 c.1 a
    --> this : a ∈ G.bd i.1 ω ↔ a ∈ {i.2}
    specialize d a
    --> d : a ∈ G.out i.1 ω → G.Via S e a
    clear * - this b d h ha; grind [Via]

theorem Ze_eq (sub : S ⊆ G.Λ) (ho : o ∈ S) (he : e ∈ G.bd S X) : G.Ze X o S e = G.t e * G.Z (G.ins S X) (sp o * sp (G.src S e)) := by
  have : G.Z (G.ins S X) (sp o * sp (G.dst S e)) = 0 := avg_odd sub fun σ => by
    --> σ : Cfg V
    --> ⊢ (sp o * sp (G.dst S e)) (σ * minus S) * G.w (G.ins S X) (σ * minus S) = -((sp o * sp (G.dst S e)) σ * G.w (G.ins S X) σ)
    have : G.w (G.ins S X) (σ * minus S) = G.w (G.ins S X) σ := prod_congr rfl fun e he => by rw [s_flip, if_pos (by grind), mul_one]
    simp [sp_minus, ho, dst_notMem he, this]
  rw [Ze, show {a ∈ X | G.Via S e a} = insert e (G.ins S X) by clear * - he; grind [Via], Z_insert (A := S) (by clear * - he; /-> ⊢ e ∉ G.ins S X -/ grind),
    this, mul_mul_mul_comm, sp_sp, mul_one, zero_add]

theorem b_pen (hi : i ∈ G.cuts X o) : ind (i.1 ⊆ S) * G.b X S =
    G.b (G.out i.1 X) S * (G.pen G.c (G.bd i.1 X \ {i.2}) i.1 S * G.pen G.c {i.2} i.1 S) := by
  rw [b_out (mem_cuts.1 hi).1, pen, pen, prod_sdiff (singleton_subset_iff.2 (mem_cuts.1 hi).2.2)]
  --> ⊢ ind (i.1 ⊆ S) * G.b X S = ind (i.1 ⊆ S) * (G.O X S * ∏ e ∈ G.bd S X, G.cls (G.Out i.1) e) * ∏ x ∈ G.bd i.1 X, if G.dst i.1 x ∈ S then 1 else G.c x
  by_cases h : i.1 ⊆ S; swap; /-> h : ¬i.1 ⊆ S -/ · simp [h]
  --> h : i.1 ⊆ S
  simp only [b, mul_assoc, bd, prod_filter, ← prod_mul_distrib]
  --> ⊢ ind (i.1 ⊆ S) * (G.O X S * ∏ a ∈ X, if ¬(G.u a ∈ S ↔ G.v a ∈ S) then G.c a else 1) = ind (i.1 ⊆ S) * (G.O X S * ∏ x ∈ X, (if ¬(G.u x ∈ S ↔ G.v x ∈ S) then G.cls (G.Out i.1) x else 1) * if ¬(G.u x ∈ i.1 ↔ G.v x ∈ i.1) then … else 1)
  congr! 3 with e
  --> e : ι;  a✝ : e ∈ X
  --> ⊢ (if ¬(G.u e ∈ S ↔ G.v e ∈ S) then G.c e else 1) = (if ¬(G.u e ∈ S ↔ G.v e ∈ S) then G.cls (G.Out i.1) e else 1) * if ¬(G.u e ∈ i.1 ↔ G.v e ∈ i.1) then if G.dst i.1 e ∈ S then 1 else G.c e else 1
  clear * - h; grind [cls]

theorem b_W (hi : i ∈ G.cuts X o) (S) : G.b X S * (ind (i.1 ⊆ S) * G.W (G.In S) X o i) =
    G.W ⊤ X o i * (G.b (G.out i.1 X) S * G.pen G.c {i.2} i.1 S) := by
  by_cases h : i.1 ⊆ S; swap; · simp [h, b_out (mem_cuts.1 hi).1]
  --> h : i.1 ⊆ S
  have : G.W (G.In S) X o i * G.pen G.c (G.bd i.1 X \ {i.2}) i.1 S = G.W ⊤ X o i := by
    simp only [W, pen, mul_assoc, ← prod_mul_distrib, cls_top]
    --> ⊢ G.t i.2 * (((G.J ⊤ ⊤ (G.ins i.1 X) (sp o * sp (G.src i.1 i.2)) 1) fun ω => ind (Minimal (G.Thin (insert i.2 ω) o) i.1)) * ∏ x ∈ G.bd i.1 X \ {i.2}, G.cls (G.In S) x * if G.dst i.1 x ∈ S then 1 else G.c x) = G.t i.2 * (((G.J ⊤ ⊤ (G.ins i.1 X) (sp o * sp (G.src i.1 i.2)) 1) fun ω => ind (Minimal (G.Thin (insert i.2 ω) o) i.1)) * ∏ x ∈ G.bd i.1 X \ {i.2}, G.c x)
    congr! 3 with e he
    --> e : ι;  he : e ∈ G.bd i.1 X \ {i.2}
    --> ⊢ (G.cls (G.In S) e * if G.dst i.1 e ∈ S then 1 else G.c e) = G.c e
    clear * - h he; grind [cls]
  rw [← this]
  --> ⊢ … = G.W (G.In S) X o i * G.pen G.c (G.bd i.1 X \ {i.2}) i.1 S * …
  linear_combination G.W (G.In S) X o i * b_pen (S := S) hi

theorem b_b_W (hi : i ∈ G.cuts X o) (S S') : G.b X S * G.b X S' * (ind (i.1 ⊆ S ∩ S') * G.W (G.In (S ∩ S')) X o i) =
    G.W ⊤ X o i * G.pen G.c {e ∈ G.bd i.1 X \ {i.2} | G.dst i.1 e ∉ S} i.1 S' *
      (G.b (G.out i.1 X) S * G.pen G.c {i.2} i.1 S) * (G.b (G.out i.1 X) S' * G.pen G.c {i.2} i.1 S') := by
  rw [subset_inter_iff, ind_and]
  --> ⊢ G.b X S * G.b X S' * (ind (i.1 ⊆ S) * ind (i.1 ⊆ S') * G.W (G.In (S ∩ S')) X o i) = …
  by_cases h : i.1 ⊆ S ∧ i.1 ⊆ S'; swap; /-> h : ¬(i.1 ⊆ S ∧ i.1 ⊆ S') -/ · rcases not_and_or.1 h with h | h <;> simp [h, b_out (mem_cuts.1 hi).1]
  --> h : i.1 ⊆ S ∧ i.1 ⊆ S'
  rw [show G.W ⊤ X o i * _ = G.W (G.In (S ∩ S')) X o i * G.pen G.c (G.bd i.1 X \ {i.2}) i.1 S * G.pen G.c (G.bd i.1 X \ {i.2}) i.1 S' from ?_]
  --> ⊢ … = G.W (G.In (S ∩ S')) X o i * G.pen G.c (G.bd i.1 X \ {i.2}) i.1 S * G.pen G.c (G.bd i.1 X \ {i.2}) i.1 S' * … * …
  · linear_combination G.W (G.In (S ∩ S')) X o i * congr($(b_pen (S := S) hi) * $(b_pen (S := S') hi))
  --> ⊢ … = G.W (G.In (S ∩ S')) X o i * G.pen G.c (G.bd i.1 X \ {i.2}) i.1 S * G.pen G.c (G.bd i.1 X \ {i.2}) i.1 S'
  simp only [W, pen, mul_assoc, prod_filter, ← prod_mul_distrib, cls_top]
  congr! 3 with e he
  --> e : ι;  he : e ∈ G.bd i.1 X \ {i.2}
  --> ⊢ (G.c e * if G.dst i.1 e ∉ S then if G.dst i.1 e ∈ S' then 1 else G.c e else 1) = G.cls (G.In (S ∩ S')) e * ((if G.dst i.1 e ∈ S then 1 else G.c e) * if G.dst i.1 e ∈ S' then 1 else G.c e)
  have : G.In (S ∩ S') e ↔ G.dst i.1 e ∈ S ∧ G.dst i.1 e ∈ S' := by clear * - h he; grind
  by_cases a : G.dst i.1 e ∈ S <;> by_cases b : G.dst i.1 e ∈ S' <;> simp [cls, this, a, b]

theorem P_mono (h : ∀ S ⊆ G.Λ, Φ S ≤ Ψ S) : G.P X Φ ≤ G.P X Ψ :=
  sum_le_sum fun S hS => mul_le_mul_of_nonneg_left (h S (mem_powerset.1 hS)) b_nonneg

theorem P_nonneg (h : ∀ S, 0 ≤ Φ S) : 0 ≤ G.P X Φ := (lin_zero _).ge.trans (P_mono fun S _ => h S)

theorem pen_nonneg (h : ∀ e, 0 ≤ a e) : 0 ≤ G.pen a X C S := prod_nonneg fun e _ => ite_nonneg zero_le_one (h e)

attribute [aesop safe apply (rule_sets := [Bound])] P_nonneg pen_nonneg

theorem Pos.comb (h : G.Pos X Φ) (h' : G.Pos X Ψ) {a b} (ha : 0 ≤ a) (hb : 0 ≤ b) (eq : ∀ S, Θ S = a * Φ S + b * Ψ S) : G.Pos X Θ :=
  fun Y sub => by
    --> ⊢ 0 ≤ (G.P Y) fun S => G.z Y S ^ 2 * Θ S
    simp only [eq, mul_add, mul_left_comm (_ ^ 2), lin_add, lin_const_mul]
    --> ⊢ 0 ≤ (a * (G.P Y) fun σ => G.z Y σ ^ 2 * Φ σ) + b * (G.P Y) fun σ => G.z Y σ ^ 2 * Ψ σ
    exact add_nonneg (mul_nonneg ha (h Y sub)) (mul_nonneg hb (h' Y sub))

theorem good_pen (h0 : ∀ e, 0 ≤ a e) (h1 : ∀ e, a e ≤ 1) (X C) : G.Good (G.pen a X C) := fun Y Φ h => by
  --> ⊢ G.Pos Y fun S => G.pen a X C S * Φ S
  induction X using Finset.induction with
  --> ⊢ G.Pos Y fun S => G.pen a ∅ C S * Φ S
  | empty => simpa [pen]
  | insert e X h ih =>
    --> e : ι;  h : e ∉ X;  ih : G.Pos Y fun S => G.pen a X C S * Φ S
    --> ⊢ G.Pos Y fun S => G.pen a (insert e X) C S * Φ S
    refine ih.comb (ih.mem (G.dst C e)) (h0 e) (sub_nonneg.2 (h1 e)) fun S => ?_
    --> S : Finset V
    --> ⊢ G.pen a (insert e X) C S * Φ S = a e * (G.pen a X C S * Φ S) + (1 - a e) * (ind (G.dst C e ∈ S) * (G.pen a X C S * Φ S))
    rw [pen, prod_insert h, ← pen, ind]
    --> ⊢ (if G.dst C e ∈ S then 1 else a e) * G.pen a X C S * Φ S = a e * (G.pen a X C S * Φ S) + (1 - a e) * ((if G.dst C e ∈ S then 1 else 0) * (G.pen a X C S * Φ S))
    split_ifs <;> ring

end

end Lo.Close.Graph

end

section -- Lo.CloseThree


/-! The three-current argument: the mean Simon–Lieb sum exceeds the magnetisation by a constant factor. -/

namespace Lo.Close

open Finset Ising Lo.Close.Graph
open scoped Classical

noncomputable section

variable {V ι : Type} [DecidableEq V]

def CS (r a b : ℝ) := 0 ≤ a ∧ 0 ≤ b ∧ r ≤ √a * √b

theorem CS.mono {r a b r' a' b'} (h : CS r a b) (hr : r' ≤ r) (ha : a ≤ a') (hb : b ≤ b') : CS r' a' b' :=
  ⟨h.1.trans ha, h.2.1.trans hb, by grw [hr, h.2.2, ha, hb]⟩

theorem CS.sum {s : Finset ι} {p r a b : ι → ℝ} (hp : ∀ i, 0 ≤ p i) (h : ∀ i ∈ s, CS (r i) (a i) (b i)) :
    CS (wsum s p r) (wsum s p a) (wsum s p b) := by
  simp only [wsum_def, ← sum_attach s]
  --> ⊢ CS (∑ x ∈ s.attach, p ↑x * r ↑x) (∑ x ∈ s.attach, p ↑x * a ↑x) (∑ x ∈ s.attach, p ↑x * b ↑x)
  have ha (i : s) := mul_nonneg (hp i) (h i i.2).1
  --> ha : ∀ (i : ↥s), 0 ≤ p ↑i * a ↑i
  have hb (i : s) := mul_nonneg (hp i) (h i i.2).2.1
  --> hb : ∀ (i : ↥s), 0 ≤ p ↑i * b ↑i
  refine ⟨sum_nonneg' ha, sum_nonneg' hb, (sum_le_sum fun i _ => ?_).trans (Real.sum_sqrt_mul_sqrt_le _ ha hb)⟩
  --> i : ↥s;  x✝ : i ∈ s.attach  ⊢ p ↑i * r ↑i ≤ √(p ↑i * a ↑i) * √(p ↑i * b ↑i)
  grw [Real.sqrt_mul (hp i), Real.sqrt_mul (hp i), mul_mul_mul_comm, Real.mul_self_sqrt (hp i), (h i i.2).2.2]
  --> ⊢ 0 ≤ p ↑i
  exact hp i

theorem CS.of_sq {r a b} (ha : 0 ≤ a) (hb : 0 ≤ b) (h : r ^ 2 ≤ a * b) : CS r a b :=
  ⟨ha, hb, Real.sqrt_mul ha b ▸ Real.le_sqrt_of_sq_le h⟩

theorem CS.step {t M θ u r p Y Y' q N Q : ℝ} (ht : t ^ 2 ≤ 1 / 9) (M0 : 0 < M) (M1 : M ^ 2 ≤ 1) (θ1 : 1 ≤ θ) (θ2 : θ ≤ 4 / 3)
    (u0 : 0 ≤ u) (q0 : 0 ≤ q) (Y0 : 0 ≤ Y') (h1 : CS (θ * r) Y (Y' * q)) (h2 : CS p N Q)
    (r1 : (1 - M ^ 2) * u ^ 2 ≤ M * Y) (r2 : (1 - M ^ 2) * N ≤ M * Y') (hQ : Q ≤ M ^ 2 * (q + Q)) :
    CS (θ * ((1 - t ^ 2) * u * p + r)) ((1 - t ^ 2) * (M * (θ - 1 / 2 + 2 / 3 * M ^ 2)) * u ^ 2 + Y)
      (((1 - t ^ 2) * (M * (θ - 1 / 2 + 2 / 3 * M ^ 2)) * N + Y') * (q + (1 - t ^ 2) * Q)) := by
  have root {x : ℝ} (h : 0 ≤ x) : ∃ y, 0 ≤ y ∧ y ^ 2 = x := ⟨_, Real.sqrt_nonneg x, Real.sq_sqrt h⟩
  obtain ⟨⟨y, y0, rfl⟩, ⟨z, z0, rfl⟩, ⟨a, a0, rfl⟩, ⟨n, n0, rfl⟩, d, d0, rfl⟩ := root h1.1, root Y0, root q0, root h2.1, root h2.2.1
  --> y : ℝ;  y0 : 0 ≤ y;  r1 : (1 - M ^ 2) * u ^ 2 ≤ M * y ^ 2;  z : ℝ;  z0 : 0 ≤ z;  Y0 : 0 ≤ z ^ 2
  --> a : ℝ;  a0 : 0 ≤ a;  q0 : 0 ≤ a ^ 2;  h1 : CS (θ * r) (y ^ 2) (z ^ 2 * a ^ 2);  n : ℝ;  n0 : 0 ≤ n
  --> r2 : (1 - M ^ 2) * n ^ 2 ≤ M * z ^ 2;  d : ℝ;  d0 : 0 ≤ d;  hQ : d ^ 2 ≤ M ^ 2 * (a ^ 2 + d ^ 2)
  --> h2 : CS p (n ^ 2) (d ^ 2)
  --> ⊢ CS (θ * ((1 - t ^ 2) * u * p + r)) (… + y ^ 2) ((… * n ^ 2 + z ^ 2) * (a ^ 2 + (1 - t ^ 2) * d ^ 2))
  replace h1 : θ * r ≤ y * (z * a) := by simpa [y0, z0, a0] using h1.2.2
  replace h2 : p ≤ n * d := by simpa [n0, d0] using h2.2.2
  have c0 : 0 ≤ 1 - t ^ 2 := by linarith only [ht]
  have θ0 : 0 ≤ θ - 1 / 2 := by linarith only [θ1]
  have κ0 : 0 ≤ 1 - t ^ 2 * M ^ 2 := by nlinarith only [c0, M1, sq_nonneg t]
  have := sub_nonneg.2 M1
  --> this : 0 ≤ 1 - M ^ 2
  have := sub_nonneg.2 θ1
  --> this : 0 ≤ θ - 1
  obtain ⟨B, B0, eq⟩ := @root (a ^ 2 + (1 - t ^ 2) * d ^ 2) (by positivity)
  --> B : ℝ;  B0 : 0 ≤ B;  eq : B ^ 2 = a ^ 2 + (1 - t ^ 2) * d ^ 2
  have e1 : (1 - M ^ 2) * u * n ≤ M * y * z := le_of_sq_le_sq
    (by linear_combination mul_le_mul r1 r2 (by positivity) (by positivity)) (by positivity)
  have e2 : (1 - t ^ 2 * M ^ 2) * d ≤ M * B := le_of_sq_le_sq (by linear_combination hQ - M ^ 2 * eq + (t * M * d) ^ 2 * κ0) (by positivity)
  have e3 : a + (1 - t ^ 2) * M * d ≤ B * (1 + (1 - t ^ 2) * M ^ 2 / 2) := le_of_sq_le_sq (by
    --> ⊢ (a + (1 - t ^ 2) * M * d) ^ 2 ≤ (B * (1 + (1 - t ^ 2) * M ^ 2 / 2)) ^ 2
    linear_combination (d - a * M) ^ 2 * c0 + sq_nonneg (B * (1 - t ^ 2) * M ^ 2 / 2) - (1 + (1 - t ^ 2) * M ^ 2) * eq) (by positivity)
  have e4 : 0 ≤ B - a := sub_nonneg.2 (le_of_sq_le_sq (by linear_combination d ^ 2 * c0 - eq) B0)
  have e5 : t ^ 2 * (θ - 1 + 7 / 6 * M ^ 2) ≤ 1 / 6 := by linear_combination t ^ 2 * (θ2 + 7 / 6 * M1) + 3 / 2 * ht
  set k := (1 - t ^ 2) * (M * (θ - 1 / 2 + 2 / 3 * M ^ 2)) with hk
  --> ⊢ CS (θ * ((1 - t ^ 2) * u * p + r)) (k * u ^ 2 + y ^ 2) ((k * n ^ 2 + z ^ 2) * (a ^ 2 + (1 - t ^ 2) * d ^ 2))
  refine CS.mono (.of_sq (r := (k * u * n + y * z) * B) (by positivity) (by positivity) ?_) (le_of_mul_le_mul_left ?_ M0) le_rfl le_rfl
  --> ⊢ ((k * u * n + y * z) * B) ^ 2 ≤ (k * u ^ 2 + y ^ 2) * ((k * n ^ 2 + z ^ 2) * (a ^ 2 + (1 - t ^ 2) * d ^ 2))
  · rw [← eq]; /-> ⊢ ((k * u * n + y * z) * B) ^ 2 ≤ (k * u ^ 2 + y ^ 2) * ((k * n ^ 2 + z ^ 2) * B ^ 2) -/ linear_combination (by positivity : 0 ≤ k * (B * (u * z - n * y)) ^ 2)
  --> ⊢ M * (θ * ((1 - t ^ 2) * u * p + r)) ≤ M * ((k * u * n + y * z) * B)
  · rw [hk]
    --> ⊢ M * (θ * ((1 - t ^ 2) * u * p + r)) ≤ M * (((1 - t ^ 2) * (M * (θ - 1 / 2 + 2 / 3 * M ^ 2)) * u * n + y * z) * B)
    linear_combination M * (h1 + θ * (1 - t ^ 2) * u * h2) + (B - a) * e1 + (1 - M ^ 2) * u * n * e3 +
      (1 - t ^ 2) * M * u * n * ((θ - 1 + 7 / 6 * M ^ 2) * e2 + M ^ 2 * d * e5)

/-- Bounds on the magnetisation next to a deleted site and next to a deleted bond. -/
structure Cavity (V ι : Type) [DecidableEq V] extends Graph V ι where
  (E : Finset ι) (M : ι → ℝ) (θ : ℝ) (θ1 : 1 ≤ θ) (θ2 : θ ≤ 4 / 3) (M0 : ∀ e, 0 < M e) (M1 : ∀ e, M e ≤ 1) (ht : ∀ e, t e ≤ 0.305)
  site : ∀ C, ∀ e ∈ toGraph.bd C E, ex Λ (toGraph.w (toGraph.out C E)) (sp (toGraph.dst C e)) ≤ M e
  bond : ∀ e ∈ E, ∀ X ⊆ E, e ∉ X → ∀ x, x = u e ∨ x = v e → ex Λ (toGraph.w X) (sp x) ≤ (3 - 2 / θ) * (θ - 1 / 2) * M e

namespace Cavity

variable (G : Cavity V ι) (X : Finset ι) (o x : V) (S : Finset V) (ω : Finset ι) (e : ι) (i : Finset V × ι) (f χ : Finset V → ℝ)

def κ := 1 - (G.t e * G.M e) ^ 2
def α := G.M e * (G.θ - 1 / 2 + 2 / 3 * G.M e ^ 2)

/-- The Simon–Lieb sum. -/
def φ := ind (o ∈ S) * ∑ e ∈ G.bd S X, G.α e * (G.t e * G.Z (G.ins S X) (sp o * sp (G.src S e)))

def Conn := ∀ A ⊆ G.Λ, G.Closed (G.ins S X) A → (o ∈ A ↔ x ∈ A)
def T := {e ∈ G.bd S X | G.Conn ω o (G.src S e) S}
def Ψ := ind (#(G.T X o S ω ∩ ω) ≤ 1) * ∏ e ∈ G.T X o S ω, G.κ e

/-- The weight of leaving `S` only once, with a small penalty for each contact. -/
def π := G.J (G.In S) (G.In S) X (sp o * 1) 1 (G.Ψ X o S)

def Y := G.P X fun S => χ S ^ 2 * (G.z X S * G.φ X o S)
def N := G.P X fun S => G.z X S ^ 2 * (χ S ^ 2 * ind (o ∉ S))
def φ' := G.z X S * (G.α e * ind (o ∉ S) * G.z X S + G.φ X o S)
def Y' := G.P (G.out i.1 X) fun S => G.pen G.c {i.2} i.1 S * χ S ^ 2 * G.φ' (G.out i.1 X) (G.dst i.1 i.2) S i.2

def Cone := ∀ A ⊆ G.Λ, ∀ Φ, G.Pos (G.out A X) Φ → 0 ≤ G.P (G.out A X) fun S => f S ^ 2 * Φ S

def Key := ∀ o f χ, (∀ S, 0 ≤ f S) → (∀ S, 0 ≤ χ S) → G.Cone X f → G.Good χ →
  CS (G.θ * G.P X fun S => f S * χ S * (ind (o ∈ S) * G.π X o S)) (G.Y X o 1) (G.Y X o χ * G.P X fun S => f S ^ 2 * ind (o ∈ S))

variable {G X o x S ω e i f χ} {C S' : Finset V} {B : Finset ι}

@[bound] theorem M_nonneg : 0 ≤ G.M e := (G.M0 e).le

@[bound] theorem κ_nonneg (e) : 0 ≤ G.κ e := sub_nonneg.2 (pow_le_one₀ (by bound) (mul_le_one₀ (G.t1 e).le M_nonneg (G.M1 e)))

theorem κ_le (e) : G.κ e ≤ 1 := sub_le_self _ (sq_nonneg _)

@[bound] theorem prod_κ_nonneg : 0 ≤ ∏ e ∈ X, G.κ e := prod_nonneg fun e _ => κ_nonneg e

@[bound] theorem α_nonneg : 0 ≤ G.α e := mul_nonneg M_nonneg (by linarith [G.θ1, sq_nonneg (G.M e)])

@[bound] theorem φ_nonneg : 0 ≤ G.φ X o S := mul_nonneg (ind_nonneg _) (sum_nonneg fun _ _ => by bound)

@[bound] theorem φ'_nonneg : 0 ≤ G.φ' X o S e := by unfold φ'; /-> ⊢ 0 ≤ G.z X S * (G.α e * ind (o ∉ S) * G.z X S + G.φ X o S) -/ bound

@[bound] theorem Ψ_nonneg : 0 ≤ G.Ψ X o S ω := by unfold Ψ; /-> ⊢ 0 ≤ ind (#(G.T X o S ω ∩ ω) ≤ 1) * ∏ e ∈ G.T X o S ω, G.κ e -/ bound

theorem mem_conn (h : o ∈ S) : o ∈ {x ∈ S | G.Conn ω o x S} := mem_filter.2 ⟨h, fun _ _ _ => .rfl⟩

theorem bd_conn (h : ω ⊆ X) : G.bd {x ∈ S | G.Conn ω o x S} ω = G.T X o S ω ∩ ω := by
  ext e
  --> e : ι  ⊢ e ∈ G.bd ({x ∈ S | G.Conn ω o x S}) ω ↔ e ∈ G.T X o S ω ∩ ω
  have (he : e ∈ G.ins S ω) : G.Conn ω o (G.u e) S ↔ G.Conn ω o (G.v e) S := forall₃_congr fun A _ h => by rw [h e he]
  simp only [T, bd, mem_filter, mem_inter]
  --> ⊢ e ∈ ω ∧ ¬(G.u e ∈ S ∧ G.Conn ω o (G.u e) S ↔ G.v e ∈ S ∧ G.Conn ω o (G.v e) S) ↔ ((e ∈ X ∧ ¬(G.u e ∈ S ↔ G.v e ∈ S)) ∧ G.Conn ω o (G.src S e) S) ∧ e ∈ ω
  grind

theorem prod_κ_ge : 1 ≤ ∑ e ∈ X, (1 - G.κ e) + ∏ e ∈ X, G.κ e := by
  induction X using Finset.induction with
  --> ⊢ 1 ≤ ∑ e ∈ ∅, (1 - G.κ e) + ∏ e ∈ ∅, G.κ e
  | empty => simp
  | insert e X h ih =>
    --> e : ι;  h : e ∉ X;  ih : 1 ≤ ∑ e ∈ X, (1 - G.κ e) + ∏ e ∈ X, G.κ e
    --> ⊢ 1 ≤ ∑ e ∈ insert e X, (1 - G.κ e) + ∏ e ∈ insert e X, G.κ e
    rw [sum_insert h, prod_insert h]
    --> ⊢ 1 ≤ 1 - G.κ e + ∑ x ∈ X, (1 - G.κ x) + G.κ e * ∏ x ∈ X, G.κ x
    nlinarith [G.κ_le e, prod_le_one (s := X) (fun e _ => G.κ_nonneg e) fun e _ => κ_le e]

theorem three (hX : X ⊆ G.E) (sub : S ⊆ G.Λ) (ho : o ∈ S) :
    3 * (G.Z X (sp o * 1) * G.z X S) ≤ (3 - 2 / G.θ) * G.Z X 1 * G.φ X o S + 2 * G.π X o S := by
  let F (e) (ω : Finset ι) := 2 * (1 - G.κ e) + ind (e ∈ ω)
  rw [z, ins, ← J_one (D := G.In S), ← lin_const_mul]
  --> ⊢ ((G.J (G.In S) (G.In S) X (sp o * 1) 1) fun σ => 3 * 1) ≤ (3 - 2 / G.θ) * G.Z X 1 * G.φ X o S + 2 * G.π X o S
  refine (J_mono (Ψ := fun ω => ∑ e ∈ G.T X o S ω, F e ω + 2 * G.Ψ X o S ω) fun ω hω ne => ?_).trans ?_
  --> ω : Finset ι;  hω : ω ⊆ X;  ne : G.I (G.In S) (G.In S) ω (sp o * 1) 1 ≠ 0
  --> ⊢ 3 * 1 ≤ ∑ e ∈ G.T X o S ω, F e ω + 2 * G.Ψ X o S ω
  · have odd : ¬Even #(G.T X o S ω ∩ ω) := fun h => ne <| I_odd (A := {x ∈ S | G.Conn ω o x S}) ((filter_subset _ _).trans sub)
      (mem_conn ho) dep_one (by rw [bd_conn hω]; /-> h : Even #(G.T X o S ω ∩ ω)  ⊢ Even #(G.T X o S ω ∩ ω) ∧ ∀ e ∈ G.T X o S ω ∩ ω, ¬G.In S e ∧ ¬G.In S e -/ exact ⟨h, by clear * -; /-> ⊢ ∀ e ∈ G.T X o S ω ∩ ω, ¬G.In S e ∧ ¬G.In S e -/ grind [T]⟩)
    have e1 := G.prod_κ_ge (X := G.T X o S ω)
    --> e1 : 1 ≤ ∑ e ∈ G.T X o S ω, (1 - G.κ e) + ∏ e ∈ G.T X o S ω, G.κ e
    have e2 := sum_nonneg' (s := G.T X o S ω) fun e => sub_nonneg.2 (G.κ_le e)
    --> e2 : 0 ≤ ∑ i ∈ G.T X o S ω, (1 - G.κ i)
    have (X : Finset ι) : ∑ e ∈ X, ind (e ∈ ω) = #(X ∩ ω) := by rw [← filter_mem_eq_inter, ← sum_boole]; unfold ind; /-> ⊢ (∑ e ∈ X, if e ∈ ω then 1 else 0) = ∑ x ∈ X, if x ∈ ω then 1 else 0 -/ congr!
    simp only [F, Ψ, sum_add_distrib, ← mul_sum, this]
    --> ⊢ 3 * 1 ≤ 2 * ∑ i ∈ G.T X o S ω, (1 - G.κ i) + ↑(#(G.T X o S ω ∩ ω)) + 2 * (ind (#(G.T X o S ω ∩ ω) ≤ 1) * ∏ e ∈ G.T X o S ω, G.κ e)
    rw [ind]
    --> ⊢ 3 * 1 ≤ … + 2 * ((if #(G.T X o S ω ∩ ω) ≤ 1 then 1 else 0) * ∏ e ∈ G.T X o S ω, G.κ e)
    split_ifs
    --> h✝ : #(G.T X o S ω ∩ ω) ≤ 1
    --> ⊢ 3 * 1 ≤ 2 * ∑ i ∈ G.T X o S ω, (1 - G.κ i) + ↑(#(G.T X o S ω ∩ ω)) + 2 * (1 * ∏ e ∈ G.T X o S ω, G.κ e)
    · linarith [show (1 : ℝ) ≤ #(G.T X o S ω ∩ ω) by norm_cast; rw [Nat.even_iff] at odd; /-> odd : ¬#(G.T X o S ω ∩ ω) % 2 = 0  ⊢ 1 ≤ #(G.T X o S ω ∩ ω) -/ omega]
    --> h✝ : ¬#(G.T X o S ω ∩ ω) ≤ 1
    --> ⊢ 3 * 1 ≤ 2 * ∑ i ∈ G.T X o S ω, (1 - G.κ i) + ↑(#(G.T X o S ω ∩ ω)) + 2 * (0 * ∏ e ∈ G.T X o S ω, G.κ e)
    · linarith [show (3 : ℝ) ≤ #(G.T X o S ω ∩ ω) by norm_cast; rw [Nat.even_iff] at odd; /-> odd : ¬#(G.T X o S ω ∩ ω) % 2 = 0  ⊢ 3 ≤ #(G.T X o S ω ∩ ω) -/ omega]
  --> ⊢ (… fun ω => ∑ e ∈ G.T X o S ω, F e ω + 2 * G.Ψ X o S ω) ≤ …
  simp only [T, sum_filter]
  --> ⊢ (… fun ω => (∑ a ∈ G.bd S X, if G.Conn ω o (G.src S a) S then F a ω else 0) + 2 * G.Ψ X o S ω) ≤ …
  rw [lin_add, lin_const_mul, lin_sum, φ, ind_pos ho, one_mul, mul_sum]
  --> ⊢ (∑ i ∈ G.bd S X, … fun ω => if G.Conn ω o (G.src S i) S then F i ω else 0) + 2 * (G.J (G.In S) (G.In S) X (sp o * 1) 1) (G.Ψ X o S) ≤ ∑ i ∈ G.bd S X, (3 - 2 / G.θ) * G.Z X 1 * (G.α i * (G.t i * G.Z (G.ins S X) (sp o * sp (G.src S i)))) + 2 * G.π X o S
  refine add_le_add (sum_le_sum fun e he => (J_le (f' := sp (G.src S e)) (g' := sp o * sp (G.src S e)) (Ψ := F e) fun ω _ => ?_).trans ?_) le_rfl
  --> e : ι;  he : e ∈ G.bd S X;  ω : Finset ι;  x✝ : ω ⊆ X
  --> ⊢ (G.I (G.In S) (G.In S) ω (sp o * 1) 1 * if G.Conn ω o (G.src S e) S then F e ω else 0) ≤ G.I (G.In S) (G.In S) ω (sp (G.src S e)) (sp o * sp (G.src S e)) * F e ω
  · split_ifs with h
    --> h : G.Conn ω o (G.src S e) S
    --> ⊢ G.I (G.In S) (G.In S) ω (sp o * 1) 1 * F e ω ≤ G.I (G.In S) (G.In S) ω (sp (G.src S e)) (sp o * sp (G.src S e)) * F e ω
    · refine le_of_eq (congrArg (· * _) (I_congr fun A sub cl σ => ?_))
      --> A : Finset V;  sub : A ⊆ G.Λ;  cl : G.Closed ({e ∈ ω | G.In S e}) A;  σ : Cfg V
      --> ⊢ (sp o * 1) σ * 1 (σ * minus A) = sp (G.src S e) σ * (sp o * sp (G.src S e)) (σ * minus A)
      simp only [Pi.mul_apply, sp_mul, sp_minus, h A sub cl]
      --> ⊢ sp o σ * 1 σ * 1 (σ * minus A) = sp (G.src S e) σ * ((sp o σ * if G.src S e ∈ A then -1 else 1) * (sp (G.src S e) σ * if G.src S e ∈ A then -1 else 1))
      split_ifs <;> simp [mul_left_comm _ (sp o σ)]
    --> h : ¬G.Conn ω o (G.src S e) S
    --> ⊢ G.I (G.In S) (G.In S) ω (sp o * 1) 1 * 0 ≤ G.I (G.In S) (G.In S) ω (sp (G.src S e)) (sp o * sp (G.src S e)) * F e ω
    · rw [mul_zero]; have := G.κ_le e; unfold F; /-> this : G.κ e ≤ 1  ⊢ 0 ≤ G.I (G.In S) (G.In S) ω (sp (G.src S e)) (sp o * sp (G.src S e)) * (2 * (1 - G.κ e) + ind (e ∈ ω)) -/ bound
  --> e : ι;  he : e ∈ G.bd S X
  --> ⊢ (G.J (G.In S) (G.In S) X (sp (G.src S e)) (sp o * sp (G.src S e))) (F e) ≤ (3 - 2 / G.θ) * G.Z X 1 * (G.α e * (G.t e * G.Z (G.ins S X) (sp o * sp (G.src S e))))
  have eX := (mem_filter.1 he).1
  --> eX : e ∈ X
  have eq (x) := G.Z_insert (A := S) (notMem_erase e X) x
  --> eq : ∀ (x : Cfg V → ℝ), G.Z (insert e (X.erase e)) x = G.Z (X.erase e) x + G.t e * G.Z (X.erase e) (x * (sp (G.src S e) * sp (G.dst S e)))
  rw [insert_erase eX] at eq
  --> eq : ∀ (x : Cfg V → ℝ), G.Z X x = …
  rw [lin_congr _ (g := fun ω => (3 - 2 * G.κ e) * 1 - ind (∀ a ∈ ω, a ≠ e)) fun ω => by clear * -; grind, lin_sub, lin_const_mul,
    J_one, J_all _ (by clear * - he; grind), ← ins, eq (sp _)]
  --> ⊢ (3 - 2 * G.κ e) * ((G.Z (X.erase e) (sp (G.src S e)) + G.t e * G.Z (X.erase e) (sp (G.src S e) * (sp (G.src S e) * sp (G.dst S e)))) * …) - G.Z ({e_1 ∈ X | e_1 ≠ e}) (sp (G.src S e)) * G.Z (G.ins S X) (sp o * sp (G.src S e)) ≤ (3 - 2 / G.θ) * G.Z X 1 * (G.α e * (G.t e * G.Z (G.ins S X) (sp o * sp (G.src S e))))
  rw [filter_congr_decidable _ (· ≠ e), filter_ne']
  --> ⊢ … - G.Z (X.erase e) (sp (G.src S e)) * … ≤ …
  simp only [← mul_assoc, sp_sp, one_mul, ← sub_mul]
  --> ⊢ ((3 - 2 * G.κ e) * (G.Z (X.erase e) (sp (G.src S e)) + G.t e * G.Z (X.erase e) (sp (G.dst S e))) - G.Z (X.erase e) (sp (G.src S e))) * … ≤ (3 - 2 / G.θ) * G.Z X 1 * G.α e * G.t e * …
  refine mul_le_mul_of_nonneg_right ?_ (Z_nonneg (.pair _ _))
  --> ⊢ … - G.Z (X.erase e) (sp (G.src S e)) ≤ …
  have θ0 : 0 ≤ G.θ - 1 / 2 := by linarith [G.θ1]
  have l0 : 0 ≤ 3 - 2 / G.θ := by linarith [div_le_self zero_le_two G.θ1]
  obtain ⟨M0, t0, Z0⟩ := G.M0 e, G.t0 e, G.Z_pos (X := X)
  --> M0 : 0 < G.M e;  t0 : 0 ≤ G.t e;  Z0 : 0 < G.Z X 1
  have le (x) (h : x = G.u e ∨ x = G.v e) := (Z_le subset_rfl (.sp x) (G.bond e (hX eX) _ ((erase_subset e X).trans hX) (by simp) x h)).trans
    (mul_le_mul_of_nonneg_left ((le_add_of_nonneg_right (by bound)).trans (eq 1).ge) (by positivity))
  --> le : ∀ (x : V), x = G.u e ∨ x = G.v e → G.Z (X.erase e) (sp x) ≤ (3 - 2 / G.θ) * (G.θ - 1 / 2) * G.M e * G.Z X 1
  have : 2 * G.t e * (1 + G.t e) * (G.θ - 1 / 2) ≤ 2 / 3 := by grw [G.θ2]; /-> ⊢ 2 * G.t e * (1 + G.t e) * (4 / 3 - 1 / 2) ≤ 2 / 3 -/ nlinarith only [G.ht e, t0]
  unfold κ α
  --> ⊢ (3 - 2 * (1 - (G.t e * G.M e) ^ 2)) * … - G.Z (X.erase e) (sp (G.src S e)) ≤ (3 - 2 / G.θ) * G.Z X 1 * (G.M e * (G.θ - 1 / 2 + 2 / 3 * G.M e ^ 2)) * G.t e
  linear_combination 2 * (G.t e * G.M e) ^ 2 * le (G.src S e) (ite_eq_or_eq ..) +
    G.t e * (1 + 2 * (G.t e * G.M e) ^ 2) * le (G.dst S e) (ite_eq_or_eq ..).symm + (3 - 2 / G.θ) * G.Z X 1 * G.t e * G.M e ^ 3 * this

theorem Ψ_le (h : G.First ω o i) (sub : i.1 ⊆ S) (hS : S ⊆ G.Λ) :
    G.Ψ X o S ω ≤ G.pen G.κ (G.bd i.1 X) i.1 S * G.Ψ (G.out i.1 X) (G.dst i.1 i.2) S (G.out i.1 ω) := by
  have he : i.2 ∈ G.bd i.1 ω := by simp [h.1]
  have c1 (x) (hx : x ∈ i.1) : G.Conn ω o x S := fun A _ cl => (mem_filter.1 (h.2.2 (y := {x ∈ i.1 | o ∈ A ↔ x ∈ A})
    ⟨by simp [h.2.1.1], (card_le_card fun e => by have := cl e; clear * - this sub; grind).trans h.2.1.2⟩ (filter_subset _ _) hx)).2
  have c2 : G.T (G.out i.1 X) (G.dst i.1 i.2) S (G.out i.1 ω) ⊆ G.T X o S ω := fun e a => by
    --> e : ι;  a : e ∈ G.T (G.out i.1 X) (G.dst i.1 i.2) S (G.out i.1 ω)  ⊢ e ∈ G.T X o S ω
    obtain ⟨a, b⟩ := mem_filter.1 a
    --> a : e ∈ G.bd S (G.out i.1 X);  b : G.Conn (G.out i.1 ω) (G.dst i.1 i.2) (G.src S e) S
    have hy := (b S hS (by clear * -; grind)).2 (src_mem a)
    --> hy : G.dst i.1 i.2 ∈ S
    refine mem_filter.2 ⟨by clear * - a; grind, fun A hA cl => ?_⟩
    --> A : Finset V;  hA : A ⊆ G.Λ;  cl : G.Closed (G.ins S ω) A  ⊢ o ∈ A ↔ G.src S e ∈ A
    rw [c1 _ (src_mem he) A hA cl, ← b A hA (by clear * - cl; /-> ⊢ G.Closed (G.ins S (G.out i.1 ω)) A -/ grind)]
    --> ⊢ G.src i.1 i.2 ∈ A ↔ G.dst i.1 i.2 ∈ A
    have := cl i.2
    --> this : i.2 ∈ G.ins S ω → (G.u i.2 ∈ A ↔ G.v i.2 ∈ A)
    clear * - this hy he sub; grind
  rw [Ψ, Ψ, mul_left_comm, ← prod_sdiff c2, pen, prod_ite, prod_const_one, one_mul]
  --> ⊢ ind (#(G.T X o S ω ∩ ω) ≤ 1) * ((∏ x ∈ G.T X o S ω \ G.T (G.out i.1 X) (G.dst i.1 i.2) S (G.out i.1 ω), G.κ x) * ∏ x ∈ G.T (G.out i.1 X) (G.dst i.1 i.2) S (G.out i.1 ω), G.κ x) ≤ ind (#(G.T (G.out i.1 X) (G.dst i.1 i.2) S (G.out i.1 ω) ∩ G.out i.1 ω) ≤ 1) * ((∏ x ∈ G.bd i.1 X with G.dst i.1 x ∉ S, G.κ x) * ∏ e ∈ G.T (G.out i.1 X) (G.dst i.1 i.2) S (G.out i.1 ω), G.κ e)
  have := card_le_card (inter_subset_inter c2 (show G.out i.1 ω ⊆ ω from filter_subset _ _))
  --> this : #(G.T (G.out i.1 X) (G.dst i.1 i.2) S (G.out i.1 ω) ∩ G.out i.1 ω) ≤ #(G.T X o S ω ∩ ω)
  refine mul_le_mul (by clear * - this; unfold ind; split_ifs <;> first | omega | simp) (mul_le_mul_of_nonneg_right
    (prod_le_prod_of_subset_of_le_one (fun e he => ?_) (fun e _ => κ_nonneg e) fun e _ _ => κ_le e) prod_κ_nonneg) (by bound) (by bound)
  --> e : ι;  he : e ∈ {x ∈ G.bd i.1 X | G.dst i.1 x ∉ S}
  --> ⊢ e ∈ G.T X o S ω \ G.T (G.out i.1 X) (G.dst i.1 i.2) S (G.out i.1 ω)
  have := c1 (G.src S e)
  --> this : G.src S e ∈ i.1 → G.Conn ω o (G.src S e) S
  clear * - this he sub; grind [T]

theorem step_π (sub : S ⊆ G.Λ) : ind (o ∈ S) * G.π X o S ≤ ∑ i ∈ G.cuts X o, ind (i.1 ⊆ S) * G.pen G.κ (G.bd i.1 X) i.1 S *
    (G.W (G.In S) X o i * G.π (G.out i.1 X) (G.dst i.1 i.2) S) := by
  let F (i : Finset V × ι) (ω) := ind (i.1 ⊆ S) * G.pen G.κ (G.bd i.1 X) i.1 S *
    (ind (G.First ω o i) * G.Ψ (G.out i.1 X) (G.dst i.1 i.2) S (G.out i.1 ω))
  have F0 (i ω) : 0 ≤ F i ω := by unfold F; /-> ⊢ 0 ≤ ind (i.1 ⊆ S) * G.pen G.κ (G.bd i.1 X) i.1 S * (ind (G.First ω o i) * G.Ψ (G.out i.1 X) (G.dst i.1 i.2) S (G.out i.1 ω)) -/ bound
  rw [π, ← lin_const_mul]
  --> ⊢ ((G.J (G.In S) (G.In S) X (sp o * 1) 1) fun σ => ind (o ∈ S) * G.Ψ X o S σ) ≤ …
  refine (J_mono (Ψ := fun ω => ∑ i ∈ G.cuts X o, F i ω) fun ω hω ne => ?_).trans_eq ((lin_sum ..).trans (sum_congr rfl fun i hi => ?_))
  --> ω : Finset ι;  hω : ω ⊆ X;  ne : G.I (G.In S) (G.In S) ω (sp o * 1) 1 ≠ 0
  --> ⊢ ind (o ∈ S) * G.Ψ X o S ω ≤ ∑ i ∈ G.cuts X o, F i ω
  · by_cases h : o ∈ S ∧ #(G.T X o S ω ∩ ω) ≤ 1; swap
    --> h : ¬(o ∈ S ∧ #(G.T X o S ω ∩ ω) ≤ 1)
    · rw [Ψ, ← mul_assoc, ← ind_and, ind_neg h, zero_mul]; /-> ⊢ 0 ≤ ∑ i ∈ G.cuts X o, F i ω -/ exact sum_nonneg' (F0 · _)
    --> h : o ∈ S ∧ #(G.T X o S ω ∩ ω) ≤ 1
    obtain ⟨C, hC, min⟩ := exists_minimal_le_of_wellFoundedLT (G.Thin ω o) {x ∈ S | G.Conn ω o x S} ⟨mem_conn h.1, by rw [bd_conn hω]; /-> ⊢ #(G.T X o S ω ∩ ω) ≤ 1 -/ exact h.2⟩
    --> C : Finset V;  hC : C ⊆ {x ∈ S | G.Conn ω o x S};  min : Minimal (G.Thin ω o) C
    replace hC : C ⊆ S := hC.trans (filter_subset _ _)
    obtain ⟨e, he⟩ := card_eq_one.1 (min.1.2.antisymm (bd_nonempty ne sub dep_one hC min.1.1))
    --> e : ι;  he : G.bd C ω = {e}
    have fst : G.First ω o (C, e) := ⟨he, min⟩
    refine le_trans ?_ (single_le_sum (a := (C, e)) (fun i _ => F0 i ω)
      (mem_cuts.2 ⟨hC.trans sub, min.1.1, filter_subset_filter _ hω (he.ge (mem_singleton_self e))⟩))
    --> ⊢ ind (o ∈ S) * G.Ψ X o S ω ≤ F (C, e) ω
    simpa [F, h, hC, fst] using Ψ_le fst hC sub
  --> i : Finset V × ι;  hi : i ∈ G.cuts X o
  --> ⊢ (G.J (G.In S) (G.In S) X (sp o * 1) 1) (F i) = ind (i.1 ⊆ S) * G.pen G.κ (G.bd i.1 X) i.1 S * (G.W (G.In S) X o i * G.π (G.out i.1 X) (G.dst i.1 i.2) S)
  by_cases h : i.1 ⊆ S; swap; · simp [F, h]
  --> h : i.1 ⊆ S
  rw [lin_const_mul, J_first hi dep_one (by clear * - h; grind), π]

theorem φ_eq (sub : S ⊆ G.Λ) (ho : o ∈ S) : G.φ X o S = ∑ e ∈ G.bd S X, G.α e * G.Ze X o S e := by
  simp +contextual [φ, ho, Ze_eq sub ho]

theorem step_φ (sub : S ⊆ G.Λ) (h : S' ⊆ S) : ∑ i ∈ G.cuts X o, ind (i.1 ⊆ S') * G.W (G.In S') X o i *
    G.φ' (G.out i.1 X) (G.dst i.1 i.2) S i.2 ≤ ind (o ∈ S') * (G.z X S * G.φ X o S) := by
  by_cases ho : o ∈ S'; swap
  --> ho : o ∉ S'
  · rw [sum_eq_zero fun i hi => by simp [ind_neg fun h : i.1 ⊆ S' => ho (h (mem_cuts.1 hi).2.1)]]; /-> ⊢ 0 ≤ ind (o ∈ S') * (G.z X S * G.φ X o S) -/ simp [ho]
  --> ho : o ∈ S'
  rw [ind_pos ho, one_mul, φ_eq sub (h ho), mul_comm, sum_mul]
  --> ⊢ … ≤ ∑ i ∈ G.bd S X, G.α i * G.Ze X o S i * G.z X S
  refine le_trans ?_ (sum_le_sum fun e he => (mul_le_mul_of_nonneg_left (first_le sub h he) α_nonneg).trans (mul_assoc ..).ge)
  --> ⊢ … ≤ ∑ i ∈ G.bd S X, G.α i * ∑ i_1 ∈ G.cuts X o, ind (i_1.1 ⊆ S' ∧ G.Via S i i_1.2) * (G.W (G.In S') X o i_1 * (G.Ze (G.out i_1.1 X) (G.dst i_1.1 i_1.2) S i * G.z (G.out i_1.1 X) S))
  simp only [mul_sum]
  --> ⊢ … ≤ ∑ x ∈ G.bd S X, ∑ i ∈ G.cuts X o, G.α x * (ind (i.1 ⊆ S' ∧ G.Via S x i.2) * (G.W (G.In S') X o i * (G.Ze (G.out i.1 X) (G.dst i.1 i.2) S x * G.z (G.out i.1 X) S)))
  refine (sum_le_sum fun i hi => ?_).trans sum_comm.le
  --> i : Finset V × ι;  hi : i ∈ G.cuts X o
  --> ⊢ … ≤ ∑ y ∈ G.bd S X, G.α y * (ind (i.1 ⊆ S' ∧ G.Via S y i.2) * (G.W (G.In S') X o i * (G.Ze (G.out i.1 X) (G.dst i.1 i.2) S y * G.z (G.out i.1 X) S)))
  by_cases hC : i.1 ⊆ S'; swap; /-> hC : ¬i.1 ⊆ S' -/ · simp [hC]
  --> hC : i.1 ⊆ S'
  simp only [hC, ind_pos, true_and, one_mul, mul_left_comm _ (G.W ..), ← mul_sum]
  --> ⊢ G.W (G.In S') X o i * … ≤ G.W (G.In S') X o i * ∑ i_1 ∈ G.bd S X, G.α i_1 * (ind (G.Via S i_1 i.2) * (G.Ze (G.out i.1 X) (G.dst i.1 i.2) S i_1 * G.z (G.out i.1 X) S))
  refine mul_le_mul_of_nonneg_left ?_ W_nonneg
  --> ⊢ G.φ' (G.out i.1 X) (G.dst i.1 i.2) S i.2 ≤ ∑ i_1 ∈ G.bd S X, G.α i_1 * (ind (G.Via S i_1 i.2) * (G.Ze (G.out i.1 X) (G.dst i.1 i.2) S i_1 * G.z (G.out i.1 X) S))
  replace hC := hC.trans h
  --> hC : i.1 ⊆ S
  replace hi := (mem_cuts.1 hi).2.2
  --> hi : i.2 ∈ G.bd i.1 X
  clear h ho
  by_cases hy : G.dst i.1 i.2 ∈ S
  --> hy : G.dst i.1 i.2 ∈ S
  · refine le_trans ?_ (sum_le_sum_of_subset_of_nonneg (s := G.bd S (G.out i.1 X)) (filter_subset_filter _ (filter_subset _ _)) fun _ _ _ => by bound)
    --> ⊢ … ≤ ∑ i_1 ∈ G.bd S (G.out i.1 X), …
    simp [φ', hy, φ_eq sub, Via, show G.In S i.2 by grind, mul_comm (G.z ..), sum_mul, mul_assoc]
  --> hy : G.dst i.1 i.2 ∉ S
  · refine le_trans ?_ (single_le_sum (a := i.2) (fun _ _ => by bound) (by grind))
    --> ⊢ … ≤ G.α i.2 * (ind (G.Via S i.2 i.2) * (G.Ze (G.out i.1 X) (G.dst i.1 i.2) S i.2 * G.z (G.out i.1 X) S))
    rw [Ze, show G.dst S i.2 = G.dst i.1 i.2 by grind, filter_congr (q := G.In S) (by grind [Via])]
    --> ⊢ … ≤ G.α i.2 * (ind (G.Via S i.2 i.2) * (G.Z (filter (G.In S) (G.out i.1 X)) (sp (G.dst i.1 i.2) * sp (G.dst i.1 i.2)) * G.z (G.out i.1 X) S))
    simp [φ', φ, hy, Via, z, ins, mul_left_comm]

theorem step_Y : wsum (G.cuts X o) (G.W ⊤ X o) (G.Y' X · 1) ≤ G.Y X o 1 := by
  simp only [Y', P, wsum_def, mul_sum]
  --> ⊢ ∑ x ∈ G.cuts X o, ∑ i ∈ G.Λ.powerset, G.W ⊤ X o x * (G.b (G.out x.1 X) i * (G.pen G.c {x.2} x.1 i * 1 i ^ 2 * G.φ' (G.out x.1 X) (G.dst x.1 x.2) i x.2)) ≤ G.Y X o 1
  refine sum_comm.trans_le (sum_le_sum fun S hS => ?_)
  --> S : Finset V;  hS : S ∈ G.Λ.powerset
  --> ⊢ ∑ x ∈ G.cuts X o, G.W ⊤ X o x * (G.b (G.out x.1 X) S * (G.pen G.c {x.2} x.1 S * 1 S ^ 2 * G.φ' (G.out x.1 X) (G.dst x.1 x.2) S x.2)) ≤ G.b X S * (fun S => 1 S ^ 2 * (G.z X S * G.φ X o S)) S
  refine (sum_congr rfl fun i hi => ?_).trans_le (((mul_sum ..).ge.trans
    (mul_le_mul_of_nonneg_left (step_φ (mem_powerset.1 hS) subset_rfl) (G.b_nonneg (X := X) (S := S)))).trans ?_)
  --> i : Finset V × ι;  hi : i ∈ G.cuts X o
  --> ⊢ G.W ⊤ X o i * (G.b (G.out i.1 X) S * (G.pen G.c {i.2} i.1 S * 1 S ^ 2 * G.φ' (G.out i.1 X) (G.dst i.1 i.2) S i.2)) = G.b X S * (ind (i.1 ⊆ S) * G.W (G.In S) X o i * G.φ' (G.out i.1 X) (G.dst i.1 i.2) S i.2)
  · rw [← mul_assoc (G.b X S), b_W hi]; /-> ⊢ … = G.W ⊤ X o i * (G.b (G.out i.1 X) S * G.pen G.c {i.2} i.1 S) * … -/ simp [mul_assoc]
  --> ⊢ G.b X S * (ind (o ∈ S) * (G.z X S * G.φ X o S)) ≤ G.b X S * (fun S => 1 S ^ 2 * (G.z X S * G.φ X o S)) S
  · by_cases h : o ∈ S <;> simp [φ, h]

theorem site_le (hX : X ⊆ G.E) (he : e ∈ G.bd C X) (h : B ⊆ G.out C X) : G.Z B (sp (G.dst C e)) ≤ G.M e * G.Z B 1 :=
  Z_le (h.trans (filter_subset_filter _ hX)) (.sp _) (G.site C e (filter_subset_filter _ hX he))

theorem pos_M (hX : X ⊆ G.E) (he : e ∈ G.bd C X) : G.Pos (G.out C X) fun S => G.M e ^ 2 - ind (G.dst C e ∉ S) := fun B h => by
  --> ⊢ 0 ≤ (G.P B) fun S => G.z B S ^ 2 * (fun S => G.M e ^ 2 - ind (G.dst C e ∉ S)) S
  simp only [mul_sub, lin_sub, lin_mul_const, P_one, P_notMem]
  --> ⊢ 0 ≤ G.Z B 1 ^ 2 * G.M e ^ 2 - G.Z B (sp (G.dst C e)) ^ 2
  linear_combination pow_le_pow_left₀ (Z_nonneg (.sp _)) (site_le hX he h) 2

theorem good_c (X C) : G.Good (G.pen G.c X C) := good_pen (fun _ => c_nonneg) (fun _ => c_le) X C

theorem pos_pen (hX : X ⊆ G.E) (h : B ⊆ G.bd C X) : G.Pos (G.out C X) fun S => G.pen G.c B C S - ∏ e ∈ B, G.κ e := by
  induction B using Finset.induction with
  --> h : ∅ ⊆ G.bd C X  ⊢ G.Pos (G.out C X) fun S => G.pen G.c ∅ C S - ∏ e ∈ ∅, G.κ e
  | empty => simp [pen, Pos]
  | insert e B he ih =>
    --> e : ι;  he : e ∉ B;  ih : B ⊆ G.bd C X → G.Pos (G.out C X) fun S => G.pen G.c B C S - ∏ e ∈ B, G.κ e
    --> h : insert e B ⊆ G.bd C X
    --> ⊢ G.Pos (G.out C X) fun S => G.pen G.c (insert e B) C S - ∏ e ∈ insert e B, G.κ e
    rw [insert_subset_iff] at h
    --> h : e ∈ G.bd C X ∧ B ⊆ G.bd C X
    refine (ih h.2).comb (good_c B C (pos_M hX h.1)) (G.κ_nonneg e) (sq_nonneg (G.t e)) fun S => ?_
    --> S : Finset V
    --> ⊢ … = G.κ e * (G.pen G.c B C S - ∏ e ∈ B, G.κ e) + G.t e ^ 2 * (G.pen G.c B C S * (G.M e ^ 2 - ind (G.dst C e ∉ S)))
    rw [pen, prod_insert he, prod_insert he, ← pen, ind, c, κ]
    --> ⊢ (if G.dst C e ∈ S then 1 else 1 - G.t e ^ 2) * G.pen G.c B C S - (1 - (G.t e * G.M e) ^ 2) * ∏ x ∈ B, G.κ x = (1 - (G.t e * G.M e) ^ 2) * (G.pen G.c B C S - ∏ e ∈ B, G.κ e) + G.t e ^ 2 * (G.pen G.c B C S * (G.M e ^ 2 - if G.dst C e ∉ S then 1 else 0))
    split_ifs <;> ring

theorem Cone.pen (hf : G.Cone X f) (hX : X ⊆ G.E) (hi : i ∈ G.cuts X o) (S) :
    G.W ⊤ X o i * (G.b (G.out i.1 X) S * G.pen G.c {i.2} i.1 S) * G.pen G.κ (G.bd i.1 X) i.1 S ^ 2 *
      G.P (G.out i.1 X) (fun S => f S ^ 2 * G.pen G.c {i.2} i.1 S) ≤
        G.b X S * G.P X fun S' => f S' ^ 2 * (ind (i.1 ⊆ S ∩ S') * G.W (G.In (S ∩ S')) X o i) := by
  let B := {e ∈ G.bd i.1 X \ {i.2} | G.dst i.1 e ∉ S}
  have le : G.pen G.κ (G.bd i.1 X) i.1 S ^ 2 ≤ ∏ e ∈ B, G.κ e := by
    rw [Graph.pen, prod_ite, prod_const_one, one_mul]
    --> ⊢ (∏ x ∈ G.bd i.1 X with G.dst i.1 x ∉ S, G.κ x) ^ 2 ≤ ∏ e ∈ B, G.κ e
    exact (sq_le prod_κ_nonneg (prod_le_one (fun e _ => κ_nonneg e) fun e _ => κ_le e)).trans
      (prod_le_prod_of_subset_of_le_one (filter_subset_filter _ sdiff_subset) (fun e _ => κ_nonneg e) fun e _ _ => κ_le e)
  have := hf _ (mem_cuts.1 hi).1 _ (good_c {i.2} i.1 (pos_pen (B := B) hX ((filter_subset _ _).trans sdiff_subset)))
  --> this : 0 ≤ (G.P (G.out i.1 X)) fun S => f S ^ 2 * (G.pen G.c {i.2} i.1 S * (G.pen G.c B i.1 S - ∏ e ∈ B, G.κ e))
  simp only [← mul_assoc, mul_sub, lin_sub, lin_mul_const, sub_nonneg] at this
  --> this : ((G.P (G.out i.1 X)) fun σ => f σ ^ 2 * G.pen G.c {i.2} i.1 σ) * ∏ e ∈ B, G.κ e ≤ (G.P (G.out i.1 X)) fun σ => f σ ^ 2 * G.pen G.c {i.2} i.1 σ * G.pen G.c B i.1 σ
  rw [mul_assoc, mul_comm (_ ^ 2)]
  --> ⊢ … * (((G.P (G.out i.1 X)) …) * G.pen G.κ (G.bd i.1 X) i.1 S ^ 2) ≤ …
  refine (mul_le_mul_of_nonneg_left ((mul_le_mul_of_nonneg_left le (by bound)).trans this) (by bound)).trans_eq ?_
  --> ⊢ (… * (G.P (G.out i.1 X)) fun σ => f σ ^ 2 * G.pen G.c {i.2} i.1 σ * G.pen G.c B i.1 σ) = …
  simp only [P, wsum_def, mul_sum, B]
  --> ⊢ ∑ i_1 ∈ G.Λ.powerset, … * (G.b (G.out i.1 X) i_1 * (f i_1 ^ 2 * G.pen G.c {i.2} i.1 i_1 * G.pen G.c ({e ∈ G.bd i.1 X \ {i.2} | G.dst i.1 e ∉ S}) i.1 i_1)) = ∑ i_1 ∈ G.Λ.powerset, G.b X S * (G.b X i_1 * (f i_1 ^ 2 * (ind (i.1 ⊆ S ∩ i_1) * G.W (G.In (S ∩ i_1)) X o i)))
  exact sum_congr rfl fun S' _ => by linear_combination -f S' ^ 2 * b_b_W hi S S'

theorem step_Yq (hf : G.Cone X f) (hX : X ⊆ G.E) (χ) : wsum (G.cuts X o) (G.W ⊤ X o) (fun i =>
    G.Y' X i (fun S => χ S * G.pen G.κ (G.bd i.1 X) i.1 S) * G.P (G.out i.1 X) fun S => f S ^ 2 * G.pen G.c {i.2} i.1 S) ≤
      G.Y X o χ * G.P X fun S => f S ^ 2 * ind (o ∈ S) := by
  simp only [wsum_def, show ∀ i χ, G.Y' X i χ = ∑ S ∈ _, _ from fun _ _ => wsum_def .., sum_mul, mul_sum]
  --> ⊢ ∑ x ∈ G.cuts X o, ∑ i ∈ G.Λ.powerset, G.W ⊤ X o x * (G.b (G.out x.1 X) i * (G.pen G.c {x.2} x.1 i * (χ i * G.pen G.κ (G.bd x.1 X) x.1 i) ^ 2 * G.φ' (G.out x.1 X) (G.dst x.1 x.2) i x.2) * (G.P (G.out x.1 X)) fun S => f S ^ 2 * G.pen G.c {x.2} x.1 S) ≤ …
  refine sum_comm.trans_le ((sum_le_sum fun S hS => ?_).trans (sum_mul ..).ge)
  --> S : Finset V;  hS : S ∈ G.Λ.powerset
  --> ⊢ ∑ x ∈ G.cuts X o, G.W ⊤ X o x * (G.b (G.out x.1 X) S * (G.pen G.c {x.2} x.1 S * (χ S * G.pen G.κ (G.bd x.1 X) x.1 S) ^ 2 * G.φ' (G.out x.1 X) (G.dst x.1 x.2) S x.2) * …) ≤ G.b X S * (fun S => χ S ^ 2 * (G.z X S * G.φ X o S)) S * …
  have := G.P_mono (X := X) (Ψ := fun S' => f S' ^ 2 * ind (o ∈ S') * (G.z X S * G.φ X o S)) fun S' _ =>
    (mul_le_mul_of_nonneg_left (step_φ (X := X) (o := o) (S' := S ∩ S') (mem_powerset.1 hS) inter_subset_left) (sq_nonneg (f S'))).trans
      (by by_cases h : o ∈ S <;> simp [φ, h, mul_assoc])
  --> this : ((G.P X) fun S' => f S' ^ 2 * ∑ i ∈ G.cuts X o, ind (i.1 ⊆ S ∩ S') * G.W (G.In (S ∩ S')) X o i * G.φ' (G.out i.1 X) (G.dst i.1 i.2) S i.2) ≤ (G.P X) fun S' => f S' ^ 2 * ind (o ∈ S') * (G.z X S * G.φ X o S)
  simp only [mul_sum, lin_sum, ← mul_assoc (_ ^ 2) _ (G.φ' ..), lin_mul_const] at this
  --> this : ∑ x ∈ G.cuts X o, ((G.P X) fun σ => f σ ^ 2 * (ind (x.1 ⊆ S ∩ σ) * G.W (G.In (S ∩ σ)) X o x)) * G.φ' (G.out x.1 X) (G.dst x.1 x.2) S x.2 ≤ ((G.P X) fun σ => f σ ^ 2 * ind (o ∈ σ)) * (G.z X S * G.φ X o S)
  refine (sum_le_sum fun i hi => ?_).trans (((mul_sum ..).ge.trans
    (mul_le_mul_of_nonneg_left this (by bound : 0 ≤ G.b X S * χ S ^ 2))).trans_eq (by ring))
  --> i : Finset V × ι;  hi : i ∈ G.cuts X o
  --> ⊢ G.W ⊤ X o i * (G.b (G.out i.1 X) S * (G.pen G.c {i.2} i.1 S * (χ S * G.pen G.κ (G.bd i.1 X) i.1 S) ^ 2 * G.φ' (G.out i.1 X) (G.dst i.1 i.2) S i.2) * (G.P (G.out i.1 X)) fun S => f S ^ 2 * G.pen G.c {i.2} i.1 S) ≤ G.b X S * χ S ^ 2 * (((G.P X) fun σ => f σ ^ 2 * (ind (i.1 ⊆ S ∩ σ) * G.W (G.In (S ∩ σ)) X o i)) * G.φ' (G.out i.1 X) (G.dst i.1 i.2) S i.2)
  linear_combination χ S ^ 2 * mul_le_mul_of_nonneg_left (hf.pen hX hi S) (by bound : 0 ≤ G.φ' (G.out i.1 X) (G.dst i.1 i.2) S i.2)

theorem Key.le (h : G.Key X) (hX : X ⊆ G.E) (o) : G.Z X (sp o) * (G.Z X 1 ^ 2 - G.Z X (sp o) ^ 2) ≤ G.Z X 1 * G.Y X o 1 := by
  obtain ⟨Y0, -, h⟩ := h o (G.z X) 1 (fun _ => z_nonneg) (by simp) (fun A sub Φ h => h.cut sub) (by simp [Good])
  --> Y0 : 0 ≤ G.Y X o 1
  --> h : (G.θ * (G.P X) fun S => G.z X S * 1 S * (ind (o ∈ S) * G.π X o S)) ≤ √(G.Y X o 1) * √(G.Y X o 1 * (G.P X) fun S => G.z X S ^ 2 * ind (o ∈ S))
  have eq : (G.P X fun S => G.z X S ^ 2 * ind (o ∈ S)) = G.Z X 1 ^ 2 - G.Z X (sp o) ^ 2 := by
    rw [← P_one, ← P_notMem, ← lin_sub]
    --> ⊢ ((G.P X) fun S => G.z X S ^ 2 * ind (o ∈ S)) = (G.P X) fun σ => G.z X σ ^ 2 - G.z X σ ^ 2 * ind (o ∉ σ)
    exact lin_congr _ fun S => by by_cases h : o ∈ S <;> simp [h]
  grw [eq, sub_le_self _ (sq_nonneg _), Real.sqrt_mul Y0, ← mul_assoc, Real.mul_self_sqrt Y0, Real.sqrt_sq Z_pos.le] at h
  --> h : (G.θ * (G.P X) fun S => G.z X S * 1 S * (ind (o ∈ S) * G.π X o S)) ≤ G.Y X o 1 * G.Z X 1
  rw [← le_div_iff₀' (one_pos.trans_le G.θ1)] at h
  --> h : ((G.P X) fun S => G.z X S * 1 S * (ind (o ∈ S) * G.π X o S)) ≤ G.Y X o 1 * G.Z X 1 / G.θ
  have : 3 * G.Z X (sp o) * G.P X (fun S => G.z X S ^ 2 * ind (o ∈ S)) ≤
      (3 - 2 / G.θ) * G.Z X 1 * G.Y X o 1 + 2 * G.P X fun S => G.z X S * 1 * (ind (o ∈ S) * G.π X o S) := by
    simp only [Y, ← lin_const_mul, ← lin_add]
    --> ⊢ ((G.P X) fun σ => 3 * G.Z X (sp o) * (G.z X σ ^ 2 * ind (o ∈ σ))) ≤ (G.P X) fun σ => (3 - 2 / G.θ) * G.Z X 1 * (1 σ ^ 2 * (G.z X σ * G.φ X o σ)) + 2 * (G.z X σ * 1 * (ind (o ∈ σ) * G.π X o σ))
    refine P_mono fun S sub => ?_
    --> S : Finset V;  sub : S ⊆ G.Λ
    --> ⊢ 3 * G.Z X (sp o) * (G.z X S ^ 2 * ind (o ∈ S)) ≤ (3 - 2 / G.θ) * G.Z X 1 * (1 S ^ 2 * (G.z X S * G.φ X o S)) + 2 * (G.z X S * 1 * (ind (o ∈ S) * G.π X o S))
    by_cases ho : o ∈ S; swap; /-> ho : o ∉ S -/ · simp [φ, ho]
    --> ho : o ∈ S
    linear_combination (norm := (simp only [ind_pos ho, mul_one, Pi.one_apply]; /-> ⊢ 3 * G.Z X (sp o) * G.z X S ^ 2 + G.z X S * ((3 - 2 / G.θ) * G.Z X 1 * G.φ X o S + 2 * G.π X o S) - ((3 - 2 / G.θ) * G.Z X 1 * (1 ^ 2 * (G.z X S * G.φ X o S)) + 2 * (G.z X S * (1 * G.π X o S)) + G.z X S * (3 * (G.Z X (sp o) * G.z X S))) ≤ 0 -/ exact le_of_eq (by ring)))
      mul_le_mul_of_nonneg_left (three hX sub ho) (G.z_nonneg (X := X) (S := S))
  dsimp only [Pi.one_apply] at h
  --> h : ((G.P X) fun S => G.z X S * 1 * (ind (o ∈ S) * G.π X o S)) ≤ G.Y X o 1 * G.Z X 1 / G.θ
  linear_combination (this + 2 * h) / 3 - G.Z X (sp o) * eq

theorem renewal (hX : X ⊆ G.E) (he : e ∈ G.bd C X) (ih : ∀ B ⊆ G.out C X, G.Key B) (hχ : G.Good χ) :
    (1 - G.M e ^ 2) * G.N (G.out C X) (G.dst C e) χ ≤ G.M e * G.Y (G.out C X) (G.dst C e) χ := by
  have z0 (S) : 0 < G.z (G.out C X) S := Z_pos
  have M0 := G.M0 e
  --> M0 : 0 < G.M e
  rw [← sub_nonneg, Y, N, ← lin_const_mul, ← lin_const_mul, ← lin_sub]
  --> ⊢ 0 ≤ (G.P (G.out C X)) fun σ => G.M e * (χ σ ^ 2 * (G.z (G.out C X) σ * G.φ (G.out C X) (G.dst C e) σ)) - (1 - G.M e ^ 2) * (G.z (G.out C X) σ ^ 2 * (χ σ ^ 2 * ind (G.dst C e ∉ σ)))
  refine (hχ (hχ (Φ := fun S => G.M e * (G.φ (G.out C X) (G.dst C e) S / G.z (G.out C X) S) - (1 - G.M e ^ 2) * ind (G.dst C e ∉ S))
    fun B hB => ?_) _ subset_rfl).trans_eq (lin_congr _ fun S => by have := z0 S; /-> S : Finset V;  this : 0 < G.z (G.out C X) S  ⊢ G.z (G.out C X) S ^ 2 * (fun S => χ S * (χ S * (G.M e * (G.φ (G.out C X) (G.dst C e) S / G.z (G.out C X) S) - (1 - G.M e ^ 2) * ind (G.dst C e ∉ S)))) S = G.M e * (χ S ^ 2 * (G.z (G.out C X) S * G.φ (G.out C X) (G.dst C e) S)) - (1 - G.M e ^ 2) * (G.z (G.out C X) S ^ 2 * (χ S ^ 2 * ind (G.dst C e ∉ S))) -/ field)
  --> B : Finset ι;  hB : B ⊆ G.out C X
  --> ⊢ 0 ≤ (G.P B) fun S => G.z B S ^ 2 * (fun S => G.M e * (G.φ (G.out C X) (G.dst C e) S / G.z (G.out C X) S) - (1 - G.M e ^ 2) * ind (G.dst C e ∉ S)) S
  simp only [mul_sub (_ ^ 2), mul_left_comm (_ ^ 2), lin_sub, lin_const_mul, P_notMem, sub_nonneg]
  --> ⊢ (1 - G.M e ^ 2) * G.Z B (sp (G.dst C e)) ^ 2 ≤ G.M e * (G.P B) fun σ => G.z B σ ^ 2 * (G.φ (G.out C X) (G.dst C e) σ / G.z (G.out C X) σ)
  refine le_trans (b := G.M e * G.Y B (G.dst C e) 1) ?_ (mul_le_mul_of_nonneg_left (P_mono fun S _ => ?_) M0.le)
  --> ⊢ (1 - G.M e ^ 2) * G.Z B (sp (G.dst C e)) ^ 2 ≤ G.M e * G.Y B (G.dst C e) 1
  · have u0 := G.Z_nonneg (X := B) (.sp (G.dst C e))
    --> u0 : 0 ≤ G.Z B (sp (G.dst C e))
    have Z0 := G.Z_pos (X := B)
    --> Z0 : 0 < G.Z B 1
    refine le_of_mul_le_mul_left ?_ Z0
    --> ⊢ G.Z B 1 * ((1 - G.M e ^ 2) * G.Z B (sp (G.dst C e)) ^ 2) ≤ G.Z B 1 * (G.M e * G.Y B (G.dst C e) 1)
    linear_combination G.M e * (ih B hB).le (hB.trans ((filter_subset _ _).trans hX)) (G.dst C e) +
      G.Z B (sp (G.dst C e)) * (G.Z B 1 + G.M e * G.Z B (sp (G.dst C e))) * site_le hX he hB
  --> S : Finset V;  x✝ : S ⊆ G.Λ
  --> ⊢ 1 S ^ 2 * (G.z B S * G.φ B (G.dst C e) S) ≤ G.z B S ^ 2 * (G.φ (G.out C X) (G.dst C e) S / G.z (G.out C X) S)
  rw [Pi.one_apply, one_pow, one_mul, sq, mul_assoc]
  --> ⊢ G.z B S * G.φ B (G.dst C e) S ≤ G.z B S * (G.z B S * (G.φ (G.out C X) (G.dst C e) S / G.z (G.out C X) S))
  refine mul_le_mul_of_nonneg_left ?_ z_nonneg
  --> ⊢ G.φ B (G.dst C e) S ≤ G.z B S * (G.φ (G.out C X) (G.dst C e) S / G.z (G.out C X) S)
  simp only [φ, mul_sum, sum_div]
  --> ⊢ ∑ i ∈ G.bd S B, ind (G.dst C e ∈ S) * (G.α i * (G.t i * G.Z (G.ins S B) (sp (G.dst C e) * sp (G.src S i)))) ≤ ∑ i ∈ G.bd S (G.out C X), G.z B S * (ind (G.dst C e ∈ S) * (G.α i * (G.t i * G.Z (G.ins S (G.out C X)) (sp (G.dst C e) * sp (G.src S i)))) / G.z (G.out C X) S)
  refine (sum_le_sum_of_subset_of_nonneg (filter_subset_filter _ hB) fun _ _ _ => by bound).trans (sum_le_sum fun a _ => ?_)
  --> a : ι;  x✝ : a ∈ {e ∈ G.out C X | ¬(G.u e ∈ S ↔ G.v e ∈ S)}
  --> ⊢ ind (G.dst C e ∈ S) * (G.α a * (G.t a * G.Z (G.ins S B) (sp (G.dst C e) * sp (G.src S a)))) ≤ G.z B S * (ind (G.dst C e ∈ S) * (G.α a * (G.t a * G.Z (G.ins S (G.out C X)) (sp (G.dst C e) * sp (G.src S a)))) / G.z (G.out C X) S)
  obtain ⟨_, _, _⟩ := G.t0 a, G.α_nonneg (e := a), ind_nonneg (G.dst C e ∈ S)
  --> x✝² : 0 ≤ G.t a;  x✝¹ : 0 ≤ G.α a;  x✝ : 0 ≤ ind (G.dst C e ∈ S)
  grw [G.Z_le (Y := G.ins S B) (X := G.ins S (G.out C X)) (filter_subset_filter _ hB) (pos_mul (.sp _) (.sp _)) le_rfl]
  --> ⊢ ind (G.dst C e ∈ S) * (G.α a * (G.t a * ((ex G.Λ (G.w (G.ins S (G.out C X)))) (sp (G.dst C e) * sp (G.src S a)) * G.Z (G.ins S B) 1))) ≤ …
  rw [Z_eq (_ * _), ← z, ← z]
  --> ⊢ ind (G.dst C e ∈ S) * (G.α a * (G.t a * (… * G.z B S))) ≤ G.z B S * (ind (G.dst C e ∈ S) * (G.α a * (G.t a * ((ex G.Λ (G.w (G.ins S (G.out C X)))) (sp (G.dst C e) * sp (G.src S a)) * G.z (G.out C X) S))) / G.z (G.out C X) S)
  exact le_of_eq (by have := z0 S; /-> this : 0 < G.z (G.out C X) S  ⊢ ind (G.dst C e ∈ S) * (G.α a * (G.t a * ((ex G.Λ (G.w (G.ins S (G.out C X)))) (sp (G.dst C e) * sp (G.src S a)) * G.z B S))) = G.z B S * (ind (G.dst C e ∈ S) * (G.α a * (G.t a * ((ex G.Λ (G.w (G.ins S (G.out C X)))) (sp (G.dst C e) * sp (G.src S a)) * G.z (G.out C X) S))) / G.z (G.out C X) S) -/ field)

theorem Y'_eq : G.Y' X i χ = G.c i.2 * G.α i.2 * G.N (G.out i.1 X) (G.dst i.1 i.2) χ + G.Y (G.out i.1 X) (G.dst i.1 i.2) χ := by
  rw [N, Y, ← lin_const_mul, ← lin_add]
  --> ⊢ G.Y' X i χ = (G.P (G.out i.1 X)) fun σ => G.c i.2 * G.α i.2 * (G.z (G.out i.1 X) σ ^ 2 * (χ σ ^ 2 * ind (G.dst i.1 i.2 ∉ σ))) + χ σ ^ 2 * (G.z (G.out i.1 X) σ * G.φ (G.out i.1 X) (G.dst i.1 i.2) σ)
  exact lin_congr _ fun S => by by_cases h : G.dst i.1 i.2 ∈ S <;> simp [pen, φ', φ, h]; /-> S : Finset V;  h : G.dst i.1 i.2 ∉ S  ⊢ G.c i.2 * χ S ^ 2 * (G.z (G.out i.1 X) S * (G.α i.2 * G.z (G.out i.1 X) S)) = G.c i.2 * G.α i.2 * (G.z (G.out i.1 X) S ^ 2 * χ S ^ 2) -/ ring

theorem key (hX : X ⊆ G.E) : G.Key X := by
  induction X using Finset.strongInduction with | H X ih
  --> ih : ∀ t ⊂ X, t ⊆ G.E → G.Key t
  intro o f χ f0 χ0 hf hχ
  --> o : V;  f χ : Finset V → ℝ;  f0 : ∀ (S : Finset V), 0 ≤ f S;  χ0 : ∀ (S : Finset V), 0 ≤ χ S
  --> hf : G.Cone X f;  hχ : G.Good χ
  --> ⊢ CS (G.θ * (G.P X) fun S => f S * χ S * (ind (o ∈ S) * G.π X o S)) (G.Y X o 1) (G.Y X o χ * (G.P X) fun S => f S ^ 2 * ind (o ∈ S))
  refine CS.mono (.sum (r := fun i => G.θ * G.P (G.out i.1 X) fun S => f S * (χ S * G.pen G.κ (G.bd i.1 X) i.1 S) *
    G.pen G.c {i.2} i.1 S * G.π (G.out i.1 X) (G.dst i.1 i.2) S) (fun _ => W_nonneg) fun i hi => ?_) ?_ step_Y (step_Yq hf hX χ)
  swap
  --> ⊢ … ≤ (wsum (G.cuts X o) fun x => G.W ⊤ X o x) fun i => G.θ * (G.P (G.out i.1 X)) fun S => f S * (χ S * G.pen G.κ (G.bd i.1 X) i.1 S) * G.pen G.c {i.2} i.1 S * G.π (G.out i.1 X) (G.dst i.1 i.2) S
  · simp only [lin_const_mul]
    --> ⊢ … ≤ G.θ * … fun σ => (G.P (G.out σ.1 X)) fun S => f S * (χ S * G.pen G.κ (G.bd σ.1 X) σ.1 S) * G.pen G.c {σ.2} σ.1 S * G.π (G.out σ.1 X) (G.dst σ.1 σ.2) S
    refine mul_le_mul_of_nonneg_left ?_ (zero_le_one.trans G.θ1)
    --> ⊢ ((G.P X) fun S => f S * χ S * (ind (o ∈ S) * G.π X o S)) ≤ (wsum (G.cuts X o) fun x => G.W ⊤ X o x) fun σ => (G.P (G.out σ.1 X)) fun S => f S * (χ S * G.pen G.κ (G.bd σ.1 X) σ.1 S) * G.pen G.c {σ.2} σ.1 S * G.π (G.out σ.1 X) (G.dst σ.1 σ.2) S
    simp only [P, wsum_def, mul_sum]
    --> ⊢ ∑ i ∈ G.Λ.powerset, G.b X i * (f i * χ i * (ind (o ∈ i) * G.π X o i)) ≤ ∑ x ∈ G.cuts X o, ∑ i ∈ G.Λ.powerset, G.W ⊤ X o x * (G.b (G.out x.1 X) i * (f i * (χ i * G.pen G.κ (G.bd x.1 X) x.1 i) * G.pen G.c {x.2} x.1 i * G.π (G.out x.1 X) (G.dst x.1 x.2) i))
    refine (sum_le_sum fun S hS => ?_).trans sum_comm.le
    --> S : Finset V;  hS : S ∈ G.Λ.powerset
    --> ⊢ G.b X S * (f S * χ S * (ind (o ∈ S) * G.π X o S)) ≤ ∑ y ∈ G.cuts X o, G.W ⊤ X o y * (G.b (G.out y.1 X) S * (f S * (χ S * G.pen G.κ (G.bd y.1 X) y.1 S) * G.pen G.c {y.2} y.1 S * G.π (G.out y.1 X) (G.dst y.1 y.2) S))
    refine (mul_assoc ..).ge.trans ((mul_le_mul_of_nonneg_left (step_π (mem_powerset.1 hS)) (by bound)).trans_eq ((mul_sum ..).trans (sum_congr rfl fun i hi => ?_)))
    --> i : Finset V × ι;  hi : i ∈ G.cuts X o
    --> ⊢ G.b X S * (f S * χ S) * (ind (i.1 ⊆ S) * G.pen G.κ (G.bd i.1 X) i.1 S * (G.W (G.In S) X o i * G.π (G.out i.1 X) (G.dst i.1 i.2) S)) = G.W ⊤ X o i * (G.b (G.out i.1 X) S * (f S * (χ S * G.pen G.κ (G.bd i.1 X) i.1 S) * G.pen G.c {i.2} i.1 S * G.π (G.out i.1 X) (G.dst i.1 i.2) S))
    linear_combination f S * χ S * G.pen G.κ (G.bd i.1 X) i.1 S * G.π (G.out i.1 X) (G.dst i.1 i.2) S * b_W hi S
  --> i : Finset V × ι;  hi : i ∈ G.cuts X o
  --> ⊢ CS (G.θ * (G.P (G.out i.1 X)) fun S => f S * (χ S * G.pen G.κ (G.bd i.1 X) i.1 S) * G.pen G.c {i.2} i.1 S * G.π (G.out i.1 X) (G.dst i.1 i.2) S) (G.Y' X i 1) ((G.Y' X i fun S => χ S * G.pen G.κ (G.bd i.1 X) i.1 S) * (G.P (G.out i.1 X)) fun S => f S ^ 2 * G.pen G.c {i.2} i.1 S)
  obtain ⟨sub, -, he⟩ := mem_cuts.1 hi
  --> sub : i.1 ⊆ G.Λ;  he : i.2 ∈ G.bd i.1 X
  replace ih (B) (h : B ⊆ G.out i.1 X) := ih B (h.trans_ssubset (filter_ssubset.2 ⟨i.2, by clear * - he; grind⟩)) (h.trans ((filter_subset _ _).trans hX))
  --> ih : ∀ B ⊆ G.out i.1 X, G.Key B
  let χ' (S) := χ S * G.pen G.κ (G.bd i.1 X) i.1 S
  replace χ0 (S) : 0 ≤ χ' S := mul_nonneg (χ0 S) (pen_nonneg κ_nonneg)
  replace hχ : G.Good χ' := fun _ _ h => by simpa only [χ', mul_assoc] using hχ (good_pen κ_nonneg κ_le _ _ h)
  have N1 (X y) : G.N X y 1 = G.Z X (sp y) ^ 2 := by simp [N, P_notMem]
  have cone : G.Cone (G.out i.1 X) f := fun A hA => by
    --> A : Finset V;  hA : A ⊆ G.Λ
    --> ⊢ ∀ (Φ : Finset V → ℝ), G.Pos (G.out A (G.out i.1 X)) Φ → 0 ≤ (G.P (G.out A (G.out i.1 X))) fun S => f S ^ 2 * Φ S
    rw [show G.out A (G.out i.1 X) = G.out (A ∪ i.1) X by clear * -; grind]
    --> ⊢ ∀ (Φ : Finset V → ℝ), G.Pos (G.out (A ∪ i.1) X) Φ → 0 ≤ (G.P (G.out (A ∪ i.1) X)) fun S => f S ^ 2 * Φ S
    exact hf _ (union_subset hA sub)
  set X' := G.out i.1 X
  --> ⊢ CS (G.θ * (G.P X') fun S => … * G.π X' (G.dst i.1 i.2) S) (G.Y' X i 1) (… * (G.P X') …)
  let y := G.dst i.1 i.2
  have cs : CS (G.P X' fun S => f S * χ' S * ind (y ∉ S) * G.z X' S) (G.N X' y χ') (G.P X' fun S => f S ^ 2 * ind (y ∉ S)) :=
    .sum (fun _ => b_nonneg) fun S _ => .of_sq (by bound) (by bound) (le_of_eq (by ring))
  refine (CS.step ((pow_le_pow_left₀ (G.t0 i.2) (G.ht _) 2).trans (by norm_num)) (G.M0 i.2) (pow_le_one₀ M_nonneg (G.M1 _)) G.θ1 G.θ2
    (G.Z_nonneg (X := X') (.sp y)) (by bound) (by unfold Y; bound) (ih _ subset_rfl y f χ' f0 χ0 cone hχ) cs
    (N1 X' y ▸ renewal hX he ih (by simp [Good])) (renewal hX he ih hχ) ?_).mono (mul_le_mul_of_nonneg_left ?_ (zero_le_one.trans G.θ1))
    (by rw [Y'_eq, N1]; rfl) (congrArg₂ (· * ·) Y'_eq ?_).ge <;> simp only [← lin_const_mul, ← lin_add] <;> clear ih cs N1
  --> ⊢ ((G.P X') fun S => f S ^ 2 * ind (y ∉ S)) ≤ (G.P X') fun σ => G.M i.2 ^ 2 * (f σ ^ 2 * ind (y ∈ σ) + f σ ^ 2 * ind (y ∉ σ))
  · rw [← sub_nonneg, ← lin_sub]
    --> ⊢ 0 ≤ (G.P X') fun σ => G.M i.2 ^ 2 * (f σ ^ 2 * ind (y ∈ σ) + f σ ^ 2 * ind (y ∉ σ)) - f σ ^ 2 * ind (y ∉ σ)
    exact (hf _ sub _ (pos_M hX he)).trans_eq (lin_congr _ fun S => by unfold ind y; /-> S : Finset V  ⊢ f S ^ 2 * (G.M i.2 ^ 2 - if G.dst i.1 i.2 ∉ S then 1 else 0) = G.M i.2 ^ 2 * ((f S ^ 2 * if G.dst i.1 i.2 ∈ S then 1 else 0) + f S ^ 2 * if G.dst i.1 i.2 ∉ S then 1 else 0) - f S ^ 2 * if G.dst i.1 i.2 ∉ S then 1 else 0 -/ split_ifs <;> ring)
  --> ⊢ ((G.P X') …) ≤ (G.P X') fun σ => (1 - G.t i.2 ^ 2) * G.Z X' (sp y) * (f σ * χ' σ * ind (y ∉ σ) * G.z X' σ) + f σ * χ' σ * (ind (y ∈ σ) * G.π X' y σ)
  · refine P_mono fun S _ => ?_
    --> S : Finset V;  x✝ : S ⊆ G.Λ
    --> ⊢ … ≤ (1 - G.t i.2 ^ 2) * G.Z X' (sp y) * (f S * χ' S * ind (y ∉ S) * G.z X' S) + f S * χ' S * (ind (y ∈ S) * G.π X' y S)
    by_cases h : G.dst i.1 i.2 ∈ S; /-> h : G.dst i.1 i.2 ∈ S -/ · simp [y, h, pen, χ']
    --> h : G.dst i.1 i.2 ∉ S
    have : G.π X' y S ≤ G.Z X' (sp y * 1) * G.z X' S := (J_mono fun ω _ _ =>
      mul_le_one₀ (by unfold ind; split <;> simp) prod_κ_nonneg (prod_le_one (fun e _ => κ_nonneg e) fun e _ => κ_le e)).trans_eq J_one
    refine (mul_le_mul_of_nonneg_left this (mul_nonneg (mul_nonneg (f0 S) (χ0 S)) (by bound))).trans_eq ?_
    --> ⊢ f S * χ' S * G.pen G.c {i.2} i.1 S * (G.Z X' (sp y * 1) * G.z X' S) = …
    simp [y, h, pen, c]; /-> ⊢ f S * χ' S * (1 - G.t i.2 ^ 2) * (G.Z X' (sp (G.dst i.1 i.2)) * G.z X' S) = (1 - G.t i.2 ^ 2) * G.Z X' (sp (G.dst i.1 i.2)) * (f S * χ' S * G.z X' S) -/ ring
  --> ⊢ ((G.P X') …) = (G.P X') fun σ => f σ ^ 2 * ind (y ∈ σ) + (1 - G.t i.2 ^ 2) * (f σ ^ 2 * ind (y ∉ σ))
  · exact lin_congr _ fun S => by by_cases h : G.dst i.1 i.2 ∈ S <;> simp [y, h, pen, c, mul_comm]

def cov (L : Obs V →ₗ[ℝ] ℝ) (o x y : V) := L (sp o * (sp x * sp y)) - L (sp x * sp y) * L (sp o)

theorem diff_ineq (G : Cavity V ι) (o) {r : ι → ℝ} (hr : ∀ e, G.α e * G.t e * G.M e ≤ r e) :
    ex G.Λ (G.w G.E) (sp o) * (1 - ex G.Λ (G.w G.E) (sp o) ^ 2) ≤ ∑ e ∈ G.E, r e * cov (ex G.Λ (G.w G.E)) o (G.u e) (G.v e) := by
  have Z0 := G.Z_pos (X := G.E)
  --> Z0 : 0 < G.Z G.E 1
  simp only [← le_div_iff₀ (G.M0 _)] at hr
  --> hr : ∀ (e : ι), G.α e * G.t e ≤ r e / G.M e
  have : G.Y G.E o 1 ≤ (∑ e ∈ G.E, r e * cov (ex G.Λ (G.w G.E)) o (G.u e) (G.v e)) * G.Z G.E 1 ^ 2 := by
    refine le_trans ?_ ((sum_le_sum fun e he => mul_le_mul_of_nonneg_left (exit_le_cov (o := o) M_nonneg (fun _ h =>
      G.site_le subset_rfl h subset_rfl) he) (le_trans (by bound) (hr e))).trans ((sum_mul ..).trans (sum_congr rfl fun e _ => ?_)).ge)
    --> ⊢ G.Y G.E o 1 ≤ ∑ i ∈ G.E, r i / G.M i * (G.P G.E) fun S => ind (i ∈ G.bd S G.E) * ind (o ∈ S) * G.Z (G.ins S G.E) (sp o * sp (G.src S i)) * G.z G.E S
    · refine le_trans ?_ (sum_le_sum fun e _ => mul_le_mul_of_nonneg_right (hr e) (by bound))
      --> ⊢ G.Y G.E o 1 ≤ ∑ i ∈ G.E, G.α i * G.t i * …
      simp only [← lin_const_mul, ← lin_sum]
      --> ⊢ G.Y G.E o 1 ≤ (G.P G.E) fun σ => ∑ i ∈ G.E, G.α i * G.t i * (ind (i ∈ G.bd σ G.E) * ind (o ∈ σ) * G.Z (G.ins σ G.E) (sp o * sp (G.src σ i)) * G.z G.E σ)
      refine P_mono fun S _ => le_of_eq ?_
      --> S : Finset V;  x✝ : S ⊆ G.Λ
      --> ⊢ 1 S ^ 2 * (G.z G.E S * G.φ G.E o S) = ∑ i ∈ G.E, G.α i * G.t i * (ind (i ∈ G.bd S G.E) * ind (o ∈ S) * G.Z (G.ins S G.E) (sp o * sp (G.src S i)) * G.z G.E S)
      simp only [φ, mul_sum]
      --> ⊢ ∑ i ∈ G.bd S G.E, 1 S ^ 2 * (G.z G.E S * (ind (o ∈ S) * (G.α i * (G.t i * …)))) = ∑ i ∈ G.E, G.α i * G.t i * (ind (i ∈ G.bd S G.E) * ind (o ∈ S) * G.Z (G.ins S G.E) (sp o * sp (G.src S i)) * G.z G.E S)
      exact sum_subset_zero_on_sdiff (filter_subset _ _) (by simp +contextual) fun e he => by simp [he]; /-> e : ι;  he : e ∈ G.bd S G.E  ⊢ G.z G.E S * (ind (o ∈ S) * (G.α e * (G.t e * G.Z (G.ins S G.E) (sp o * sp (G.src S e))))) = G.α e * G.t e * (ind (o ∈ S) * G.Z (G.ins S G.E) (sp o * sp (G.src S e)) * G.z G.E S) -/ ring
    --> e : ι;  x✝ : e ∈ G.E
    --> ⊢ … * G.Z G.E 1 ^ 2 = r e / G.M e * (G.M e * (G.Z G.E (sp o * (sp (G.u e) * sp (G.v e))) * G.Z G.E 1 - G.Z G.E (sp (G.u e) * sp (G.v e)) * G.Z G.E (sp o)))
    · rw [Z_eq (sp o * _), Z_eq (_ * _), Z_eq (sp o), cov]; have := G.M0 e; /-> this : 0 < G.M e  ⊢ r e * ((ex G.Λ (G.w G.E)) (sp o * (sp (G.u e) * sp (G.v e))) - (ex G.Λ (G.w G.E)) (sp (G.u e) * sp (G.v e)) * (ex G.Λ (G.w G.E)) (sp o)) * G.Z G.E 1 ^ 2 = r e / G.M e * (G.M e * ((ex G.Λ (G.w G.E)) (sp o * (sp (G.u e) * sp (G.v e))) * G.Z G.E 1 * G.Z G.E 1 - (ex G.Λ (G.w G.E)) (sp (G.u e) * sp (G.v e)) * G.Z G.E 1 * ((ex G.Λ (G.w G.E)) (sp o) * G.Z G.E 1))) -/ field
  have h := (G.key subset_rfl).le subset_rfl o
  --> h : G.Z G.E (sp o) * (G.Z G.E 1 ^ 2 - G.Z G.E (sp o) ^ 2) ≤ G.Z G.E 1 * G.Y G.E o 1
  rw [Z_eq (sp o)] at h
  --> h : (ex G.Λ (G.w G.E)) (sp o) * G.Z G.E 1 * (G.Z G.E 1 ^ 2 - ((ex G.Λ (G.w G.E)) (sp o) * G.Z G.E 1) ^ 2) ≤ G.Z G.E 1 * G.Y G.E o 1
  exact le_of_mul_le_mul_left (by linear_combination h + G.Z G.E 1 * this) (pow_pos Z0 3)

end Cavity

end

end Lo.Close

end

section -- Lo.Close


/-! The mean-field lower bound on the magnetisation (docs/closure.md). -/

namespace Lo.Close

open Finset Ising Filter Topology
open Problem (Site coupling Ordered)
open scoped Classical

noncomputable section

variable {Λ : Finset Site} {g : Obs Site}

theorem plusEx_tanh (K : Bond → ℝ) : plusEx (fun e => Real.tanh (K e)) Λ =
    ex Λ fun σ => Real.exp (∑ e ∈ touch Λ, K e * (sp e.1 σ * sp (tgt e) σ)) :=
  (ex_congr_weight (c := ∏ e ∈ touch Λ, Real.cosh (K e)) (by positivity) fun σ _ => by
    --> ⊢ Real.exp (∑ e ∈ touch Λ, K e * (sp e.1 σ * sp (tgt e) σ)) = (∏ e ∈ touch Λ, Real.cosh (K e)) * bw (fun e => Real.tanh (K e)) (touch Λ) σ
    simp only [Real.exp_sum, exp_eq_edge, prod_mul_distrib, bw]).symm

theorem hasDerivAt_plusEx (K r : Bond → ℝ) (o : Site) (s : ℝ) :
    HasDerivAt (fun s => plusEx (fun e => Real.tanh (K e + s * r e)) Λ (sp o))
      (∑ e ∈ touch Λ, r e * Cavity.cov (plusEx (fun e => Real.tanh (K e + s * r e)) Λ) o e.1 (tgt e)) s := by
  let w (s : ℝ) : Obs Site := fun σ => Real.exp (∑ e ∈ touch Λ, (K e + s * r e) * (sp e.1 σ * sp (tgt e) σ))
  have key (f : Obs Site) : HasDerivAt (fun s => avg Λ fun σ => f σ * w s σ)
      (∑ e ∈ touch Λ, r e * avg Λ fun σ => f σ * sp e.1 σ * sp (tgt e) σ * w s σ) s := by
    simp only [← lin_const_mul, ← lin_sum]
    --> ⊢ HasDerivAt … ((avg Λ) fun σ => ∑ i ∈ touch Λ, r i * (f σ * sp i.1 σ * sp (tgt i) σ * w s σ)) s
    simp only [avg_def, w]
    --> ⊢ HasDerivAt (fun s => (∑ S ∈ Λ.powerset, f (minus S) * Real.exp (∑ e ∈ touch Λ, (K e + s * r e) * (sp e.1 (minus S) * sp (tgt e) (minus S)))) / 2 ^ #Λ) ((∑ S ∈ Λ.powerset, ∑ x ∈ touch Λ, r x * (f (minus S) * sp x.1 (minus S) * sp (tgt x) (minus S) * Real.exp (∑ e ∈ touch Λ, (K e + s * r e) * (sp e.1 (minus S) * sp (tgt e) (minus S))))) / 2 ^ #Λ) s
    refine .div_const (.fun_sum fun S _ => ?_) _
    --> S : Finset Site;  x✝ : S ∈ Λ.powerset
    --> ⊢ HasDerivAt (fun y => f (minus S) * Real.exp (∑ e ∈ touch Λ, (K e + y * r e) * …)) (∑ x ∈ touch Λ, …) s
    refine ((HasDerivAt.fun_sum (u := touch Λ) (x := s) fun e _ =>
      ((hasDerivAt_mul_const (r e)).const_add (K e)).mul_const (sp e.1 (minus S) * sp (tgt e) (minus S))).exp.const_mul _).congr_deriv ?_
    --> ⊢ f (minus S) * (Real.exp (∑ i ∈ touch Λ, (K i + s * r i) * (sp i.1 (minus S) * sp (tgt i) (minus S))) * ∑ i ∈ touch Λ, r i * (sp i.1 (minus S) * sp (tgt i) (minus S))) = ∑ x ∈ touch Λ, …
    simp only [mul_sum]
    --> ⊢ ∑ i ∈ touch Λ, f (minus S) * (… * (r i * …)) = …
    exact sum_congr rfl fun e _ => by ring
  have one := key 1
  --> one : HasDerivAt (fun s => (avg Λ) fun σ => 1 σ * w s σ) (∑ e ∈ touch Λ, r e * (avg Λ) fun σ => 1 σ * sp e.1 σ * sp (tgt e) σ * w s σ) s
  simp only [Pi.one_apply, one_mul] at one
  --> one : HasDerivAt (fun s => (avg Λ) fun σ => w s σ) (∑ x ∈ touch Λ, r x * (avg Λ) fun σ => sp x.1 σ * sp (tgt x) σ * w s σ) s
  have pos := avg_pos (Λ := Λ) (f := w s) fun _ => Real.exp_pos _
  --> pos : 0 < (avg Λ) (w s)
  simp only [Cavity.cov, plusEx_tanh, ex_def, Pi.mul_apply, ← mul_assoc (sp o _)]
  refine ((key (sp o)).fun_div one pos.ne').congr_deriv ?_
  rw [sum_mul, mul_sum, ← sum_sub_distrib, sum_div]
  refine sum_congr rfl fun e _ => ?_
  --> e : Bond;  x✝ : e ∈ touch Λ  ⊢ (long)
  change _ = r e * (avg Λ (fun σ => _ * w s σ) / avg Λ (w s) - avg Λ (fun σ => _ * w s σ) / avg Λ (w s) *
    (avg Λ (fun σ => _ * w s σ) / avg Λ (w s)))
  field

/-! ### Translation-invariant couplings -/

def tk (K : Fin 3 → ℝ) (e : Bond) : ℝ := Real.tanh (K e.2)

def hole (x : Site) (d : Dir) (b : Bool) := touch {x} ∩ touch {bif b then x else nbr x d}

/-- The magnetisation next to a deleted site (`j.2 = true`) or bond. -/
def cav (K : Fin 3 → ℝ) (j : Fin 3 × Bool) : ℝ := Plus (cut (hole 0 (j.1, true) j.2) (tk K)) (sp (Pi.single j.1 1))

def rate (θ M : ℝ) := M ^ 2 * (θ - 1 / 2 + 2 / 3 * M ^ 2)

structure Fits (θ : ℝ) (M : Fin 3 × Bool → ℝ) : Prop where
  (θ1 : 1.229 ≤ θ) (θ2 : θ ≤ 4 / 3) (M1 : ∀ j, M j ≤ 1) (le : ∀ i, M (i, false) ≤ (3 - 2 / θ) * (θ - 1 / 2) * M (i, true))

variable {K K₁ : Fin 3 → ℝ} {M : Fin 3 × Bool → ℝ} {θ : ℝ}

theorem adm_tk (h : 0 ≤ K) : Adm (tk K) := fun _ => ⟨tanh_nonneg (h _), Real.tanh_lt_one _⟩

theorem cav_mono (h0 : 0 ≤ K) (h : K ≤ K₁) (i) : cav K i ≤ cav K₁ i :=
  lim_le_lim ((adm_tk h0).cut _) ((adm_tk (h0.trans h)).cut _) (fun e => by unfold cut; split; exacts [le_rfl, tanh_mono (h _)]) (.sp _)

theorem cav_nonneg (h0 : 0 ≤ K) (i) : 0 ≤ cav K i := lim_gks1 ((adm_tk h0).cut _) (.sp _)

theorem cut_tk (D K) : cut D (tk K) = fun e => Real.tanh (cut D (K ·.2) e) := by ext; unfold cut; /-> x✝ : Bond  ⊢ (if x✝ ∈ D then 0 else tk K x✝) = Real.tanh (if x✝ ∈ D then 0 else (fun x => K x.2) x✝) -/ split <;> simp [tk]

theorem isOpen_cav {K : ℝ → Fin 3 → ℝ} {f : ℝ → ℝ} (h0 : ∀ s, 0 ≤ K s) (hK : Continuous K) (hf : Continuous f) (i) :
    IsOpen {s | cav (K s) i < f s} := isOpen_iff_eventually.2 fun s hs => by
  --> ⊢ ∀ᶠ (y : ℝ) in 𝓝 s, y ∈ {s | cav (K s) i < f s}
  obtain ⟨Λ, h⟩ := ((tendsto_plus ((adm_tk (h0 s)).cut _) (.sp _)).eventually_lt_const hs).exists
  --> Λ : Finset Site
  --> h : ((plusEx (cut (hole 0 (i.1, true) i.2) (tk (K s))) Λ) fun σ => sp (Pi.single i.1 1) σ) < f s
  refine (ContinuousAt.eventually_lt (f := fun s => plusEx (cut _ (tk (K s))) Λ _) ?_ hf.continuousAt h).mono fun s =>
    (lim_le_plusEx ((adm_tk (h0 s)).cut _) (.sp _) Λ).trans_lt
  --> ⊢ ContinuousAt (fun s => (plusEx (cut (hole 0 (i.1, true) i.2) (tk (K s))) Λ) fun σ => sp (Pi.single i.1 1) σ) s
  simp only [cut_tk, plusEx_tanh, ex_def]
  --> ⊢ ContinuousAt (fun s => ((avg Λ) fun σ => sp (Pi.single i.1 1) σ * Real.exp (∑ e ∈ touch Λ, cut (hole 0 (i.1, true) i.2) (fun x => K s x.2) e * (sp e.1 σ * sp (tgt e) σ))) / (avg Λ) fun σ => Real.exp (∑ e ∈ touch Λ, cut (hole 0 (i.1, true) i.2) (fun x => K s x.2) e * (sp e.1 σ * sp (tgt e) σ))) s
  refine .div ?_ ?_ (avg_pos fun _ => Real.exp_pos _).ne' <;> simp only [avg_def, cut, ite_mul, zero_mul, sum_ite] <;> apply Continuous.continuousAt <;> fun_prop

theorem plus_cut_move (h0 : 0 ≤ K) (ε : Fin 3 → ℤˣ) (a x y z : Site) :
    Plus (cut (touch {move ε a y} ∩ touch {move ε a z}) (tk K)) (sp (move ε a x)) = Plus (cut (touch {y} ∩ touch {z}) (tk K)) (sp x) := by
  refine (lim_move ε a ((adm_tk h0).cut _) (.sp x)).trans ?_
  --> ⊢ ((Lim true fun e => cut … (tk K) ((moveBond ε a) e)) fun σ => sp x σ) = …
  refine congrArg (Plus · (sp x)) ?_
  --> ⊢ (fun e => …) = cut (touch {y} ∩ touch {z}) (tk K)
  ext e
  --> e : Bond  ⊢ … = cut (touch {y} ∩ touch {z}) (tk K) e
  rcases Sym2.eq_iff.1 (moveBond_ends ε a e) with h | h <;> simp [cut, h, or_comm, tk]

theorem eq_of_touch {a e : Bond} (h : a ∈ touch {e.1} ∩ touch {tgt e}) : a = e := by
  obtain ⟨⟨x, i⟩, y, j⟩ := a, e
  --> x : Site;  i : Fin 3;  y : Site;  j : Fin 3;  h : (x, i) ∈ touch {(y, j).1} ∩ touch {tgt (y, j)}
  --> ⊢ (x, i) = (y, j)
  simp only [mem_inter, mem_touch, Finset.mem_singleton, tgt] at h
  --> h : (x = y ∨ x + Pi.single i 1 = y) ∧ (x = y + Pi.single j 1 ∨ x + Pi.single i 1 = y + Pi.single j 1)
  obtain ⟨rfl | rfl, h | h⟩ := h <;> have := congrFun h j <;> by_cases h : j = i <;> simp [h, add_assoc] at this ⊢

theorem cav_eq (h0 : 0 ≤ K) (x d b) : Plus (cut (hole x d b) (tk K)) (sp (nbr x d)) = cav K (d.1, b) := by
  let ε (_ : Fin 3) : ℤˣ := bif d.2 then 1 else -1
  have e0 : move ε x 0 = x := by ext; /-> x✝ : Fin 3  ⊢ (move ε x) 0 x✝ = x x✝ -/ simp [move_apply]
  have e1 : move ε x (nbr 0 (d.1, true)) = nbr x d := by
    ext j
    --> j : Fin 3  ⊢ (move ε x) (nbr 0 (d.1, true)) j = nbr x d j
    obtain ⟨i, _ | _⟩ := d <;> by_cases h : j = i <;> simp [ε, move_apply, nbr, h, add_comm]
  rw [cav, hole, hole, show Pi.single d.1 1 = nbr 0 (d.1, true) by simp [nbr], ← plus_cut_move h0 ε x _ 0, Bool.apply_cond (move ε x), e0, e1]

/-- One Euler step. Near the boundary of the box the couplings grow faster. -/
theorem euler (h0 : 0 ≤ K) (ok : Fits θ M) {u a : ℝ} {D o} (hu : 0 < u) (hK1 : ∀ i, K i + u ≤ K₁ i)
    (t1 : ∀ i, Real.tanh (K₁ i) < 0.305) (a1 : a ≤ 1) (ha : Plus (cut D (tk K₁)) (sp o) < a) (H2 : ∀ j, cav K₁ j < M j) :
    Plus (cut D (tk K)) (sp o) * (1 + u * (1 - a ^ 2)) ≤
      Plus (cut D (tk fun i => K i + u * (Real.tanh (K₁ i) * rate θ (M (i, true))))) (sp o) := by
  have K1 : 0 ≤ K₁ := fun i => (add_nonneg (h0 i) hu.le).trans (hK1 i)
  have θ0 : 0 ≤ θ - 1 / 2 := by linarith [ok.θ1]
  have b0 (i M) : 0 ≤ Real.tanh (K₁ i) * rate θ M := mul_nonneg (tanh_nonneg (K1 i)) (by unfold rate; /-> ok : Fits θ M✝;  H2 : ∀ (j : Fin 3 × Bool), cav K₁ j < M✝ j;  i : Fin 3;  M : ℝ  ⊢ 0 ≤ M ^ 2 * (θ - 1 / 2 + 2 / 3 * M ^ 2) -/ positivity)
  have ht0 := (adm_tk h0).cut D
  --> ht0 : Adm (cut D (tk K))
  have ht1 := (adm_tk K1).cut
  --> ht1 : ∀ (D : Finset Bond), Adm (cut D (tk K₁))
  have ht2 := (adm_tk fun i => add_nonneg (h0 i) (mul_nonneg hu.le (b0 i (M (i, true))))).cut D
  --> ht2 : Adm (cut D (tk fun i => K i + u * (Real.tanh (K₁ i) * rate θ (M (i, true)))))
  refine ge_of_tendsto' (tendsto_plus ht2 (.sp o)) fun Λ' => ?_
  --> Λ' : Finset Site  ⊢ … ≤ (plusEx … Λ') (sp o)
  have ev (x d b) := (tendsto_plus (ht1 _) (.sp _)).eventually_lt_const ((cav_eq K1 x d b).trans_lt (H2 _))
  --> ev : ∀ (x : Site) (d : Dir) (b : Bool), ∀ᶠ (a : Finset Site) in atTop, ((plusEx (cut (hole x d b) (tk K₁)) a) fun σ => sp (nbr x d) σ) < M (d.1, b)
  obtain ⟨Λ, sub, ha, hM⟩ := ((eventually_ge_atTop Λ').and (((tendsto_plus (ht1 D) (.sp o)).eventually_lt_const ha).and
    ((eventually_all_finset (touch Λ')).2 fun e _ => eventually_all.2 fun b => (ev e.1 (e.2, true) b).and (ev (tgt e) (e.2, false) b)))).exists
  --> Λ : Finset Site;  sub : Λ' ⊆ Λ;  ha : ((plusEx (cut D (tk K₁)) Λ) fun σ => sp o σ) < a
  --> hM : ∀ i ∈ touch Λ', ∀ (i_1 : Bool), ((plusEx (cut (hole i.1 (i.2, true) i_1) (tk K₁)) Λ) fun σ => sp (nbr i.1 (i.2, true)) σ) < M ((i.2, true).1, i_1) ∧ ((plusEx (cut (hole (tgt i) (i.2, false) i_1) (tk K₁)) Λ) fun σ => sp (nbr (tgt i) (i.2, false)) σ) < M ((i.2, false).1, i_1)
  let N (e : Bond) := if e ∈ touch Λ' then M (e.2, true) else 1
  have N0 (e) : 0 < N e := ite_pos ((cav_nonneg K1 _).trans_lt (H2 _)) one_pos
  have N1 (e) : N e ≤ 1 := ite_le_one (ok.M1 _) le_rfl
  let r := cut D fun e => Real.tanh (K₁ e.2) * rate θ (N e)
  let T (s : ℝ) (e : Bond) := Real.tanh (cut D (K ·.2) e + s * r e)
  have lo {s} (hs : 0 ≤ s) (e) : cut D (tk K) e ≤ T s e :=
    cut_tk D K ▸ tanh_mono (le_add_of_nonneg_right (mul_nonneg hs (ite_nonneg le_rfl (b0 ..))))
  have up {s e K'} (h : K e.2 + s * (Real.tanh (K₁ e.2) * rate θ (N e)) ≤ K' e.2) : T s e ≤ cut D (tk K') e :=
    cut_tk D K' ▸ tanh_mono (by simp only [r, cut]; /-> s : ℝ;  e : Bond;  K' : Fin 3 → ℝ;  h : K e.2 + s * (Real.tanh (K₁ e.2) * rate θ (N e)) ≤ K' e.2  ⊢ ((if e ∈ D then 0 else K e.2) + s * if e ∈ D then 0 else Real.tanh (K₁ e.2) * rate θ (N e)) ≤ if e ∈ D then 0 else K' e.2 -/ split <;> simp [h])
  have adm {s} (hs : 0 ≤ s) : Adm (T s) := fun e => ⟨(ht0 e).1.trans (lo hs e), Real.tanh_lt_one _⟩
  have der := hasDerivAt_plusEx (Λ := Λ) (cut D (K ·.2)) r o
  --> der : ∀ (s : ℝ), HasDerivAt (fun s => (plusEx (fun e => Real.tanh (cut D (fun x => K x.2) e + s * r e)) Λ) (sp o)) (∑ e ∈ touch Λ, r e * Cavity.cov (plusEx (fun e => Real.tanh (cut D (fun x => K x.2) e + s * r e)) Λ) o e.1 (tgt e)) s
  obtain ⟨s, hs, eq⟩ := exists_hasDerivAt_eq_slope _ _ hu (fun s _ => (der s).continuousAt.continuousWithinAt) fun s _ => der s
  --> s : ℝ;  hs : s ∈ Set.Ioo 0 u
  --> eq : ∑ e ∈ touch Λ, r e * Cavity.cov (plusEx (fun e => Real.tanh (cut D (fun x => K x.2) e + s * r e)) Λ) o e.1 (tgt e) = ((plusEx (fun e => Real.tanh (cut D (fun x => K x.2) e + u * r e)) Λ) (sp o) - (plusEx (fun e => Real.tanh (cut D (fun x => K x.2) e + 0 * r e)) Λ) (sp o)) / (u - 0)
  have ht := adm hs.1.le
  --> ht : Adm (T s)
  have hi (e) : T s e ≤ cut D (tk K₁) e := up <| le_trans (add_le_add le_rfl ((mul_le_of_le_one_right hs.1.le (by
    --> e : Bond  ⊢ Real.tanh (K₁ e.2) * rate θ (N e) ≤ 1
    have := N0 e; grw [rate, t1, N1, N1, ok.θ2]; norm_num)).trans hs.2.le)) (hK1 _)
  have hi' (e) : T s e ≤ tk K₁ e := (hi e).trans (by unfold cut; /-> e : Bond  ⊢ (if e ∈ D then 0 else tk K₁ e) ≤ tk K₁ e -/ split <;> simp [adm_tk K1 e])
  have ρ1 : 1 ≤ (3 - 2 / θ) * (θ - 1 / 2) := by have := ok.θ1; field_simp; /-> this : 1.229 ≤ θ  ⊢ 2 * θ ≤ (3 * θ - 2) * (2 * θ - 1) -/ nlinarith only [this]
  have le (e : Bond) (b X x y) (h : x = e.1 ∧ y = tgt e ∨ x = tgt e ∧ y = e.1) (hX : X ⊆ touch Λ)
      (no : ∀ a ∈ X, a ∉ touch {x} ∩ touch {bif b then x else y}) {ρ} (ρ1 : 1 ≤ ρ) (hρ : M (e.2, b) ≤ ρ * M (e.2, true)) :
      ex Λ (bw (T s) X) (sp y) ≤ ρ * N e := by
    unfold N
    --> ⊢ (ex Λ (bw (T s) X)) (sp y) ≤ ρ * if e ∈ touch Λ' then M (e.2, true) else 1
    split_ifs with he
    --> he : e ∈ touch Λ'  ⊢ (ex Λ (bw (T s) X)) (sp y) ≤ ρ * M (e.2, true)
    · refine (ex_bw_mono ht (ht1 _) (fun a h => (hi' a).trans (if_neg (no a h)).ge) hX (.sp y)).trans (le_trans (le_of_lt ?_) hρ)
      --> ⊢ (ex Λ (bw (cut (touch {x} ∩ touch {bif b then x else y}) (tk K₁)) (touch Λ))) (sp y) < M (e.2, b)
      rcases h with ⟨rfl, rfl⟩ | ⟨rfl, rfl⟩
      --> no : ∀ a ∈ X, a ∉ touch {e.1} ∩ touch {bif b then e.1 else tgt e}
      --> ⊢ (ex Λ (bw (cut (touch {e.1} ∩ touch {bif b then e.1 else tgt e}) (tk K₁)) (touch Λ))) (sp (tgt e)) < M (e.2, b)
      exacts [(hM e he b).1, by simpa [plusEx, hole, nbr, tgt, Pi.single_neg] using (hM e he b).2]
    --> he : e ∉ touch Λ'  ⊢ (ex Λ (bw (T s) X)) (sp y) ≤ ρ * 1
    · exact le_of_abs_le (abs_ex_le (ht.ferro _).pos (by simp [ρ1]))
  let G : Cavity Site Bond := by
    refine ⟨⟨Prod.fst, tgt, T s, Λ, (ht · |>.1), (ht · |>.2)⟩, touch Λ, N, θ, by linarith [ok.θ1], ok.θ2, N0, N1,
      fun e => (hi' e).trans (t1 _).le, fun C e he => (le e true _ (if e.1 ∈ C then e.1 else tgt e) _ ?_ ?_ ?_ le_rfl (one_mul _).ge).trans (one_mul _).le,
      fun e _ X hX he y hy => le e false X (if y = e.1 then tgt e else e.1) y ?_ hX (fun a h h' => he ?_) ρ1 (ok.le _)⟩
    --> C : Finset Site;  e : Bond
    --> he : e ∈ { u := Prod.fst, v := tgt, t := T s, Λ := Λ, t0 := ⋯, t1 := ⋯ }.bd C (touch Λ)
    --> ⊢ (if e.1 ∈ C then e.1 else tgt e) = e.1 ∧ { u := Prod.fst, v := tgt, t := T s, Λ := Λ, t0 := ⋯, t1 := ⋯ }.dst C e = tgt e ∨ (if e.1 ∈ C then e.1 else tgt e) = tgt e ∧ { u := Prod.fst, v := tgt, t := T s, Λ := Λ, t0 := ⋯, t1 := ⋯ }.dst C e = e.1
    · by_cases h : e.1 ∈ C <;> simp [Graph.dst, h]
    --> C : Finset Site;  e : Bond
    --> he : e ∈ { u := Prod.fst, v := tgt, t := T s, Λ := Λ, t0 := ⋯, t1 := ⋯ }.bd C (touch Λ)
    --> ⊢ { u := Prod.fst, v := tgt, t := T s, Λ := Λ, t0 := ⋯, t1 := ⋯ }.out C (touch Λ) ⊆ touch Λ
    · simp [Graph.out]
    --> C : Finset Site;  e : Bond
    --> he : e ∈ { u := Prod.fst, v := tgt, t := T s, Λ := Λ, t0 := ⋯, t1 := ⋯ }.bd C (touch Λ)
    --> ⊢ ∀ a ∈ { u := Prod.fst, v := tgt, t := T s, Λ := Λ, t0 := ⋯, t1 := ⋯ }.out C (touch Λ), a ∉ touch {if e.1 ∈ C then e.1 else tgt e} ∩ touch {bif true then if e.1 ∈ C then e.1 else tgt e else { u := Prod.fst, v := tgt, t := T s, Λ := Λ, t0 := ⋯, t1 := ⋯ }.dst C e}
    · clear * - he; simp only [Graph.bd, Graph.out, Graph.Out, mem_filter, mem_inter, mem_touch] at *; /-> he : (e.1 ∈ Λ ∨ tgt e ∈ Λ) ∧ ¬(e.1 ∈ C ↔ tgt e ∈ C)  ⊢ ∀ a ∈ {e ∈ touch Λ | e.1 ∉ C ∧ tgt e ∉ C}, ¬((a.1 ∈ {if e.1 ∈ C then e.1 else tgt e} ∨ tgt a ∈ {if e.1 ∈ C then e.1 else tgt e}) ∧ (a.1 ∈ … ∨ tgt a ∈ {bif true then if e.1 ∈ C then e.1 else tgt e else { u := Prod.fst, v := tgt, t := T s, Λ := Λ, t0 := ⋯, t1 := ⋯ }.dst C e})) -/ grind -funext
    --> e : Bond;  x✝ : e ∈ touch Λ;  X : Finset Bond;  hX : X ⊆ touch Λ;  he : e ∉ X;  y : Site
    --> hy : y = { u := Prod.fst, v := tgt, t := T s, Λ := Λ, t0 := ⋯, t1 := ⋯ }.u e ∨ y = { u := Prod.fst, v := tgt, t := T s, Λ := Λ, t0 := ⋯, t1 := ⋯ }.v e
    --> ⊢ (if y = e.1 then tgt e else e.1) = e.1 ∧ y = tgt e ∨ (if y = e.1 then tgt e else e.1) = tgt e ∧ y = e.1
    · rcases hy with rfl | rfl <;> simp [tgt_ne]
    --> a1 : a✝ ≤ 1;  ha✝ : (Plus (cut D (tk K₁))) (sp o) < a✝
    --> ha : ((plusEx (cut D (tk K₁)) Λ) fun σ => sp o σ) < a✝;  e : Bond;  x✝ : e ∈ touch Λ;  X : Finset Bond
    --> hX : X ⊆ touch Λ;  he : e ∉ X;  y : Site
    --> hy : y = { u := Prod.fst, v := tgt, t := T s, Λ := Λ, t0 := ⋯, t1 := ⋯ }.u e ∨ y = { u := Prod.fst, v := tgt, t := T s, Λ := Λ, t0 := ⋯, t1 := ⋯ }.v e
    --> a : Bond;  h : a ∈ X
    --> h' : a ∈ touch {if y = e.1 then tgt e else e.1} ∩ touch {bif false then if y = e.1 then tgt e else e.1 else y}
    --> ⊢ e ∈ X
    · rwa [eq_of_touch (e := e) (a := a) (by rcases hy with rfl | rfl <;> simpa [tgt_ne, and_comm] using h')] at h
  have key := (G.diff_ineq o (r := r) fun e => by
    --> e : Bond  ⊢ G.α e * G.t e * G.M e ≤ r e
    refine (mul_le_mul_of_nonneg_right (mul_le_mul_of_nonneg_left (hi e) G.α_nonneg) (N0 e).le).trans_eq ?_
    --> ⊢ G.α e * cut D (tk K₁) e * N e = r e
    simp only [r, cut, rate, tk, Cavity.α, G]; split <;> ring).trans_eq eq
  --> key : (ex G.Λ (G.w G.E)) (sp o) * (1 - (ex G.Λ (G.w G.E)) (sp o) ^ 2) ≤ ((plusEx (fun e => Real.tanh (cut D (fun x => K x.2) e + u * r e)) Λ) (sp o) - (plusEx (fun e => Real.tanh (cut D (fun x => K x.2) e + 0 * r e)) Λ) (sp o)) / (u - 0)
  rw [sub_zero, le_div_iff₀ hu] at key
  --> key : (ex G.Λ (G.w G.E)) (sp o) * (1 - (ex G.Λ (G.w G.E)) (sp o) ^ 2) * u ≤ (plusEx (fun e => Real.tanh (cut D (fun x => K x.2) e + u * r e)) Λ) (sp o) - (plusEx (fun e => Real.tanh (cut D (fun x => K x.2) e + 0 * r e)) Λ) (sp o)
  have e1 := pow_le_pow_left₀ (gks1 (ht.ferro _) (.sp o)) ((ex_bw_mono ht (ht1 D) (fun e _ => hi e) subset_rfl (.sp o)).trans ha.le) 2
  --> e1 : (ex Λ (bw (T s) (touch Λ))) (sp o) ^ 2 ≤ a ^ 2
  have e2 {s} (h : 0 ≤ s) := (lim_le_lim (b := true) ht0 (adm h) (lo h) (.sp o)).trans (lim_le_plusEx (adm h) (.sp o) Λ)
  --> e2 : ∀ {s : ℝ}, 0 ≤ s → (Lim true (cut D (tk K))) (sp o) ≤ (plusEx (T s) Λ) (sp o)
  have e3 : plusEx (T u) Λ (sp o) ≤ plusEx _ Λ' (sp o) := (ex_le_plusEx (adm hu.le) (.sp o) sub _).trans <|
    ex_bw_mono (adm hu.le) ht2 (fun e he => up (by simp only [N, if_pos he, le_rfl])) subset_rfl (.sp o)
  --> e3 : (plusEx (T u) Λ) (sp o) ≤ (plusEx (cut D (tk fun i => K i + u * (Real.tanh (K₁ i) * rate θ (M (i, true))))) Λ') (sp o)
  linear_combination e2 le_rfl + e3 + (mul_le_mul_of_nonneg_right (mul_le_mul (e2 hs.1.le) (sub_le_sub_left e1 1)
    (sub_nonneg.2 (pow_le_one₀ ((gks1 ((ht1 D).ferro _) (.sp o)).trans ha.le) a1)) (gks1 (ht.ferro _) (.sp o))) hu.le).trans key

/-- The mean-field bound, by continuous induction along a path of couplings with slopes `k`. -/
theorem le_cav {K k : ℝ → Fin 3 → ℝ} (h0 : ∀ b, 0 ≤ K b) (hK : Continuous K) (M0 : ∀ i, 0 < M i) (ok : Fits θ M)
    (slope : ∀ b > 0, ∀ x ≥ 0, ∀ i, K b i + x * k b i ≤ K (b + x) i) (k0 : ∀ b > 0, 0 ≤ k b)
    (t1 : ∀ b > 0, b < 1 → ∀ i, Real.tanh (K b i) < 0.305)
    (hk : ∀ b > 0, b < 1 → ∀ i j, Real.tanh (K b i) * rate θ (b * M (i, true)) < b * (1 - (b * M j) ^ 2) * k b i)
    {b₀ : ℝ} (pos : 0 < b₀) (le : b₀ ≤ 1) (start : ∃ j, b₀ * M j ≤ cav (K b₀) j) : ∃ j, 1 * M j ≤ cav (K 1) j := by
  refine IsClosed.mem_of_ge_of_forall_exists_gt (s := {b | ∃ j, b * M j ≤ cav (K b) j}) (.inter ?_ isClosed_Icc) start le ?_
  --> ⊢ IsClosed {b | ∃ j, b * M j ≤ cav (K b) j}
  · convert isClosed_iUnion_of_finite fun j => (isOpen_cav h0 hK (continuous_mul_const (M j)) j).isClosed_compl
    --> ⊢ {b | ∃ j, b * M j ≤ cav (K b) j} = ⋃ i, {s | cav (K s) i < s * M i}ᶜ
    ext; /-> ⊢ x✝ ∈ {b | ∃ j, b * M j ≤ cav (K b) j} ↔ x✝ ∈ ⋃ i, {s | cav (K s) i < s * M i}ᶜ -/ simp
  --> ⊢ ∀ x ∈ {b | ∃ j, b * M j ≤ cav (K b) j} ∩ Set.Ico b₀ 1, ({b | ∃ j, b * M j ≤ cav (K b) j} ∩ Set.Ioc x 1).Nonempty
  rintro b ⟨⟨j, hj⟩, b0, b1⟩
  --> b : ℝ;  j : Fin 3 × Bool;  hj : b * M j ≤ cav (K b) j;  b0 : b₀ ≤ b;  b1 : b < 1
  --> ⊢ ({b | ∃ j, b * M j ≤ cav (K b) j} ∩ Set.Ioc b 1).Nonempty
  replace b0 := pos.trans_le b0
  --> b0 : 0 < b
  have ev {f g : ℝ → ℝ} (x) (h : f x < g x) (hf : Continuous f := by fun_prop) (hg : Continuous g := by fun_prop) :
    ∀ᶠ y in 𝓝 x, f y < g y := hf.continuousAt.eventually_lt hg.continuousAt h
  by_cases! h : ∃ i, b * M i < cav (K b) i
  --> h : ∃ i, b * M i < cav (K b) i
  · obtain ⟨i, h⟩ := h
    --> i : Fin 3 × Bool;  h : b * M i < cav (K b) i
    obtain ⟨a, ba, a1, h⟩ := ((eventually_le_nhds b1).and (ev (f := (· * M i)) (g := fun _ => cav (K b) i) b h)).exists_gt
    --> a : ℝ;  ba : b < a;  a1 : a ≤ 1;  h : a * M i < cav (K b) i
    have := sub_nonneg.2 ba.le
    --> this : 0 ≤ a - b
    exact ⟨a, ⟨i, h.le.trans (cav_mono (h0 b) (fun i => le_of_add_le_of_nonneg_left
      (by simpa using slope b b0 _ this i) (mul_nonneg this (k0 b b0 i))) i)⟩, ba, a1⟩
  --> h : ∀ (i : Fin 3 × Bool), cav (K b) i ≤ b * M i
  have : Continuous Real.tanh := by rw [funext Real.tanh_eq_sinh_div_cosh]; /-> ⊢ Continuous fun x => Real.sinh x / Real.cosh x -/ fun_prop (disch := intro; /-> ⊢ Real.cosh x✝ ≠ 0 -/ positivity)
  obtain ⟨a, ba, a1, ha⟩ : ∃ a > b, a < 1 ∧ ∀ i, Real.tanh (K b i) * rate θ (a * M (i, true)) < b * (1 - (a * M j) ^ 2) * k b i :=
    ((eventually_lt_nhds b1).and (eventually_all.2 fun i => ev b (hk b b0 b1 i j) (by unfold rate; fun_prop))).exists_gt
  replace h (i) := (h i).trans_lt (mul_lt_mul_of_pos_right ba (M0 i))
  --> h : ∀ (i : Fin 3 × Bool), cav (K b) i < a * M i
  have a0 := b0.trans ba
  --> a0 : 0 < a
  have M1 (j) := mul_lt_one_of_nonneg_of_lt_one_left a0.le a1 (ok.M1 j)
  --> M1 : ∀ (j : Fin 3 × Bool), a * M j < 1
  have q0 := sub_pos.2 (pow_lt_one₀ (mul_pos a0 (M0 j)).le (M1 j) two_ne_zero)
  --> q0 : 0 < 1 - (a * M j) ^ 2
  obtain ⟨u, u0, u1, hu, ha⟩ : ∃ u > 0, b + u * (b * (1 - (a * M j) ^ 2)) < 1 ∧ (∀ i, cav (K b · + |u|) i < a * M i) ∧
      ∀ i, Real.tanh (K b i + |u|) < 0.305 ∧ Real.tanh (K b i + |u|) * rate θ (a * M (i, true)) < b * (1 - (a * M j) ^ 2) * k b i :=
    Eventually.exists_gt <| .and (ev 0 (by simpa)) <| .and (eventually_all.2 fun i => (isOpen_cav (fun u i => add_nonneg (h0 b i)
      (abs_nonneg u)) (by fun_prop) continuous_const i).mem_nhds (by simpa using h i)) <|
      eventually_all.2 fun i => (ev 0 (by simpa using t1 b b0 b1 i)).and (ev 0 (by simpa using ha i))
  refine ⟨_, ⟨j, le_trans ?_ ((euler (h0 b) ⟨ok.θ1, ok.θ2, (M1 · |>.le), fun i => by linear_combination a * ok.le i⟩ u0
    (by simp [abs_of_pos u0]) (ha · |>.1) (M1 j).le (hu j) hu).trans
    (cav_mono (fun i => ?_) (fun i => le_trans ?_ (slope b b0 _ (by positivity) i)) j))⟩, lt_add_of_pos_right _ (by positivity), u1.le⟩
  --> ⊢ (b + u * (b * (1 - (a * M j) ^ 2))) * M j ≤ (Plus (cut (hole 0 (j.1, true) j.2) (tk (K b)))) (sp (Pi.single j.1 1)) * (1 + u * (1 - (a * M j) ^ 2))
  · exact le_trans (le_of_eq (by ring)) (mul_le_mul_of_nonneg_right hj (by positivity))
  --> i : Fin 3  ⊢ 0 i ≤ K b i + u * (Real.tanh (K b i + |u|) * rate θ (a * M (i, true)))
  · have θ0 : 0 ≤ θ - 1 / 2 := by linarith only [ok.θ1]
    exact add_nonneg (h0 b i) (mul_nonneg u0.le (mul_nonneg (tanh_nonneg (add_nonneg (h0 b i) (abs_nonneg u))) (by unfold rate; /-> ⊢ 0 ≤ (a * M (i, true)) ^ 2 * (θ - 1 / 2 + 2 / 3 * (a * M (i, true)) ^ 2) -/ positivity)))
  --> i : Fin 3
  --> ⊢ K b i + u * (Real.tanh (K b i + |u|) * rate θ (a * M (i, true))) ≤ K b i + u * (b * (1 - (a * M j) ^ 2)) * k b i
  · linear_combination u * (ha i).2

theorem tanh_add_le (x : ℝ) {y : ℝ} (h : 0 ≤ y) : Real.tanh (x + y) ≤ Real.tanh x + y := by
  have := monotone_of_hasDerivAt_nonneg (fun x => (hasDerivAt_id' x).fun_sub ((x.hasDerivAt_exp.fun_sub (hasDerivAt_neg x).exp).fun_div
    (x.hasDerivAt_exp.fun_add (hasDerivAt_neg x).exp) (by positivity))) (fun x => sub_nonneg.2 (div_le_one_of_le₀
    (by linear_combination sq_nonneg (x.exp - (-x).exp)) (sq_nonneg _))) (le_add_of_nonneg_right h : x ≤ _)
  --> this : (fun i => i - (Real.exp i - Real.exp (-i)) / (Real.exp i + Real.exp (-i))) x ≤ (fun i => i - (Real.exp i - Real.exp (-i)) / (Real.exp i + Real.exp (-i))) (x + y)
  simp only [← Real.tanh_eq] at this
  --> this : x - Real.tanh x ≤ x + y - Real.tanh (x + y)
  linarith

/-- What a certificate plugs into. -/
theorem lower_of_cav_lt {β : ℝ} {A B : Fin 3 → ℝ} (β0 : 0 ≤ β) (β1 : β ≤ 1) (B0 : ∀ i, 0 ≤ B i) (ok : Fits θ M)
    (hK : ∀ i, β * coupling i + (A i + B i) = K₁ i) (t1 : ∀ i, Real.tanh (K₁ i) < 0.305) (hM : 0 ≤ K₁ → ∀ j, cav K₁ j < M j)
    (hA : ∀ i, A i = Real.tanh (β * coupling i) * M (i, true) ^ 2 * (θ - 1 / 2) / 2)
    (hB : ∀ i j, (A i + B i + 2 / 3 * (Real.tanh (β * coupling i) + A i + B i) * M (i, true) ^ 2) * M (i, true) ^ 2 +
      (2 * A i + 4 * B i) * M j ^ 2 < 4 * B i) : Lower β := by
  have K0 : 0 ≤ fun i => β * coupling i := fun i => mul_nonneg β0 (coupling_pos i).le
  have θ0 : 0 ≤ θ - 1 / 2 := by linarith only [ok.θ1]
  have A0 (i) : 0 ≤ A i := by rw [hA]; have := tanh_nonneg (K0 i); /-> this : 0 ≤ Real.tanh ((fun i => β * coupling i) i)  ⊢ 0 ≤ Real.tanh (β * coupling i) * M (i, true) ^ 2 * (θ - 1 / 2) / 2 -/ positivity
  let K (b : ℝ) (i) := β * coupling i + (A i * b ^ 2 + B i * b ^ 4)
  have lo (b) : _ ≤ K b := fun i => le_add_of_nonneg_right (by have := A0 i; have := B0 i; /-> b : ℝ;  i : Fin 3;  this✝ : 0 ≤ A i;  this : 0 ≤ B i  ⊢ 0 ≤ A i * b ^ 2 + B i * b ^ 4 -/ positivity)
  --> lo : ∀ (b : ℝ), (fun i => β * coupling i) ≤ K b
  rw [show K₁ = K 1 by simp [K, hK]] at hM
  --> hM : 0 ≤ K 1 → ∀ (j : Fin 3 × Bool), cav (K 1) j < M j
  specialize hM (K0.trans (lo 1))
  --> hM : ∀ (j : Fin 3 × Bool), cav (K 1) j < M j
  have lt (i) := (cav_mono K0 (lo 1) i).trans_lt (hM i)
  --> lt : ∀ (i : Fin 3 × Bool), cav (fun i => β * coupling i) i < M i
  have M0 (i) := (cav_nonneg K0 i).trans_lt (lt i)
  --> M0 : ∀ (i : Fin 3 × Bool), 0 < M i
  refine lower_of_not_ordered β1 fun ho => ((ordered_iff β0).1 ho).not_ge <| (lim_site_recursion (adm_tk K0) 0).trans <|
    sum_nonpos fun d _ => mul_nonpos_of_nonneg_of_nonpos ?_ (le_of_eq_of_le (by simp [hole]) ((cav_eq K0 0 d true).trans_le (not_lt.1 fun pos => ?_)))
  --> ho : Ordered β;  d : Dir;  x✝ : d ∈ univ
  --> ⊢ 0 ≤ tk (fun i => β * coupling i) (bondAt 0 d) / (1 + tk (fun i => β * coupling i) (bondAt 0 d) * (Lim true (cut {bondAt 0 d} (tk fun i => β * coupling i))) fun σ => sp 0 σ * sp (nbr 0 d) σ)
  · exact div_nonneg (adm_tk K0 _).1 (add_nonneg zero_le_one (mul_nonneg (adm_tk K0 _).1 (lim_gks1 ((adm_tk K0).cut _) (.pair _ _))))
  --> ho : Ordered β;  d : Dir;  x✝ : d ∈ univ;  pos : 0 < cav (fun i => β * coupling i) (d.1, true)
  --> ⊢ False
  refine (le_cav (k := fun b i => 2 * A i * b + 4 * B i * b ^ 3) (fun b => K0.trans (lo b)) (by fun_prop) M0 ok (fun b _ x _ i => ?_)
    (fun b _ i => ?_) (fun b b0 b1 i => (tanh_mono ?_).trans_lt (t1 i)) (fun b b0 b1 i j => ?_)
    (div_pos pos (M0 _)) ((div_le_one (M0 _)).2 (lt _).le)
    ⟨_, (div_mul_cancel₀ _ (M0 _).ne').trans_le (cav_mono K0 (lo _) _)⟩).elim fun j h => by linarith [hM j]
  --> b : ℝ;  x✝¹ : b > 0;  x : ℝ;  x✝ : x ≥ 0;  i : Fin 3
  --> ⊢ K b i + x * (2 * A i * b + 4 * B i * b ^ 3) ≤ K (b + x) i
  all_goals have := A0 i; have := B0 i; simp only [K, Pi.zero_apply]
  --> this✝ : 0 ≤ A i;  this : 0 ≤ B i
  --> ⊢ β * coupling i + (A i * b ^ 2 + B i * b ^ 4) + x * (2 * A i * b + 4 * B i * b ^ 3) ≤ β * coupling i + (A i * (b + x) ^ 2 + B i * (b + x) ^ 4)
  · linear_combination (by positivity : 0 ≤ A i * x ^ 2 + B i * (6 * b ^ 2 * x ^ 2 + 4 * b * x ^ 3 + x ^ 4))
  --> this✝ : 0 ≤ A i;  this : 0 ≤ B i  ⊢ 0 ≤ 2 * A i * b + 4 * B i * b ^ 3
  · positivity
  --> b0 : b > 0;  b1 : b < 1;  this✝ : 0 ≤ A i;  this : 0 ≤ B i
  --> ⊢ β * coupling i + (A i * b ^ 2 + B i * b ^ 4) ≤ K₁ i
  · grw [b1, ← hK]; /-> ⊢ β * coupling i + (A i * 1 ^ 2 + B i * 1 ^ 4) ≤ β * coupling i + (A i + B i) -/ simp
  --> b0 : b > 0;  b1 : b < 1;  j : Fin 3 × Bool;  this✝ : 0 ≤ A i;  this : 0 ≤ B i
  --> ⊢ Real.tanh (β * coupling i + (A i * b ^ 2 + B i * b ^ 4)) * rate θ (b * M (i, true)) < b * (1 - (b * M j) ^ 2) * (2 * A i * b + 4 * B i * b ^ 3)
  · have b2 : b ^ 2 ≤ 1 := pow_le_one₀ b0.le b1.le
    have : A i * b ^ 2 + B i * b ^ 4 ≤ (A i + B i) * b ^ 2 := by linear_combination B i * b ^ 2 * b2
    grw [rate, tanh_add_le _ (by positivity), this]
    --> ⊢ (Real.tanh (β * coupling i) + (A i + B i) * b ^ 2) * ((b * M (i, true)) ^ 2 * (θ - 1 / 2 + 2 / 3 * (b * M (i, true)) ^ 2)) < …
    linear_combination b ^ 4 * (hB i j + (A i + B i) * M (i, true) ^ 2 * ((by linarith only [ok.θ2] : θ ≤ 3 / 2) +
      2 / 3 * M (i, true) ^ 2 * b2) + 4 * B i * M j ^ 2 * b2) - 2 * b ^ 2 * hA i

/-- A linear criterion. -/
theorem cav_lt {M : ℝ} {i b} (h0 : 0 ≤ K) (hg : Local g) (le : Plus (tk K) g ≤ 0) (h : ∀ σ, ((sp (Pi.single i 1) σ - M) *
    bif b then ∏ d, (1 - Real.tanh (K d) * (sp 0 σ * sp (Pi.single d 1) σ)) * (1 - Real.tanh (K d) * (sp 0 σ * sp (-Pi.single d 1) σ))
      else 1 - Real.tanh (K i) * (sp 0 σ * sp (Pi.single i 1) σ)) < g σ) : cav K (i, b) < M := by
  have ht := adm_tk h0
  --> ht : Adm (tk K)
  have := lim_pos (b := true) ht (f := fun σ => g σ - ((sp (Pi.single i 1) σ - M) * bw (-tk K) (hole 0 (i, true) b) σ)) (by fun_prop)
    fun σ => sub_pos.2 <| by
      --> σ : Cfg Site  ⊢ (sp (Pi.single i 1) σ - M) * bw (-tk K) (hole 0 (i, true) b) σ < g σ
      cases b
      --> h : ∀ (σ : Cfg (Fin 3 → ℤ)), ((sp (Pi.single i 1) σ - M) * bif false then … else …) < g σ
      --> ⊢ (sp (Pi.single i 1) σ - M) * bw (-tk K) (hole 0 (i, true) false) σ < g σ
      · rw [show hole 0 (i, true) false = {(0, i)} from eq_singleton_iff_unique_mem.2
          ⟨by simp [hole, nbr, tgt], fun _ h => eq_of_touch (by simpa [hole, nbr, tgt] using h)⟩]
        --> ⊢ (sp (Pi.single i 1) σ - M) * bw (-tk K) {(0, i)} σ < g σ
        simpa [bw, tgt, edge, tk, ← sub_eq_add_neg] using h σ
      --> h : ∀ (σ : Cfg (Fin 3 → ℤ)), ((sp (Pi.single i 1) σ - M) * bif true then … else …) < g σ
      --> ⊢ (sp (Pi.single i 1) σ - M) * bw (-tk K) (hole 0 (i, true) true) σ < g σ
      · simpa [hole, bw_touch_singleton, edge, tk, ← sub_eq_add_neg] using h σ
  --> this : 0 < (Lim true (tk K)) fun σ => g σ - (sp (Pi.single i 1) σ - M) * bw (-tk K) (hole 0 (i, true) b) σ
  simp only [sub_mul, lin_sub, lin_const_mul, lim_uncut ht _ (.sp _)] at this
  --> this : 0 < (Lim true (tk K)) g - (((Lim true (cut (hole 0 (i, true) b) (tk K))) fun σ => sp (Pi.single i 1) σ) * (Lim true (tk K)) (bw (-tk K) (hole 0 (i, true) b)) - M * (Lim true (tk K)) (bw (-tk K) (hole 0 (i, true) b)))
  have pos : 0 ≤ Plus (tk K) (bw (-tk K) (hole 0 (i, true) b)) := lim_nonneg ht (by fun_prop) fun σ =>
    prod_nonneg fun e _ => (edge_pos (by simpa [tk] using Real.abs_tanh_lt_one _) _ _ _).le
  by_contra! h
  --> h : M ≤ cav K (i, b)  ⊢ False
  unfold cav at h
  --> h : M ≤ (Plus (cut (hole 0 ((i, b).1, true) (i, b).2) (tk K))) (sp (Pi.single (i, b).1 1))
  linarith [mul_le_mul_of_nonneg_left h pos]

end

end Lo.Close

end

section -- Sdp.Lower





/-! A lower bound, from certificates for the magnetisation next to a deleted bond or site. -/

namespace Numerics

open Ising Up Lo.Close

theorem ginibre_three {t} (ht : Adm t) (x y z) : Plus t (sp x) * (Plus t fun σ => sp y σ * sp z σ) -
    Plus t (sp y) * (Plus t fun σ => sp x σ * sp z σ) + Plus t (sp z) * (Plus t fun σ => sp x σ * sp y σ) ≤
      Plus t fun σ => sp x σ * sp y σ * sp z σ := by
  have T (x y z) := (tendsto_plus ht (.sp x)).mul (tendsto_plus ht (.mul (.sp y) (.sp z)))
  --> T : ∀ (x y z : Problem.Site), Filter.Tendsto (fun x_1 => ((plusEx t x_1) fun σ => sp x σ) * (plusEx t x_1) fun σ => sp y σ * sp z σ) Filter.atTop (nhds (((Plus t) fun σ => sp x σ) * (Plus t) fun σ => sp y σ * sp z σ))
  refine le_of_tendsto_of_tendsto' (((T ..).sub (T ..)).add (T ..)) (tendsto_plus ht (by fun_prop)) fun Λ => ?_
  --> Λ : Finset Problem.Site
  --> ⊢ (((((plusEx t Λ) fun σ => sp x σ) * (plusEx t Λ) fun σ => sp y σ * sp z σ) - ((plusEx t Λ) fun σ => sp y σ) * (plusEx t Λ) fun σ => sp x σ * sp z σ) + ((plusEx t Λ) fun σ => sp z σ) * (plusEx t Λ) fun σ => sp x σ * sp y σ) ≤ (plusEx t Λ) fun σ => sp x σ * sp y σ * sp z σ
  have := ginibre (Λ := Λ) (ht.ferro (touch Λ)) (fun σ σ' => sp x σ * (sp y σ + sp y σ') * (sp z σ - sp z σ')) fun τ =>
    .mul (.mul (.sp x) ((PosPoly.sp y).double τ).1) ((PosPoly.sp z).double τ).2
  --> this : 0 ≤ (ex Λ (bw t (touch Λ))) fun σ => (ex Λ (bw t (touch Λ))) fun σ' => sp x σ * (sp y σ + sp y σ') * (sp z σ - sp z σ')
  simp only [show ∀ x y z a b : ℝ, x * (y + a) * (z - b) = x * y * z - (x * (a * b) - x * z * a + x * y * b) by intros; /-> x✝ y✝ z✝ a✝ b✝ : ℝ  ⊢ x✝ * (y✝ + a✝) * (z✝ - b✝) = x✝ * y✝ * z✝ - (x✝ * (a✝ * b✝) - x✝ * z✝ * a✝ + x✝ * y✝ * b✝) -/ ring,
    lin_sub, lin_add, ex_const (ht.ferro _).pos, lin_const_mul, lin_mul_const] at this
  --> this : 0 ≤ ((ex Λ (bw t (touch Λ))) fun σ => sp x σ * sp y σ * sp z σ) - (((ex Λ (bw t (touch Λ))) (sp x) * (ex Λ (bw t (touch Λ))) fun σ => sp y σ * sp z σ) - ((ex Λ (bw t (touch Λ))) fun σ => sp x σ * sp z σ) * (ex Λ (bw t (touch Λ))) (sp y) + ((ex Λ (bw t (touch Λ))) fun σ => sp x σ * sp y σ) * (ex Λ (bw t (touch Λ))) (sp z))
  unfold plusEx
  --> ⊢ (((((ex Λ (bw t (touch Λ))) fun σ => sp x σ) * (ex Λ (bw t (touch Λ))) fun σ => sp y σ * sp z σ) - ((ex Λ (bw t (touch Λ))) fun σ => sp y σ) * (ex Λ (bw t (touch Λ))) fun σ => sp x σ * sp z σ) + ((ex Λ (bw t (touch Λ))) fun σ => sp z σ) * (ex Λ (bw t (touch Λ))) fun σ => sp x σ * sp y σ) ≤ (ex Λ (bw t (touch Λ))) fun σ => sp x σ * sp y σ * sp z σ
  linear_combination this

noncomputable def oMom (P r k : ℕ) := Plus (tt (tau 0)) fun σ => ∏ s ∈ .range 7, spn (oMon P r k s) σ

noncomputable def oMix (bc) (P r k : ℕ) := Mix bc (tt (tau 0)) fun σ => ∏ s ∈ .range 7, spn (oMon P r k s) σ

noncomputable def oSum (e : ℕ) := ∑ r ∈ .range oRows, ∑ k ∈ .range 4, oCoef e r k * oMom 0 r k

noncomputable def oBits (σ : Cfg Problem.Site) := Nat.ofBits fun s : Fin 7 => σ (dec (oAt s)) = -1

/-- The law of the star. -/
noncomputable def oMean := Plus (tt (tau 0)) ∘ₗ LinearMap.funLeft ℝ ℝ oBits

theorem oMean_def (f) : oMean f = Plus (tt (tau 0)) fun σ => f (oBits σ) := rfl

theorem local_oBits (f : ℕ → ℝ) : Local fun σ => f (oBits σ) :=
  ⟨.image (fun s : Fin 7 => dec (oAt s)) .univ, fun _ _ h => by simp only [oBits, h _ (Finset.mem_image_of_mem _ (Finset.mem_univ _))]⟩

theorem oSpin_eq (σ) {s} (h : s ∈ Finset.range 7) : oSpin (oBits σ) s = sp (dec (oAt s)) σ := by
  rcases Int.units_eq_one_or (σ (dec (oAt s))) with e | e <;> simp [oSpin, oBits, bit_eq, Finset.mem_range.1 h, sp, e]

theorem oSpin_six (σ) : oSpin (oBits σ) 6 = sp 0 σ := by simp [oSpin_eq, oAt, show dec (axis 0 2048) = _ from dec_axis 0 (by simp)]

theorem oSpin_axis (σ) (d : Fin 3) : oSpin (oBits σ) d = sp (Pi.single d 1) σ ∧ oSpin (oBits σ) (d + 3) = sp (-Pi.single d 1) σ := by
  have := Nat.add_lt_add_right d.2 3
  --> this : ↑d + 3 < 3 + 3
  rw [oSpin_eq _ (by grind), oSpin_eq _ (by grind)]
  --> ⊢ sp (dec (oAt ↑d)) σ = sp (Pi.single d 1) σ ∧ sp (dec (oAt (↑d + 3))) σ = sp (-Pi.single d 1) σ
  simp [oAt, ax_val, dec_axis, Pi.single_neg, this, show ax (d + 3) = ax d from Fin.ext (Nat.add_mod_right ..)]

theorem oTau (h : Facts) : Pos (tau 0) := okTau h (Nat.zero_lt_of_lt (okLower h).2.1)

theorem oMean_const (h : Facts) (c) : oMean (fun _ => c) = c := lim_const (oTau h).adm c

theorem oMean_mono (h : Facts) {f g} (le : ∀ u < 128, f u ≤ g u) : oMean f ≤ oMean g :=
  lim_mono (oTau h).adm (local_oBits f) (local_oBits g) fun _ => le _ (Nat.ofBits_lt_two_pow _)

theorem oGap_eq (a b) (d : Fin 3) : ((dec (oIr (a + 1)) - dec (oIr (b + 1))) d).natAbs = oGap a b d := by
  simp only [Pi.sub_apply, dec, oGap]; /-> ⊢ (↑(co (oIr (a + 1)) ↑d) - 2048 - (↑(co (oIr (b + 1)) ↑d) - 2048)).natAbs = co (oIr (a + 1)) ↑d - co (oIr (b + 1)) ↑d + (co (oIr (b + 1)) ↑d - co (oIr (a + 1)) ↑d) -/ omega

theorem oMean_six : oMean (oSpin · 6) = Plus (tt (tau 0)) (sp 0) := by simp only [oMean_def, oSpin_six]

theorem oSum_le (h : Facts) : Plus (tt (tau 0)) (sp 0) * oSum 1 ≤ oSum 0 := by
  rw [oSum, Finset.mul_sum]
  --> ⊢ ∑ i ∈ Finset.range oRows, (Plus (tt (tau 0))) (sp 0) * ∑ k ∈ Finset.range 4, oCoef 1 i k * oMom 0 i k ≤ oSum 0
  refine Finset.sum_le_sum fun r hr => ?_
  --> r : ℕ;  hr : r ∈ Finset.range oRows
  --> ⊢ (Plus (tt (tau 0))) (sp 0) * ∑ k ∈ Finset.range 4, oCoef 1 r k * oMom 0 r k ≤ ∑ k ∈ Finset.range 4, oCoef 0 r k * oMom 0 r k
  obtain ⟨pos, ne⟩ := (okLower h).2.2.2.1 r (Finset.mem_range.1 hr)
  --> pos : 0 ≤ oLam r;  ne : ∀ s < 3, oPt r s ≠ 0
  have := mul_le_mul_of_nonneg_left (ginibre_three (oTau h).adm (dec (oPt r 0)) (dec (oPt r 1)) (dec (oPt r 2))) pos
  simp [Finset.sum_range_succ, Finset.prod_range_succ, oCoef, oMom, oMon, spn, ne, plus_sp (oTau h) (dec _)] at this ⊢
  --> ⊢ (Plus (tt (tau 0))) (sp 0) * ((oLam r * (Plus (tt (tau 0))) fun σ => sp (dec (oPt r 1)) σ * sp (dec (oPt r 2)) σ) + -(oLam r * (Plus (tt (tau 0))) fun σ => sp (dec (oPt r 0)) σ * sp (dec (oPt r 2)) σ) + oLam r * (Plus (tt (tau 0))) fun σ => sp (dec (oPt r 0)) σ * sp (dec (oPt r 1)) σ) ≤ oLam r * (Plus (tt (tau 0))) fun σ => sp (dec (oPt r 0)) σ * sp (dec (oPt r 1)) σ * sp (dec (oPt r 2)) σ
  linear_combination this

theorem oSquare_le (h : Facts) : ∑ a ∈ .range (oIr 0), ∑ b ∈ .range (oIr 0), oF a * oF b * oMom 3 a b ≤
    (∑ a ∈ .range (oIr 0), oF a) ^ 2 * Plus (tt (tau 0)) (sp 0) ^ 2 + ∑ i : Fin 3, oRho i * resp (tau 0) i := by
  let R : Rule := ⟨gJ, gL, gK, gM, gW, gt0, gr, geta, gerr, gal, gu, gc, glam, gn1, gn2⟩
  have ok : R.OK := okGreen h
  have eq : R.D = gD := by
    funext i x y z
    --> i x y z : ℕ  ⊢ R.D i x y z = gD i x y z
    simp only [Rule.D, Rule.H, Rule.T, Rule.N, Rule.time, en, R, gD, gH, gex, gcs, genm, trim_eq, gen, gtime, gT, gN]
  refine sub_nonneg.1 (((infrared_plus (oTau h) ok.le_α).nonneg (.finset' (.range (oIr 0)) oF fun a => dec (oIr (a + 1)))).trans ?_)
  --> ⊢ ∑ a ∈ Finset.range (oIr 0), oF a * (fun x => ∑ a ∈ Finset.range (oIr 0), oF a * (fun y => (fun z => ∑ i, R.α i * resp (tau 0) i * dgreen R.α i z - (Gp (tau 0) z - (Plus (tt (tau 0))) (sp 0) ^ 2)) (x - y)) (dec (oIr (a + 1)))) (dec (oIr (a + 1))) ≤ … - ∑ a ∈ Finset.range (oIr 0), ∑ b ∈ Finset.range (oIr 0), oF a * oF b * oMom 3 a b
  rw [sq (∑ _ ∈ _, _), Finset.sum_mul_sum]
  --> ⊢ … ≤ (∑ i ∈ Finset.range (oIr 0), ∑ j ∈ Finset.range (oIr 0), oF i * oF j) * (Plus (tt (tau 0))) (sp 0) ^ 2 + ∑ i, oRho ↑i * resp (tau 0) i - …
  simp only [oRho, ← eq, Fin.sum_univ_three, Finset.mul_sum, Finset.sum_mul, ← Finset.sum_add_distrib, ← Finset.sum_sub_distrib]
  refine Finset.sum_le_sum fun a ha => Finset.sum_le_sum fun b hb => ?_
  --> a : ℕ;  ha : a ∈ Finset.range (oIr 0);  b : ℕ;  hb : b ∈ Finset.range (oIr 0)  ⊢ (long)
  rw [Finset.mem_range] at ha hb
  --> ha : a < oIr 0;  hb : b < oIr 0  ⊢ (long)
  have ir := (okLower h).2.2.2.2.2.1.2.2
  --> ir : ∀ a < oIr 0, oIr (a + 1) ≠ 0 ∧ ∀ b < oIr 0, ∀ d < 3, oGap a b d < gW  ⊢ (long)
  have (i : Fin 3) := mul_le_mul_of_nonneg_left (le_of_abs_le ((abs_mul (oF a * oF b) _).trans_le (mul_le_mul_of_nonneg_left
    (ok.dgreen i (x := dec (oIr (a + 1)) - dec (oIr (b + 1))) fun d => (oGap_eq a b d).trans_lt ((ir a ha).2 b hb d d.2)) (abs_nonneg _))))
    (mul_nonneg ((ok.le_α i).trans' (by simp)) (resp_pos (oTau h) i).le)
  --> this : ∀ (i : Fin 3), R.α i * resp (tau 0) i * (oF a * oF b * (dgreen R.α i (dec (oIr (a + 1)) - dec (oIr (b + 1))) - R.D (↑i) ((dec (oIr (a + 1)) - dec (oIr (b + 1))) 0).natAbs ((dec (oIr (a + 1)) - dec (oIr (b + 1))) 1).natAbs ((dec (oIr (a + 1)) - dec (oIr (b + 1))) 2).natAbs)) ≤ R.α i * resp (tau 0) i * (|oF a * oF b| * R.err)
  --> ⊢ (long)
  simp only [show _ = oGap a b 0 from oGap_eq a b 0, show _ = oGap a b 1 from oGap_eq a b 1, show _ = oGap a b 2 from oGap_eq a b 2] at this
  --> this : ∀ (i : Fin 3), R.α i * resp (tau 0) i * (oF a * oF b * (… - R.D (↑i) (oGap a b 0) (oGap a b 1) (oGap a b 2))) ≤ …
  --> ⊢ (long)
  rw [show oMom 3 a b = Gp (tau 0) (dec (oIr (a + 1)) - dec (oIr (b + 1))) by
    rw [Gp_sub (oTau h)]
    --> ⊢ oMom 3 a b = (Plus (tt (tau 0))) fun σ => sp (dec (oIr (a + 1))) σ * sp (dec (oIr (b + 1))) σ
    by_cases e : a = b <;> simp [oMom, oMon, spn, Finset.prod_range_succ, e, (ir a ha).1, (ir b hb).1]]
  simp only [show gerr = R.err from rfl, show ∀ i : Fin 3, gal i = R.α i from fun _ => rfl]
  linear_combination this 0 + this 1 + this 2

theorem oVal_mix (h : Facts) (bc) {P} (hP : P < nJ) : (Mix bc (tt (tau 0)) fun σ => oVal P (oBits σ)) +
    ∑ r ∈ .range (oR P), ∑ k ∈ .range (oC P), oWant P r k * oMix bc P r k ≤ 0 := by
  obtain ⟨hX, -, hL, -, ho, -⟩ := okLower h
  --> hX : nX = 0;  hL : oLen = 7
  --> ho : ∀ P < nJ, (∀ d < 3, shift P d = shift 0 d) ∧ oN P = 128 + oR P * oC P ∧ (∀ i < 128, ∀ s < 7, oSite P i s = bit i s * oAt s) ∧ ∀ r < oR P, ∀ k < oC P, ∀ s < 7, oSite P (128 + (r * oC P + k)) s = oMon P r k s
  obtain ⟨e, hN, e1, e2⟩ := ho P hP
  --> e : ∀ d < 3, shift P d = shift 0 d;  hN : oN P = 128 + oR P * oC P
  --> e1 : ∀ i < 128, ∀ s < 7, oSite P i s = bit i s * oAt s
  --> e2 : ∀ r < oR P, ∀ k < oC P, ∀ s < 7, oSite P (128 + (r * oC P + k)) s = oMon P r k s
  replace e : tau P = tau 0 := by ext a; /-> a : Fin 3  ⊢ tau P a = tau 0 a -/ simp only [tau, th, kk, e _ a.2]
  have e3 (i s σ) : spn (bit i s * oAt s) σ = sp (dec (oAt s)) σ ^ bit i s := by
    rcases bit_cases i s with e | e <;> simp [e, spn, oAt, axis_ne]
  have le := le_bound h bc hP
  --> le : (objective bc P + ∑ t ∈ Finset.range nX, if 0 = P then extra (⇑(Mix bc (tt (tau P)))) t else 0) ≤ bound P
  simp only [← Finset.mem_range] at e1 e2
  --> e1 : ∀ i ∈ Finset.range 128, ∀ s ∈ Finset.range 7, oSite P i s = bit i s * oAt s
  --> e2 : ∀ r ∈ Finset.range (oR P), ∀ k ∈ Finset.range (oC P), ∀ s ∈ Finset.range 7, …
  simp +contextual only [objective, hX, hL, hN, Finset.sum_range_add, sum_range_mul, Finset.sum_range_zero, e, e1, e2, e3, ← oMix.eq_1] at le
  --> le : (∑ x ∈ Finset.range 128, oW P x * (Mix bc (tt (tau 0))) fun σ => ∏ x_1 ∈ Finset.range 7, sp (dec (oAt x_1)) σ ^ bit x x_1) + ∑ x ∈ Finset.range (oR P), ∑ x_1 ∈ Finset.range (oC P), oW P (128 + (x * oC P + x_1)) * oMix bc P x x_1 + 0 ≤ bound P
  have : ∑ r ∈ .range (oR P), ∑ k ∈ .range (oC P), (oWant P r k - oW P (128 + (r * oC P + k))) * oMix bc P r k ≤ oErr P :=
    Finset.sum_le_sum fun r _ => Finset.sum_le_sum fun k _ => le_of_abs_le <| (abs_mul ..).trans_le <|
      mul_le_of_le_one_right (abs_nonneg _) <| abs_mix_le (oTau h).adm (by fun_prop) fun σ => by
        --> r : ℕ;  x✝¹ : r ∈ Finset.range (oR P);  k : ℕ;  x✝ : k ∈ Finset.range (oC P);  σ : Cfg Problem.Site
        --> ⊢ |∏ s ∈ Finset.range 7, spn (oMon P r k s) σ| ≤ 1
        simp only [abs_le_one_iff_mul_self_le_one, ← Finset.prod_mul_distrib, spn_mul_self, Finset.prod_const_one, le_rfl]
  simp only [sub_mul, Finset.sum_sub_distrib] at this
  --> this : ∑ x ∈ Finset.range (oR P), ∑ x_1 ∈ Finset.range (oC P), oWant P x x_1 * oMix bc P x x_1 - ∑ x ∈ Finset.range (oR P), ∑ x_1 ∈ Finset.range (oC P), oW P (128 + (x * oC P + x_1)) * oMix bc P x x_1 ≤ oErr P
  simp +contextual only [oVal, oSpin_eq, lin_sub, mix_const (oTau h).adm, lin_sum, lin_const_mul]
  --> ⊢ (∑ x ∈ Finset.range 128, oW P x * (Mix bc (tt (tau 0))) fun σ => ∏ x_1 ∈ Finset.range 7, sp (dec (oAt x_1)) σ ^ bit x x_1) - (bound P + oErr P) + … ≤ 0
  linear_combination le + this

theorem oVal_le (h : Facts) {P} (hP : P < nJ) : oMean (oVal P) + ∑ r ∈ .range (oR P), ∑ k ∈ .range (oC P), oWant P r k * oMom P r k ≤ 0 := by
  simpa only [oMix, mix_pure, oMom, oMean_def] using oVal_mix h (.pure true) hP

/-- The mixture of plus and minus with magnetisation `oPar 0` satisfies the linearised Ginibre inequalities. -/
theorem oFlip_le (h : Facts) {P k} (hP : P + 1 = nJ) (sign : oPar 0 ≤ Plus (tt (tau 0)) (sp 0))
    (le : oMean (oVal P) + 2 * k * Plus (tt (tau 0)) (sp 0) ≤ oMean fun u => oVal P (127 - u)) :
    oMean (oJob 0 P) + k * (Plus (tt (tau 0)) (sp 0) - oPar 0) ≤ 0 := by
  obtain ⟨-, hJ, -, -, -, ⟨M0, -⟩, -⟩ := okLower h
  --> hJ : 4 < nJ;  M0 : 0 ≤ oPar 0
  obtain ⟨a, a0, a1, ha⟩ : ∃ a, 0 ≤ a ∧ a ≤ 1 ∧ a * Plus (tt (tau 0)) (sp 0) = oPar 0 :=
    ⟨_, div_nonneg M0 (M0.trans sign), div_le_one_of_le₀ sign (M0.trans sign), div_mul_cancel_of_imp fun e => (sign.trans_eq e).antisymm M0⟩
  obtain ⟨bc, hb, hp⟩ : ∃ bc : BC, bc.b = true ∧ bc.p = (1 - a) / 2 := ⟨⟨_, (1 - a) / 2, by linear_combination a1 / 2, by linear_combination a0⟩, rfl, rfl⟩
  have ne : P ≠ 3 ∧ ¬P < 2 := by clear * - hP hJ; omega
  have e1 (σ) : oBits (-σ) = 127 - oBits σ := Nat.eq_of_testBit_eq fun s => by
    --> σ : Cfg Problem.Site;  s : ℕ  ⊢ (oBits (-σ)).testBit s = (127 - oBits σ).testBit s
    rw [show 127 - oBits σ = 2 ^ 7 - (oBits σ + 1) by simp, oBits, oBits, Nat.testBit_two_pow_sub_succ (Nat.ofBits_lt_two_pow _)]
    --> ⊢ (Nat.ofBits fun s => decide ((-σ) (dec (oAt ↑s)) = -1)).testBit s = (decide (s < 7) && !(Nat.ofBits fun s => decide (σ (dec (oAt ↑s)) = -1)).testBit s)
    by_cases s < 7 <;> rcases Int.units_eq_one_or (σ (dec (oAt s))) with e | e <;> simp [Nat.testBit_ofBits, *]
  have e2 : ∑ r ∈ .range (oR P), ∑ k ∈ .range (oC P), oWant P r k * oMix bc P r k = a * oSum 0 - oPar 0 * oSum 1 := by
    rw [oSum, oSum, Finset.mul_sum, Finset.mul_sum, ← Finset.sum_sub_distrib]
    --> ⊢ … = ∑ x ∈ Finset.range oRows, (a * ∑ k ∈ Finset.range 4, oCoef 0 x k * oMom 0 x k - oPar 0 * ∑ k ∈ Finset.range 4, oCoef 1 x k * oMom 0 x k)
    refine Finset.sum_congr (by simp [oR, ne.1, hP]) fun r hr => ?_
    --> r : ℕ;  hr : r ∈ Finset.range oRows
    --> ⊢ … = a * ∑ k ∈ Finset.range 4, oCoef 0 r k * oMom 0 r k - oPar 0 * ∑ k ∈ Finset.range 4, oCoef 1 r k * oMom 0 r k
    simp only [oC, oWant, oUse, ne, hP, if_true, if_false]
    --> ⊢ ∑ x ∈ Finset.range 4, (1 * oCoef 0 r x + (if 1 = 0 then 1 else -oPar 0) * oCoef 1 r x) * oMix bc P r x = …
    simp [Finset.sum_range_succ, Finset.prod_range_succ, oCoef, oMom, oMix, mix_def, hb, hp, oMon, spn, ne.1, lin_neg,
      ((okLower h).2.2.2.1 r (Finset.mem_range.1 hr)).2]
    ring
  have := oVal_mix h bc hP.le
  --> this : ((Mix bc (tt (tau 0))) fun σ => oVal P (oBits σ)) + ∑ r ∈ Finset.range (oR P), ∑ k ∈ Finset.range (oC P), oWant P r k * oMix bc P r k ≤ 0
  simp only [e2, mix_def, e1, hb] at this
  --> this : (((1 - bc.p) * (Lim true (tt (tau 0))) fun σ => oVal P (oBits σ)) + bc.p * (Lim true (tt (tau 0))) fun σ => oVal P (127 - oBits σ)) + (a * oSum 0 - oPar 0 * oSum 1) ≤ 0
  rw [show oJob 0 P = oVal P by ext; /-> ⊢ oJob 0 P x✝ = oVal P x✝ -/ simp [oJob, same, ne.1]]
  --> ⊢ oMean (oVal P) + k * ((Plus (tt (tau 0))) (sp 0) - oPar 0) ≤ 0
  simp only [oMean_def] at le ⊢
  --> le : ((Plus (tt (tau 0))) fun σ => oVal P (oBits σ)) + 2 * k * (Plus (tt (tau 0))) (sp 0) ≤ (Plus (tt (tau 0))) fun σ => oVal P (127 - oBits σ)
  --> ⊢ ((Plus (tt (tau 0))) fun σ => oVal P (oBits σ)) + k * ((Plus (tt (tau 0))) (sp 0) - oPar 0) ≤ 0
  linear_combination this + mul_le_mul_of_nonneg_left le bc.pos + mul_le_mul_of_nonneg_left (oSum_le h) a0 + (k - oSum 1) * ha -
    2 * k * Plus (tt (tau 0)) (sp 0) * hp

theorem oJob_le (h : Facts) {c P} (sign : 0 ≤ (-1) ^ c * (Plus (tt (tau 0)) (sp 0) - oPar 0)) (hP : P < nJ) :
    oMean (oJob c P) + (oUse P 0 * oSum 0 + oUse P 1 * oSum 1) ≤ 0 := by
  refine le_trans ?_ (oVal_le h hP)
  --> ⊢ … ≤ oMean (oVal P) + ∑ r ∈ Finset.range (oR P), ∑ k ∈ Finset.range (oC P), oWant P r k * oMom P r k
  unfold oJob
  --> ⊢ (oMean fun u => oVal P u - ↑(same P 3) * ((∑ a ∈ Finset.range (oIr 0), oF a) ^ 2 * (oPar 0 ^ 2 + (1 + (-1) ^ c) * (oSpin u 6 - oPar 0)) + ∑ i ∈ Finset.range 3, oRho i * (ct 0 i - 2 * (oSpin u 6 * oSpin u i)))) + … ≤ …
  by_cases e : P = 3
  --> e : P = 3
  · have : Plus (tt (tau 0)) (sp 0) ^ 2 ≤ oPar 0 ^ 2 + (1 + (-1) ^ c) * (Plus (tt (tau 0)) (sp 0) - oPar 0) := by
      obtain ⟨M0, M1, -⟩ := (okLower h).2.2.2.2.2.1
      --> M0 : 0 ≤ oPar 0;  M1 : oPar 0 ≤ 1
      have m1 : Plus (tt (tau 0)) (sp 0) ≤ 1 := le_of_abs_le (abs_lim_le (oTau h).adm (.sp 0) (by simp))
      rcases neg_one_pow_eq_or ℝ c with e | e <;> rw [e] at sign ⊢ <;> nlinarith only [M0, M1, m1, sign, lim_gks1 (b := true) (oTau h).adm (.sp 0)]
    have le := (oSquare_le h).trans (add_le_add (mul_le_mul_of_nonneg_left this (sq_nonneg _)) le_rfl)
    --> le : ∑ a ∈ Finset.range (oIr 0), ∑ b ∈ Finset.range (oIr 0), oF a * oF b * oMom 3 a b ≤ (∑ a ∈ Finset.range (oIr 0), oF a) ^ 2 * (oPar 0 ^ 2 + (1 + (-1) ^ c) * ((Plus (tt (tau 0))) (sp 0) - oPar 0)) + ∑ i, oRho ↑i * resp (tau 0) i
    simp [e, oMean_def, oSpin_six, oSpin_axis, lin_sub, lin_add, lin_const_mul, lin_sum, lim_const (oTau h).adm, oUse, (okLower h).2.1.ne,
      same, oR, oC, oWant, Finset.sum_range (n := 3), ct_eq]
    --> ⊢ ((Plus (tt (tau 0))) fun σ => oVal 3 (oBits σ)) - (… * (oPar 0 ^ 2 + (1 + (-1) ^ c) * (((Plus (tt (tau 0))) fun σ => sp 0 σ) - oPar 0)) + ∑ x, oRho ↑x * (tau 0 x + (tau 0 x)⁻¹ - 2 * (Plus (tt (tau 0))) fun σ => sp 0 σ * sp (Pi.single x 1) σ)) + ∑ x ∈ Finset.range (oIr 0), ∑ x_1 ∈ Finset.range (oIr 0), oF x * oF x_1 * oMom 3 x x_1 ≤ (Plus (tt (tau 0))) fun σ => oVal 3 (oBits σ)
    simp only [resp, Gp, ev] at le
    --> le : … ≤ … + ∑ i, oRho ↑i * (tau 0 i + (tau 0 i)⁻¹ - 2 * (Plus (tt (tau 0))) fun σ => sp 0 σ * sp (Pi.single i 1) σ)
    linear_combination le
  --> e : ¬P = 3
  simp only [oR, oC, oWant, same, e, if_false, Nat.cast_zero, zero_mul, sub_zero, show oMom P = oMom 0 by ext; /-> ⊢ oMom P x✝¹ x✝ = oMom 0 x✝¹ x✝ -/ simp [oMom, oMon, e]]
  --> ⊢ (oMean fun u => oVal P u) + … ≤ oMean (oVal P) + ∑ x ∈ Finset.range (if P < 2 ∨ P + 1 = nJ then oRows else 0), ∑ x_1 ∈ Finset.range 4, (oUse P 0 * oCoef 0 x x_1 + oUse P 1 * oCoef 1 x x_1) * oMom 0 x x_1
  split_ifs with h
  --> h : P < 2 ∨ P + 1 = nJ  ⊢ … ≤ oMean (oVal P) + ∑ x ∈ Finset.range oRows, …
  · simp only [oSum, Finset.mul_sum, add_mul, Finset.sum_add_distrib, mul_assoc, le_rfl]
  --> h : ¬(P < 2 ∨ P + 1 = nJ)  ⊢ … ≤ oMean (oVal P) + ∑ x ∈ Finset.range 0, …
  · simp [oUse, not_or.1 h]

theorem oFact_le (h : Facts) : ∃ c < 2, ∀ P < nJ, oMean (oFact c P) ≤ 0 := by
  obtain ⟨c, hc, sign⟩ : ∃ c < 2, 0 ≤ (-1) ^ c * (Plus (tt (tau 0)) (sp 0) - oPar 0) := by simp [Nat.exists_lt_succ_right, -Order.lt_two_iff, le_total]
  obtain ⟨-, hJ, -, -, -, -, pos, case, -⟩ := okLower h
  --> hJ : 4 < nJ;  pos : 0 < oPar 2
  --> case : ∀ c < 2, 0 ≤ oCase c 1 ∧ 0 ≤ oCase c 2 ∧ ((c = 0 ∧ oCase c 0 + oW (nJ - 1) 64 < 0 ∧ ∀ u < 128, oVal (nJ - 1) u + 2 * oCase c 0 * oSpin u 6 + oCase c 1 * (oSpin u 6 - oPar 0) ≤ oVal (nJ - 1) (127 - u)) ∨ ∀ u < 128, (-1) ^ c * (oPar 2 * oCase c 0 + oCase c 1 * (oSpin u 6 - oPar 0)) ≤ oJob c c u + oCase c 2 * oJob c (c + 2) u)
  refine ⟨c, hc, fun P hP => ?_⟩
  --> P : ℕ;  hP : P < nJ
  have h1 := oJob_le h sign hP
  --> h1 : oMean (oJob c P) + (oUse P 0 * oSum 0 + oUse P 1 * oSum 1) ≤ 0
  have h2 := oJob_le h sign (P := c) (by linarith only [hc, hJ])
  --> h2 : oMean (oJob c c) + (oUse c 0 * oSum 0 + oUse c 1 * oSum 1) ≤ 0
  have lt : c + 2 + 1 < nJ := by linarith only [hc, hJ]
  have h4 := mul_le_mul_of_nonneg_left (oJob_le h sign (Nat.lt_of_succ_lt lt)) (case c hc).2.1
  --> h4 : oCase c 2 * (oMean (oJob c (c + 2)) + (oUse (c + 2) 0 * oSum 0 + oUse (c + 2) 1 * oSum 1)) ≤ oCase c 2 * 0
  unfold oFact
  --> ⊢ (oMean fun u => ↑(if P < 2 then 0 else 1) * oJob c P u + (if P < 2 then -(-1) ^ c else oUse P 0 * oCase c 0) * (oSpin u 6 - oPar 0)) ≤ 0
  simp only [lin_add, lin_sub, lin_const_mul, oMean_const h, oMean_six, oUse, hc, if_true, one_ne_zero, if_false, lt.ne, (Nat.le_add_left 2 c).not_gt] at h1 h2 h4 ⊢
  --> h1 : oMean (oJob c P) + ((if P < 2 then 0 else if P + 1 = nJ then 1 else 0) * oSum 0 + (if P < 2 then -(-1) ^ P * oPar 2 else if P + 1 = nJ then -oPar 0 else 0) * oSum 1) ≤ 0
  --> h2 : oMean (oJob c c) + (0 * oSum 0 + -(-1) ^ c * oPar 2 * oSum 1) ≤ 0
  --> h4 : oCase c 2 * (oMean (oJob c (c + 2)) + (0 * oSum 0 + 0 * oSum 1)) ≤ oCase c 2 * 0
  --> ⊢ ↑(if P < 2 then 0 else 1) * oMean (oJob c P) + (if P < 2 then -(-1) ^ c else (if P < 2 then 0 else if P + 1 = nJ then 1 else 0) * oCase c 0) * ((Plus (tt (tau 0))) (sp 0) - oPar 0) ≤ 0
  split_ifs at h1 ⊢ with _ e <;> push_cast
  --> _ : P < 2;  h1 : oMean (oJob c P) + (0 * oSum 0 + -(-1) ^ P * oPar 2 * oSum 1) ≤ 0
  --> ⊢ 0 * oMean (oJob c P) + -(-1) ^ c * ((Plus (tt (tau 0))) (sp 0) - oPar 0) ≤ 0
  · linear_combination sign
  swap
  --> _ : ¬P < 2;  e : ¬P + 1 = nJ;  h1 : oMean (oJob c P) + (0 * oSum 0 + 0 * oSum 1) ≤ 0
  --> ⊢ 1 * oMean (oJob c P) + 0 * oCase c 0 * ((Plus (tt (tau 0))) (sp 0) - oPar 0) ≤ 0
  · linear_combination h1
  --> _ : ¬P < 2;  e : P + 1 = nJ;  h1 : oMean (oJob c P) + (1 * oSum 0 + -oPar 0 * oSum 1) ≤ 0
  --> ⊢ 1 * oMean (oJob c P) + 1 * oCase c 0 * ((Plus (tt (tau 0))) (sp 0) - oPar 0) ≤ 0
  obtain h3 | ⟨rfl, -, h3⟩ := (case c hc).2.2.symm <;> replace h3 : oMean _ ≤ oMean _ := oMean_mono h h3 <;>
    simp only [lin_add, lin_sub, lin_const_mul, oMean_const h, oMean_six] at h3
  --> h3 : (-1) ^ c * (oPar 2 * oCase c 0 + oCase c 1 * ((Plus (tt (tau 0))) (sp 0) - oPar 0)) ≤ oMean (oJob c c) + oCase c 2 * oMean (oJob c (c + 2))
  · have : 0 ≤ (-1) ^ c * (oSum 1 - oCase c 0) := nonneg_of_mul_nonneg_right (by linear_combination h2 + h3 + h4 + mul_nonneg (case c hc).1 sign) pos
    replace := mul_nonneg sign this
    --> this : 0 ≤ (-1) ^ c * ((Plus (tt (tau 0))) (sp 0) - oPar 0) * ((-1) ^ c * (oSum 1 - oCase c 0))
    rw [mul_mul_mul_comm, ← mul_pow, neg_one_mul, neg_neg, one_pow] at this
    --> this : 0 ≤ 1 * (((Plus (tt (tau 0))) (sp 0) - oPar 0) * (oSum 1 - oCase c 0))
    linear_combination h1 + this + oSum_le h
  --> hc : 0 < 2;  sign : 0 ≤ (-1) ^ 0 * ((Plus (tt (tau 0))) (sp 0) - oPar 0);  lt : 0 + 2 + 1 < nJ
  --> h2 : oMean (oJob 0 0) + (0 * oSum 0 + -(-1) ^ 0 * oPar 2 * oSum 1) ≤ 0
  --> h4 : oCase 0 2 * (oMean (oJob 0 (0 + 2)) + (0 * oSum 0 + 0 * oSum 1)) ≤ oCase 0 2 * 0
  --> h1 : oMean (oJob 0 P) + (1 * oSum 0 + -oPar 0 * oSum 1) ≤ 0
  --> h3 : oMean (oVal (nJ - 1)) + 2 * oCase 0 0 * (Plus (tt (tau 0))) (sp 0) + oCase 0 1 * ((Plus (tt (tau 0))) (sp 0) - oPar 0) ≤ oMean fun u => oVal (nJ - 1) (127 - u)
  --> ⊢ 1 * oMean (oJob 0 P) + 1 * oCase 0 0 * ((Plus (tt (tau 0))) (sp 0) - oPar 0) ≤ 0
  rw [pow_zero, one_mul] at sign
  --> sign : 0 ≤ (Plus (tt (tau 0))) (sp 0) - oPar 0
  rw [← e, Nat.add_sub_cancel] at h3
  --> h3 : oMean (oVal P) + … + … ≤ oMean fun u => oVal P (127 - u)
  linear_combination oFlip_le h e (sub_nonneg.1 sign) (le_of_add_le_of_nonneg_left h3 (mul_nonneg (case 0 hc).1 sign))

theorem lower (h : Facts) : Lower beta := by
  obtain ⟨-, -, -, -, -, -, -, -, hM, β1, θ1, θ2, M1, hB⟩ := okLower h
  --> hM : ∀ c < 2, ∀ d < 3, ∀ b < 2, (∀ P < nJ, 0 ≤ oMul c d b P) ∧ ∀ u < 128, (oSpin u d - oCav d b) * oHole d b u < ∑ P ∈ Finset.range nJ, oMul c d b P * oFact c P u
  --> β1 : beta ≤ 1;  θ1 : 1.229 ≤ oPar 1;  θ2 : oPar 1 ≤ 4 / 3;  M1 : ∀ d < 3, ∀ b < 2, oCav d b ≤ 1
  --> hB : ∀ d < 3, 0 ≤ oB d ∧ th 0 d < 0.305 ∧ oCav d 0 ≤ (3 - 2 / oPar 1) * (oPar 1 - 1 / 2) * oCav d 1 ∧ ∀ j < 3, ∀ b < 2, (oA d + oB d + 2 / 3 * (oT d + oA d + oB d) * oCav d 1 ^ 2) * oCav d 1 ^ 2 + (2 * oA d + 4 * oB d) * oCav j b ^ 2 < 4 * oB d
  replace hB (d : Fin 3) := hB d d.2
  --> hB : ∀ (d : Fin 3), 0 ≤ oB ↑d ∧ th 0 ↑d < 0.305 ∧ oCav (↑d) 0 ≤ (3 - 2 / oPar 1) * (oPar 1 - 1 / 2) * oCav (↑d) 1 ∧ ∀ j < 3, ∀ b < 2, (oA ↑d + oB ↑d + 2 / 3 * (oT ↑d + oA ↑d + oB ↑d) * oCav (↑d) 1 ^ 2) * oCav (↑d) 1 ^ 2 + (2 * oA ↑d + 4 * oB ↑d) * oCav j b ^ 2 < 4 * oB ↑d
  simp only [oT, th, tanh_eq, cpl_eq] at hB
  --> hB : ∀ (d : Fin 3), 0 ≤ oB ↑d ∧ Real.tanh (kk 0 ↑d) < 0.305 ∧ … ∧ ∀ j < 3, ∀ b < 2, (oA ↑d + oB ↑d + 2 / 3 * (Real.tanh (beta * Problem.coupling d) + oA ↑d + oB ↑d) * oCav (↑d) 1 ^ 2) * oCav (↑d) 1 ^ 2 + … < 4 * oB ↑d
  refine lower_of_cav_lt (M := fun j => oCav j.1 j.2.toNat) (K₁ := (kk 0 ·)) (A := (oA ·)) (okBeta h).1.le β1 (hB · |>.1)
    ⟨θ1, θ2, fun j => M1 _ j.1.2 _ j.2.toNat_lt, (hB · |>.2.2.1)⟩ (fun d => by rw [oB, add_sub_cancel, kk, cpl_eq]) (hB · |>.2.1)
    (fun K0 ⟨d, b⟩ => ?_) (fun d => by rw [oA, oT, tanh_eq, cpl_eq]; rfl) fun d j => (hB d).2.2.2 _ j.1.2 _ j.2.toNat_lt
  --> K0 : 0 ≤ fun x => kk 0 ↑x;  x✝ : Fin 3 × Bool;  d : Fin 3;  b : Bool
  --> ⊢ cav (fun x => kk 0 ↑x) (d, b) < oCav ↑(d, b).1 (d, b).2.toNat
  obtain ⟨c, hc, le⟩ := oFact_le h
  --> c : ℕ;  hc : c < 2;  le : ∀ P < nJ, oMean (oFact c P) ≤ 0
  obtain ⟨pos, lt⟩ := hM c hc d d.2 _ b.toNat_lt
  --> pos : ∀ P < nJ, 0 ≤ oMul c (↑d) b.toNat P
  --> lt : ∀ u < 128, (oSpin u ↑d - oCav (↑d) b.toNat) * oHole (↑d) b.toNat u < ∑ P ∈ Finset.range nJ, oMul c (↑d) b.toNat P * oFact c P u
  refine cav_lt K0 (local_oBits fun u => ∑ P ∈ .range nJ, oMul c d b.toNat P * oFact c P u) ?_ fun σ => ?_
  --> ⊢ ((Plus (tk fun x => kk 0 ↑x)) fun σ => ∑ P ∈ Finset.range nJ, oMul c (↑d) b.toNat P * oFact c P (oBits σ)) ≤ 0
  · simp only [lin_sum, lin_const_mul, oMean_def, tt_tau] at le ⊢
    --> le : ∀ P < nJ, ((Plus fun e => Real.tanh (kk 0 ↑e.2)) fun σ => oFact c P (oBits σ)) ≤ 0
    --> ⊢ (∑ x ∈ Finset.range nJ, oMul c (↑d) b.toNat x * (Plus (tk fun x => kk 0 ↑x)) fun σ => oFact c x (oBits σ)) ≤ 0
    exact Finset.sum_nonpos fun P hP => mul_nonpos_of_nonneg_of_nonpos (pos P (Finset.mem_range.1 hP)) (le P (Finset.mem_range.1 hP))
  --> σ : Cfg (Fin 3 → ℤ)
  --> ⊢ ((sp (Pi.single d 1) σ - oCav ↑(d, b).1 (d, b).2.toNat) * bif b then ∏ d, (1 - Real.tanh (kk 0 ↑d) * (sp 0 σ * sp (Pi.single d 1) σ)) * (1 - Real.tanh (kk 0 ↑d) * (sp 0 σ * sp (-Pi.single d 1) σ)) else 1 - Real.tanh (kk 0 ↑d) * (sp 0 σ * sp (Pi.single d 1) σ)) < ∑ P ∈ Finset.range nJ, oMul c (↑d) b.toNat P * oFact c P (oBits σ)
  specialize lt (oBits σ) (Nat.ofBits_lt_two_pow _)
  --> lt : (oSpin (oBits σ) ↑d - oCav (↑d) b.toNat) * oHole (↑d) b.toNat (oBits σ) < ∑ P ∈ Finset.range nJ, oMul c (↑d) b.toNat P * oFact c P (oBits σ)
  simp only [oHole, oEdge, th, tanh_eq, Finset.prod_range, oSpin_six, oSpin_axis] at lt
  --> lt : ((sp (Pi.single d 1) σ - oCav (↑d) b.toNat) * if b.toNat = 0 then 1 - Real.tanh (kk 0 ↑d) * (sp 0 σ * sp (Pi.single d 1) σ) else ∏ x, (1 - Real.tanh (kk 0 ↑x) * (sp 0 σ * sp (Pi.single x 1) σ)) * (1 - Real.tanh (kk 0 ↑x) * (sp 0 σ * sp (-Pi.single x 1) σ))) < …
  cases b <;> exact lt

end Numerics

end

theorem main : Facts → Lower (0.298753186) :=
  Numerics.lower
```

## Numerical facts for the upper bound

The proof assumes some finite numerical facts, as the proposition `Facts`, with their definitions in the namespace `Numerics`. They were checked in ball arithmetic by a generated program, which isn't shown.

## Proof for the upper bound

What is the same as in the lower bound's proof, or nearly so, is left out.

```lean
-- Left out here: 462 repetitive declarations (Cfg, sp, chi, …, le_bound).
section
namespace Numerics
open Finset Up Polynomial

def Poly (n : ℕ) (f : ℝ → ℝ) : Prop := ∃ p : ℝ[X], p.natDegree ≤ n ∧ ∀ x, f x = p.eval x

namespace Poly

variable {m n : ℕ} {f g : ℝ → ℝ}

theorem const (c : ℝ) : Poly 0 fun _ => c := ⟨C c, by simp⟩
theorem var : Poly 1 fun x => x := ⟨X, by simp⟩
theorem mono (h : Poly m f) (le : m ≤ n := by omega) : Poly n f := h.imp fun _ h => ⟨h.1.trans le, h.2⟩

theorem mul : Poly m f → Poly n g → Poly (m + n) fun x => f x * g x
  | ⟨p, a, e⟩, ⟨q, b, e'⟩ => ⟨_, natDegree_mul_le_of_le a b, by simp [e, e']⟩

theorem add : Poly m f → Poly n g → Poly (max m n) fun x => f x + g x
  | ⟨p, a, e⟩, ⟨q, b, e'⟩ => ⟨_, natDegree_add_le_of_le a b, by simp [e, e']⟩

theorem sub : Poly m f → Poly n g → Poly (max m n) fun x => f x - g x
  | ⟨p, a, e⟩, ⟨q, b, e'⟩ => ⟨_, natDegree_sub_le_of_le a b, by simp [e, e']⟩

theorem pow : Poly m f → Poly (n * m) fun x => f x ^ n
  | ⟨p, a, e⟩ => ⟨_, natDegree_pow_le_of_le n a, by simp [e]⟩

theorem sum {s : Finset ℕ} {f : ℕ → ℝ → ℝ} (h : ∀ a ∈ s, Poly n (f a)) : Poly n fun x => ∑ a ∈ s, f a x :=
  Finset.sum_fn s f ▸ sum_induction f (Poly n) (fun _ _ a b => (a.add b).mono) (const 0).mono h

end Poly

macro "poly_step" : tactic => `(tactic| with_reducible first
  | assumption | apply Poly.const | apply Poly.var | apply Poly.add | apply Poly.sub | apply Poly.mul | apply Poly.pow)

macro "poly_deg" : tactic => `(tactic| exact Poly.mono (by repeat poly_step) (by first | omega | simp <;> omega))

theorem poly_dens {s} (h : s ⊆ range nA) : Poly (2 * nA) fun t => ∏ a ∈ s, den t (dE a) := by
  refine .mono (m := 2 * #s) ?_ (by simpa using card_le_card h)
  --> ⊢ Poly (2 * #s) fun t => ∏ a ∈ s, den t (dE a)
  clear h
  induction s using Finset.cons_induction with
  --> ⊢ Poly (2 * #∅) fun t => ∏ a ∈ ∅, den t (dE a)
  | empty => exact .const 1
  --> a : ℕ;  h✝ : a ∉ s;  ih : Poly (2 * #s) fun t => ∏ a ∈ s, den t (dE a)
  --> ⊢ Poly (2 * #(cons a s h✝)) fun t => ∏ a ∈ cons a s h✝, den t (dE a)
  | cons a s _ ih => simp only [prod_cons, card_cons, den.eq_1 _ (dE a)]; /-> ⊢ Poly (2 * (#s + 1)) fun t => (t ^ 2 + (1 - t) * dE a) * ∏ a ∈ s, den t (dE a) -/ poly_deg

theorem den_dE_pos (h : Facts) (t) (a) (ha : a ∈ range nA) : 0 < den t (dE a) := by
  obtain ⟨a0, a4, -⟩ := (okCone h).2.1 a (mem_range.1 ha)
  --> a0 : 0 < dE a;  a4 : dE a < 4
  unfold den; /-> ⊢ 0 < t ^ 2 + (1 - t) * dE a -/ nlinarith [sq_nonneg (2 * t - dE a)]

theorem dens_pos (h : Facts) (t) : 0 < dens t := prod_pos (den_dE_pos h t)

theorem poly_rest (h : Facts) {a} (ha : a ∈ range nA) : Poly (2 * nA) (rest a) := by
  convert poly_dens (erase_subset a _) with t
  --> t : ℝ  ⊢ rest a t = ∏ a ∈ (range nA).erase a, den t (dE a)
  exact div_eq_of_eq_mul (den_dE_pos h t a ha).ne' (prod_erase_mul _ _ ha).symm

theorem bern_eq (v m n k) : bern v m n k = (∏ l ∈ range n, (C (lag v m l 0) + X * C (lag v m l 1))).coeff k := by
  induction n generalizing k with
  --> ⊢ bern v m 0 k = (∏ l ∈ range 0, (C (lag v m l 0) + X * C (lag v m l 1))).coeff k
  | zero => simp [bern, same, coeff_one]
  --> ih : ∀ (k : ℕ), bern v m n k = (∏ l ∈ range n, (C (lag v m l 0) + X * C (lag v m l 1))).coeff k
  --> ⊢ bern v m (n + 1) k = (∏ l ∈ range (n + 1), (C (lag v m l 0) + X * C (lag v m l 1))).coeff k
  | succ n ih => rw [bern, prod_range_succ, mul_add, ← mul_assoc]; /-> ⊢ trim (if n + 1 = 0 then ↑(same k 0) else bern v m (n + 1 - 1) k * lag v m (n + 1 - 1) 0 + if k = 0 then 0 else bern v m (n + 1 - 1) (k - 1) * lag v m (n + 1 - 1) 1) = ((∏ x ∈ range n, (C (lag v m x 0) + X * C (lag v m x 1))) * C (lag v m n 0) + (∏ x ∈ range n, (C (lag v m x 0) + X * C (lag v m x 1))) * X * C (lag v m n 1)).coeff k -/ cases k <;> simp [ih]

theorem eq_interp {s : Finset ℕ} {v : ℕ → ℝ} {f : ℝ[X]} (hv : Set.InjOn v s) (h : f.degree < #s) : f = Lagrange.interpolate s v (f.eval <| v ·) :=
  by_contra fun ne => sub_ne_zero.2 ne <| eq_zero_of_natDegree_lt_card_of_eval_eq_zero' _ (s.image v)
    (forall_mem_image.2 fun i hi => by rw [eval_sub, Lagrange.eval_interpolate_at_node _ hv hi, sub_self]) <|
    card_image_of_injOn hv ▸ (natDegree_lt_iff_degree_lt (sub_ne_zero.2 ne)).2 ((degree_sub_le ..).trans_lt (max_lt h (Lagrange.degree_interpolate_lt _ hv)))

theorem Poly.nonneg (h : Facts) {v f} (hv : v < 2) (hf : Poly (deg v) f)
    (pos : ∀ I < nI v, ∀ k < deg v + 2, 0 ≤ ∑ m ∈ range (deg v + 1), bern v m (deg v + 1) k * f (pt v I m))
    {x} (hx : x ∈ Set.Ico 0 1) : 0 ≤ f x := by
  replace hx : x ∈ Set.Ico (knot v 0) (knot v (nI v)) := by simpa only [(okCone h).2.2.2.1 v hv]
  obtain ⟨I, hI, h0, h1⟩ := Set.mem_iUnion₂.1 (Ico_subset_biUnion_Ico _ _ hx)
  --> I : ℕ;  hI : I ∈ range (nI v);  h0 : knot v I ≤ x;  h1 : x < knot v (I + 1)
  obtain ⟨p, hp, e⟩ := hf
  --> p : ℝ[X];  hp : p.natDegree ≤ deg v;  e : ∀ (x : ℝ), f x = eval x p
  replace pos := pos I (mem_range.1 hI)
  --> pos : ∀ k < deg v + 2, 0 ≤ ∑ m ∈ range (deg v + 1), bern v m (deg v + 1) k * f (pt v I m)
  simp only [pt, bern_eq, e] at pos ⊢
  --> pos : ∀ k < deg v + 2, 0 ≤ ∑ x ∈ range (deg v + 1), (∏ l ∈ range (deg v + 1), (C (lag v x l 0) + X * C (lag v x l 1))).coeff k * eval (knot v I + (knot v (I + 1) - knot v I) * node v x) p
  --> ⊢ 0 ≤ eval x p
  generalize knot v I = a, knot v (I + 1) = b at h0 h1 pos
  --> a b : ℝ;  h0 : a ≤ x;  h1 : x < b
  --> pos : ∀ k < deg v + 2, 0 ≤ ∑ x ∈ range (deg v + 1), … * eval (a + (b - a) * node v x) p
  obtain ⟨s, s0, rfl⟩ : ∃ s, 0 ≤ s ∧ x = a + (b - a) * (s / (1 + s)) := by
    rw [← sub_nonneg] at h0; rw [← sub_pos] at h1
    --> h0 : 0 ≤ x - a;  h1 : 0 < b - x
    exact ⟨(x - a) / (b - x), by positivity, by field⟩
  --> ⊢ 0 ≤ eval (a + (b - a) * (s / (1 + s))) p
  have inj : StrictMonoOn (node v) (range (deg v + 1)) := fun l _ m hm => (okCone h).2.2.1 v hv m (mem_range.1 hm) l
  have := congrArg (eval (s / (1 + s))) (eq_interp (f := p.comp (C a + C (b - a) * X)) inj.injOn
    (degree_le_natDegree.trans_lt (Nat.cast_lt.2 (natDegree_comp_le.trans_lt
      ((mul_le_mul' hp (d := 1) (by compute_degree)).trans_lt (by simp))))))
  --> this : eval (s / (1 + s)) (p.comp (C a + C (b - a) * X)) = eval (s / (1 + s)) ((Lagrange.interpolate (range (deg v + 1)) (node v)) fun x => eval (node v x) (p.comp (C a + C (b - a) * X)))
  simp [eval_finsetSum] at this
  --> this : eval (a + (b - a) * (s / (1 + s))) p = ∑ x ∈ range (deg v + 1), eval (a + (b - a) * node v x) p * eval (s / (1 + s)) (Lagrange.basis (range (deg v + 1)) (node v) x)
  rw [this]
  --> ⊢ 0 ≤ ∑ x ∈ range (deg v + 1), eval (a + (b - a) * node v x) p * eval (s / (1 + s)) (Lagrange.basis (range (deg v + 1)) (node v) x)
  refine nonneg_of_mul_nonneg_left (b := ∏ _ ∈ range (deg v + 1), (1 + s)) ?_ (by positivity)
  --> ⊢ 0 ≤ (∑ x ∈ range (deg v + 1), …) * ∏ x ∈ range (deg v + 1), (1 + s)
  trans eval s (∑ m ∈ range (deg v + 1), (∏ l ∈ range (deg v + 1), (C (lag v m l 0) + X * C (lag v m l 1))) *
    C (p.eval (a + (b - a) * node v m)))
  --> ⊢ 0 ≤ eval s (∑ m ∈ range (deg v + 1), (∏ l ∈ range (deg v + 1), (C (lag v m l 0) + X * C (lag v m l 1))) * C (eval (a + (b - a) * node v m) p))
  · rw [eval_eq_sum_range]
    --> ⊢ 0 ≤ ∑ i ∈ range (….natDegree + 1), (∑ m ∈ range (deg v + 1), (∏ l ∈ range (deg v + 1), (C (lag v m l 0) + X * C (lag v m l 1))) * C (eval (a + (b - a) * node v m) p)).coeff i * s ^ i
    refine sum_nonneg fun k hk => mul_nonneg (by simpa using pos k ((mem_range.1 hk).trans_le (Nat.succ_le_succ
      (natDegree_sum_le_of_forall_le _ _ fun m _ => by
        --> k : ℕ
        --> hk : k ∈ range ((∑ m ∈ range (deg v + 1), (∏ l ∈ range (deg v + 1), (C (lag v m l 0) + X * C (lag v m l 1))) * C (eval (a + (b - a) * node v m) p)).natDegree + 1)
        --> m : ℕ;  x✝ : m ∈ range (deg v + 1)  ⊢ (… * C (eval (a + (b - a) * node v m) p)).natDegree ≤ deg v + 1
        grw [natDegree_mul_C_le, natDegree_prod_le, sum_le_card_nsmul _ _ 1 fun _ _ => by compute_degree]; simp)))) (by positivity)
  --> ⊢ eval s (∑ m ∈ range (deg v + 1), (∏ l ∈ range (deg v + 1), (C (lag v m l 0) + X * C (lag v m l 1))) * C (eval (a + (b - a) * node v m) p)) ≤ …
  rw [eval_finsetSum, sum_mul]
  --> ⊢ ∑ i ∈ range (deg v + 1), eval s ((∏ l ∈ range (deg v + 1), (C (lag v i l 0) + X * C (lag v i l 1))) * C (eval (a + (b - a) * node v i) p)) ≤ ∑ i ∈ range (deg v + 1), eval (a + (b - a) * node v i) p * eval (s / (1 + s)) (Lagrange.basis (range (deg v + 1)) (node v) i) * ∏ x ∈ range (deg v + 1), (1 + s)
  refine sum_le_sum fun m hm => le_of_eq ?_
  --> m : ℕ;  hm : m ∈ range (deg v + 1)
  --> ⊢ eval s ((∏ l ∈ range (deg v + 1), (C (lag v m l 0) + X * C (lag v m l 1))) * C (eval (a + (b - a) * node v m) p)) = eval (a + (b - a) * node v m) p * eval (s / (1 + s)) (Lagrange.basis (range (deg v + 1)) (node v) m) * ∏ x ∈ range (deg v + 1), (1 + s)
  rw [eval_mul, eval_C, mul_rotate, Lagrange.basis, ← filter_ne', eval_prod, eval_prod, prod_filter, ← prod_mul_distrib]
  --> ⊢ (∏ j ∈ range (deg v + 1), eval s (C (lag v m j 0) + X * C (lag v m j 1))) * eval (a + (b - a) * node v m) p = (∏ x ∈ range (deg v + 1), (if x ≠ m then eval (s / (1 + s)) (Lagrange.basisDivisor (node v m) (node v x)) else 1) * (1 + s)) * eval (a + (b - a) * node v m) p
  congr! 2 with l
  --> l : ℕ;  a✝ : l ∈ range (deg v + 1)
  --> ⊢ eval s (C (lag v m l 0) + X * C (lag v m l 1)) = (if l ≠ m then eval (s / (1 + s)) (Lagrange.basisDivisor (node v m) (node v l)) else 1) * (1 + s)
  by_cases h : l = m <;> simp [lag, h, Lagrange.basisDivisor]
  --> h : ¬l = m
  --> ⊢ -node v l / (node v m - node v l) + (1 - node v l) / (node v m - node v l) * s = (node v m - node v l)⁻¹ * (s / (1 + s) - node v l) * (1 + s)
  field

theorem lines_nonneg (h : Facts) {d b c t} (hd : d < 3) (hb : b < nD) (hc : c < nD) (ht : t ∈ Set.Ico 0 1) :
    0 ≤ ∑ a ∈ range nD, flow d a b c * symbol a t + yW d 0 b c * symbol nD t := by
  obtain ⟨⟨-, -, hF, -⟩, -, -, -, -, pos, -⟩ := okCone h
  --> hF : ∀ a < nF, dM a < nW ∧ |dS a| ≤ 1 / 2
  --> pos : ∀ I < nI 0, ∀ k < deg 0 + 2, ∀ d < 3, ∀ b < nD, ∀ c < nD, 0 ≤ ∑ a ∈ range nD, flow d a b c * ctl I k a + yW d 0 b c * ctl I k nD
  have hs (a) : Poly (deg 0) (symbol a) := by
    have : Poly _ dens := poly_dens subset_rfl
    --> this : Poly (2 * nA) dens
    unfold symbol atom
    --> ⊢ Poly (deg 0) fun t => if a < nD then (1 - t) * if a < nF then 2 * (1 - dS a * t * (1 - t) ^ dM a) * dens t else (2 - t) * dE (a - nF) * rest (a - nF) t else (2 - t) * dens t
    rw [deg, if_pos rfl]
    --> ⊢ Poly (2 * nA + (nW + 1)) …
    split_ifs with h1 h2
    --> h1 : a < nD;  h2 : a < nF
    --> ⊢ Poly (2 * nA + (nW + 1)) fun t => (1 - t) * (2 * (1 - dS a * t * (1 - t) ^ dM a) * dens t)
    · have := hF a h2; /-> this : dM a < nW ∧ |dS a| ≤ 1 / 2 -/ poly_deg
    --> h1 : a < nD;  h2 : ¬a < nF
    --> ⊢ Poly (2 * nA + (nW + 1)) fun t => (1 - t) * ((2 - t) * dE (a - nF) * rest (a - nF) t)
    · have := poly_rest h (a := a - nF) (by simp [nD] at h1 ⊢; /-> h1 : a < nF + nA  ⊢ a - nF < nA -/ omega)
      --> this : Poly (2 * nA) (rest (a - nF))
      have := hF 0 (okCone h).1.1; /-> this : dM 0 < nW ∧ |dS 0| ≤ 1 / 2 -/ poly_deg
    --> h1 : ¬a < nD  ⊢ Poly (2 * nA + (nW + 1)) fun t => (2 - t) * dens t
    · poly_deg
  have := hs nD
  --> this : Poly (deg 0) (symbol nD)
  have := Poly.sum (s := range nD) fun a _ => (Poly.const (flow d a b c)).mul (hs a)
  --> this : Poly (0 + deg 0) fun x => ∑ a ∈ range nD, flow d a b c * symbol a x
  revert t
  --> ⊢ ∀ {t : ℝ}, t ∈ Set.Ico 0 1 → 0 ≤ ∑ a ∈ range nD, flow d a b c * symbol a t + yW d 0 b c * symbol nD t
  refine @Poly.nonneg h 0 _ two_pos (by poly_deg) fun I hI k hk => (pos I hI k hk d hd b hb c hc).trans_eq ?_
  --> I : ℕ;  hI : I < nI 0;  k : ℕ;  hk : k < deg 0 + 2
  --> ⊢ ∑ a ∈ range nD, flow d a b c * ctl I k a + yW d 0 b c * ctl I k nD = ∑ m ∈ range (deg 0 + 1), bern 0 m (deg 0 + 1) k * (∑ a ∈ range nD, flow d a b c * symbol a (pt 0 I m) + yW d 0 b c * symbol nD (pt 0 I m))
  simp only [ctl, symbolT, trim_eq]
  --> ⊢ ∑ x ∈ range nD, flow d x b c * ∑ x_1 ∈ range (deg 0 + 1), bern 0 x_1 (deg 0 + 1) k * symbol x (pt 0 I x_1) + yW d 0 b c * ∑ x ∈ range (deg 0 + 1), bern 0 x (deg 0 + 1) k * symbol nD (pt 0 I x) = …
  exact ((Comb.finset' _ _ id).add ((Comb.at nD).const_mul _)).comm (.finset' _ _ id) fun a m => symbol a (pt 0 I m)

theorem slack_nonneg (h : Facts) {j u} (hj : j < 2) (hu : u ∈ Set.Ico 0 1) : 0 ≤ slack j u := by
  refine nonneg_of_mul_nonneg_left (Poly.nonneg h (f := fun u => slack j u * dens u ^ 3) one_lt_two ?_ (fun I hI k hk => ?_) hu) (pow_pos (dens_pos h u) 3)
  --> ⊢ Poly (deg 1) fun u => slack j u * dens u ^ 3
  · have : Poly _ dens := poly_dens subset_rfl
    --> this : Poly (2 * nA) dens
    have : Poly (6 * nA) fun u => ∑ a ∈ range nA, dQ a * dE a ^ (j + 1) * rest a u ^ 3 := .sum fun a ha => by have := poly_rest h ha; /-> a : ℕ;  ha : a ∈ range nA;  this : Poly (2 * nA) (rest a)  ⊢ Poly (6 * nA) fun u => dQ a * dE a ^ (j + 1) * rest a u ^ 3 -/ poly_deg
    have : Poly 2 fun u => if j = 0 then 2 * den u 1 else 6 := by unfold den; /-> ⊢ Poly 2 fun u => if j = 0 then 2 * (u ^ 2 + (1 - u) * 1) else 6 -/ split_ifs <;> poly_deg
    have e (u) : slack j u * dens u ^ 3 = (if j = 0 then 2 * den u 1 else 6) * dens u ^ 3 -
        u ^ (3 - 2 * j) * (2 - u) ^ 5 * ∑ a ∈ range nA, dQ a * dE a ^ (j + 1) * rest a u ^ 3 := by
      rw [slack, sub_mul, mul_assoc, sum_mul]
      --> ⊢ … - u ^ (3 - 2 * j) * (2 - u) ^ 5 * ∑ i ∈ range nA, dQ i * dE i ^ (j + 1) / den u (dE i) ^ 3 * dens u ^ 3 = (if j = 0 then 2 * den u 1 else 6) * dens u ^ 3 - …
      congr! 3; rw [rest]; /-> a✝ : x✝ ∈ range nA  ⊢ dQ x✝ * dE x✝ ^ (j + 1) / den u (dE x✝) ^ 3 * dens u ^ 3 = dQ x✝ * dE x✝ ^ (j + 1) * (dens u / den u (dE x✝)) ^ 3 -/ ring
    simp only [e, show deg 1 = 2 * nA + (4 * nA + 8) from rfl]
    --> ⊢ Poly (2 * nA + (4 * nA + 8)) fun u => (if j = 0 then 2 * den u 1 else 6) * dens u ^ 3 - u ^ (3 - 2 * j) * (2 - u) ^ 5 * ∑ a ∈ range nA, dQ a * dE a ^ (j + 1) * rest a u ^ 3
    poly_deg
  --> I : ℕ;  hI : I < nI 1;  k : ℕ;  hk : k < deg 1 + 2
  --> ⊢ 0 ≤ ∑ m ∈ range (deg 1 + 1), bern 1 m (deg 1 + 1) k * (slack j (pt 1 I m) * dens (pt 1 I m) ^ 3)
  · simpa only [slackT, trim_eq] using (okCone h).2.2.2.2.2.2 I hI k hk j hj

end Numerics

end

section -- Sdp.Moment


/-! Positivity of bounded Stieltjes moment sequences on functions that are nonnegative on `[0, 1]`. -/

namespace Up

open Finset Filter Topology

noncomputable section

section Bd

variable {X Y ι : Type} {f g : X → ℝ}

@[fun_prop] def Bd (f : X → ℝ) : Prop := ∃ c, ∀ x, |f x| ≤ c

@[fun_prop] theorem Bd.const (c : ℝ) : Bd fun _ : X => c := ⟨_, fun _ => le_rfl⟩

theorem Bd.comp (h : Bd f) (φ : Y → X) : Bd fun y => f (φ y) := h.imp fun _ h _ => h _

@[fun_prop] theorem Bd.add (hf : Bd f) (hg : Bd g) : Bd fun x => f x + g x :=
  ⟨_, fun x => (abs_add_le _ _).trans (add_le_add (hf.choose_spec x) (hg.choose_spec x))⟩

@[fun_prop] theorem Bd.sub (hf : Bd f) (hg : Bd g) : Bd fun x => f x - g x :=
  ⟨_, fun x => (abs_sub _ _).trans (add_le_add (hf.choose_spec x) (hg.choose_spec x))⟩

@[fun_prop] theorem Bd.mul (hf : Bd f) (hg : Bd g) : Bd fun x => f x * g x :=
  have ⟨_, hf⟩ := hf
  ⟨_, fun x => (abs_mul _ _).trans_le (mul_le_mul (hf x) (hg.choose_spec x) (abs_nonneg _) ((abs_nonneg _).trans (hf x)))⟩

theorem Bd.prod {s : Finset ι} {f : ι → X → ℝ} (h : ∀ i ∈ s, Bd (f i)) : Bd fun x => ∏ i ∈ s, f i x :=
  Finset.prod_fn s f ▸ prod_induction f Bd (fun _ _ => .mul) (.const 1) h

theorem Bd.summable (hg : Bd g) (hf : Summable f) : Summable fun x => f x * g x :=
  have ⟨c, hc⟩ := hg
  (hf.abs.mul_right c).of_norm_bounded fun x => by grw [Real.norm_eq_abs, abs_mul, hc]

theorem Comb.hasSum {S : Set X} {Λ} (h : Comb S Λ) {u : X → ι → ℝ} (e : ∀ x ∈ S, HasSum (u x) (f x)) :
    HasSum (fun n => Λ (u · n)) (Λ f) := by
  obtain ⟨c, p, h⟩ := h
  --> c : ι✝ → ℝ;  p : ι✝ → X;  h : ∀ (a : ι✝), p a ∈ S
  --> ⊢ HasSum (fun n => (fun u => ∑ a, c a * u (p a)) fun x => u x n) ((fun u => ∑ a, c a * u (p a)) f)
  exact hasSum_sum fun a _ => (e _ (h a)).mul_left _

end Bd

open Polynomial in
theorem aeval_nonneg {Y : Type} (A : Module.End ℝ (Y → ℝ)) (K : (Y → ℝ) → Prop) (o : Y)
    (hK : ∀ v, K v → 0 ≤ v o ∧ K (A v) ∧ K (v - A v) ∧ ∀ a : ℝ, K (A (A v - a • v) - a • (A v - a • v)))
    {f : ℝ[X]} (hf : ∀ x ∈ Set.Ioo 0 1, 0 ≤ f.eval x) {v} (hv : K v) : 0 ≤ aeval A f v o := by
  induction hn : f.natDegree using Nat.strong_induction_on generalizing f v with | _ n ih => ?_
  --> n : ℕ
  --> ih : ∀ m < n, ∀ {f : ℝ[X]}, (∀ x ∈ Set.Ioo 0 1, 0 ≤ eval x f) → ∀ {v : Y → ℝ}, K v → f.natDegree = m → 0 ≤ ((aeval A) f) v o
  --> hn : f.natDegree = n
  obtain ⟨a, ha, min⟩ := isCompact_Icc.exists_isMinOn (Set.nonempty_Icc.2 zero_le_one) f.continuousOn
  --> a : ℝ;  ha : a ∈ Set.Icc 0 1;  min : IsMinOn (fun x => eval x f) (Set.Icc 0 1) a
  obtain ⟨k0, k1, k2, k3⟩ := hK v hv
  --> k0 : 0 ≤ v o;  k1 : K (A v);  k2 : K (v - A v)
  --> k3 : ∀ (a : ℝ), K (A (A v - a • v) - a • (A v - a • v))
  have h0 : 0 ≤ f.eval a * v o := mul_nonneg (le_on_closure hf continuousOn_const f.continuousOn (by simpa using ha)) k0
  by_cases h : f - C (f.eval a) = 0
  --> h : f - C (eval a f) = 0
  · rw [sub_eq_zero.1 h]; /-> ⊢ 0 ≤ ((aeval A) (C (eval a f))) v o -/ simpa using h0
  --> h : ¬f - C (eval a f) = 0
  obtain ⟨s, ⟨g, e⟩, deg, pos, hs⟩ : ∃ s, s ∣ f - C (f.eval a) ∧ 0 < s.natDegree ∧
      (∀ x ∈ Set.Ioo 0 1, x ≠ a → 0 < s.eval x) ∧ K (aeval A s v) := by
    obtain rfl | rfl | ha := Set.eq_endpoints_or_mem_Ioo_of_mem_Icc ha
    --> ha : 0 ∈ Set.Icc 0 1;  min : IsMinOn (fun x => eval x f) (Set.Icc 0 1) 0;  h0 : 0 ≤ eval 0 f * v o
    --> h : ¬f - C (eval 0 f) = 0
    --> ⊢ ∃ s, s ∣ f - C (eval 0 f) ∧ 0 < s.natDegree ∧ (∀ x ∈ Set.Ioo 0 1, x ≠ 0 → 0 < eval x s) ∧ K (((aeval A) s) v)
    · exact ⟨_, X_sub_C_dvd_sub_C_eval, by simp +contextual [k1]⟩
    --> ha : 1 ∈ Set.Icc 0 1;  min : IsMinOn (fun x => eval x f) (Set.Icc 0 1) 1;  h0 : 0 ≤ eval 1 f * v o
    --> h : ¬f - C (eval 1 f) = 0
    --> ⊢ ∃ s, s ∣ f - C (eval 1 f) ∧ 0 < s.natDegree ∧ (∀ x ∈ Set.Ioo 0 1, x ≠ 1 → 0 < eval x s) ∧ K (((aeval A) s) v)
    · exact ⟨_, X_sub_C_dvd_sub_C_eval.neg_left, by rw [natDegree_neg, natDegree_X_sub_C]; simp, by simp +contextual [k2]⟩
    --> ha : a ∈ Set.Ioo 0 1
    refine ⟨(X - C a) ^ 2, (le_rootMultiplicity_iff h).1 ((one_lt_rootMultiplicity_iff_isRoot h).2 ?_), by simp,
      by simp +contextual [sq_pos_iff, sub_eq_zero], by simpa [sq, Module.End.mul_apply, smul_sub, sub_sub_sub_comm] using k3 a⟩
    --> ⊢ (f - C (eval a f)).IsRoot a ∧ (derivative (f - C (eval a f))).IsRoot a
    simpa using (min.isLocalMin (Icc_mem_nhds ha.1 ha.2)).deriv_eq_zero
  have := natDegree_mul (left_ne_zero_of_mul (e ▸ h)) (right_ne_zero_of_mul (e ▸ h))
  --> this : (s * g).natDegree = s.natDegree + g.natDegree
  rw [← e, natDegree_sub_C] at this
  --> this : f.natDegree = s.natDegree + g.natDegree
  rw [sub_eq_iff_eq_add.1 e, mul_comm]
  --> ⊢ 0 ≤ ((aeval A) (g * s + C (eval a f))) v o
  refine (add_nonneg (ih g.natDegree (by omega) (fun x hx => ?_) hs rfl) h0).trans_eq (by simp)
  --> x : ℝ;  hx : x ∈ Set.Ioo 0 1  ⊢ 0 ≤ eval x g
  refine le_on_closure (f := fun _ => 0) (fun x hx => nonneg_of_mul_nonneg_right ?_ (pos x hx.1 hx.2))
    continuousOn_const g.continuousOn ((dense_compl_singleton a).open_subset_closure_inter isOpen_Ioo hx)
  --> hx✝ : x✝ ∈ Set.Ioo 0 1;  hx : x ∈ Set.Ioo 0 1 ∩ {a}ᶜ  ⊢ 0 ≤ eval x s * eval x g
  rw [← eval_mul, ← e]
  --> ⊢ 0 ≤ eval x (f - C (eval a f))
  simpa using min (Set.Ioo_subset_Icc_self hx.1)

def Stieltjes (p : ℕ → ℝ) : Prop := Bd p ∧ ∀ n, PSD fun i j : ℕ => p (n + i + j)

variable {p c : ℕ → ℝ}

open Polynomial in
theorem Stieltjes.sum_nonneg (h : Stieltjes p) {N : ℕ} {g : ℝ} (hc : ∀ l ∈ Set.Ioo 0 1, 0 ≤ ∑ n ∈ range N, c n * l ^ n + g) :
    0 ≤ ∑ n ∈ range N, c n * p n + g * p 0 := by
  let A := LinearMap.funLeft ℝ ℝ Nat.succ
  have e (n : ℕ) (p) : (A ^ n) p 0 = p n := by induction n generalizing p <;> simp_all [pow_succ, A]
  refine (aeval_nonneg A Stieltjes 0 (fun p ⟨hb, h⟩ => ?_) (f := ∑ n ∈ range N, C (c n) * X ^ n + C g)
    (by simpa [eval_finsetSum] using hc) h).trans_eq (by simp [e])
  --> h✝ : Stieltjes p✝;  hb : Bd p;  h : ∀ (n : ℕ), PSD fun i j => p (n + i + j)
  --> ⊢ 0 ≤ p 0 ∧ Stieltjes (A p) ∧ Stieltjes (p - A p) ∧ ∀ (a : ℝ), Stieltjes (A (A p - a • p) - a • (A p - a • p))
  have sq (n) (a : ℝ) := (h n).bind (T := .univ) fun i _ => (Comb.at (i + 1)).sub ((Comb.at i).const_mul a)
  --> sq : ∀ (n : ℕ) (a : ℝ), PSDOn Set.univ fun y y' => (fun x => (fun j => p (n + x + j)) (y' + 1) - a * (fun j => p (n + x + j)) y') (y + 1) - a * (fun x => (fun j => p (n + x + j)) (y' + 1) - a * (fun j => p (n + x + j)) y') y
  have bd {p} (h : Bd p) (a : ℝ) : Bd (A p - a • p) := (h.comp _).sub (.mul (.const a) h)
  refine ⟨(h 0).diag (x := 0) trivial, ⟨hb.comp _, fun n => (h (n + 1)).congr ?_⟩, ⟨hb.sub (hb.comp _), fun n =>
    (PSDOn.of_convex (fun m => h (n + m)) (fun _ _ _ _ => hb.comp _) fun m => (sq (n + m) 1).congr ?_).congr ?_⟩,
    fun a => ⟨bd (bd hb a) a, fun n => (sq n a).congr ?_⟩⟩
  --> n : ℕ  ⊢ ∀ x ∈ Set.univ, ∀ y ∈ Set.univ, p (n + 1 + x + y) = A p (n + x + y)
  all_goals intros; dsimp [A]; ring_nf

/-- `p` is summable, and acts like a positive combination of decaying exponentials. -/
def Mixture (p : ℕ → ℝ) : Prop := Summable p ∧ ∀ (c : ℕ → ℝ) (t g : ℝ), Bd c → HasSum (fun n => p n * c n) t →
  (∀ l ∈ Set.Ioo 0 1, ∃ s, HasSum (fun n => l ^ n * c n) s ∧ 0 ≤ s + g) → 0 ≤ t + g * p 0

theorem Stieltjes.mixture (h : Stieltjes p) {ρ : ℝ} (hρ : ρ ∈ Set.Ioo 0 1) : Mixture fun n => ρ ^ n * p n := by
  have geo := summable_geometric_of_lt_one hρ.1.le hρ.2
  --> geo : Summable fun n => ρ ^ n
  refine ⟨h.1.summable geo, fun c t g hc ht pos => ?_⟩
  --> c : ℕ → ℝ;  t g : ℝ;  hc : Bd c;  ht : HasSum (fun n => (fun n => ρ ^ n * p n) n * c n) t
  --> pos : ∀ l ∈ Set.Ioo 0 1, ∃ s, HasSum (fun n => l ^ n * c n) s ∧ 0 ≤ s + g
  --> ⊢ 0 ≤ t + g * (fun n => ρ ^ n * p n) 0
  refine (ge_of_tendsto' (ht.tendsto_sum_nat.add (((tendsto_sum_nat_add fun n => |ρ ^ n * c n|).add_const g).mul_const (p 0)))
    fun N => ?_).trans_eq (by simp)
  --> N : ℕ
  --> ⊢ 0 ≤ ∑ i ∈ range N, (fun n => ρ ^ n * p n) i * c i + (∑' (k : ℕ), |ρ ^ (k + N) * c (k + N)| + g) * p 0
  simp only [mul_right_comm _ (p _)]
  --> ⊢ 0 ≤ ∑ x ∈ range N, ρ ^ x * c x * p x + (∑' (k : ℕ), |ρ ^ (k + N) * c (k + N)| + g) * p 0
  refine h.sum_nonneg fun l ⟨h0, h1⟩ => ?_
  --> l : ℝ;  x✝ : l ∈ Set.Ioo 0 1;  h0 : 0 < l;  h1 : l < 1
  --> ⊢ 0 ≤ ∑ n ∈ range N, ρ ^ n * c n * l ^ n + (∑' (k : ℕ), |ρ ^ (k + N) * c (k + N)| + g)
  obtain ⟨s, hs, pos⟩ := pos (l * ρ) ⟨mul_pos h0 hρ.1, by nlinarith [hρ.2]⟩
  --> s : ℝ;  hs : HasSum (fun n => (l * ρ) ^ n * c n) s;  pos : 0 ≤ s + g
  simp only [mul_pow, mul_rotate (l ^ _)] at hs
  --> hs : HasSum (fun n => ρ ^ n * c n * l ^ n) s
  have := hasSum_le (fun n => by grw [← mul_le_of_le_one_right (abs_nonneg _) (pow_le_one₀ h0.le h1.le), ← le_abs_self])
    ((hasSum_nat_add_iff' N).2 hs) ((summable_nat_add_iff N).2 (hc.summable geo).abs).hasSum
  --> this : s - ∑ i ∈ range N, ρ ^ i * c i * l ^ i ≤ ∑' (b : ℕ), |ρ ^ (b + N) * c (b + N)|
  linarith

-- Left out here: 93 repetitive declarations (tent, av1, av, …, infrared_tangent).
end
end Up
namespace Up
open Finset Filter Topology Function Tent
open Problem (Site)
noncomputable section

theorem PD.tsum_nonneg {g : Site → ℝ} (h : PD g) (hs : Summable g) : 0 ≤ ∑' x, g x := by
  refine nonneg_of_mul_nonneg_right (a := (2 / 3) ^ 3) ?_ (by simp)
  --> ⊢ 0 ≤ (2 / 3) ^ 3 * ∑' (x : Site), g x
  rw [← tsum_mul_left]
  --> ⊢ 0 ≤ ∑' (x : Site), (2 / 3) ^ 3 * g x
  refine ge_of_tendsto' (tendsto_tsum_of_dominated_convergence hs.abs (fun v => (tendsto_av2 v).mul_const (g v)) ?_) fun N => ?_
  --> ⊢ ∀ᶠ (n : ℕ) in atTop, ∀ (k : Site), ‖(↑n ^ 3 * av2 n fun z => delta (z - k)) * g k‖ ≤ |g k|
  · filter_upwards [(tendsto_av2 0).eventually_le_const (u := 1) (by norm_num)] with N hN v
    --> N : ℕ;  hN : (↑N ^ 3 * av2 N fun z => delta (z - 0)) ≤ 1;  v : Site
    --> ⊢ ‖(↑N ^ 3 * av2 N fun z => delta (z - v)) * g v‖ ≤ |g v|
    have pd : PD fun v => av2 N fun z => delta (z - v) :=
      (pd_delta.bind fun v _ => (comb_av (N := N)).map (· - v) (by simp)).congr fun v _ w _ => by
        --> x✝¹ : v ∈ Set.univ;  w : Site;  x✝ : w ∈ Set.univ
        --> ⊢ (av N fun x => (fun x => av N fun x_1 => (fun y => delta (x - y)) (x_1 - w)) (x - v)) = (fun v => av2 N fun z => delta (z - v)) (v - w)
        simp only [av2, sub_sub_sub_comm _ v]
    have : 0 ≤ av2 N fun z => delta (z - v) := by unfold av2 av tent delta; /-> ⊢ 0 ≤ ∑ x ∈ Problem.box N, (∏ j, max (↑N - |↑(x j)|) 0 / ↑N ^ 2) * (fun x => ∑ x_1 ∈ Problem.box N, (∏ j, max (↑N - |↑(x_1 j)|) 0 / ↑N ^ 2) * (fun y => (fun z => if z - v = 0 then 1 else 0) (x - y)) x_1) x -/ positivity
    grw [norm_mul, Real.norm_of_nonneg (by positivity), pd.le_zero v, hN, one_mul, Real.norm_eq_abs]
  --> N : ℕ  ⊢ 0 ≤ ∑' (k : Site), (↑N ^ 3 * av2 N fun z => delta (z - k)) * g k
  simp only [mul_assoc, tsum_mul_left, ← comb_av2.map_mul_const]
  --> ⊢ 0 ≤ ↑N ^ 3 * ∑' (x : Site), av2 N fun x_1 => delta (x_1 - x) * g x
  rw [(comb_av2.hasSum fun z _ => hasSum_single z fun v hv => by simp [delta, sub_eq_zero, hv.symm]).tsum_eq]
  --> ⊢ 0 ≤ ↑N ^ 3 * av2 N fun z => delta (z - z) * g z
  exact mul_nonneg (by positivity) (by simpa [delta, av2] using h.nonneg comb_av)

def del (n : ℤ) : ℝ := if n = 0 then 1 else 0

def Node (f : ℤ → ℝ) : Prop := Bd f ∧ PSD fun m n : ℤ => f (m - n)

theorem node_del : Node del :=
  ⟨⟨1, fun _ => by unfold del; split <;> simp⟩, (pd_delta.comp' fun n _ => n).congr (by simp [delta, del, funext_iff])⟩

theorem node_cs (k) : Node (cs k) :=
  ⟨⟨1, abs_cs_le k⟩, ((pd_Cs fun _ => k).comp' (Pi.single 0)).congr (by simp [Cs, Fin.prod_univ_three, cs])⟩

theorem node_pair {s : ℝ} (hs : |s| ≤ 1 / 2) (m : ℤ) : Node fun n => del n + s * (del (n - m) + del (n + m)) := by
  obtain ⟨b, h⟩ := node_del
  --> b : Bd del;  h : PSD fun m n => del (m - n)
  have (c : ℝ) := h.bind (T := .univ) fun n _ => (Comb.at (n + m)).add ((Comb.at n).const_mul c)
  --> this : ∀ (c : ℝ), PSDOn Set.univ fun y y' => (fun x => (fun n => del (x - n)) (y' + m) + c * (fun n => del (x - n)) y') (y + m) + c * (fun x => (fun n => del (x - n)) (y' + m) + c * (fun n => del (x - n)) y') y
  rw [abs_le] at hs
  --> hs : -(1 / 2) ≤ s ∧ s ≤ 1 / 2
  refine ⟨b.add (.mul (.const s) ((b.comp _).add (b.comp _))), (((this 1).const_mul (r := 1 / 4 + s / 2) (by linarith)).add
    ((this (-1)).const_mul (r := 1 / 4 - s / 2) (by linarith))).congr fun _ _ _ _ => by ring_nf⟩

variable {ρ : ℝ} (hρ : ρ ∈ Set.Ioo 0 1) {f : Fin 3 → ℤ → ℝ} {U : Site → ℝ} {P : Fin 3 → Site → ℝ}

def damp (ρ : ℝ) (x : Site) : ℝ := ∏ i, ρ ^ (x i).natAbs

def Ten (ρ : ℝ) (U : Site → ℝ) (f : Fin 3 → ℤ → ℝ) : ℝ := ∑' x, damp ρ x * U x * ∏ i, f i (x i)

theorem all_update {p : (ℤ → ℝ) → Prop} (hf : ∀ i, p (f i)) {h} (hh : p h) (d i) : p (update f d h i) := by
  rw [update_apply]; /-> ⊢ p (if i = d then h else f i) -/ split <;> simp [*]

def gap (h : ℤ → ℝ) (n : ℕ) : ℝ := 2 * h 0 - h n - h (-n)

/-- `P d` continues `-U` to the plane `x d = 0`. -/
structure Cone (U : Site → ℝ) (P : Fin 3 → Site → ℝ) : Prop where
  pd : PD U
  even : Even3 U
  bd : Bd U
  bdP : ∀ d, Bd (P d)
  eq : ∀ d x, 0 < x d → P d x = -U x
  rp : ∀ d (n : ℕ), PSD fun u v : ℕ × Site => P d (update (u.2 - v.2) d (n + u.1 + v.1))

include hρ

theorem pd_damp : PD (damp ρ) := by
  suffices PSD fun m n : ℤ => ρ ^ (m - n).natAbs from .prod fun i _ => this.comp' fun x : Site => x i
  --> ⊢ PSD fun m n => ρ ^ (m - n).natAbs
  have key (a : ℤ) (N : ℕ) : PSD fun m n : ℤ => if a - N ≤ m ∧ a - N ≤ n ∧ m < a ∧ n < a then
      ρ ^ (m - n).natAbs - ρ ^ (m + n + 2 * (N + 1 - a)).natAbs else 0 := by
    induction N with
    --> ⊢ PSD fun m n => if a - ↑0 ≤ m ∧ a - ↑0 ≤ n ∧ m < a ∧ n < a then ρ ^ (m - n).natAbs - ρ ^ (m + n + 2 * (↑0 + 1 - a)).natAbs else 0
    | zero => exact (PSDOn.const le_rfl).congr fun _ _ _ _ => (if_neg (by omega)).symm
    | succ N ih =>
      --> ih : PSD fun m n => if a - ↑N ≤ m ∧ a - ↑N ≤ n ∧ m < a ∧ n < a then ρ ^ (m - n).natAbs - ρ ^ (m + n + 2 * (↑N + 1 - a)).natAbs else 0
      --> ⊢ PSD fun m n => if a - ↑(N + 1) ≤ m ∧ a - ↑(N + 1) ≤ n ∧ m < a ∧ n < a then ρ ^ (m - n).natAbs - ρ ^ (m + n + 2 * (↑(N + 1) + 1 - a)).natAbs else 0
      refine (ih.add ((PSDOn.sq fun m => if a - N - 1 ≤ m ∧ m < a then ρ ^ (m + N + 1 - a).natAbs else 0).const_mul
        (sub_nonneg.2 (pow_le_one₀ (n := 2) hρ.1.le hρ.2.le)))).congr fun m _ n _ => ?_
      --> m : ℤ;  x✝¹ : m ∈ Set.univ;  n : ℤ;  x✝ : n ∈ Set.univ
      --> ⊢ (if a - ↑N ≤ m ∧ a - ↑N ≤ n ∧ m < a ∧ n < a then ρ ^ (m - n).natAbs - ρ ^ (m + n + 2 * (↑N + 1 - a)).natAbs else 0) + (1 - ρ ^ 2) * ((if a - ↑N - 1 ≤ m ∧ m < a then ρ ^ (m + ↑N + 1 - a).natAbs else 0) * if a - ↑N - 1 ≤ n ∧ n < a then ρ ^ (n + ↑N + 1 - a).natAbs else 0) = …
      simp only [ite_zero_mul_ite_zero, ← pow_add]
      --> ⊢ (… + (1 - ρ ^ 2) * if (a - ↑N - 1 ≤ m ∧ m < a) ∧ a - ↑N - 1 ≤ n ∧ n < a then ρ ^ ((m + ↑N + 1 - a).natAbs + (n + ↑N + 1 - a).natAbs) else 0) = …
      simp only [mul_ite, mul_zero, one_sub_mul _ (ρ ^ _), ← pow_add]
      --> ⊢ (… + if … then … - ρ ^ (2 + ((m + ↑N + 1 - a).natAbs + (n + ↑N + 1 - a).natAbs)) else 0) = …
      split_ifs <;> try omega
      --> h✝² : a - ↑N ≤ m ∧ a - ↑N ≤ n ∧ m < a ∧ n < a
      --> h✝¹ : (a - ↑N - 1 ≤ m ∧ m < a) ∧ a - ↑N - 1 ≤ n ∧ n < a
      --> h✝ : a - ↑(N + 1) ≤ m ∧ a - ↑(N + 1) ≤ n ∧ m < a ∧ n < a
      --> ⊢ ρ ^ (m - n).natAbs - ρ ^ (m + n + 2 * (↑N + 1 - a)).natAbs + (ρ ^ ((m + ↑N + 1 - a).natAbs + (n + ↑N + 1 - a).natAbs) - ρ ^ (2 + ((m + ↑N + 1 - a).natAbs + (n + ↑N + 1 - a).natAbs))) = ρ ^ (m - n).natAbs - ρ ^ (m + n + 2 * (↑(N + 1) + 1 - a)).natAbs
      · refine .trans (congrArg _ ?_) (sub_add_sub_cancel _ _ _); /-> ⊢ … - … = ρ ^ (m + n + 2 * (↑N + 1 - a)).natAbs - … -/ congr 2 <;> omega
      --> h✝² : ¬(a - ↑N ≤ m ∧ a - ↑N ≤ n ∧ m < a ∧ n < a)
      --> h✝¹ : (a - ↑N - 1 ≤ m ∧ m < a) ∧ a - ↑N - 1 ≤ n ∧ n < a
      --> h✝ : a - ↑(N + 1) ≤ m ∧ a - ↑(N + 1) ≤ n ∧ m < a ∧ n < a
      --> ⊢ 0 + (ρ ^ ((m + ↑N + 1 - a).natAbs + (n + ↑N + 1 - a).natAbs) - ρ ^ (2 + ((m + ↑N + 1 - a).natAbs + (n + ↑N + 1 - a).natAbs))) = ρ ^ (m - n).natAbs - ρ ^ (m + n + 2 * (↑(N + 1) + 1 - a)).natAbs
      · rw [zero_add]; /-> ⊢ ρ ^ ((m + ↑N + 1 - a).natAbs + (n + ↑N + 1 - a).natAbs) - ρ ^ (2 + ((m + ↑N + 1 - a).natAbs + (n + ↑N + 1 - a).natAbs)) = ρ ^ (m - n).natAbs - ρ ^ (m + n + 2 * (↑(N + 1) + 1 - a)).natAbs -/ congr 2 <;> omega
      --> h✝² : ¬(a - ↑N ≤ m ∧ a - ↑N ≤ n ∧ m < a ∧ n < a)
      --> h✝¹ : ¬((a - ↑N - 1 ≤ m ∧ m < a) ∧ a - ↑N - 1 ≤ n ∧ n < a)
      --> h✝ : ¬(a - ↑(N + 1) ≤ m ∧ a - ↑(N + 1) ≤ n ∧ m < a ∧ n < a)  ⊢ 0 + 0 = 0
      · simp
  refine .of_forall_finset fun s _ => ?_
  --> s : Finset ℤ;  x✝ : ↑s ⊆ Set.univ  ⊢ PSDOn ↑s fun m n => ρ ^ (m - n).natAbs
  obtain ⟨a, ha⟩ := (s.image Int.natAbs).exists_nat_subset_range
  --> a : ℕ;  ha : image Int.natAbs s ⊆ range a
  simp only [image_subset_iff, mem_range] at ha
  --> ha : ∀ x ∈ s, x.natAbs < a
  refine (((key a (2 * a)).mono (by simp)).add (.sq fun m : ℤ => ρ ^ (m + a + 1).natAbs)).congr fun m hm n hn => ?_
  --> m : ℤ;  hm : m ∈ ↑s;  n : ℤ;  hn : n ∈ ↑s
  --> ⊢ (if ↑a - ↑(2 * a) ≤ m ∧ ↑a - ↑(2 * a) ≤ n ∧ m < ↑a ∧ n < ↑a then ρ ^ (m - n).natAbs - ρ ^ (m + n + 2 * (↑(2 * a) + 1 - ↑a)).natAbs else 0) + ρ ^ (m + ↑a + 1).natAbs * ρ ^ (n + ↑a + 1).natAbs = ρ ^ (m - n).natAbs
  have := And.intro (ha m hm) (ha n hn)
  --> this : m.natAbs < a ∧ n.natAbs < a
  rw [if_pos (by omega), ← pow_add, sub_add, sub_eq_self, sub_eq_zero]
  --> ⊢ ρ ^ (m + n + 2 * (↑(2 * a) + 1 - ↑a)).natAbs = ρ ^ ((m + ↑a + 1).natAbs + (n + ↑a + 1).natAbs)
  congr 1; /-> ⊢ (m + n + 2 * (↑(2 * a) + 1 - ↑a)).natAbs = (m + ↑a + 1).natAbs + (n + ↑a + 1).natAbs -/ omega

theorem summable_damp : Summable (damp ρ) := by
  have h0 (n : ℤ) := pow_nonneg hρ.1.le n.natAbs
  --> h0 : ∀ (n : ℤ), 0 ≤ ρ ^ n.natAbs
  have h : Summable fun n : ℤ => ρ ^ n.natAbs := by
    apply Summable.of_nat_of_neg <;> simpa using summable_geometric_of_lt_one hρ.1.le hρ.2
  exact (((h.mul_of_nonneg h h0 h0).mul_of_nonneg h (fun _ => mul_nonneg (h0 _) (h0 _)) h0).comp_injective
    (i := fun x : Site => ((x 0, x 1), x 2)) (by simp +contextual [Injective, funext_iff, Fin.forall_fin_succ])).congr
    (by simp [damp, Fin.prod_univ_three])

theorem hasSum_Ten (hU : Bd U) (hf : ∀ i, Bd (f i)) : HasSum (fun x => damp ρ x * U x * ∏ i, f i (x i)) (Ten ρ U f) :=
  ((Bd.prod fun i _ => (hf i).comp _).summable (hU.summable (summable_damp hρ))).hasSum

theorem Ten_nonneg (h : PD U) (hU : Bd U) (hf : ∀ i, Node (f i)) : 0 ≤ Ten ρ U f :=
  PD.tsum_nonneg (((pd_damp hρ).mul h).mul (.prod fun i _ => (hf i).2.comp' fun x : Site => x i))
    (hasSum_Ten hρ hU fun i => (hf i).1).summable

theorem Ten_slice (hU : Bd U) (hf : ∀ i, Bd (f i)) {h} (hh : Bd h) (d) :
    HasSum (fun n : ℤ => ρ ^ n.natAbs * h n * Ten ρ (fun x => U (update x d n)) (update f d del)) (Ten ρ U (update f d h)) := by
  refine HasSum.prod_fiberwise (f := fun (n, x) => ρ ^ n.natAbs * h n * (damp ρ x * U (update x d n) * ∏ i, update f d del i (x i)))
    ?_ fun n => ?_
  swap; /-> n : ℤ  ⊢ HasSum (fun c => match (n, c) with | (n, x) => ρ ^ n.natAbs * h n * (damp ρ x * U (update x d n) * ∏ i, update f d del i (x i))) (ρ ^ n.natAbs * h n * …) -/ exact (hasSum_Ten hρ (hU.comp fun x => update x d n) (all_update hf node_del.1 d)).mul_left (ρ ^ n.natAbs * h n)
  --> ⊢ HasSum (fun x => match x with | (n, x) => ρ ^ n.natAbs * h n * (damp ρ x * U (update x d n) * ∏ i, update f d del i (x i))) (Ten ρ U (update f d h))
  rw [← Injective.hasSum_iff (g := fun x : Site => (x d, update x d 0))
    (LeftInverse.injective (g := fun u => update u.2 d u.1) (by simp [LeftInverse]))]
  --> ⊢ HasSum (… ∘ fun x => (x d, update x d 0)) (Ten ρ U (update f d h))
  · refine (hasSum_Ten hρ hU (all_update hf hh d)).congr_fun fun x => ?_
    --> x : Site  ⊢ … x = damp ρ x * U x * ∏ i, update f d h i (x i)
    simp [damp, Fin.prod_univ_succAbove _ d, del]; /-> ⊢ ρ ^ (x d).natAbs * h (x d) * (ρ ^ (x (d.succAbove 0)).natAbs * ρ ^ (x (d.succAbove 1)).natAbs * U x * (f (d.succAbove 0) (x (d.succAbove 0)) * f (d.succAbove 1) (x (d.succAbove 1)))) = ρ ^ (x d).natAbs * (ρ ^ (x (d.succAbove 0)).natAbs * ρ ^ (x (d.succAbove 1)).natAbs) * U x * (h (x d) * (f (d.succAbove 0) (x (d.succAbove 0)) * f (d.succAbove 1) (x (d.succAbove 1)))) -/ ring
  --> ⊢ ∀ x ∉ Set.range fun x => (x d, update x d 0), (match x with | (n, x) => …) = 0
  · rintro ⟨n, x⟩ hx
    --> n : ℤ;  x : Fin 3 → ℤ;  hx : (n, x) ∉ Set.range fun x => (x d, update x d 0)
    --> ⊢ (match (n, x) with | (n, x) => …) = 0
    have : x d ≠ 0 := fun e => hx ⟨update x d n, by simp [e]⟩
    simp [Fin.prod_univ_succAbove _ d, del, this]

theorem Cone.line (H : Cone U P) (hf : ∀ i, Node (f i)) (d) : ∃ p t, Mixture p ∧ 0 ≤ t ∧ p 0 = Ten ρ (P d) (update f d del) ∧
    ∀ h, Bd h → HasSum (fun n => p n * gap h n) (Ten ρ U (update f d h) - t * h 0) := by
  have hf' := all_update hf node_del d
  --> hf' : ∀ (i : Fin 3), Node (update f d del i)
  let p (n : ℕ) := Ten ρ (fun x => P d (update x d n)) (update f d del)
  have hp (n : ℕ) : HasSum _ (p n) := hasSum_Ten hρ ((H.bdP d).comp _) fun i => (hf' i).1
  --> hp : ∀ (n : ℕ), HasSum (fun x => damp ρ x * P d (update x d ↑n) * ∏ i, update f d del i (x i)) (p n)
  refine ⟨_, _, Stieltjes.mixture (p := p) ⟨?_, fun n => ⟨by simp [add_right_comm], fun {Λ} hΛ => ?_⟩⟩ hρ,
    Ten_nonneg hρ H.pd H.bd (all_update hf (node_cs 0) d), ?_, fun h hh => ?_⟩
  --> ⊢ Bd p
  · obtain ⟨c, hc⟩ := H.bdP d
    --> c : ℝ;  hc : ∀ (x : Site), |P d x| ≤ c
    refine ⟨_, fun n => (hp n).norm_le_of_bounded (hasSum_Ten hρ (.const c) fun i => (hf' i).1).summable.abs.hasSum fun x => ?_⟩
    --> n : ℕ;  x : Site
    --> ⊢ ‖damp ρ x * P d (update x d ↑n) * ∏ i, update f d del i (x i)‖ ≤ |damp ρ x * c * ∏ i, update f d del i (x i)|
    simp only [Real.norm_eq_abs, abs_mul]
    --> ⊢ |damp ρ x| * |P d (update x d ↑n)| * |∏ i, update f d del i (x i)| ≤ |damp ρ x| * |c| * |∏ i, update f d del i (x i)|
    grw [hc, ← le_abs_self c]
  --> n : ℕ;  Λ : (ℕ → ℝ) → ℝ;  hΛ : Comb Set.univ Λ  ⊢ 0 ≤ Λ fun x => Λ fun j => p (n + x + j)
  · refine (Ten_nonneg hρ (U := fun x => Λ fun i => Λ fun j => P d (update x d (n + i + j)))
      ((H.rp d n).bind fun x _ => hΛ.map (·, x) (by simp))
      (hΛ.bound fun _ _ => hΛ.bound fun _ _ => (H.bdP d).comp _) hf').trans_eq ?_
    --> ⊢ Ten ρ (fun x => Λ fun i => Λ fun j => P d (update x d (↑n + ↑i + ↑j))) (update f d del) = Λ fun x => Λ fun j => p (n + x + j)
    simpa [hΛ.map_mul_const, hΛ.map_const_mul, Ten] using (hΛ.hasSum fun i _ => hΛ.hasSum fun j _ => hp (n + i + j)).tsum_eq
  --> ⊢ ρ ^ 0 * p 0 = Ten ρ (P d) (update f d del)
  · rw [pow_zero, one_mul]
    --> ⊢ p 0 = Ten ρ (P d) (update f d del)
    refine tsum_congr fun x => ?_
    --> x : Site
    --> ⊢ damp ρ x * (fun x => P d (update x d ↑0)) x * ∏ i, update f d del i (x i) = damp ρ x * P d x * ∏ i, update f d del i (x i)
    by_cases e : x d = 0
    --> e : x d = 0
    · simp only [Nat.cast_zero, ← e, update_eq_self]
    --> e : ¬x d = 0
    · simp [Fin.prod_univ_succAbove _ d, del, e]
  --> h : ℤ → ℝ;  hh : Bd h
  --> ⊢ HasSum (fun n => ρ ^ n * p n * gap h n) (Ten ρ U (update f d h) - Ten ρ U (update f d (cs 0)) * h 0)
  have sl {h} (hh : Bd h) := Ten_slice hρ H.bd (fun i => (hf i).1) hh d
  --> sl : ∀ {h : ℤ → ℝ}, Bd h → HasSum (fun n => ρ ^ n.natAbs * h n * Ten ρ (fun x => U (update x d n)) (update f d del)) (Ten ρ U (update f d h))
  have := ((sl hh).sub ((sl (node_cs 0).1).mul_right (h 0))).nat_add_neg
  rw [add_eq_left.2 (by simp [cs, mul_comm])] at this
  refine this.congr_fun fun n => ?_
  --> n : ℕ
  --> ⊢ ρ ^ n * p n * gap h n = ρ ^ (↑n).natAbs * h ↑n * Ten ρ (fun x => U (update x d ↑n)) (update f d del) - ρ ^ (↑n).natAbs * cs 0 ↑n * Ten ρ (fun x => U (update x d ↑n)) (update f d del) * h 0 + (ρ ^ (-↑n).natAbs * h (-↑n) * Ten ρ (fun x => U (update x d (-↑n))) (update f d del) - ρ ^ (-↑n).natAbs * cs 0 (-↑n) * Ten ρ (fun x => U (update x d (-↑n))) (update f d del) * h 0)
  obtain rfl | hn := n.eq_zero_or_pos
  --> ⊢ ρ ^ 0 * p 0 * gap h 0 = ρ ^ (↑0).natAbs * h ↑0 * Ten ρ (fun x => U (update x d ↑0)) (update f d del) - ρ ^ (↑0).natAbs * cs 0 ↑0 * Ten ρ (fun x => U (update x d ↑0)) (update f d del) * h 0 + (ρ ^ (-↑0).natAbs * h (-↑0) * Ten ρ (fun x => U (update x d (-↑0))) (update f d del) - ρ ^ (-↑0).natAbs * cs 0 (-↑0) * Ten ρ (fun x => U (update x d (-↑0))) (update f d del) * h 0)
  · simp [gap, mul_two, cs, mul_comm]
  --> hn : n > 0
  have (m : ℤ) (hm : m = n ∨ m = -n) : Ten ρ (fun x => U (update x d m)) (update f d del) = -p n := by
    refine (tsum_congr fun x => ?_).trans tsum_neg
    --> x : Site
    --> ⊢ damp ρ x * (fun x => U (update x d m)) x * ∏ i, update f d del i (x i) = -(damp ρ x * (fun x => P d (update x d ↑n)) x * ∏ i, update f d del i (x i))
    have : U (update x d m) = U (update x d n) := H.even.eq fun i => by by_cases e : i = d <;> simp [e, hm]
    simp [H.eq, hn, this]
  simp [this, cs, gap]; /-> ⊢ ρ ^ n * p n * (2 * h 0 - h ↑n - h (-↑n)) = -(ρ ^ n * h ↑n * p n) + ρ ^ n * p n * h 0 + (-(ρ ^ n * h (-↑n) * p n) + ρ ^ n * p n * h 0) -/ ring

end

end Up

end

section -- Sdp.Rule



/-! One-sided quadrature for the integral of `Û / (ε + κ)²`. -/

namespace Up

open Finset MeasureTheory Function
open Problem (Site)
open Numerics (den)

noncomputable section

variable {t u ρ κ : ℝ} {w : ℝ → ℝ} {Q : (ℝ → ℝ) → ℝ} {α γ : Fin 3 → ℝ} {Ψ : (Fin 3 → ℝ) → ℝ}

theorem _root_.HasSum.to {f : ℕ → ℝ} (h : HasSum f t) (e : t = u) : HasSum f u := e ▸ h

theorem den_en_pos (ht : t ∈ Set.Ioo 0 1) (k) : 0 < den t (en k) :=
  add_pos_of_pos_of_nonneg (pow_pos ht.1 2) (mul_nonneg (sub_pos.2 ht.2).le (en_nonneg k))

theorem continuous_div_den (hu : u ∈ Set.Ioo 0 1) (hw : Continuous w) : Continuous fun k => w k / den u (en k) :=
  hw.div (by unfold den; fun_prop) fun k => (den_en_pos hu k).ne'

theorem int1 (h : Continuous w) : Integrable w mu1 := h.integrableOn_Ioc

theorem bd_integral {ι : Type} {F : ι → ℝ → ℝ} (hw : Continuous w) (h : ∀ n k, |F n k| ≤ t) : Bd fun n => ∫ k, w k * F n k ∂mu1 :=
  ⟨_, fun n => norm_integral_le_of_norm_le (f := fun k => w k * F n k) (int1 (hw.abs.mul_const t)) (ae_of_all _ fun k => by
    --> ⊢ ‖w k * F n k‖ ≤ |w k| * t
    grw [Real.norm_eq_abs, abs_mul, h])⟩

theorem int3 (h : Continuous Ψ) : Integrable Ψ mu3 := by
  rw [← Measure.restrict_eq_self_of_ae_mem (s := .Icc 0 1) (ae_mu3.mono fun k h => ⟨fun i => (h i).1.le, fun i => (h i).2⟩)]
  --> ⊢ Integrable Ψ (mu3.restrict (Set.Icc 0 1))
  exact h.integrableOn_Icc

@[simp] theorem cs_zero (k) : cs k 0 = 1 := by simp [cs]

theorem gap_cs (k n) : gap (cs k) n = 2 * (cs k 0 - cs k n) := by rw [gap, cs_neg]; /-> ⊢ 2 * cs k 0 - cs k ↑n - cs k ↑n = 2 * (cs k 0 - cs k ↑n) -/ ring

theorem abs_gap_cs (n k) : |gap (cs k) n| ≤ 4 := by grw [gap_cs, abs_mul, abs_sub, abs_cs_le, abs_cs_le]; /-> ⊢ |2| * (1 + 1) ≤ 4 -/ norm_num

theorem hasSum_geo (ht : t ∈ Set.Ioo 0 1) (A B : ℝ) : HasSum (fun n : ℕ => t ^ n * (A + B * n)) (A * (1 - t)⁻¹ + B * (t / (1 - t) ^ 2)) :=
  (((hasSum_geometric_of_lt_one ht.1.le ht.2).mul_left A).add ((hasSum_coe_mul_geometric_of_norm_lt_one
    ((abs_of_pos ht.1).trans_lt ht.2)).mul_left B)).congr_fun fun _ => by ring

theorem hasSum_gap_cs (ht : t ∈ Set.Ioo 0 1) (k) :
    HasSum (fun n => (1 - t) ^ n * gap (cs k) n) ((1 - t) * (2 - t) / t * (en k / den t (en k))) := by
  have hl := Set.Ioo.one_sub_mem ht
  --> hl : 1 - t ∈ Set.Ioo 0 1
  have geo := hasSum_geometric_of_lt_one hl.1.le hl.2
  --> geo : HasSum (fun n => (1 - t) ^ n) (1 - (1 - t))⁻¹
  obtain ⟨S, hS⟩ := Bd.summable ⟨_, (abs_gap_cs · k)⟩ geo.summable
  --> S : ℝ;  hS : HasSum (fun x => (1 - t) ^ x * gap (cs k) x) S
  have sh (m) := (hasSum_nat_add_iff' m).2 hS
  --> sh : ∀ (m : ℕ), HasSum (fun n => (1 - t) ^ (n + m) * gap (cs k) (n + m)) (S - ∑ i ∈ range m, (1 - t) ^ i * gap (cs k) i)
  have := (sh 2).unique (((((sh 1).mul_left ((2 - en k) * (1 - t))).sub (hS.mul_left ((1 - t) ^ 2))).add
    (geo.mul_left (2 * en k * (1 - t) ^ 2))).congr_fun fun n => by
      --> n : ℕ
      --> ⊢ (1 - t) ^ (n + 2) * gap (cs k) (n + 2) = (2 - en k) * (1 - t) * ((1 - t) ^ (n + 1) * gap (cs k) (n + 1)) - (1 - t) ^ 2 * ((1 - t) ^ n * gap (cs k) n) + 2 * en k * (1 - t) ^ 2 * (1 - t) ^ n
      push_cast [gap_cs, cs_zero]
      --> ⊢ (1 - t) ^ (n + 2) * (2 * (1 - cs k (↑n + 2))) = (2 - en k) * (1 - t) * ((1 - t) ^ (n + 1) * (2 * (1 - cs k (↑n + 1)))) - (1 - t) ^ 2 * ((1 - t) ^ n * (2 * (1 - cs k ↑n))) + …
      linear_combination (norm := ring_nf) -2 * (1 - t) ^ (n + 2) * en_mul_cs k (n + 1))
  --> this : S - ∑ i ∈ range 2, (1 - t) ^ i * gap (cs k) i = (2 - en k) * (1 - t) * (S - ∑ i ∈ range 1, (1 - t) ^ i * gap (cs k) i) - (1 - t) ^ 2 * S + 2 * en k * (1 - t) ^ 2 * (1 - (1 - t))⁻¹
  simp [sum_range_succ, gap_cs, show cs k 1 = 1 - en k / 2 by rw [en_eq]; ring] at this
  --> this : S - (1 - t) * (2 * (en k / 2)) = (2 - en k) * (1 - t) * S - (1 - t) ^ 2 * S + 2 * en k * (1 - t) ^ 2 * t⁻¹
  have h0 := ht.1
  --> h0 : 0 < t
  have h1 := den_en_pos ht k
  --> h1 : 0 < den t (en k)
  refine hS.to ?_
  --> ⊢ S = (1 - t) * (2 - t) / t * (en k / den t (en k))
  field_simp at this ⊢
  --> this : t * (S - (1 - t) * en k) = (1 - t) * (S * t * (2 - en k - (1 - t)) + (1 - t) * 2 * en k)
  --> ⊢ S * t * den t (en k) = (1 - t) * en k * (2 - t)
  unfold den; /-> ⊢ S * t * (t ^ 2 + (1 - t) * en k) = (1 - t) * en k * (2 - t) -/ linear_combination this

theorem resolvent (hu : u ∈ Set.Ioo 0 1) (hw : Continuous w) (A B : ℝ) (h : ∀ n, ∫ k, w k * cs k n ∂mu1 =
    if n = 0 then A * u * (2 - u) - 2 * (1 - u) ^ 2 * B else B * u * (2 - u) * (1 - u) ^ n.natAbs) (n) :
    ∫ k, w k / den u (en k) * cs k n ∂mu1 = (1 - u) ^ n.natAbs * (A + B * n.natAbs) := by
  have hl := Set.Ioo.one_sub_mem hu
  --> hl : 1 - u ∈ Set.Ioo 0 1
  replace hw := continuous_div_den hu hw
  --> hw : Continuous fun k => w k / den u (en k)
  let y (n : ℤ) := ∫ k, w k / den u (en k) * cs k n ∂mu1 - (1 - u) ^ n.natAbs * (A + B * n.natAbs)
  obtain ⟨c, hc⟩ : Bd y := .sub (bd_integral hw fun n k => abs_cs_le k n)
    ⟨_, fun n => (hasSum_geo hl A B).summable.abs.le_tsum _ fun _ _ => abs_nonneg _⟩
  have e (n : ℤ) : (1 + (1 - u) ^ 2) * y n - (1 - u) * (y (n + 1) + y (n - 1)) = 0 := by
    have C := ((Comb.at n).const_mul (1 + (1 - u) ^ 2)).sub (((Comb.at (n + 1)).add (.at (n - 1))).const_mul (1 - u))
    --> C : Comb Set.univ fun u_1 => (1 + (1 - u) ^ 2) * u_1 n - (1 - u) * (u_1 (n + 1) + u_1 (n - 1))
    refine (C.map_sub (fun n => ∫ k, w k / den u (en k) * cs k n ∂mu1) fun n => (1 - u) ^ n.natAbs * (A + B * n.natAbs)).trans (sub_eq_zero.2
      ((C.integral fun n => int1 (hw.fun_mul (continuous_cs n))).2.trans (.trans (congrArg _ (funext fun k => ?_)) ((h n).trans ?_))))
    --> k : ℝ
    --> ⊢ (1 + (1 - u) ^ 2) * (fun n => w k / den u (en k) * cs k n) n - (1 - u) * ((fun n => w k / den u (en k) * cs k n) (n + 1) + (fun n => w k / den u (en k) * cs k n) (n - 1)) = w k * cs k n
    · have := den_en_pos hu k
      --> this : 0 < den u (en k)
      field_simp; unfold den; /-> ⊢ w k * ((1 + (1 - u) ^ 2) * cs k n - (1 - u) * (cs k (n + 1) + cs k (n - 1))) = w k * (u ^ 2 + (1 - u) * en k) * cs k n -/ linear_combination -(1 - u) * w k * en_mul_cs k n
    --> ⊢ (if n = 0 then A * u * (2 - u) - 2 * (1 - u) ^ 2 * B else B * u * (2 - u) * (1 - u) ^ n.natAbs) = (1 + (1 - u) ^ 2) * (fun n => (1 - u) ^ n.natAbs * (A + B * ↑n.natAbs)) n - (1 - u) * ((fun n => (1 - u) ^ n.natAbs * (A + B * ↑n.natAbs)) (n + 1) + (fun n => (1 - u) ^ n.natAbs * (A + B * ↑n.natAbs)) (n - 1))
    obtain rfl | ⟨m, h0, h1, h2 | h2⟩ : n = 0 ∨ ∃ m, n ≠ 0 ∧ n.natAbs = m + 1 ∧ ((n + 1).natAbs = m ∧ (n - 1).natAbs = m + 2 ∨
      (n + 1).natAbs = m + 2 ∧ (n - 1).natAbs = m) := (em _).imp_right fun _ => ⟨n.natAbs - 1, by omega⟩
    --> ⊢ (if 0 = 0 then … else B * u * (2 - u) * (1 - u) ^ Int.natAbs 0) = (1 + (1 - u) ^ 2) * … 0 - (1 - u) * (… (0 + 1) + … (0 - 1))
    · simp; /-> ⊢ … = (1 + (1 - u) ^ 2) * A - (1 - u) * ((1 - u) * (A + B) + (1 - u) * (A + B)) -/ ring
    all_goals simp only [if_neg h0, h1, h2]; push_cast; ring
  have le := le_ciSup (f := fun n => |y n|) ⟨c, Set.forall_mem_range.2 hc⟩
  --> le : ∀ (c : ℤ), |y c| ≤ ⨆ n, |y n|
  have : ⨆ n, |y n| ≤ 2 * (1 - u) * (⨆ n, |y n|) / (1 + (1 - u) ^ 2) := ciSup_le fun n => by
    --> ⊢ |y n| ≤ (2 * (1 - u) * ⨆ n, |y n|) / (1 + (1 - u) ^ 2)
    rw [le_div_iff₀' (by positivity), ← abs_of_pos (a := 1 + (1 - u) ^ 2) (by positivity), ← abs_mul, sub_eq_zero.1 (e n),
      abs_mul, abs_of_pos hl.1]
    --> ⊢ (1 - u) * |y (n + 1) + y (n - 1)| ≤ 2 * (1 - u) * ⨆ n, |y n|
    nlinarith [abs_add_le (y (n + 1)) (y (n - 1)), le (n + 1), le (n - 1), hl.1]
  rw [le_div_iff₀' (by positivity)] at this
  --> this : (1 + (1 - u) ^ 2) * ⨆ n, |y n| ≤ 2 * (1 - u) * ⨆ n, |y n|
  exact sub_eq_zero.1 (abs_nonpos_iff.1 ((le n).trans (nonpos_of_mul_nonpos_right (by linarith) (pow_pos hu.1 2))))

theorem integral_cs_den (hu : u ∈ Set.Ioo 0 1) (a c n) : ∫ k, (a + c * en k) / den u (en k) / den u (en k) * cs k n ∂mu1 =
    (1 - u) ^ n.natAbs * ((a * (1 + (1 - u) ^ 2) + 2 * c * u ^ 2) / (u * (2 - u)) ^ 3 + (a - c * u ^ 2 / (1 - u)) / (u * (2 - u)) ^ 2 * n.natAbs) := by
  have := hu.1
  --> this : 0 < u
  have := sub_pos.2 hu.2
  --> this : 0 < 1 - u
  have : 0 < 2 - u := by linarith
  refine resolvent hu (continuous_div_den hu (by fun_prop)) _ _ (fun n => ?_) n
  --> ⊢ ∫ (k : ℝ), (a + c * en k) / den u (en k) * cs k n ∂mu1 = if n = 0 then … * u * (2 - u) - 2 * (1 - u) ^ 2 * ((a - c * u ^ 2 / (1 - u)) / (u * (2 - u)) ^ 2) else … * u * (2 - u) * (1 - u) ^ n.natAbs
  have e (k) : (a + c * en k) / den u (en k) * cs k n = c / (1 - u) * cs k n + (a - c * u ^ 2 / (1 - u)) * (1 / den u (en k) * cs k n) := by
    have := den_en_pos hu k
    --> this : 0 < den u (en k)
    field_simp; unfold den; /-> ⊢ (a + c * en k) * cs k n * (1 - u) = cs k n * (c * (u ^ 2 + (1 - u) * en k) + (a * (1 - u) - c * u ^ 2)) -/ ring
  simp only [e]
  --> ⊢ ∫ (k : ℝ), c / (1 - u) * cs k n + (a - c * u ^ 2 / (1 - u)) * (1 / den u (en k) * cs k n) ∂mu1 = …
  rw [integral_add (int1 (by fun_prop)) ((int1 ((continuous_div_den hu continuous_const).fun_mul (continuous_cs n))).const_mul _),
    integral_const_mul, integral_const_mul, integral_cs, resolvent hu continuous_const (1 / (u * (2 - u))) 0 (by simp [integral_cs]; field_simp; /-> ⊢ ∀ (n : ℤ), True -/ simp)]
  --> ⊢ (c / (1 - u) * if n = 0 then 1 else 0) + (a - c * u ^ 2 / (1 - u)) * ((1 - u) ^ n.natAbs * (1 / (u * (2 - u)) + 0 * ↑n.natAbs)) = …
  split_ifs with h <;> simp [h] <;> field

theorem hasSum_int {X ι : Type} [Countable ι] [MeasurableSpace X] {μ : Measure X} {p : ι → ℝ} {F : ι → X → ℝ} {v w : X → ℝ} {C}
    (hp : Summable p) (hb : ∀ n k, |F n k| ≤ C) (hF : ∀ n, Measurable (F n)) (hw : Integrable w μ)
    (h : ∀ k, HasSum (fun n => p n * F n k) (v k)) : HasSum (fun n => p n * ∫ k, w k * F n k ∂μ) (∫ k, w k * v k ∂μ) := by
  simp only [← integral_const_mul, mul_left_comm (p _)]
  --> ⊢ HasSum (fun n => ∫ (a : X), w a * (p n * F n a) ∂μ) (∫ (k : X), w k * v k ∂μ)
  refine hasSum_integral_of_dominated_convergence (fun n k => |w k| * (|p n| * C)) (fun n => by fun_prop)
    (fun n => ae_of_all _ fun k => by grw [Real.norm_eq_abs, abs_mul, abs_mul, hb])
    (ae_of_all _ fun k => (hp.abs.mul_right _).mul_left _) ?_ (ae_of_all _ fun k => (h k).mul_left _)
  --> ⊢ Integrable (fun a => ∑' (n : ι), |w a| * (|p n| * C)) μ
  simp only [tsum_mul_left]
  --> ⊢ Integrable (fun a => |w a| * ∑' (x : ι), |p x| * C) μ
  exact hw.abs.mul_const _

/-- The rule `Q` underestimates the integral of `w` times any line of `Û`. -/
def Under (Q : (ℝ → ℝ) → ℝ) (w : ℝ → ℝ) : Prop := ∀ p t (v : ℝ → ℝ), Mixture p → 0 ≤ t → Continuous v →
  (∀ k, HasSum (fun n => p n * gap (cs k) n) (v k - t)) → Q (fun k => w k * v k) ≤ ∫ k, w k * v k ∂mu1

theorem hasSum_int_gap (hw : Continuous w) (ht : t ∈ Set.Ioo 0 1) :
    HasSum (fun n => (1 - t) ^ n * ∫ k, w k * gap (cs k) n ∂mu1) ((1 - t) * (2 - t) / t * ∫ k, w k * (en k / den t (en k)) ∂mu1) :=
  (hasSum_int (summable_geometric_of_lt_one (sub_pos.2 ht.2).le (sub_lt_self _ ht.1)) abs_gap_cs (by unfold gap; fun_prop) (int1 hw)
    (hasSum_gap_cs ht)).to (by simp only [mul_left_comm (w _), integral_const_mul])

theorem integral_cube (hu : u ∈ Set.Ioo 0 1) (a c) :
    ∫ k, (a + c * en k) * en k / den u (en k) ^ 3 ∂mu1 = (a * (2 * den u 1) + c * (6 * u ^ 2)) / (u ^ 3 * (2 - u) ^ 5) := by
  have hl := Set.Ioo.one_sub_mem hu
  --> hl : 1 - u ∈ Set.Ioo 0 1
  have hw := continuous_div_den hu (continuous_div_den hu (w := fun k => a + c * en k) (by fun_prop))
  --> hw : Continuous fun k => (a + c * en k) / den u (en k) / den u (en k)
  have I := integral_cs_den hu a c
  --> I : ∀ (n : ℤ), ∫ (k : ℝ), (a + c * en k) / den u (en k) / den u (en k) * cs k n ∂mu1 = (1 - u) ^ n.natAbs * ((a * (1 + (1 - u) ^ 2) + 2 * c * u ^ 2) / (u * (2 - u)) ^ 3 + (a - c * u ^ 2 / (1 - u)) / (u * (2 - u)) ^ 2 * ↑n.natAbs)
  set A := _ / (u * (2 - u)) ^ 3
  set B := _ / (u * (2 - u)) ^ 2
  have := (hasSum_int_gap hw hu).unique ((((hasSum_geo hl A 0).sub
    (hasSum_geo ⟨mul_pos hl.1 hl.1, by nlinarith [hl.1, hl.2]⟩ A B)).mul_left 2).congr_fun fun n => by
      --> n : ℕ
      --> ⊢ (1 - u) ^ n * ∫ (k : ℝ), (a + c * en k) / den u (en k) / den u (en k) * gap (cs k) n ∂mu1 = 2 * ((1 - u) ^ n * (A + 0 * ↑n) - ((1 - u) * (1 - u)) ^ n * (A + B * ↑n))
      simp only [gap_cs, mul_left_comm (_ / den ..), mul_sub (_ / den ..), integral_const_mul]
      --> ⊢ (1 - u) ^ n * (2 * ∫ (a_1 : ℝ), (a + c * en a_1) / den u (en a_1) / den u (en a_1) * cs a_1 0 - (a + c * en a_1) / den u (en a_1) / den u (en a_1) * cs a_1 ↑n ∂mu1) = …
      rw [integral_sub (int1 (hw.fun_mul (continuous_cs _))) (int1 (hw.fun_mul (continuous_cs _))), I, I]
      --> ⊢ (1 - u) ^ n * (2 * ((1 - u) ^ Int.natAbs 0 * (A + B * ↑(Int.natAbs 0)) - (1 - u) ^ (↑n).natAbs * (A + B * ↑(↑n).natAbs))) = …
      simp [mul_pow]; /-> ⊢ (1 - u) ^ n * (2 * (A - (1 - u) ^ n * (A + B * ↑n))) = 2 * ((1 - u) ^ n * A - (1 - u) ^ n * (1 - u) ^ n * (A + B * ↑n)) -/ ring)
  --> this : (1 - u) * (2 - u) / u * ∫ (k : ℝ), (a + c * en k) / den u (en k) / den u (en k) * (en k / den u (en k)) ∂mu1 = 2 * (A * (1 - (1 - u))⁻¹ + 0 * ((1 - u) / (1 - (1 - u)) ^ 2) - (A * (1 - (1 - u) * (1 - u))⁻¹ + B * ((1 - u) * (1 - u) / (1 - (1 - u) * (1 - u)) ^ 2)))
  simp only [show ∀ x y z : ℝ, x / y / y * (z / y) = x * z / y ^ 3 by intros; /-> ⊢ x✝ / y✝ / y✝ * (z✝ / y✝) = x✝ * z✝ / y✝ ^ 3 -/ ring,
    show 1 - (1 - u) * (1 - u) = u * (2 - u) by ring, sub_sub_cancel, A, B] at this
  --> this : (1 - u) * (2 - u) / u * ∫ (k : ℝ), (a + c * en k) * en k / den u (en k) ^ 3 ∂mu1 = 2 * ((a * (1 + (1 - u) ^ 2) + 2 * c * u ^ 2) / (u * (2 - u)) ^ 3 * u⁻¹ + 0 * ((1 - u) / u ^ 2) - ((a * (1 + (1 - u) ^ 2) + 2 * c * u ^ 2) / (u * (2 - u)) ^ 3 * (u * (2 - u))⁻¹ + (a - c * u ^ 2 / (1 - u)) / (u * (2 - u)) ^ 2 * ((1 - u) * (1 - u) / (u * (2 - u)) ^ 2)))
  have u0 := hu.1
  --> u0 : 0 < u
  have u1 := hl.1
  --> u1 : 0 < 1 - u
  have u2 : 0 < 2 - u := by linarith
  exact mul_left_cancel₀ (by positivity) (this.trans (by unfold den; /-> ⊢ 2 * ((a * (1 + (1 - u) ^ 2) + 2 * c * u ^ 2) / (u * (2 - u)) ^ 3 * u⁻¹ + 0 * ((1 - u) / u ^ 2) - ((a * (1 + (1 - u) ^ 2) + 2 * c * u ^ 2) / (u * (2 - u)) ^ 3 * (u * (2 - u))⁻¹ + (a - c * u ^ 2 / (1 - u)) / (u * (2 - u)) ^ 2 * ((1 - u) * (1 - u) / (u * (2 - u)) ^ 2))) = (1 - u) * (2 - u) / u * ((a * (2 * (u ^ 2 + (1 - u) * 1)) + c * (6 * u ^ 2)) / (u ^ 3 * (2 - u) ^ 5)) -/ field))

def Below (Q : (ℝ → ℝ) → ℝ) (w : ℝ → ℝ) : Prop := Q w ≤ ∫ k, w k ∂mu1

theorem under_of (hQ : Comb {k | 0 < en k} Q) (hw : Continuous w) (w0 : ∀ k, 0 ≤ w k)
    (h : ∀ t ∈ Set.Ioo 0 1, Below Q fun k => w k * (en k / den t (en k))) : Under Q w := by
  intro p t v hp ht hv hs
  --> p : ℕ → ℝ;  t : ℝ;  v : ℝ → ℝ;  hp : Mixture p;  ht : 0 ≤ t;  hv : Continuous v
  --> hs : ∀ (k : ℝ), HasSum (fun n => p n * gap (cs k) n) (v k - t)
  --> ⊢ (Q fun k => w k * v k) ≤ ∫ (k : ℝ), w k * v k ∂mu1
  have h0 : Q w ≤ ∫ k, w k ∂mu1 := by
    refine le_of_tendsto (f := fun t => Q fun k => (1 - t) * (w k * (en k / den t (en k)))) (tendsto_nhdsWithin_of_tendsto_nhds ?_)
      (Filter.eventually_of_mem (Ioo_mem_nhdsGT one_pos) fun t ht => ?_)
    --> ⊢ Filter.Tendsto (fun t => Q fun k => (1 - t) * (w k * (en k / den t (en k)))) (nhds 0) (nhds (Q w))
    · obtain ⟨c, p, pos⟩ := hQ
      --> hp : Mixture p✝;  hs : ∀ (k : ℝ), HasSum (fun n => p✝ n * gap (cs k) n) (v k - t);  ι✝ : Type
      --> c p : ι✝ → ℝ;  pos : ∀ (a : ι✝), p a ∈ {k | 0 < en k}
      --> h : ∀ t ∈ Set.Ioo 0 1, Below (fun u => ∑ a, c a * u (p a)) fun k => w k * (en k / den t (en k))
      --> ⊢ Filter.Tendsto (fun t => (fun u => ∑ a, c a * u (p a)) …) (nhds 0) (nhds ((fun u => ∑ a, c a * u (p a)) w))
      refine tendsto_finsetSum _ fun a _ => .const_mul _ ?_
      --> a : ι✝;  x✝ : a ∈ univ
      --> ⊢ Filter.Tendsto (fun t => (fun k => (1 - t) * (w k * (en k / den t (en k)))) (p a)) (nhds 0) (nhds (w (p a)))
      have : en (p a) ≠ 0 := ne_of_gt (pos a)
      exact (ContinuousAt.tendsto (by unfold den; fun_prop (disch := simpa))).trans_eq (by simp [den, this])
    --> ht✝ : 0 ≤ t✝;  hs : ∀ (k : ℝ), HasSum (fun n => p n * gap (cs k) n) (v k - t✝);  ht : t ∈ Set.Ioo 0 1
    --> ⊢ (Q fun k => (1 - t) * (w k * (en k / den t (en k)))) ≤ ∫ (k : ℝ), w k ∂mu1
    rw [hQ.map_const_mul]
    --> ⊢ ((1 - t) * Q fun k => w k * (en k / den t (en k))) ≤ ∫ (k : ℝ), w k ∂mu1
    refine (mul_le_mul_of_nonneg_left (h t ht) (sub_pos.2 ht.2).le).trans ?_
    --> ⊢ (1 - t) * ∫ (k : ℝ), (fun k => w k * (en k / den t (en k))) k ∂mu1 ≤ ∫ (k : ℝ), w k ∂mu1
    rw [← integral_const_mul]
    --> ⊢ ∫ (a : ℝ), (1 - t) * (w a * (en a / den t (en a))) ∂mu1 ≤ ∫ (k : ℝ), w k ∂mu1
    refine integral_mono ((int1 (hw.fun_mul (continuous_div_den ht continuous_en))).const_mul _) (int1 hw) fun k => ?_
    --> k : ℝ  ⊢ (1 - t) * (w k * (en k / den t (en k))) ≤ w k
    rw [mul_left_comm, ← mul_div_assoc]
    --> ⊢ w k * ((1 - t) * en k / den t (en k)) ≤ w k
    exact mul_le_of_le_one_right (w0 k) ((div_le_one (den_en_pos ht k)).2 (le_add_of_nonneg_left (sq_nonneg t)))
  have sQ {p : ℕ → ℝ} {v : ℝ → ℝ} (h : ∀ k, HasSum (fun n => p n * gap (cs k) n) (v k)) :
      HasSum (fun n => p n * Q fun k => w k * gap (cs k) n) (Q fun k => w k * v k) := by
    simpa only [mul_left_comm (w _), hQ.map_const_mul] using hQ.hasSum fun k _ => (h k).mul_left (w k)
  have := hp.2 _ _ 0 (.sub (bd_integral hw abs_gap_cs) (hQ.bound fun k _ => Bd.mul (.const (w k)) ⟨_, (abs_gap_cs · k)⟩))
    (((hasSum_int hp.1 abs_gap_cs (by unfold gap; fun_prop) (int1 hw) hs).sub (sQ hs)).congr_fun fun n => mul_sub _ _ _) fun l hl => ?_
  --> this : 0 ≤ (∫ (k : ℝ), w k * (v k - t) ∂mu1 - Q fun k => w k * (v k - t)) + 0 * p 0
  · simp only [mul_sub, hQ.map_sub, hQ.map_mul_const] at this
    --> this : 0 ≤ ∫ (k : ℝ), w k * v k - w k * t ∂mu1 - ((Q fun x => w x * v x) - Q w * t) + 0 * p 0
    rw [integral_sub (int1 (by fun_prop)) (int1 (by fun_prop)), integral_mul_const] at this
    --> this : 0 ≤ ∫ (a : ℝ), w a * v a ∂mu1 - (∫ (a : ℝ), w a ∂mu1) * t - ((Q fun x => w x * v x) - Q w * t) + 0 * p 0
    nlinarith
  --> l : ℝ;  hl : l ∈ Set.Ioo 0 1
  --> ⊢ ∃ s, HasSum (fun n => l ^ n * (∫ (k : ℝ), w k * gap (cs k) n ∂mu1 - Q fun k => (fun x => w k * gap (cs k) x) n)) s ∧ 0 ≤ s + 0
  obtain ⟨t, ht, rfl⟩ : ∃ t ∈ Set.Ioo 0 1, l = 1 - t := ⟨_, Set.Ioo.one_sub_mem hl, by simp⟩
  --> ⊢ ∃ s, HasSum (fun n => (1 - t) ^ n * …) s ∧ 0 ≤ s + 0
  refine ⟨_, ((hasSum_int_gap hw ht).sub (sQ (hasSum_gap_cs ht))).congr_fun fun n => mul_sub _ _ _, ?_⟩
  --> ⊢ 0 ≤ ((1 - t) * (2 - t) / t * ∫ (k : ℝ), w k * (en k / den t (en k)) ∂mu1 - Q fun k => w k * ((1 - t) * (2 - t) / t * (en k / den t (en k)))) + 0
  simp only [mul_left_comm (w _), hQ.map_const_mul, add_zero, sub_nonneg]
  --> ⊢ ((1 - t) * (2 - t) / t * Q fun x => w x * (en x / den t (en x))) ≤ …
  exact mul_le_mul_of_nonneg_left (h t ht) (div_pos (mul_pos hl.1 (by linarith [ht.2])) ht.1).le

theorem feynman {A B : ℝ} (hA : 0 < A) (hB : 0 < B) (F : ℝ) : ∫ s, 2 * s * (F / ((1 - s) * A + s * B) ^ 3) ∂mu1 = F / (A * B ^ 2) := by
  have pos (s) (hs : s ∈ Set.uIcc 0 1) : (1 - s) * A + s * B ≠ 0 := by
    simp at hs
    --> hs : 0 ≤ s ∧ s ≤ 1
    exact ne_of_gt (convex_Ioi 0 hA hB (sub_nonneg.2 hs.2) hs.1 (by simp))
  rw [integral_mu1, intervalIntegral.integral_eq_sub_of_hasDerivAt (f := fun s => F / A * (s / ((1 - s) * A + s * B)) ^ 2)]
  --> ⊢ F / A * (1 / ((1 - 1) * A + 1 * B)) ^ 2 - F / A * (0 / ((1 - 0) * A + 0 * B)) ^ 2 = F / (A * B ^ 2)
  · simp; /-> ⊢ F / A * (B ^ 2)⁻¹ = F / (A * B ^ 2) -/ ring
  --> ⊢ ∀ x ∈ Set.uIcc 0 1, HasDerivAt (fun s => F / A * (s / ((1 - s) * A + s * B)) ^ 2) (2 * x * (F / ((1 - x) * A + x * B) ^ 3)) x
  · intro s hs
    --> s : ℝ;  hs : s ∈ Set.uIcc 0 1
    --> ⊢ HasDerivAt (fun s => F / A * (s / ((1 - s) * A + s * B)) ^ 2) (2 * s * (F / ((1 - s) * A + s * B) ^ 3)) s
    have d := hasDerivAt_id' s
    --> d : HasDerivAt (fun x => x) 1 s
    refine (((d.fun_div (((d.const_sub 1).mul_const A).fun_add (d.mul_const B)) (pos s hs)).fun_pow 2).const_mul _).congr_deriv ?_
    --> ⊢ F / A * (↑2 * (s / ((1 - s) * A + s * B)) ^ (2 - 1) * ((1 * ((1 - s) * A + s * B) - s * (-1 * A + 1 * B)) / ((1 - s) * A + s * B) ^ 2)) = 2 * s * (F / ((1 - s) * A + s * B) ^ 3)
    have := pos s hs
    --> this : (1 - s) * A + s * B ≠ 0
    rw [show 1 * ((1 - s) * A + s * B) - s * (-1 * A + 1 * B) = A by ring]
    --> ⊢ F / A * (… * (A / ((1 - s) * A + s * B) ^ 2)) = …
    generalize (1 - s) * A + s * B = C at this
    --> C : ℝ;  this : C ≠ 0  ⊢ F / A * (↑2 * (s / C) ^ (2 - 1) * (A / C ^ 2)) = 2 * s * (F / C ^ 3)
    simp; /-> ⊢ F / A * (2 * (s / C) * (A / C ^ 2)) = 2 * s * (F / C ^ 3) -/ field
  --> ⊢ IntervalIntegrable (fun k => 2 * k * (F / ((1 - k) * A + k * B) ^ 3)) volume 0 1
  · exact ContinuousOn.intervalIntegrable (.mul (by fun_prop) (.div (by fun_prop) (by fun_prop) fun s hs => pow_ne_zero _ (pos s hs)))

theorem Below.mix {A B : ℝ → ℝ} (hQ : Comb .univ Q) (hw : Continuous w) (hA : Continuous A) (hB : Continuous B) (A0 : ∀ k, 0 < A k)
    (B0 : ∀ k, 0 < B k) (h : ∀ s ∈ Set.Ioc 0 1, Below Q fun k => w k / ((1 - s) * A k + s * B k) ^ 3) :
    Below Q fun k => w k / (A k * B k ^ 2) := by
  let F (s k) := 2 * s * (w k / ((1 - s) * A k + s * B k) ^ 3)
  have c : ContinuousOn F.uncurry (.Icc 0 1 ×ˢ .univ) := .mul (by fun_prop) (.div (by fun_prop) (by fun_prop)
    fun x hx => pow_ne_zero _ (ne_of_gt (convex_Ioi 0 (A0 _) (B0 _) (sub_nonneg.2 hx.1.2) hx.1.1 (by simp))))
  have i : Integrable F.uncurry (mu1.prod mu1) := by
    rw [mu1, Measure.prod_restrict]
    --> ⊢ Integrable (uncurry F) ((volume.prod volume).restrict (Set.Ioc 0 1 ×ˢ Set.Ioc 0 1))
    exact ((c.mono (Set.prod_mono_right (Set.subset_univ _))).integrableOn_compact (isCompact_Icc.prod isCompact_Icc)).mono_set
      (Set.prod_mono Set.Ioc_subset_Icc_self Set.Ioc_subset_Icc_self)
  obtain ⟨j, e⟩ := hQ.integral (μ := mu1) (f := F) fun k =>
    (c.comp (f := (·, k)) (by fun_prop) fun _ h => ⟨h, trivial⟩).integrableOn_Icc.mono_set Set.Ioc_subset_Icc_self
  --> j : Integrable (fun k => Q (F k)) mu1
  --> e : (Q fun x => ∫ (k : ℝ), F k x ∂mu1) = ∫ (k : ℝ), Q (F k) ∂mu1
  simp only [Below, ← feynman (A0 _) (B0 _)]
  --> ⊢ (Q fun k => ∫ (s : ℝ), 2 * s * (w k / ((1 - s) * A k + s * B k) ^ 3) ∂mu1) ≤ ∫ (k : ℝ), ∫ (s : ℝ), 2 * s * (w k / ((1 - s) * A k + s * B k) ^ 3) ∂mu1 ∂mu1
  rw [e, ← integral_integral_swap i]
  --> ⊢ ∫ (k : ℝ), Q (F k) ∂mu1 ≤ ∫ (x : ℝ), ∫ (y : ℝ), F x y ∂mu1 ∂mu1
  refine setIntegral_mono_on j i.integral_prod_left measurableSet_Ioc fun s hs => ?_
  --> s : ℝ;  hs : s ∈ Set.Ioc 0 1  ⊢ Q (F s) ≤ ∫ (y : ℝ), F s y ∂mu1
  simp only [F, hQ.map_const_mul, integral_const_mul]
  --> ⊢ (2 * s * Q fun x => w x / ((1 - s) * A x + s * B x) ^ 3) ≤ 2 * s * ∫ (x : ℝ), w x / ((1 - s) * A x + s * B x) ^ 3 ∂mu1
  exact mul_le_mul_of_nonneg_left (h s hs) (mul_pos two_pos hs.1).le

/-- By Feynman's formula, it is enough to test the rule on triple poles. -/
theorem under_sq {a c x y : ℝ} (hQ : Comb {k | 0 < en k} Q) (a0 : 0 ≤ a) (c0 : 0 ≤ c) (x0 : 0 < x) (y0 : 0 < y)
    (h : ∀ u ∈ Set.Ioo 0 1, Below Q fun k => (a + c * en k) * en k / den u (en k) ^ 3) :
    Under Q fun k => (a + c * en k) / (x + y * en k) ^ 2 := by
  have pos (k) : 0 < x + y * en k := by have := en_nonneg k; /-> this : 0 ≤ en k -/ positivity
  have key {x y : ℝ} (x0 : 0 < x) (y0 : 0 < y) : Below Q fun k => (a + c * en k) * en k / (x + y * en k) ^ 3 := by
    obtain ⟨u, hu, e⟩ := intermediate_value_Ioo zero_le_one (f := fun u : ℝ => u ^ 2 * y - (1 - u) * x) (by fun_prop) (show (0 : ℝ) ∈ _ by simp [x0, y0])
    --> u : ℝ;  hu : u ∈ Set.Ioo 0 1;  e : (fun u => u ^ 2 * y - (1 - u) * x) u = 0
    have := sub_pos.2 hu.2
    --> this : 0 < 1 - u
    replace e (z k) : z / (x + y * en k) ^ 3 = ((1 - u) / y) ^ 3 * (z / den u (en k) ^ 3) := by
      rw [show den u (en k) = (1 - u) / y * (x + y * en k) by unfold den; /-> ⊢ u ^ 2 + (1 - u) * en k = (1 - u) / y * (x + y * en k) -/ linear_combination (norm := field) e / y]
      --> ⊢ z / (x + y * en k) ^ 3 = ((1 - u) / y) ^ 3 * (z / ((1 - u) / y * (x + y * en k)) ^ 3)
      field_simp
    simp only [Below, e, hQ.map_const_mul, integral_const_mul]
    --> ⊢ (((1 - u) / y) ^ 3 * Q fun x => (a + c * en x) * en x / den u (en x) ^ 3) ≤ ((1 - u) / y) ^ 3 * ∫ (x : ℝ), (a + c * en x) * en x / den u (en x) ^ 3 ∂mu1
    exact mul_le_mul_of_nonneg_left (h u hu) (by positivity)
  refine under_of hQ (.div (by fun_prop) (by fun_prop) fun k => pow_ne_zero _ (pos k).ne') (fun k => by have := en_nonneg k; positivity) fun t ht => ?_
  --> t : ℝ;  ht : t ∈ Set.Ioo 0 1
  --> ⊢ Below Q fun k => (a + c * en k) / (x + y * en k) ^ 2 * (en k / den t (en k))
  convert Below.mix (w := fun k => (a + c * en k) * en k) (hQ.mono (by simp)) (by fun_prop) (by unfold den; fun_prop) (by fun_prop)
    (den_en_pos ht) pos fun s ⟨s0, s1⟩ => ?_ using 2
  --> ⊢ (a + c * en x✝) / (x + y * en x✝) ^ 2 * (en x✝ / den t (en x✝)) = (a + c * en x✝) * en x✝ / (den t (en x✝) * (x + y * en x✝) ^ 2)
  · rw [div_mul_div_comm, mul_comm (den ..)]
  --> s : ℝ;  x✝ : s ∈ Set.Ioc 0 1;  s0 : 0 < s;  s1 : s ≤ 1
  --> ⊢ Below Q fun k => (a + c * en k) * en k / ((1 - s) * den t (en k) + s * (x + y * en k)) ^ 3
  rw [← sub_nonneg] at s1
  --> s1 : 0 ≤ 1 - s
  have := sub_pos.2 ht.2
  --> this : 0 < 1 - t
  convert @key ((1 - s) * t ^ 2 + s * x) ((1 - s) * (1 - t) + s * y) (by positivity) (by positivity) using 4
  --> ⊢ (1 - s) * den t (en x✝) + s * (x + y * en x✝) = (1 - s) * t ^ 2 + s * x + ((1 - s) * (1 - t) + s * y) * en x✝
  unfold den; /-> ⊢ (1 - s) * (t ^ 2 + (1 - t) * en x✝) + s * (x + y * en x✝) = … -/ ring

theorem Comb.cont {X Y : Type} [TopologicalSpace Y] {S : Set X} {Λ} (h : Comb S Λ) {f : Y → X → ℝ}
    (hf : ∀ x, Continuous (f · x)) : Continuous fun y => Λ (f y) :=
  continuous_iff_continuousAt.2 fun y => h.tendsto fun x => (hf x).tendsto y

theorem tensor_rule (hQ : Comb .univ Q) (mono : Monotone Q) (hΨ : Continuous Ψ)
    (h : ∀ d k, Q (fun x => Ψ (update k d x)) ≤ ∫ x, Ψ (update k d x) ∂mu1) :
    (Q fun x => Q fun y => Q fun z => Ψ ![x, y, z]) ≤ ∫ k, Ψ k ∂mu3 := by
  let R (d) (Ψ : (Fin 3 → ℝ) → ℝ) (k) := Q fun x => Ψ (update k d x)
  let G (d Ψ) := Continuous Ψ ∧ ∀ k, R d Ψ k ≤ ∫ x, Ψ (update k d x) ∂mu1
  have cR (d) {Ψ} (h : Continuous Ψ) : Continuous (R d Ψ) := hQ.cont (by fun_prop)
  have keep {d Ψ} (e) (h : G d Ψ) (ne : d ≠ e) : G d (R e Ψ) := ⟨cR e h.1, fun k => by
    --> hΨ : Continuous Ψ✝
    --> h✝ : ∀ (d : Fin 3) (k : Fin 3 → ℝ), (Q fun x => Ψ✝ (update k d x)) ≤ ∫ (x : ℝ), Ψ✝ (update k d x) ∂mu1
    --> d e : Fin 3;  h : G d Ψ;  ne : d ≠ e;  k : Fin 3 → ℝ
    --> ⊢ R d (R e Ψ) k ≤ ∫ (x : ℝ), R e Ψ (update k d x) ∂mu1
    rw [← (hQ.integral fun _ => int1 (h.1.comp' (by fun_prop))).2]
    --> ⊢ R d (R e Ψ) k ≤ Q fun x => ∫ (k_1 : ℝ), Ψ (update (update k d k_1) e x) ∂mu1
    simp only [R, update_comm ne]
    --> ⊢ (Q fun x => Q fun x_1 => Ψ (update (update k e x_1) d x)) ≤ Q fun x => ∫ (k_1 : ℝ), Ψ (update (update k e x) d k_1) ∂mu1
    exact (hQ.comm hQ _).trans_le (mono fun _ => h.2 _)⟩
  have step {d Ψ} (h : G d Ψ) : ∫ k, R d Ψ k ∂mu3 ≤ ∫ k, Ψ k ∂mu3 := by
    have m := (measurePreserving_piFinSuccAbove (fun _ => mu1) d).symm
    --> m : MeasurePreserving (⇑(MeasurableEquiv.piFinSuccAbove (fun x => ℝ) d).symm) (mu1.prod (Measure.pi fun j => mu1)) (Measure.pi fun x => mu1)
    rw [← sub_nonneg, ← integral_sub (int3 h.1) (int3 (cR d h.1)), ← m.integral_comp', integral_prod_symm]
    swap; /-> ⊢ Integrable (fun x => Ψ ((MeasurableEquiv.piFinSuccAbove (fun x => ℝ) d).symm x) - R d Ψ ((MeasurableEquiv.piFinSuccAbove (fun x => ℝ) d).symm x)) (mu1.prod (Measure.pi fun j => mu1)) -/ exact m.integrable_comp_of_integrable (int3 (h.1.fun_sub (cR d h.1)))
    --> ⊢ 0 ≤ ∫ (y : Fin 2 → ℝ), ∫ (x : ℝ), Ψ ((MeasurableEquiv.piFinSuccAbove (fun x => ℝ) d).symm (x, y)) - R d Ψ ((MeasurableEquiv.piFinSuccAbove (fun x => ℝ) d).symm (x, y)) ∂mu1 ∂Measure.pi fun j => mu1
    refine integral_nonneg fun k => ?_
    --> k : Fin 2 → ℝ  ⊢ 0 k ≤ ∫ (x : ℝ), Ψ (… (x, k)) - R d Ψ (… (x, k)) ∂mu1
    change 0 ≤ ∫ x, Ψ (d.insertNth x k) - R d Ψ (d.insertNth x k) ∂mu1
    simp only [R, Fin.update_insertNth]
    --> ⊢ 0 ≤ ∫ (x : ℝ), Ψ (d.insertNth x k) - Q fun x => Ψ (d.insertNth x k) ∂mu1
    rw [integral_sub (int1 (h.1.comp' (by fun_prop))) (by simp)]
    --> ⊢ 0 ≤ ∫ (a : ℝ), Ψ (d.insertNth a k) ∂mu1 - ∫ (a : ℝ), Q fun x => Ψ (d.insertNth x k) ∂mu1
    simpa [R] using h.2 (d.insertNth 0 k)
  have g (d) : G d Ψ := ⟨hΨ, h d⟩
  grw [← step (g 2), ← step (keep 2 (g 1) (by simp)), ← step (keep 1 (keep 2 (g 0) (by simp)) (by simp))]
  --> ⊢ (Q fun x => Q fun y => Q fun z => Ψ ![x, y, z]) ≤ ∫ (k : Fin 3 → ℝ), R 0 (R 1 (R 2 Ψ)) k ∂mu3
  have (k : Fin 3 → ℝ) (x y z) : update (update (update k 0 x) 1 y) 2 z = ![x, y, z] := by ext i; /-> i : Fin 3  ⊢ update (update (update k 0 x) 1 y) 2 z i = ![x, y, z] i -/ fin_cases i <;> rfl
  simp [R, this]

theorem FT_Ten (hρ : ρ ∈ Set.Ioo 0 1) {U} (hU : Bd U) (he : Even3 U) (y) :
    ∫ k, Cs k y * Ten ρ U (fun i => cs (k i)) ∂mu3 = damp ρ y * U y := by
  refine ((hasSum_int (hU.summable (summable_damp hρ)) (fun x k => abs_Cs_le k x) (by fun_prop) (int3 (continuous_Cs y))
    fun k => hasSum_Ten hρ hU fun i => (node_cs (k i)).1).unique ((hasSum_sum (s := univ)
      fun (s : Fin 3 → ℤˣ) _ => hasSum_ite_eq (s • y) (damp ρ y * U y / 8)).congr_fun fun x => ?_)).trans (by simp; /-> ⊢ 8 * (damp ρ y * U y / 8) = damp ρ y * U y -/ ring)
  --> x : Site
  --> ⊢ damp ρ x * U x * ∫ (k : Fin 3 → ℝ), Cs k y * Cs k x ∂mu3 = ∑ i, if x = i • y then damp ρ y * U y / 8 else 0
  have e (k a b) : cs k b * cs k a = (∑ s : ℤˣ, cs k (a - s • b)) / 2 := by
    simp [cs, mul_sub, Real.cos_sub]; /-> ⊢ Real.cos (Real.pi * k * ↑b) * Real.cos (Real.pi * k * ↑a) = (Real.cos (Real.pi * k * ↑a) * Real.cos (Real.pi * k * ↑b) + Real.sin (Real.pi * k * ↑a) * Real.sin (Real.pi * k * ↑b) + (Real.cos (Real.pi * k * ↑a) * Real.cos (Real.pi * k * ↑b) + -(Real.sin (Real.pi * k * ↑a) * Real.sin (Real.pi * k * ↑b)))) / 2 -/ ring
  replace e (k) : Cs k y * Cs k x = ∑ s : Fin 3 → ℤˣ, 1 * Cs k (x - s • y) / 8 := by
    simp only [Cs, ← prod_mul_distrib, e, prod_div_distrib, Fintype.prod_sum, ← sum_div]; /-> ⊢ (∑ x_1, ∏ i, cs (k i) (x i - x_1 i • y i)) / ∏ x, 2 = (∑ i, 1 * ∏ i_1, cs (k i_1) ((x - i • y) i_1)) / 8 -/ norm_num
  simp only [e]
  --> ⊢ damp ρ x * U x * ∫ (k : Fin 3 → ℝ), ∑ s, 1 * Cs k (x - s • y) / 8 ∂mu3 = …
  rw [integral_finsetSum _ fun _ _ => int3 (by fun_prop), mul_sum]
  --> ⊢ ∑ i, damp ρ x * U x * ∫ (a : Fin 3 → ℝ), 1 * Cs a (x - i • y) / 8 ∂mu3 = …
  congr! 1 with s
  --> s : Fin 3 → ℤˣ;  a✝ : s ∈ univ
  --> ⊢ damp ρ x * U x * ∫ (a : Fin 3 → ℝ), 1 * Cs a (x - s • y) / 8 ∂mu3 = if x = s • y then damp ρ y * U y / 8 else 0
  rw [integral_div, ← FT, FT_one]
  --> ⊢ damp ρ x * U x * (delta (x - s • y) / 8) = if x = s • y then damp ρ y * U y / 8 else 0
  by_cases h : x = s • y
  --> h : x = s • y
  · simp [h, delta, he s, damp, Units.smul_def, Int.natAbs_mul, div_eq_mul_inv]
  --> h : ¬x = s • y
  · simp [h, delta, sub_eq_zero]

open Polynomial in
theorem exists_comb (hα : ∀ i, 0 ≤ α i) (hκ : 0 < κ) : ∃ Λ, Comb .univ Λ ∧ (∀ k, 1 / (eps α k + κ) ^ 2 ≤ Λ (Cs k)) ∧
    ∀ D, PD D → Λ (lap α (lap α D)) ≤ D 0 := by
  obtain ⟨M, hM⟩ := exists_gt (max 0 (∑ i, α i * 4))
  --> M : ℝ;  hM : max 0 (∑ i, α i * 4) < M
  obtain ⟨M0, hM⟩ := max_lt_iff.1 hM
  --> M0 : 0 < M;  hM : ∑ i, α i * 4 < M
  let A : Module.End ℝ (Site → ℝ) := M⁻¹ • ⟨⟨lap α, fun _ _ => funext fun x => (Comb.lap' α x).map_add _ _⟩,
    fun _ _ => funext fun x => (Comb.lap' α x).map_const_mul _ _⟩
  have hA (v) : A v = fun x => M⁻¹ * lap α v x := rfl
  clear_value A
  let η := κ / (M + κ) / M ^ 2 / 2
  obtain ⟨f, hf⟩ := exists_polynomial_near_of_continuousOn 0 1 (fun x => 1 / (M * x + κ) ^ 2 + η)
    (by fun_prop (disch := rintro x ⟨_, _⟩; positivity)) η (by positivity)
  --> f : ℝ[X];  hf : ∀ x ∈ Set.Icc 0 1, |Polynomial.eval x f - (1 / (M * x + κ) ^ 2 + η)| < η
  simp only [abs_lt] at hf
  --> hf : ∀ x ∈ Set.Icc 0 1, -η < … ∧ Polynomial.eval x f - (1 / (M * x + κ) ^ 2 + η) < η
  refine ⟨fun v => aeval A f v 0, ?_, fun k => ?_, fun D hD => ?_⟩
  --> ⊢ Comb Set.univ fun v => ((aeval A) f) v 0
  · refine f.induction_on (fun a => ((Comb.at 0).const_mul a).congr (by simp)) (fun _ _ h h' => (h.add h').congr (by simp))
      fun n a h => (h.bind fun x _ => (Comb.lap' α x).const_mul M⁻¹).congr (by simp [pow_succ, hA])
  --> k : Fin 3 → ℝ  ⊢ 1 / (eps α k + κ) ^ 2 ≤ (fun v => ((aeval A) f) v 0) (Cs k)
  · have h0 := (abs_nonneg _).trans (le_eps hα k 0)
    --> h0 : 0 ≤ eps α k
    have := (hf (eps α k / M) ⟨by positivity, div_le_one_of_le₀ (hM.le.trans' (sum_le_sum fun i _ =>
      mul_le_mul_of_nonneg_left (le_of_abs_le (abs_en_le _)) (hα i))) M0.le⟩).1
    --> this : -η < Polynomial.eval (eps α k / M) f - (1 / (M * (eps α k / M) + κ) ^ 2 + η)
    rw [mul_div_cancel₀ _ M0.ne'] at this
    --> this : -η < Polynomial.eval (eps α k / M) f - (1 / (eps α k + κ) ^ 2 + η)
    beta_reduce
    --> ⊢ 1 / (eps α k + κ) ^ 2 ≤ ((aeval A) f) (Cs k) 0
    rw [Module.End.aeval_apply_of_mem_apply_eq_smul (μ := eps α k / M) (by ext; simp [hA, lap, d2_Cs, eps, Fin.sum_univ_three]; /-> x✝ : Site  ⊢ M⁻¹ * (α 0 * (en (k 0) * Cs k x✝) + α 1 * (en (k 1) * Cs k x✝) + α 2 * (en (k 2) * Cs k x✝)) = (α 0 * en (k 0) + α 1 * en (k 1) + α 2 * en (k 2)) / M * Cs k x✝ -/ ring)]
    --> ⊢ 1 / (eps α k + κ) ^ 2 ≤ (Polynomial.eval (eps α k / M) f • Cs k) 0
    simp [Cs, -one_div]; /-> ⊢ 1 / (eps α k + κ) ^ 2 ≤ Polynomial.eval (eps α k / M) f -/ linarith
  --> D : Site → ℝ;  hD : PD D  ⊢ (fun v => ((aeval A) f) v 0) (lap α (lap α D)) ≤ D 0
  refine sub_nonneg.1 ((aeval_nonneg A PD 0 (fun v h => ?_) (f := 1 - f * (C M * X) * (C M * X)) (fun x ⟨h0, h1⟩ => ?_) hD).trans_eq ?_)
  --> v : Site → ℝ;  h : PD v
  --> ⊢ 0 ≤ v 0 ∧ PD (A v) ∧ PD (v - A v) ∧ ∀ (a : ℝ), PD (A (A v - a • v) - a • (A v - a • v))
  · simp only [hA]
    --> ⊢ 0 ≤ v 0 ∧ (PD fun x => M⁻¹ * lap α v x) ∧ PD (v - fun x => M⁻¹ * lap α v x) ∧ ∀ (a : ℝ), PD ((fun x => M⁻¹ * lap α ((fun x => M⁻¹ * lap α v x) - a • v) x) - a • ((fun x => M⁻¹ * lap α v x) - a • v))
    refine ⟨by simpa using h.diag (x := 0) trivial, (PD.lap h hα).const_mul (by positivity), ?_, fun a => ?_⟩
    --> ⊢ PD (v - fun x => M⁻¹ * lap α v x)
    · refine (((h.const_mul (sub_pos.2 hM).le).add (.sum (s := univ) fun i _ => (h.bind fun x _ =>
        (Comb.at (x + ev i)).add (.at x)).const_mul (hα i))).const_mul (inv_pos.2 M0).le).congr fun x _ y _ => ?_
      --> x : Site;  x✝¹ : x ∈ Set.univ;  y : Site;  x✝ : y ∈ Set.univ
      --> ⊢ M⁻¹ * ((M - ∑ i, α i * 4) * v (x - y) + ∑ a, α a * ((fun x => (fun y => v (x - y)) (y + ev a) + (fun y => v (x - y)) y) (x + ev a) + (fun x => (fun y => v (x - y)) (y + ev a) + (fun y => v (x - y)) y) x)) = (v - fun x => M⁻¹ * lap α v x) (x - y)
      simp only [Pi.sub_apply, lap, d2, Fin.sum_univ_three]
      field_simp; ring_nf
    --> a : ℝ
    · refine (h.bind fun x _ => ((Comb.lap' α x).const_mul M⁻¹).sub ((Comb.at x).const_mul a)).congr fun x _ y _ => ?_
      --> x : Site;  x✝¹ : x ∈ Set.univ;  y : Site;  x✝ : y ∈ Set.univ
      --> ⊢ M⁻¹ * lap α (fun x => M⁻¹ * lap α (fun y => v (x - y)) y - a * (fun y => v (x - y)) y) x - a * (fun x => M⁻¹ * lap α (fun y => v (x - y)) y - a * (fun y => v (x - y)) y) x = … (x - y)
      simp only [lap_const_sub, lap_sub_const (g := fun z => M⁻¹ * lap α v z - a * v z)]
      --> ⊢ M⁻¹ * lap α (fun z => M⁻¹ * lap α v z - a * v z) (x - y) - a * (M⁻¹ * lap α v (x - y) - a * v (x - y)) = …
      rfl
  --> x : ℝ;  x✝ : x ∈ Set.Ioo 0 1;  h0 : 0 < x;  h1 : x < 1
  --> ⊢ 0 ≤ Polynomial.eval x (1 - f * (C M * X) * (C M * X))
  · have e1 : (M * x / (M * x + κ)) ^ 2 ≤ M / (M + κ) := by
      grw [pow_le_of_le_one (by positivity) (by bound) two_ne_zero]
      --> ⊢ M * x / (M * x + κ) ≤ M / (M + κ)
      field_simp; /-> ⊢ x * (M + κ) ≤ M * x + κ -/ nlinarith
    have e2 : 2 * η * (M * x) ^ 2 ≤ 1 - M / (M + κ) := by grw [h1.le]; /-> ⊢ 2 * η * (M * 1) ^ 2 ≤ 1 - M / (M + κ) -/ exact le_of_eq (by unfold η; /-> ⊢ 2 * (κ / (M + κ) / M ^ 2 / 2) * (M * 1) ^ 2 = 1 - M / (M + κ) -/ field)
    simp only [eval_sub, eval_one, eval_mul, eval_C, eval_X]
    --> ⊢ 0 ≤ 1 - Polynomial.eval x f * (M * x) * (M * x)
    rw [div_pow] at e1
    --> e1 : (M * x) ^ 2 / (M * x + κ) ^ 2 ≤ M / (M + κ)
    linear_combination e1 + e2 + (M * x) ^ 2 * (hf x ⟨h0.le, h1.le⟩).2.le
  --> ⊢ ((aeval A) (1 - f * (C M * X) * (C M * X))) D 0 = D 0 - (fun v => ((aeval A) f) v 0) (lap α (lap α D))
  · have e (v) : aeval A (C M * X) v = lap α v := by ext; /-> x✝ : Site  ⊢ ((aeval A) (C M * X)) v x✝ = lap α v x✝ -/ simp [hA, M0.ne']
    simp only [map_sub, map_mul _ _ (C M * X), LinearMap.sub_apply, Module.End.mul_apply, e]
    --> ⊢ (((aeval A) 1) D - ((aeval A) f) (lap α (lap α D))) 0 = D 0 - ((aeval A) f) (lap α (lap α D)) 0
    simp

theorem lap_comm (D) : lap α (lap γ D) = lap γ (lap α D) := funext fun x => by
  --> ⊢ lap α (lap γ D) x = lap γ (lap α D) x
  have := (Comb.lap' α x).comm (Comb.lap' γ 0) fun y z => D (y - z)
  --> this : lap α (fun x => lap γ (fun z => D (x - z)) 0) x = lap γ (fun y => lap α (fun x => D (x - y)) x) 0
  simpa only [lap_const_sub, lap_sub_const, sub_zero] using this

theorem exists_comb' (hα : ∀ i, 0 ≤ α i) (hγ : ∀ i, 0 ≤ γ i) (hκ : 0 < κ) : ∃ Λ, Comb .univ Λ ∧
    (∀ k, (1 + eps γ k) / (eps α k + κ) ^ 2 ≤ Λ (Cs k)) ∧ ∀ D, PD D → Λ (lap α (lap α D)) ≤ D 0 + lap γ D 0 := by
  obtain ⟨Λ, hΛ, h1, h2⟩ := exists_comb hα hκ
  --> Λ : (Site → ℝ) → ℝ;  hΛ : Comb Set.univ Λ;  h1 : ∀ (k : Fin 3 → ℝ), 1 / (eps α k + κ) ^ 2 ≤ Λ (Cs k)
  --> h2 : ∀ (D : Site → ℝ), PD D → Λ (lap α (lap α D)) ≤ D 0
  refine ⟨fun v => Λ v + Λ (lap γ v), hΛ.add (hΛ.bind fun x _ => Comb.lap' γ x), fun k => ?_, fun D hD => add_le_add (h2 D hD) ?_⟩
  --> k : Fin 3 → ℝ  ⊢ (1 + eps γ k) / (eps α k + κ) ^ 2 ≤ (fun v => Λ v + Λ (lap γ v)) (Cs k)
  · have e : lap γ (Cs k) = fun x => eps γ k * Cs k x := by ext; /-> x✝ : Site  ⊢ lap γ (Cs k) x✝ = eps γ k * Cs k x✝ -/ simp [lap, d2_Cs, eps, sum_mul, mul_assoc]
    simp only [e, hΛ.map_const_mul]
    --> ⊢ (1 + eps γ k) / (eps α k + κ) ^ 2 ≤ Λ (Cs k) + eps γ k * Λ (Cs k)
    linear_combination h1 k + mul_le_mul_of_nonneg_left (h1 k) ((abs_nonneg _).trans (le_eps hγ k 0))
  --> D : Site → ℝ;  hD : PD D  ⊢ Λ (lap γ (lap α (lap α D))) ≤ lap γ D 0
  · simpa only [lap_comm (α := α) (γ := γ)] using h2 _ (hD.lap hγ)

theorem Cone.quad {U P Λ} (H : Cone U P) (hρ : ρ ∈ Set.Ioo 0 1) (hQ : Comb .univ Q) (mono : Monotone Q) (hΨ : Continuous Ψ)
    (h : ∀ d k, Under Q fun x => Ψ (update k d x)) (hΛ : Comb .univ Λ) (le : ∀ k, Ψ k ≤ Λ (Cs k)) :
    (Q fun x => Q fun y => Q fun z => Ψ ![x, y, z] * Ten ρ U fun i => cs (![x, y, z] i)) ≤ Λ fun x => damp ρ x * U x := by
  have c : Continuous fun k : Fin 3 → ℝ => Ten ρ U fun i => cs (k i) :=
    continuous_tsum (by fun_prop) (H.bd.summable (summable_damp hρ)).abs fun x k => by
      --> x : Site;  k : Fin 3 → ℝ  ⊢ ‖damp ρ x * U x * ∏ i, (fun i => cs (k i)) i (x i)‖ ≤ |damp ρ x * U x|
      grw [Real.norm_eq_abs, abs_mul, ← Cs, abs_Cs_le, mul_one]
  refine (tensor_rule hQ mono (hΨ.fun_mul c) fun d k => ?_).trans ?_
  --> d : Fin 3;  k : Fin 3 → ℝ
  --> ⊢ (Q fun x => Ψ (update k d x) * Ten ρ U fun i => cs (update k d x i)) ≤ ∫ (x : ℝ), Ψ (update k d x) * Ten ρ U fun i => cs (update k d x i) ∂mu1
  · obtain ⟨p, t, hp, ht, -, e⟩ := H.line hρ (fun i => node_cs (k i)) d
    --> p : ℕ → ℝ;  t : ℝ;  hp : Mixture p;  ht : 0 ≤ t
    --> e : ∀ (h : ℤ → ℝ), Bd h → HasSum (fun n => p n * gap h n) (Ten ρ U (update (fun i => cs (k i)) d h) - t * h 0)
    refine h d k p t _ hp ht (c.comp' (by fun_prop)) fun x => ?_
    --> x : ℝ  ⊢ HasSum (fun n => p n * gap (cs x) n) ((Ten ρ U fun i => cs (update k d x i)) - t)
    simpa only [cs_zero, mul_one, apply_update fun _ => cs] using e _ (node_cs x).1
  --> ⊢ ∫ (k : Fin 3 → ℝ), Ψ k * Ten ρ U fun i => cs (k i) ∂mu3 ≤ Λ fun x => damp ρ x * U x
  simp only [← FT_Ten hρ H.bd H.even]
  --> ⊢ … ≤ Λ fun x => ∫ (k : Fin 3 → ℝ), Cs k x * Ten ρ U fun i => cs (k i) ∂mu3
  obtain ⟨i, e⟩ := hΛ.integral fun y => int3 ((continuous_Cs y).fun_mul c)
  --> i : Integrable (fun k => Λ fun y => Cs k y * Ten ρ U fun i => cs (k i)) mu3
  --> e : (Λ fun x => ∫ (k : Fin 3 → ℝ), Cs k x * Ten ρ U fun i => cs (k i) ∂mu3) = ∫ (k : Fin 3 → ℝ), Λ fun y => Cs k y * Ten ρ U fun i => cs (k i) ∂mu3
  refine (integral_mono (int3 (hΨ.fun_mul c)) i fun k => ?_).trans e.ge
  --> k : Fin 3 → ℝ  ⊢ (Ψ k * Ten ρ U fun i => cs (k i)) ≤ Λ fun y => Cs k y * Ten ρ U fun i => cs (k i)
  simp only [hΛ.map_mul_const]
  --> ⊢ (Ψ k * Ten ρ U fun i => cs (k i)) ≤ Λ (Cs k) * Ten ρ U fun i => cs (k i)
  exact mul_le_mul_of_nonneg_right (le k) (Ten_nonneg hρ H.pd H.bd fun _ => node_cs _)

end

end Up

end

section -- Sdp.Lines



/-! The certificate gives one inequality between finitely many values of a `Cone`. -/

namespace Numerics

open Finset Up Function
open Problem (Site)

noncomputable section

theorem en_dK (a) : en (dK a) = dE a := (trim_eq _).symm

def seqn (a : ℕ) (n : ℤ) : ℝ := dict a n.natAbs

theorem seqn_fin {a} (h : a < nF) : seqn a = fun n => del n + dS a * (del (n - (dM a + 1)) + del (n + (dM a + 1))) := by
  ext n; simp only [seqn, dict, if_pos h, del]
  --> n : ℤ
  --> ⊢ (if n.natAbs = 0 then 1 else if n.natAbs = dM a + 1 then dS a else 0) = (if n = 0 then 1 else 0) + dS a * ((if n - (↑(dM a) + 1) = 0 then 1 else 0) + if n + (↑(dM a) + 1) = 0 then 1 else 0)
  split_ifs <;> first | omega | simp

theorem seqn_cos {a} (h : ¬a < nF) : seqn a = cs (dK (a - nF)) := by
  ext n; rw [← cs_abs]; /-> n : ℤ  ⊢ seqn a n = cs (dK (a - nF)) |n| -/ simp [seqn, dict, h, cs]

theorem seqn_zero (h : Facts) : seqn 0 = del := by simp [seqn_fin, (okCone h).1]

theorem node_seqn (h : Facts) (a) : Node (seqn a) :=
  if ha : a < nF then seqn_fin ha ▸ node_pair ((okCone h).1.2.2.1 a ha).2 _ else seqn_cos ha ▸ node_cs _

theorem hasSum_seqn (h : Facts) {a t} (ha : a < nD) (ht : t ∈ Set.Ioo 0 1) :
    HasSum (fun n => (1 - t) ^ n * gap (seqn a) n) (symbol a t * (t * dens t)⁻¹) := by
  have := ht.1
  --> this : 0 < t
  have := dens_pos h t
  --> this : 0 < dens t
  have hl := Set.Ioo.one_sub_mem ht
  --> hl : 1 - t ∈ Set.Ioo 0 1
  rw [symbol, if_pos ha]
  --> ⊢ HasSum … (((1 - t) * if a < nF then 2 * (1 - dS a * t * (1 - t) ^ dM a) * dens t else atom (a - nF) t) * (t * dens t)⁻¹)
  split_ifs with hF
  --> hF : a < nF  ⊢ HasSum … ((1 - t) * (2 * (1 - dS a * t * (1 - t) ^ dM a) * dens t) * (t * dens t)⁻¹)
  · refine ((((hasSum_geo hl 2 0).sub (hasSum_ite_eq 0 2)).sub
      (hasSum_ite_eq (dM a + 1) (2 * dS a * (1 - t) ^ (dM a + 1)))).to ?_).congr_fun fun n => ?_
    --> ⊢ 2 * (1 - (1 - t))⁻¹ + 0 * ((1 - t) / (1 - (1 - t)) ^ 2) - 2 - 2 * dS a * (1 - t) ^ (dM a + 1) = … * (t * dens t)⁻¹
    · simp; /-> ⊢ 2 * t⁻¹ - 2 - 2 * dS a * (1 - t) ^ (dM a + 1) = … * ((dens t)⁻¹ * t⁻¹) -/ field
    --> n : ℕ
    --> ⊢ (1 - t) ^ n * gap (seqn a) n = ((1 - t) ^ n * (2 + 0 * ↑n) - if n = 0 then 2 else 0) - if n = dM a + 1 then 2 * dS a * (1 - t) ^ (dM a + 1) else 0
    simp [gap, seqn, dict, hF]
    --> ⊢ (1 - t) ^ n * ((2 - if n = 0 then 1 else if n = dM a + 1 then dS a else 0) - if n = 0 then 1 else if n = dM a + 1 then dS a else 0) = ((1 - t) ^ n * 2 - if n = 0 then 2 else 0) - …
    split_ifs <;> first | omega | subst_vars; ring
  --> hF : ¬a < nF
  --> ⊢ HasSum (fun n => (1 - t) ^ n * gap (seqn a) n) ((1 - t) * atom (a - nF) t * (t * dens t)⁻¹)
  · exact seqn_cos hF ▸ (hasSum_gap_cs ht _).to (by rw [atom, rest, en_dK]; /-> ⊢ (1 - t) * (2 - t) / t * (dE (a - nF) / den t (dE (a - nF))) = (1 - t) * ((2 - t) * dE (a - nF) * (dens t / den t (dE (a - nF)))) * (t * dens t)⁻¹ -/ field)

def tri (d a b c : ℕ) (i : Fin 3) : ℤ → ℝ := seqn (pick d a b c i)

def alpha (i : Fin 3) : ℝ := gal i

theorem le_alpha (h : Facts) (i) : 1 / 4 ≤ alpha i := (okGreen h).2.2.2.2.2.1 i i.2

theorem alpha_pos (h : Facts) (i) : 0 < alpha i := by linarith [le_alpha h i]

def kern (U : Site → ℝ) (P : Fin 3 → Site → ℝ) (q : ℕ) (z : Site) : ℝ := (if q < 3 then P (ax q) z else 0) + U z

variable {U : Site → ℝ} {P : Fin 3 → Site → ℝ} {ρ : ℝ}

theorem line_nonneg (h : Facts) (H : Cone U P) (hρ : ρ ∈ Set.Ioo 0 1) (d : Fin 3) {b c} (hb : b < nD) (hc : c < nD) :
    0 ≤ ∑ a ∈ range nD, flow d a b c * Ten ρ U (tri d a b c) + yW d 0 b c * Ten ρ (kern U P d) (tri d 0 b c) := by
  have nd (i) : Node (tri d 0 b c i) := node_seqn h _
  obtain ⟨p, t, hp, ht, p0, hs⟩ := H.line hρ nd d
  --> p : ℕ → ℝ;  t : ℝ;  hp : Mixture p;  ht : 0 ≤ t
  --> p0 : p 0 = Ten ρ (P d) (update (tri (↑d) 0 b c) d del)
  --> hs : ∀ (h : ℤ → ℝ), Bd h → HasSum (fun n => p n * gap h n) (Ten ρ U (update (tri (↑d) 0 b c) d h) - t * h 0)
  obtain ⟨F0, S0, -⟩ := (okCone h).1
  --> F0 : 0 < nF;  S0 : dS 0 = 0
  have D0 : 0 < nD := by unfold nD; /-> ⊢ 0 < nF + nA -/ omega
  have e (a) : update (tri d 0 b c) d (seqn a) = tri d a b c := by funext i; /-> i : Fin 3  ⊢ update (tri (↑d) 0 b c) d (seqn a) i = tri (↑d) a b c i -/ fin_cases d <;> fin_cases i <;> rfl
  have C := (Comb.finset (S := .Iio nD) (p := fun a => a) (range nD) (flow d · b c) (by simp)).add
    ((Comb.eval (x := 0) D0).const_mul (yW d 0 b c))
  --> C : Comb (Set.Iio nD) fun u => ∑ a ∈ range nD, flow (↑d) a b c * u a + yW (↑d) 0 b c * u 0
  have s1 := C.hasSum fun a _ => hs _ (node_seqn h a).1
  --> s1 : HasSum (fun n => ∑ a ∈ range nD, flow (↑d) a b c * (fun x => p n * gap (seqn x) n) a + yW (↑d) 0 b c * (fun x => p n * gap (seqn x) n) 0) (∑ a ∈ range nD, flow (↑d) a b c * (Ten ρ U (update (tri (↑d) 0 b c) d (seqn a)) - t * seqn a 0) + yW (↑d) 0 b c * (Ten ρ U (update (tri (↑d) 0 b c) d (seqn 0)) - t * seqn 0 0))
  simp only [e, seqn.eq_1 _ 0, dict, Int.natAbs_zero, if_true, Nat.cast_zero, mul_zero, Real.cos_zero, ite_self] at s1
  --> s1 : HasSum (fun n => ∑ x ∈ range nD, flow (↑d) x b c * (p n * gap (seqn x) n) + yW (↑d) 0 b c * (p n * gap (seqn 0) n)) (∑ x ∈ range nD, flow (↑d) x b c * (Ten ρ U (tri (↑d) x b c) - t * 1) + yW (↑d) 0 b c * (Ten ρ U (tri (↑d) 0 b c) - t * 1))
  have := hp.2 _ _ (yW d 0 b c) (C.bound (u := fun n a => gap (seqn a) n) fun a _ =>
    ((Bd.const _).sub ((node_seqn h a).1.comp _)).sub ((node_seqn h a).1.comp _))
    (s1.congr_fun fun n => (C.map_const_mul _ _).symm) fun l hl => ?_
  --> this : 0 ≤ ∑ x ∈ range nD, flow (↑d) x b c * (Ten ρ U (tri (↑d) x b c) - t * 1) + yW (↑d) 0 b c * (Ten ρ U (tri (↑d) 0 b c) - t * 1) + yW (↑d) 0 b c * p 0
  · have l0 := lines_nonneg h d.2 hb hc (t := 0) (by simp)
    --> l0 : 0 ≤ ∑ a ∈ range nD, flow (↑d) a b c * symbol a 0 + yW (↑d) 0 b c * symbol nD 0
    rw [sum_congr rfl fun a ha => congrArg _ (show symbol a 0 = 2 * dens 0 from ?_)] at l0
    --> l0 : 0 ≤ ∑ a ∈ range nD, flow (↑d) a b c * (2 * dens 0) + yW (↑d) 0 b c * symbol nD 0
    · simp [symbol, ← sum_mul, ← add_mul, dens_pos h] at l0
      --> l0 : 0 ≤ ∑ i ∈ range nD, flow (↑d) i b c + yW (↑d) 0 b c
      rw [Ten, (((hasSum_Ten hρ (H.bdP d) (nd · |>.1)).add (hasSum_Ten hρ H.bd (nd · |>.1))).congr_fun
        (by simp [kern, mul_add, add_mul])).tsum_eq]
      --> ⊢ 0 ≤ … + yW (↑d) 0 b c * (Ten ρ (P d) (tri (↑d) 0 b c) + Ten ρ U (tri (↑d) 0 b c))
      simp only [p0, ← seqn_zero h, e, mul_sub, sum_sub_distrib, ← sum_mul] at this
      --> this : 0 ≤ ∑ x ∈ range nD, flow (↑d) x b c * Ten ρ U (tri (↑d) x b c) - (∑ i ∈ range nD, flow (↑d) i b c) * (t * 1) + (yW (↑d) 0 b c * Ten ρ U (tri (↑d) 0 b c) - yW (↑d) 0 b c * (t * 1)) + yW (↑d) 0 b c * Ten ρ (P d) (tri (↑d) 0 b c)
      linear_combination this + mul_nonneg l0 ht
    --> a : ℕ;  ha : a ∈ range nD  ⊢ symbol a 0 = 2 * dens 0
    rw [mem_range] at ha
    --> ha : a < nD
    rw [symbol, if_pos ha]; split; /-> h✝ : a < nF  ⊢ (1 - 0) * (2 * (1 - dS a * 0 * (1 - 0) ^ dM a) * dens 0) = 2 * dens 0 -/ simp
    --> h✝ : ¬a < nF  ⊢ (1 - 0) * atom (a - nF) 0 = 2 * dens 0
    have := ((okCone h).2.1 (a - nF) (by unfold nD at ha; omega)).1
    --> this : 0 < dE (a - nF)
    simp [atom, rest, den]; /-> ⊢ 2 * dE (a - nF) * (dens 0 / dE (a - nF)) = 2 * dens 0 -/ field
  --> l : ℝ;  hl : l ∈ Set.Ioo 0 1
  --> ⊢ ∃ s, HasSum (fun n => l ^ n * (∑ a ∈ range nD, flow (↑d) a b c * gap (seqn a) n + yW (↑d) 0 b c * gap (seqn 0) n)) s ∧ 0 ≤ s + yW (↑d) 0 b c
  obtain ⟨t, ht, rfl⟩ : ∃ t ∈ Set.Ioo 0 1, l = 1 - t := ⟨_, Set.Ioo.one_sub_mem hl, by simp⟩
  --> ⊢ ∃ s, HasSum (fun n => (1 - t) ^ n * …) s ∧ 0 ≤ s + yW (↑d) 0 b c
  refine ⟨_, (C.hasSum fun a ha => hasSum_seqn h ha ht).congr_fun fun n => (C.map_const_mul _ _).symm, ?_⟩
  --> ⊢ 0 ≤ ∑ a ∈ range nD, flow (↑d) a b c * (fun a => symbol a t * (t * dens t)⁻¹) a + yW (↑d) 0 b c * (fun a => symbol a t * (t * dens t)⁻¹) 0 + yW (↑d) 0 b c
  have t0 := ht.1
  --> t0 : 0 < t
  have := dens_pos h t
  --> this : 0 < dens t
  refine (div_nonneg (lines_nonneg h d.2 hb hc ⟨t0.le, ht.2⟩) (mul_pos t0 this).le).trans_eq ?_
  --> ⊢ (∑ a ∈ range nD, flow (↑d) a b c * symbol a t + yW (↑d) 0 b c * symbol nD t) / (t * dens t) = …
  simp only [← mul_assoc, ← sum_mul]
  --> ⊢ … = (∑ i ∈ range nD, flow (↑d) i b c * symbol i t) * (t * dens t)⁻¹ + yW (↑d) 0 b c * symbol 0 t * (t * dens t)⁻¹ + yW (↑d) 0 b c
  simp [symbol.eq_1 0, symbol.eq_1 nD, D0, F0, S0]; /-> ⊢ (… + yW (↑d) 0 b c * ((2 - t) * dens t)) / (t * dens t) = … * ((dens t)⁻¹ * t⁻¹) + yW (↑d) 0 b c * ((1 - t) * (2 * dens t)) * ((dens t)⁻¹ * t⁻¹) + yW (↑d) 0 b c -/ field

def Qr (u : ℝ → ℝ) : ℝ := ∑ a ∈ range nA, dQ a * u (dK a)

theorem comb_Qr : Comb .univ Qr := .finset' _ _ _

def gamma (i : Fin 3) : ℝ := dC i

theorem gamma_nonneg (h : Facts) (i) : 0 ≤ gamma i := (okCone h).2.2.2.2.1.2 i i.2

theorem under_Qr (h : Facts) (d k) : Under Qr fun x => (1 + eps gamma (update k d x)) / (eps alpha (update k d x) + kappa) ^ 2 := by
  have e (α x) : eps α (update k d x) = eps α (update k d 0) + α d * en x := by simp [eps, Fin.sum_univ_succAbove _ d, en.eq_1 0]; /-> ⊢ α d * en x + (α (d.succAbove 0) * en (k (d.succAbove 0)) + α (d.succAbove 1) * en (k (d.succAbove 1))) = α (d.succAbove 0) * en (k (d.succAbove 0)) + α (d.succAbove 1) * en (k (d.succAbove 1)) + α d * en x -/ ring
  have pos {α : Fin 3 → ℝ} (h : ∀ i, 0 ≤ α i) := (abs_nonneg _).trans (le_eps h (update k d 0) 0)
  --> pos : ∀ {α : Fin 3 → ℝ}, (∀ (i : Fin 3), 0 ≤ α i) → 0 ≤ eps α (update k d 0)
  have a0 := add_nonneg zero_le_one (pos (gamma_nonneg h))
  --> a0 : 0 ≤ 1 + eps gamma (update k d 0)
  convert under_sq (Q := Qr) (.finset _ _ fun a ha => ((okCone h).2.1 a (mem_range.1 ha)).1.trans_eq (en_dK a).symm) a0 (gamma_nonneg h d)
    (add_pos_of_nonneg_of_pos (pos (alpha_pos h · |>.le)) (okCone h).2.2.2.2.1.1) (alpha_pos h d) fun u hu => ?_ using 2 with x
  --> x : ℝ
  --> ⊢ … = (1 + eps gamma (update k d 0) + gamma d * en x) / (eps alpha (update k d 0) + kappa + alpha d * en x) ^ 2
  · rw [e _ x, e _ x]; /-> ⊢ (1 + (eps gamma (update k d 0) + gamma d * en x)) / (eps alpha (update k d 0) + alpha d * en x + kappa) ^ 2 = … -/ ring
  --> u : ℝ;  hu : u ∈ Set.Ioo 0 1
  --> ⊢ Below Qr fun k_1 => (1 + eps gamma (update k d 0) + gamma d * en k_1) * en k_1 / den u (en k_1) ^ 3
  have := hu.1
  --> this : 0 < u
  have : 0 < 2 - u := by linarith [hu.2]
  have s (j hj) := slack_nonneg h (j := j) hj ⟨hu.1.le, hu.2⟩
  --> s : ∀ j < 2, 0 ≤ slack j u
  have := add_nonneg (mul_nonneg a0 (s 0 two_pos)) (mul_nonneg (mul_nonneg (gamma_nonneg h d) (sq_nonneg u)) (s 1 one_lt_two))
  --> this : 0 ≤ (1 + eps gamma (update k d 0)) * slack 0 u + gamma d * u ^ 2 * slack 1 u
  rw [Below, integral_cube hu, le_div_iff₀ (by positivity)]
  --> ⊢ (Qr …) * (u ^ 3 * (2 - u) ^ 5) ≤ (1 + eps gamma (update k d 0)) * (2 * den u 1) + gamma d * (6 * u ^ 2)
  simp only [Qr, en_dK, show ∀ q a c e y : ℝ, q * ((a + c * e) * e / y) = a * (q * e / y) + c * (q * e ^ 2 / y) by intros; /-> ⊢ q✝ * ((a✝ + c✝ * e✝) * e✝ / y✝) = a✝ * (q✝ * e✝ / y✝) + c✝ * (q✝ * e✝ ^ 2 / y✝) -/ ring,
    sum_add_distrib, ← mul_sum]
  --> ⊢ ((1 + eps gamma (update k d 0)) * ∑ i ∈ range nA, dQ i * dE i / den u (dE i) ^ 3 + gamma d * ∑ i ∈ range nA, dQ i * dE i ^ 2 / den u (dE i) ^ 3) * (u ^ 3 * (2 - u) ^ 5) ≤ …
  simp [slack] at this
  --> this : 0 ≤ (1 + eps gamma (update k d 0)) * (2 * den u 1 - u ^ 3 * (2 - u) ^ 5 * ∑ x ∈ range nA, dQ x * dE x / den u (dE x) ^ 3) + gamma d * u ^ 2 * (6 - u * (2 - u) ^ 5 * ∑ x ∈ range nA, dQ x * dE x ^ 2 / den u (dE x) ^ 3)
  linear_combination this

def part (ρ : ℝ) (K : Site → ℝ) (q : ℕ) : ℝ :=
  ∑ a ∈ range (yN q 1), ∑ b ∈ range (yN q nD), ∑ c ∈ range (yN q nD), yW q a b c * Ten ρ K (tri q a b c)

theorem parts_nonneg (h : Facts) (H : Cone U P) (hρ : ρ ∈ Set.Ioo 0 1) {Λ} (hΛ : Comb .univ Λ)
    (le : ∀ k, (1 + eps gamma k) / (eps alpha k + kappa) ^ 2 ≤ Λ (Cs k)) :
    0 ≤ (Λ fun x => damp ρ x * U x) + ∑ q ∈ range 4, part ρ (kern U P q) q := by
  have κ0 := (okCone h).2.2.2.2.1.1
  --> κ0 : 0 < kappa
  grw [← H.quad hρ comb_Qr (fun _ _ l => sum_le_sum fun a ha => mul_le_mul_of_nonneg_left (l _) ((okCone h).2.1 a (mem_range.1 ha)).2.2)
    (by fun_prop (disch := intro k; have := (abs_nonneg _).trans (le_eps (alpha_pos h · |>.le) k 0); positivity)) (under_Qr h) hΛ le]
  --> ⊢ 0 ≤ (Qr fun x => Qr fun y => Qr fun z => (1 + eps gamma ![x, y, z]) / (eps alpha ![x, y, z] + kappa) ^ 2 * Ten ρ U fun i => cs (![x, y, z] i)) + …
  have (d : Fin 3) : 0 ≤ ∑ a ∈ range nD, ∑ b ∈ range nD, ∑ c ∈ range nD, flow d a b c * Ten ρ U (tri d a b c) + part ρ (kern U P d) d := by
    rw [← sum_comm_cycle]
    --> ⊢ 0 ≤ ∑ x ∈ range nD, ∑ y ∈ range nD, ∑ z ∈ range nD, flow (↑d) z x y * Ten ρ U (tri (↑d) z x y) + part ρ (kern U P ↑d) ↑d
    simp [part, yN, ← sum_add_distrib]
    --> ⊢ 0 ≤ ∑ x ∈ range nD, ∑ x_1 ∈ range nD, (∑ z ∈ range nD, flow (↑d) z x x_1 * Ten ρ U (tri (↑d) z x x_1) + yW (↑d) 0 x x_1 * Ten ρ (kern U P ↑d) (tri (↑d) 0 x x_1))
    exact sum_nonneg fun b hb => sum_nonneg fun c hc => line_nonneg h H hρ d (mem_range.1 hb) (mem_range.1 hc)
  obtain ⟨h0, h1, h2⟩ := And.intro (this 0) (And.intro (this 1) (this 2))
  --> h0 : 0 ≤ ∑ a ∈ range nD, ∑ b ∈ range nD, ∑ c ∈ range nD, flow (↑0) a b c * Ten ρ U (tri (↑0) a b c) + part ρ (kern U P ↑0) ↑0
  --> h1 : 0 ≤ ∑ a ∈ range nD, ∑ b ∈ range nD, ∑ c ∈ range nD, flow (↑1) a b c * Ten ρ U (tri (↑1) a b c) + part ρ (kern U P ↑1) ↑1
  --> h2 : 0 ≤ ∑ a ∈ range nD, ∑ b ∈ range nD, ∑ c ∈ range nD, flow (↑2) a b c * Ten ρ U (tri (↑2) a b c) + part ρ (kern U P ↑2) ↑2
  have e (a b c) : tri 0 a b c = tri 3 a b c ∧ tri 1 b c a = tri 3 a b c ∧ tri 2 c a b = tri 3 a b c ∧
      (fun i => cs (![dK a, dK b, dK c] i)) = tri 3 (nF + a) (nF + b) (nF + c) := by
    and_intros <;> funext i <;> fin_cases i <;> simp [tri, pick, seqn_cos]
  rw [sum_comm_cycle] at h1
  --> h1 : 0 ≤ ∑ z ∈ range nD, ∑ x ∈ range nD, ∑ y ∈ range nD, flow (↑1) x y z * Ten ρ U (tri (↑1) x y z) + part ρ (kern U P ↑1) ↑1
  rw [← sum_comm_cycle] at h2
  --> h2 : 0 ≤ ∑ x ∈ range nD, ∑ y ∈ range nD, ∑ z ∈ range nD, flow (↑2) z x y * Ten ρ U (tri (↑2) z x y) + part ρ (kern U P ↑2) ↑2
  simp only [flow, show (2 : Fin 3).1 = 2 from rfl, Fin.val_zero, Fin.val_one, ne_eq, Nat.reduceEqDiff, not_true, not_false_eq_true, reduceIte,
    e, sub_mul, add_mul, sum_add_distrib, sum_sub_distrib] at h0 h1 h2
  --> h1 : 0 ≤ ∑ x ∈ range nD, ∑ x_1 ∈ range nD, ∑ x_2 ∈ range nD, fW 1 x_1 x_2 x * Ten ρ U (tri 3 x x_1 x_2) + part ρ (kern U P 1) 1
  --> h2 : 0 ≤ ∑ x ∈ range nD, ∑ x_1 ∈ range nD, ∑ x_2 ∈ range nD, fW 2 x_2 x x_1 * Ten ρ U (tri 3 x x_1 x_2) + part ρ (kern U P 2) 2
  rw [sum_range, Fin.sum_univ_four]
  --> ⊢ 0 ≤ … + (part ρ (kern U P ↑0) ↑0 + part ρ (kern U P ↑1) ↑1 + part ρ (kern U P ↑2) ↑2 + part ρ (kern U P ↑3) ↑3)
  rw [show (Qr _) = ∑ a ∈ range nA, ∑ b ∈ range nA, ∑ c ∈ range nA, quad a b c * Ten ρ U (tri 3 (nF + a) (nF + b) (nF + c)) by
    simp only [Qr, mul_sum, e]
    --> ⊢ ∑ x ∈ range nA, ∑ x_1 ∈ range nA, ∑ i ∈ range nA, dQ x * (dQ x_1 * (dQ i * ((1 + eps gamma ![dK x, dK x_1, dK i]) / (eps alpha ![dK x, dK x_1, dK i] + kappa) ^ 2 * Ten ρ U (tri 3 (nF + x) (nF + x_1) (nF + i))))) = …
    congr! 3
    --> x✝² : ℕ;  a✝² : x✝² ∈ range nA;  x✝¹ : ℕ;  a✝¹ : x✝¹ ∈ range nA;  x✝ : ℕ;  a✝ : x✝ ∈ range nA
    --> ⊢ dQ x✝² * (dQ x✝¹ * (dQ x✝ * ((1 + eps gamma ![dK x✝², dK x✝¹, dK x✝]) / (eps alpha ![dK x✝², dK x✝¹, dK x✝] + kappa) ^ 2 * Ten ρ U (tri 3 (nF + x✝²) (nF + x✝¹) (nF + x✝))))) = quad x✝² x✝¹ x✝ * Ten ρ U (tri 3 (nF + x✝²) (nF + x✝¹) (nF + x✝))
    simp [quad, eps, Fin.sum_univ_three, alpha, gamma, en_dK]; /-> ⊢ dQ x✝² * (dQ x✝¹ * (dQ x✝ * ((1 + (dC 0 * dE x✝² + dC 1 * dE x✝¹ + dC 2 * dE x✝)) / (gal 0 * dE x✝² + gal 1 * dE x✝¹ + gal 2 * dE x✝ + kappa) ^ 2 * …))) = dQ x✝² * dQ x✝¹ * dQ x✝ * (1 + dC 0 * dE x✝² + dC 1 * dE x✝¹ + dC 2 * dE x✝) / (gal 0 * dE x✝² + gal 1 * dE x✝¹ + gal 2 * dE x✝ + kappa) ^ 2 * … -/ ring]
  --> ⊢ 0 ≤ ∑ a ∈ range nA, ∑ b ∈ range nA, ∑ c ∈ range nA, quad a b c * Ten ρ U (tri 3 (nF + a) (nF + b) (nF + c)) + …
  have lo (f : ℕ → ℝ) : ∑ a ∈ range nD, (if a < nF then f a else 0) = ∑ a ∈ range nF, f a := by simp [nD, sum_range_add, sum_range (n := nF)]
  have hi (f : ℕ → ℝ) : ∑ a ∈ range nD, (if a < nF then 0 else f a) = ∑ a ∈ range nA, f (nF + a) := by simp [nD, sum_range_add, sum_range (n := nF)]
  simp only [ite_and, ite_or, ite_mul, zero_mul, sum_ite_irrel, sum_const_zero, lo, hi, Nat.add_sub_cancel_left] at h0
  simp [part.eq_1 _ _ 3, yN, show kern U P 3 = U by ext; /-> x✝ : Site  ⊢ kern U P 3 x✝ = U x✝ -/ simp [kern]]
  --> ⊢ 0 ≤ … + (part ρ (kern U P 0) 0 + part ρ (kern U P 1) 1 + part ρ (kern U P 2) 2 + ∑ x ∈ range nF, ∑ x_1 ∈ range nF, ∑ x_2 ∈ range nF, yW 3 x x_1 x_2 * Ten ρ U (tri 3 x x_1 x_2))
  linear_combination h0 + h1 + h2

def zPt (n : ℕ) : Site := fun i => zCo n i - nW

theorem zAbs_eq (n) (i : Fin 3) : zAbs n i = (zPt n i).natAbs := by unfold zAbs zPt; /-> ⊢ zCo n ↑i - nW + (nW - zCo n ↑i) = (↑(zCo n ↑i) - ↑nW).natAbs -/ omega

theorem tsum_box {F : Site → ℝ} (h : ∀ z i, nW < (z i).natAbs → F z = 0) : ∑' z, F z = ∑ n ∈ range (nL ^ 3), F (zPt n) := by
  rw [sum_range, ← tsum_fintype (L := .unconditional _), Injective.tsum_eq (g := fun n : Fin _ => zPt n)]
  --> ⊢ Injective fun n => zPt ↑n
  · exact fun a b e => finFunctionFinEquiv.symm.injective (funext fun i => Fin.ext (Nat.cast_injective (sub_left_injective (congrFun e i))))
  --> ⊢ support F ⊆ Set.range fun n => zPt ↑n
  intro z hz
  --> z : Site;  hz : z ∈ support F  ⊢ z ∈ Set.range fun n => zPt ↑n
  replace h (i) := mt (h z i) hz
  --> h : ∀ (i : Fin 3), ¬nW < (z i).natAbs
  obtain ⟨n, e⟩ := finFunctionFinEquiv.symm.surjective fun i => (⟨(z i + nW).toNat, by have := h i; unfold nL; omega⟩ : Fin nL)
  --> n : Fin (nL ^ 3);  e : finFunctionFinEquiv.symm n = fun i => ⟨(z i + ↑nW).toNat, ⋯⟩
  refine ⟨n, funext fun i => ?_⟩
  --> i : Fin 3  ⊢ (fun n => zPt ↑n) n i = z i
  have : zCo n i = (z i + nW).toNat := congr(($e i).1)
  have := h i
  --> this : ¬nW < (z i).natAbs
  simp only [zPt]; /-> ⊢ ↑(zCo ↑n ↑i) - ↑nW = z i -/ omega

theorem part_eq (h : Facts) {K : Site → ℝ} {q} (hK : q < 3 → ∀ z, z (ax q) = 0 → 1 < ∑ i, (z i).natAbs → K z = 0) :
    part ρ K q = ∑ n ∈ range (nL ^ 3), damp ρ (zPt n) * K (zPt n) * gam q n := by
  obtain ⟨F0, -, hF, -⟩ := (okCone h).1
  --> F0 : 0 < nF;  hF : ∀ a < nF, dM a < nW ∧ |dS a| ≤ 1 / 2
  simp only [gam, ← ite_not (zRows .. = 0), ite_sum_zero, mul_sum, sum_comm (s := range (nL ^ 3)), part]
  --> ⊢ ∑ a ∈ range (yN q 1), ∑ b ∈ range (yN q nD), ∑ c ∈ range (yN q nD), yW q a b c * Ten ρ K (tri q a b c) = ∑ x ∈ range (yN q 1), ∑ x_1 ∈ range (yN q nD), ∑ y ∈ range (yN q nD), ∑ x_2 ∈ range (nL ^ 3), damp ρ (zPt x_2) * K (zPt x_2) * if ¬zRows q x_2 = 0 then yW q x x_1 y * ∏ i ∈ range 3, dict (pick q x x_1 y i) (zAbs x_2 i) else 0
  congr! 3 with a ha b hb c hc
  --> a : ℕ;  ha : a ∈ range (yN q 1);  b : ℕ;  hb : b ∈ range (yN q nD);  c : ℕ;  hc : c ∈ range (yN q nD)
  --> ⊢ yW q a b c * Ten ρ K (tri q a b c) = ∑ x ∈ range (nL ^ 3), damp ρ (zPt x) * K (zPt x) * if ¬zRows q x = 0 then yW q a b c * ∏ i ∈ range 3, dict (pick q a b c i) (zAbs x i) else 0
  have key (hq : q < 3) (z) (hz : ¬(z (ax q) = 0 ∧ ∑ i, (z i).natAbs < 2)) : damp ρ z * K z * ∏ i, tri q a b c i (z i) = 0 := by
    by_cases e : z (ax q) = 0
    --> e : z (ax q) = 0
    · simp [hK hq z e (by omega)]
    --> e : ¬z (ax q) = 0
    simp [yN, hq] at ha
    --> ha : a = 0
    rw [prod_eq_zero (mem_univ (ax q)) (by simp [tri, pick, ax_val, ha, seqn_zero h, del, e]), mul_zero]
  rw [Ten, tsum_box fun z i hi => ?_, mul_sum]
  --> ⊢ ∑ i ∈ range (nL ^ 3), yW q a b c * (damp ρ (zPt i) * K (zPt i) * ∏ i_1, tri q a b c i_1 (zPt i i_1)) = …
  · congr! 1 with n
    --> n : ℕ;  a✝ : n ∈ range (nL ^ 3)
    --> ⊢ yW q a b c * (damp ρ (zPt n) * K (zPt n) * ∏ i, tri q a b c i (zPt n i)) = damp ρ (zPt n) * K (zPt n) * if ¬zRows q n = 0 then yW q a b c * ∏ i ∈ range 3, dict (pick q a b c i) (zAbs n i) else 0
    split_ifs with e
    --> e : zRows q n = 0
    --> ⊢ yW q a b c * (damp ρ (zPt n) * K (zPt n) * ∏ i, tri q a b c i (zPt n i)) = damp ρ (zPt n) * K (zPt n) * 0
    · have hq : q < 3 := by_contra fun hq => by simp [zRows, hq] at e
      lift q to Fin 3 using hq
      --> q : Fin 3;  hK : ↑q < 3 → ∀ (z : Site), z (ax ↑q) = 0 → 1 < ∑ i, (z i).natAbs → K z = 0
      --> ha : a ∈ range (yN (↑q) 1);  hb : b ∈ range (yN (↑q) nD);  hc : c ∈ range (yN (↑q) nD)
      --> key : ↑q < 3 → ∀ (z : Site), ¬(z (ax ↑q) = 0 ∧ ∑ i, (z i).natAbs < 2) → damp ρ z * K z * ∏ i, tri (↑q) a b c i (z i) = 0
      --> e : zRows (↑q) n = 0
      --> ⊢ yW (↑q) a b c * (damp ρ (zPt n) * K (zPt n) * ∏ i, tri (↑q) a b c i (zPt n i)) = damp ρ (zPt n) * K (zPt n) * 0
      rw [key q.2 _ (by simpa [zRows, zNorm, sum_range, zAbs_eq] using e)]; /-> ⊢ yW (↑q) a b c * 0 = damp ρ (zPt n) * K (zPt n) * 0 -/ simp
    --> e : ¬zRows q n = 0  ⊢ … = damp ρ (zPt n) * K (zPt n) * (yW q a b c * …)
    · simp only [prod_range, zAbs_eq, tri, seqn]; /-> ⊢ yW q a b c * (damp ρ (zPt n) * K (zPt n) * ∏ i, dict (pick q a b c ↑i) (zPt n i).natAbs) = damp ρ (zPt n) * K (zPt n) * (yW q a b c * ∏ i, dict (pick q a b c ↑i) (zPt n i).natAbs) -/ ring
  --> z : Site;  i : Fin 3;  hi : nW < (z i).natAbs  ⊢ damp ρ z * K z * ∏ i, tri q a b c i (z i) = 0
  by_cases hq : q < 3
  --> hq : q < 3
  · have := single_le_sum (f := fun i => (z i).natAbs) (by simp) (mem_univ i)
    --> this : (z i).natAbs ≤ ∑ x, (z x).natAbs
    have := hF 0 F0
    --> this : dM 0 < nW ∧ |dS 0| ≤ 1 / 2
    exact key hq z (by omega)
  --> hq : ¬q < 3
  simp [yN, hq] at ha hb hc
  --> ha : a < nF;  hb : b < nF;  hc : c < nF
  have l : pick q a b c i < nF := by unfold pick; /-> ⊢ (if ↑i = q % 3 then a else if ↑i = (q + 1) % 3 then b else c) < nF -/ split_ifs <;> assumption
  have := hF _ l
  --> this : dM (pick q a b c ↑i) < nW ∧ |dS (pick q a b c ↑i)| ≤ 1 / 2
  rw [prod_eq_zero (mem_univ i) (by rw [tri, seqn, dict, if_pos l, if_neg, if_neg] <;> omega), mul_zero]

theorem cone_nonneg (h : Facts) {D} (hD : PD D) (e : lap alpha (lap alpha D) = U) (H : Cone U P)
    (hP : ∀ d z, 1 < ∑ i, (z i).natAbs → P d z = -U z) :
    0 ≤ D 0 + lap gamma D 0 + ∑ q ∈ range 4, ∑ n ∈ range (nL ^ 3), kern U P q (zPt n) * gam q n := by
  obtain ⟨Λ, hΛ, le, hl⟩ := exists_comb' (alpha_pos h · |>.le) (gamma_nonneg h) (okCone h).2.2.2.2.1.1
  --> Λ : (Site → ℝ) → ℝ;  hΛ : Comb Set.univ Λ
  --> le : ∀ (k : Fin 3 → ℝ), (1 + eps gamma k) / (eps alpha k + kappa) ^ 2 ≤ Λ (Cs k)
  --> hl : ∀ (D : Site → ℝ), PD D → Λ (lap alpha (lap alpha D)) ≤ D 0 + lap gamma D 0
  have := fun ρ hρ => parts_nonneg (ρ := ρ) h H hρ hΛ le
  --> this : ∀ ρ ∈ Set.Ioo 0 1, 0 ≤ (Λ fun x => damp ρ x * U x) + ∑ q ∈ range 4, part ρ (kern U P q) q
  simp only [fun ρ q => part_eq h (ρ := ρ) (K := kern U P q) (q := q) fun hq z _ hz => by simp [kern, hq, hP _ z hz]] at this
  --> this : ∀ ρ ∈ Set.Ioo 0 1, 0 ≤ (Λ fun x => damp ρ x * U x) + ∑ x ∈ range 4, ∑ n ∈ range (nL ^ 3), damp ρ (zPt n) * kern U P x (zPt n) * gam x n
  have c (x) : Continuous (damp · x) := by unfold damp; /-> ⊢ Continuous fun x_1 => ∏ i, x_1 ^ (x i).natAbs -/ fun_prop
  grw [← hl D hD, e]
  --> ⊢ 0 ≤ Λ U + ∑ q ∈ range 4, ∑ n ∈ range (nL ^ 3), kern U P q (zPt n) * gam q n
  simpa [damp] using le_on_closure this continuousOn_const ((hΛ.cont (by fun_prop)).fun_add (by fun_prop)).continuousOn
    (x := 1) (by simp)

end

end Numerics

end

section -- Sdp.Contact


/-! The free state gives a `Cone`. -/

namespace Up

open Finset Function Ising
open Problem (Site coupling)

noncomputable section

variable (β : ℝ) (α : Fin 3 → ℝ) (d : Fin 3)

def Dk (z : Site) : ℝ := ∑ i, α i * res β i * dgreen α i z - G2 β z

def Uk : Site → ℝ := lap α (lap α (Dk β α))

def hsum : Obs Site := fun σ => ∑ i, α i * (sp (ev i) σ + if i = d then 0 else sp (-ev i) σ)

/-- The Laplacian of the spin at the origin, with the spin at `-ev d` eliminated by the DLR equations. -/
def Rt : Obs Site := fun σ => 2 * (∑ i, α i) * sp 0 σ - hsum α d σ - α d / Real.sinh (2 * (β * coupling d)) * sp 0 σ *
  (Real.cosh (2 * (β * coupling d)) + Real.exp (-2 * β * sp 0 σ * hsum coupling d σ))

def Pt (z : Site) : ℝ := Free (tb β) fun σ => Rt β α d σ * Rt β α d (σ ∘ fun u => mirror d 0 (u + z))

variable {β α d}

theorem Uk_eq (hα : ∀ i, 1 / 4 ≤ α i) (z) : Uk β α z = ∑ i, α i ^ 2 * res β i * d2 (ev i) delta z - lap α (lap α (G2 β)) z := by
  have C := (Comb.lap' α z).bind fun x _ => Comb.lap' α x
  --> C : Comb Set.univ fun u => lap α (fun x => lap α u x) z
  refine (C.map_sub _ _).trans (congrArg (· - _) ((C.map_sum _ _).trans (sum_congr rfl fun i _ => (C.map_const_mul _ _).trans ?_)))
  --> i : Fin 3;  x✝ : i ∈ univ
  --> ⊢ α i * res β i * lap α (fun x => lap α (dgreen α i) x) z = α i ^ 2 * res β i * d2 (ev i) delta z
  have I := integrable_dgreen hα i
  --> I : MeasureTheory.Integrable (fun k => α i * en (k i) / eps α k ^ 2) mu3
  have pos (i) : 0 < α i := by linarith [hα i]
  suffices lap α (lap α (dgreen α i)) = lap (Pi.single i (α i)) delta by rw [this]; simp [lap, Pi.single_apply]; /-> this : lap α (lap α (dgreen α i)) = lap (Pi.single i (α i)) delta  ⊢ α i * res β i * (α i * d2 (ev i) delta z) = α i ^ 2 * res β i * d2 (ev i) delta z -/ ring
  rw [dgreen, lap_FT I, lap_FT (I.mul_bdd (g := eps α) (c := ∑ i, |α i| * 4) (by fun_prop) (.of_forall fun k => norm_sum_le_of_le _ fun i _ => by
    --> x✝¹ : i✝ ∈ univ;  I : MeasureTheory.Integrable (fun k => α i✝ * en (k i✝) / eps α k ^ 2) mu3
    --> k : Fin 3 → ℝ  ⊢ ‖α i * en (k i)‖ ≤ |α i| * 4
    grw [Real.norm_eq_abs, abs_mul, abs_en_le])), ← FT_one, lap_FT (by simp)]
  --> ⊢ (FT fun k => α i * en (k i) / eps α k ^ 2 * eps α k * eps α k) = FT fun k => 1 * eps (Pi.single i (α i)) k
  refine funext fun x => MeasureTheory.integral_congr_ae (ae_mu3.mono fun k hk => ?_)
  --> x : Site;  k : Fin 3 → ℝ;  hk : ∀ (i : Fin 3), k i ∈ Set.Ioc 0 1
  --> ⊢ (fun k => (fun k => …) k * Cs k x) k = (fun k => (fun k => 1 * eps (Pi.single i (α i)) k) k * Cs k x) k
  have := eps_pos pos hk
  --> this : 0 < eps α k
  field_simp; /-> ⊢ α i * en (k i) * Cs k x = Cs k x * eps (Pi.single i (α i)) k -/ simp [eps, Pi.single_apply, mul_comm]

theorem Rt_congr {σ τ : Cfg Site} (h : σ 0 = τ 0 ∧ ∀ i, σ (ev i) = τ (ev i) ∧ (i ≠ d → σ (-ev i) = τ (-ev i))) :
    Rt β α d σ = Rt β α d τ := by simp +contextual only [Rt, hsum, sp, h, ne_eq, not_false_eq_true]

@[fun_prop] theorem local_Rt : Local fun σ => Rt β α d σ := by unfold Rt hsum; /-> ⊢ Local fun σ => (2 * ∑ i, α i) * sp 0 σ - ∑ i, α i * (sp (ev i) σ + if i = d then 0 else sp (-ev i) σ) - α d / Real.sinh (2 * (β * coupling d)) * sp 0 σ * (Real.cosh (2 * (β * coupling d)) + Real.exp (-2 * β * sp 0 σ * ∑ i, coupling i * (sp (ev i) σ + if i = d then 0 else sp (-ev i) σ))) -/ fun_prop

theorem Rt_eq (hβ : 0 < β) (σ) : Rt β α d σ = lap α (sp · σ) 0 - α d * (cth β d / 2 * sp 0 σ - sp (-ev d) σ +
    (cth β d / 2 * sp 0 σ + sp (-ev d) σ) * Real.exp (-2 * (sp 0 σ * locField β 0 σ))) := by
  have e (α) : hsum α d σ = ∑ i, α i * (sp (ev i) σ + sp (-ev i) σ) - α d * sp (-ev d) σ := by
    simp [hsum, Fin.sum_univ_succAbove _ d]; /-> ⊢ α d * sp (ev d) σ + (α (d.succAbove 0) * (sp (ev (d.succAbove 0)) σ + sp (-ev (d.succAbove 0)) σ) + α (d.succAbove 1) * (sp (ev (d.succAbove 1)) σ + sp (-ev (d.succAbove 1)) σ)) = α d * (sp (ev d) σ + sp (-ev d) σ) + (α (d.succAbove 0) * (sp (ev (d.succAbove 0)) σ + sp (-ev (d.succAbove 0)) σ) + α (d.succAbove 1) * (sp (ev (d.succAbove 1)) σ + sp (-ev (d.succAbove 1)) σ)) - α d * sp (-ev d) σ -/ ring
  have e1 : -2 * β * sp 0 σ * hsum coupling d σ = -2 * (sp 0 σ * locField β 0 σ) + 2 * (β * coupling d) * (sp 0 σ * sp (-ev d) σ) := by
    simp [e, locField, Fin.sum_univ_three]; /-> ⊢ -(2 * β * sp 0 σ * (coupling 0 * (sp (ev 0) σ + sp (-ev 0) σ) + coupling 1 * (sp (ev 1) σ + sp (-ev 1) σ) + coupling 2 * (sp (ev 2) σ + sp (-ev 2) σ) - coupling d * sp (-ev d) σ)) = -(2 * (sp 0 σ * (β * coupling 0 * (sp (Pi.single 0 1) σ + sp (-Pi.single 0 1) σ) + β * coupling 1 * (sp (Pi.single 1 1) σ + sp (-Pi.single 1 1) σ) + β * coupling 2 * (sp (Pi.single 2 1) σ + sp (-Pi.single 2 1) σ)))) + … -/ ring
  have e2 : lap α (sp · σ) 0 = 2 * (∑ i, α i) * sp 0 σ - hsum α d σ - α d * sp (-ev d) σ := by
    simp [e, lap, d2, Fin.sum_univ_three]; /-> ⊢ α 0 * (2 * sp 0 σ - sp (ev 0) σ - sp (-ev 0) σ) + α 1 * (2 * sp 0 σ - sp (ev 1) σ - sp (-ev 1) σ) + α 2 * (2 * sp 0 σ - sp (ev 2) σ - sp (-ev 2) σ) = 2 * (α 0 + α 1 + α 2) * sp 0 σ - (α 0 * (sp (ev 0) σ + sp (-ev 0) σ) + α 1 * (sp (ev 1) σ + sp (-ev 1) σ) + α 2 * (sp (ev 2) σ + sp (-ev 2) σ) - α d * sp (-ev d) σ) - α d * sp (-ev d) σ -/ ring
  have := (sinh_pos (mul_pos hβ (coupling_pos d))).ne'
  --> this : Real.sinh (β * coupling d) ≠ 0
  rw [Rt, e1, e2, Real.exp_add, exp_eq_edge, cth]
  generalize β * coupling d = K at this
  --> K : ℝ;  this : Real.sinh K ≠ 0
  --> ⊢ (2 * ∑ i, α i) * sp 0 σ - hsum α d σ - α d / Real.sinh (2 * K) * sp 0 σ * (Real.cosh (2 * K) + … * (Real.cosh (2 * K) * edge (Real.tanh (2 * K)) 0 (-ev d) σ)) = (2 * ∑ i, α i) * sp 0 σ - hsum α d σ - α d * sp (-ev d) σ - α d * ((Real.tanh K + (Real.tanh K)⁻¹) / 2 * sp 0 σ - sp (-ev d) σ + ((Real.tanh K + (Real.tanh K)⁻¹) / 2 * sp 0 σ + sp (-ev d) σ) * Real.exp (-2 * (sp 0 σ * locField β 0 σ)))
  simp only [edge, Real.tanh_eq_sinh_div_cosh, Real.cosh_two_mul, Real.sinh_two_mul]
  rcases sp_cases 0 σ with h | h <;> rw [h] <;> field

theorem Rt_mul (hβ : 0 < β) {f} (hf : Local f) : Free (tb β) (fun σ => Rt β α d σ * f σ) =
    lap α (fun u => Free (tb β) fun σ => sp u σ * f σ) 0 -
      α d * Free (tb β) fun σ => (cth β d / 2 * sp 0 σ - sp (-ev d) σ) * (f σ - f (σ * minus {0})) := by
  rw [← add_left_inj (α d * Free (tb β) _)]
  --> ⊢ … + α d * (Free (tb β)) ?m.92 = (… - …) + α d * (Free (tb β)) ?m.92
  nth_rw 1 [lim_flip_site (f := fun σ => (cth β d / 2 * sp 0 σ + sp (-ev d) σ) * f σ) hβ.le 0 (by fun_prop)]
  --> ⊢ (… + α d * (Lim false (tb β)) fun σ => (cth β d / 2 * sp 0 σ + sp (-ev d) σ) * f σ * Real.exp (-2 * (sp 0 σ * locField β 0 σ))) = … + α d * (Free (tb β)) fun σ => (cth β d / 2 * sp 0 (σ * minus {0}) + sp (-ev d) (σ * minus {0})) * f (σ * minus {0})
  rw [← (Comb.lap' α 0).lin_comm]
  --> ⊢ … = (((Free (tb β)) fun y => lap α (fun u => sp u y * f y) 0) - …) + …
  simp only [← lin_const_mul, ← lin_sub, ← lin_add]
  --> ⊢ ((Free (tb β)) fun σ => Rt β α d σ * f σ + α d * (… * …)) = (Free (tb β)) fun σ => lap α (fun u => sp u σ * f σ) 0 - α d * (… * (f σ - f (σ * minus {0}))) + α d * (… * f (σ * minus {0}))
  exact lin_congr _ fun σ => by simp [Rt_eq hβ, sp_minus, (Comb.lap' α 0).map_mul_const]; /-> σ : Cfg Site  ⊢ (lap α (fun x => sp x σ) 0 - α d * (cth β d / 2 * sp 0 σ - sp (-ev d) σ + … * Real.exp (-(2 * (sp 0 σ * locField β 0 σ))))) * f σ + α d * ((cth β d / 2 * sp 0 σ + sp (-ev d) σ) * f σ * Real.exp (-(2 * (sp 0 σ * locField β 0 σ)))) = lap α (fun x => sp x σ) 0 * f σ - … + α d * ((-(cth β d / 2 * sp 0 σ) + sp (-ev d) σ) * f (σ * minus {0})) -/ ring

theorem Rt_sp (hβ : 0 < β) (w) : Free (tb β) (fun σ => Rt β α d σ * sp w σ) = lap α (G2 β) w - α d * res β d * delta w := by
  simp only [Rt_mul hβ (.sp w), ← G2_sub hβ.le, lap_sub_const, zero_sub, (even3_G2 hβ.le).lap.neg, mul_assoc]
  --> ⊢ (lap α (G2 β) w - α d * (Free (tb β)) fun σ => (cth β d / 2 * sp 0 σ - sp (-ev d) σ) * (sp w σ - sp w (σ * minus {0}))) = lap α (G2 β) w - α d * (res β d * delta w)
  congr 2
  --> ⊢ ((Free (tb β)) …) = res β d * delta w
  by_cases h : w = 0 <;> simp [h, delta, sp_minus]
  --> h : w = 0
  --> ⊢ ((Free (tb β)) fun σ => (cth β d / 2 * sp 0 σ - sp (-ev d) σ) * (sp 0 σ + sp 0 σ)) = res β d
  rw [lin_congr (g := fun σ => cth β d - 2 * (sp 0 σ * sp (-ev d) σ)) _ fun σ => by linear_combination cth β d * sp_sq 0 σ,
    lin_sub, lim_const (adm_tb hβ.le), lin_const_mul, ← G2, (even3_G2 hβ.le).neg, res]

theorem Pt_eq (hβ : 0 < β) (hα : ∀ i, 1 / 4 ≤ α i) {z : Site} (hz : 0 < z d ∨ 1 < ∑ i, (z i).natAbs) : Pt β α d z = -Uk β α z := by
  have ne : z ≠ 0 ∧ ∀ i, z + ev i ≠ 0 ∧ (i ≠ d → z - ev i ≠ 0) := by
    simp only [ne_eq, add_eq_zero_iff_eq_neg, sub_eq_zero]
    --> ⊢ ¬z = 0 ∧ ∀ (i : Fin 3), ¬z = -ev i ∧ (¬i = d → ¬z = ev i)
    refine ⟨?_, fun i => ⟨?_, fun h => ?_⟩⟩ <;> rintro rfl <;> simp [Pi.single_apply, apply_ite Int.natAbs] at hz <;> split at hz <;> omega
  have m0 : mirror d 0 0 = 0 := by simp [mirror]
  have e1 (σ) : Rt β α d ((σ * minus {0}) ∘ fun u => mirror d 0 (u + z)) = Rt β α d (σ ∘ fun u => mirror d 0 (u + z)) :=
    Rt_congr (by simp +contextual [minus, (mirror_involutive d 0).eq_iff, m0, add_comm _ z, ← sub_eq_add_neg, ne])
  have e2 (u) := (lim_symm (b := false) hβ.le (fun u => mirror d 0 (u + z)) (fun i => by
    --> u : Site;  i : Fin 3
    --> ⊢ (∀ (x : Site), mirror d 0 (x + z) i = mirror d 0 (0 + z) i + x i) ∨ ∀ (x : Site), mirror d 0 (x + z) i = mirror d 0 (0 + z) i - x i
    by_cases h : i = d <;> simp [h, mirror, add_comm, sub_eq_add_neg]) (by fun_prop)).trans (Rt_sp (α := α) (d := d) hβ (mirror d 0 u - z))
  --> e2 : ∀ (u : Site), ((Lim false (tb β)) fun σ => Rt β α d (σ ∘ fun u => mirror d 0 (u + z)) * sp (mirror d 0 u - z) (σ ∘ fun u => mirror d 0 (u + z))) = lap α (G2 β) (mirror d 0 u - z) - α d * res β d * delta (mirror d 0 u - z)
  simp only [sp_comp, sub_add_cancel, mirror_mirror, mul_comm (Rt ..)] at e2
  --> e2 : ∀ (u : Site), ((Lim false (tb β)) fun σ => sp u σ * …) = …
  have e3 {g} (h : Even3 g) : lap α (fun u => g (mirror d 0 u - z)) 0 = lap α g z := by
    rw [lap_mirror (g := fun u => g (u - z)), lap_sub_const, m0, zero_sub, h.lap.neg]
  rw [Pt, Rt_mul hβ (local_Rt.comp _), Uk_eq hα]
  --> ⊢ (lap α (fun u => (Free (tb β)) fun σ => sp u σ * Rt β α d (σ ∘ fun u => mirror d 0 (u + z))) 0 - α d * (Free (tb β)) fun σ => (cth β d / 2 * sp 0 σ - sp (-ev d) σ) * (Rt β α d (σ ∘ fun u => mirror d 0 (u + z)) - Rt β α d ((σ * minus {0}) ∘ fun u => mirror d 0 (u + z)))) = -(∑ i, α i ^ 2 * res β i * d2 (ev i) delta z - lap α (lap α (G2 β)) z)
  simp only [e1, e2, (Comb.lap' α 0).map_sub, (Comb.lap' α 0).map_const_mul, e3 even3_delta, e3 (even3_G2 hβ.le).lap]
  --> ⊢ (lap α (lap α (G2 β)) z - α d * res β d * lap α delta z - α d * (Free (tb β)) fun σ => … * (… - Rt β α d (σ ∘ fun u => mirror d 0 (u + z)))) = …
  simp [lap.eq_1 α delta, Fin.sum_univ_succAbove _ d, d2, delta, ne, -mul_ite]; /-> ⊢ α d * res β d * (α d * if z - ev d = 0 then 1 else 0) = α d ^ 2 * res β d * if z - ev d = 0 then 1 else 0 -/ ring

theorem PD.bd {g} (h : PD g) : Bd g := ⟨g 0, fun v => abs_le.2 ⟨by
  --> ⊢ -g 0 ≤ g v
  have h1 := h.nonneg ((Comb.at v).add (.at 0))
  --> h1 : 0 ≤ (fun x => (fun y => g (x - y)) v + (fun y => g (x - y)) 0) v + (fun x => (fun y => g (x - y)) v + (fun y => g (x - y)) 0) 0
  have h2 := h.symm 0 trivial v trivial
  --> h2 : g (0 - v) = g (v - 0)
  simp at h1 h2; linarith, h.le_zero v⟩⟩

theorem cone (hβ : 0 < β) (hα : ∀ i, 1 / 4 ≤ α i) (h : PD (Dk β α)) : Cone (Uk β α) (Pt β α) := by
  have pos (i) : 0 ≤ α i := by linarith [hα i]
  have pd := (h.lap pos).lap pos
  --> pd : PD (lap α (lap α (Dk β α)))
  refine ⟨pd, .lap (.lap fun s z => ?_), pd.bd, fun d => ?_, fun d z h => Pt_eq hβ hα (.inl h), fun d n => ?_⟩
  --> s : Fin 3 → ℤˣ;  z : Site  ⊢ Dk β α (s • z) = Dk β α z
  · simp only [Dk, dgreen, even3_FT s, even3_G2 hβ.le s]
  --> d : Fin 3  ⊢ Bd (Pt β α d)
  · have b : Bd (Rt β α d) := local_Rt.induction (P := Bd) (fun _ => ⟨1, by simp⟩) (fun _ _ => .add) fun c _ => .mul (.const c)
    obtain ⟨c, hc⟩ := (b.comp Prod.fst).mul (b.comp Prod.snd)
    --> c : ℝ;  hc : ∀ (x : Cfg Site × Cfg Site), |(fun x => Rt β α d x.1 * Rt β α d x.2) x| ≤ c
    exact ⟨c, fun z => abs_lim_le (adm_tb hβ.le) (local_Rt.mul (local_Rt.comp _)) fun _ => hc (_, _)⟩
  --> d : Fin 3;  n : ℕ  ⊢ PSD fun u v => Pt β α d (update (u.2 - v.2) d (↑n + ↑u.1 + ↑v.1))
  refine ((RSq.sq (i := d) (n := -n) (f := fun (u : ℕ × Site) σ => Rt β α d (σ ∘ (· + update (-u.2) d u.1))) fun u =>
    ⟨local_Rt.comp _, fun _ _ e => Rt_congr ⟨e _ ?_, fun i => ⟨e _ ?_, fun _ => e _ ?_⟩⟩⟩).psd (b := false)
    (adm_tb hβ.le) fun _ => rfl).congr fun u _ v _ => ?_
  --> u : ℕ × Site;  x✝¹ x✝ : (i : Site) → (fun i => ℤˣ) i;  e : ∀ i ∈ {x | -↑n ≤ 2 * x d}, x✝¹ i = x✝ i
  --> ⊢ (fun x => x + update (-u.2) d ↑u.1) 0 ∈ {x | -↑n ≤ 2 * x d}
  iterate 3 (simp [Pi.single_apply]; try omega)
  --> u : ℕ × Site;  x✝¹ : u ∈ Set.univ;  v : ℕ × Site;  x✝ : v ∈ Set.univ
  --> ⊢ ((Lim false (tb β)) fun σ => Rt β α d (σ ∘ fun x => x + update (-u.2) d ↑u.1) * Rt β α d ((σ ∘ mirror d (-↑n)) ∘ fun x => x + update (-v.2) d ↑v.1)) = …
  refine .trans (lin_congr _ fun σ => congrArg (fun φ => _ * Rt β α d (σ ∘ φ)) (funext fun x => ?_))
    (lim_shift hβ.le (update (-u.2) d u.1) (local_Rt.mul (local_Rt.comp _)))
  --> σ : Cfg Site;  x : Site
  --> ⊢ mirror d (-↑n) ((fun x => x + update (-v.2) d ↑v.1) x) = (fun x => x + update (-u.2) d ↑u.1) (mirror d 0 (x + update (u.2 - v.2) d (↑n + ↑u.1 + ↑v.1)))
  dsimp; clear hα pos; /-> ⊢ mirror d (-↑n) (x + update (-v.2) d ↑v.1) = mirror d 0 … + update (-u.2) d ↑u.1 -/ site_eq

-- Left out here: 33 repetitive declarations (psi, mom, psi_bounds, …, dgreen).
end
end Up
namespace Numerics
open Finset Ising Up
open Problem (Site coupling)
noncomputable section

def rule : Rule := ⟨gJ, gL, gK, gM, gW, gt0, gr, geta, gerr, gal, gu, gc, glam, gn1, gn2⟩

theorem rule_D : rule.D = gD := by
  funext i x y z
  --> i x y z : ℕ  ⊢ rule.D i x y z = gD i x y z
  simp only [Rule.D, Rule.H, Rule.T, Rule.N, Rule.time, en, rule, gD, gH, gex, gcs, genm, trim_eq, gen, gtime, gT, gN]

theorem lap_zero {g} (h : Even3 g) : lap gamma g 0 = ∑ j, gamma j * (2 * (g 0 - g (ev j))) := by
  simp only [lap, d2, zero_add, zero_sub, h.neg]; congr! 2; /-> x✝ : Fin 3;  a✝ : x✝ ∈ univ  ⊢ 2 * g 0 - g (ev x✝) - g (ev x✝) = 2 * (g 0 - g (ev x✝)) -/ ring

theorem dgreen_le (h : Facts) (i) : dgreen alpha i 0 + lap gamma (dgreen alpha i) 0 ≤ gMax i := by
  have (x : Site) (hx : ∀ j, (x j).natAbs ≤ 1) := abs_le.1 (Rule.OK.dgreen (R := rule) (okGreen h) i fun j => (hx j).trans_lt (okCone h).1.2.2.2.2)
  --> this : ∀ (x : Site), (∀ (j : Fin 3), (x j).natAbs ≤ 1) → -rule.err ≤ dgreen rule.α i x - rule.D (↑i) (x 0).natAbs (x 1).natAbs (x 2).natAbs ∧ dgreen rule.α i x - rule.D (↑i) (x 0).natAbs (x 1).natAbs (x 2).natAbs ≤ rule.err
  rw [rule_D, show rule.err = gerr from rfl, show rule.α = alpha from rfl] at this
  --> this : ∀ (x : Site), (∀ (j : Fin 3), (x j).natAbs ≤ 1) → -gerr ≤ dgreen alpha i x - gD (↑i) (x 0).natAbs (x 1).natAbs (x 2).natAbs ∧ dgreen alpha i x - gD (↑i) (x 0).natAbs (x 1).natAbs (x 2).natAbs ≤ gerr
  rw [gMax, lap_zero (g := dgreen _ _) even3_FT, sum_range]
  --> ⊢ dgreen alpha i 0 + ∑ j, gamma j * (2 * (dgreen alpha i 0 - dgreen alpha i (ev j))) ≤ gD (↑i) 0 0 0 + gerr + ∑ i_1, dC ↑i_1 * (2 * (gD (↑i) 0 0 0 - gD (↑i) (same 0 ↑i_1) (same 1 ↑i_1) (same 2 ↑i_1)) + 4 * gerr)
  generalize gD = D at this
  --> D : ℕ → ℕ → ℕ → ℕ → ℝ
  --> this : ∀ (x : Site), (∀ (j : Fin 3), (x j).natAbs ≤ 1) → -gerr ≤ dgreen alpha i x - D (↑i) (x 0).natAbs (x 1).natAbs (x 2).natAbs ∧ dgreen alpha i x - D (↑i) (x 0).natAbs (x 1).natAbs (x 2).natAbs ≤ gerr
  --> ⊢ … ≤ D (↑i) 0 0 0 + gerr + ∑ i_1, dC ↑i_1 * (2 * (D (↑i) 0 0 0 - D (↑i) (same 0 ↑i_1) (same 1 ↑i_1) (same 2 ↑i_1)) + 4 * gerr)
  have h0 : _ - D i 0 0 0 ≤ _ := (this 0 (by simp)).2
  --> h0 : dgreen alpha i 0 - D (↑i) 0 0 0 ≤ gerr
  refine add_le_add (by linarith) (sum_le_sum fun j _ => mul_le_mul_of_nonneg_left ?_ (gamma_nonneg h j))
  --> j : Fin 3;  x✝ : j ∈ univ
  --> ⊢ 2 * … ≤ 2 * (D (↑i) 0 0 0 - D (↑i) (same 0 ↑j) (same 1 ↑j) (same 2 ↑j)) + 4 * gerr
  have e : ∀ j l : Fin 3, (ev j l).natAbs = (if l.1 = j then 1 else 0) ∧ (ev j l).natAbs ≤ 1 := by decide
  have h1 := (this (ev j) (e j · |>.2)).1
  --> h1 : -gerr ≤ dgreen alpha i (ev j) - D (↑i) (ev j 0).natAbs (ev j 1).natAbs (ev j 2).natAbs
  simp only [(e _ _).1] at h1
  --> h1 : -gerr ≤ dgreen alpha i (ev j) - D (↑i) (if ↑0 = ↑j then 1 else 0) (if ↑1 = ↑j then 1 else 0) (if ↑2 = ↑j then 1 else 0)
  change _ ≤ _ - D i (same 0 j) (same 1 j) (same 2 j) at h1
  --> h1 : -gerr ≤ dgreen alpha i (ev j) - D (↑i) (same 0 ↑j) (same 1 ↑j) (same 2 ↑j)
  linarith

def pOp (q : ℕ) : Obs Site := fun σ => ∑ i ∈ range (if q < 3 then 7 + 64 else 7), pW q i * ∏ s ∈ range 7, spn (pSite i s) σ

theorem spn_nbr (e s σ) : spn (e % 2 * nbr s) σ = sp (dec (nbr s)) σ ^ e := by
  rw [pow_eq_pow_mod e (sp_sq _ σ)]
  --> ⊢ spn (e % 2 * nbr s) σ = sp (dec (nbr s)) σ ^ (e % 2)
  rcases e.mod_two_eq_zero_or_one with h | h <;> simp [h, spn, nbr, axis_ne]

theorem dec_nbr : dec (nbr 0) = ev 0 ∧ dec (nbr 1) = -ev 0 ∧ dec (nbr 2) = ev 1 ∧ dec (nbr 3) = -ev 1 ∧
    dec (nbr 4) = ev 2 ∧ dec (nbr 5) = -ev 2 ∧ dec (nbr 6) = 0 := by decide

theorem pOp_star (q σ) : ∑ i ∈ range 7, pW q i * ∏ s ∈ range 7, spn (pSite i s) σ = ∑ i ∈ range 7, pStar q i * sp (dec (nbr i)) σ :=
  sum_congr rfl fun i hi => by simp [pW, pSite, mem_range.1 hi, spn_nbr, same]

theorem pOp_three (σ) : pOp 3 σ = lap alpha (sp · σ) 0 := by
  rw [pOp, if_neg (by simp), pOp_star]
  --> ⊢ ∑ i ∈ range 7, pStar 3 i * sp (dec (nbr i)) σ = lap alpha (fun x => sp x σ) 0
  simp [sum_range_succ, pStar, dec_nbr, lap, d2, Fin.sum_univ_three, alpha]; /-> ⊢ -(gal 0 * sp (ev 0) σ) + -(gal 0 * sp (-ev 0) σ) + -(gal 1 * sp (ev 1) σ) + -(gal 1 * sp (-ev 1) σ) + -(gal 2 * sp (ev 2) σ) + -(gal 2 * sp (-ev 2) σ) + 2 * (gal 0 + gal 1 + gal 2) * sp 0 σ = gal 0 * (2 * sp 0 σ - sp (ev 0) σ - sp (-ev 0) σ) + gal 1 * (2 * sp 0 σ - sp (ev 1) σ - sp (-ev 1) σ) + gal 2 * (2 * sp 0 σ - sp (ev 2) σ - sp (-ev 2) σ) -/ ring

theorem pOp_eq (d : Fin 3) (σ) : pOp d σ = Rt beta alpha d σ := by
  let y (s) := sp 0 σ * sp (dec (nbr s)) σ
  have e (s) : ∑ t ∈ range 2, (if t = 0 then ch (pK d s) else sh (pK d s)) * y s ^ t = Real.exp (pK d s * y s) := by
    simp [sum_range_succ, y, exp_eq_edge, edge, ch_eq, sh_eq, Real.tanh_eq_sinh_div_cosh]; /-> ⊢ Real.cosh (pK (↑d) s) + Real.sinh (pK (↑d) s) * (sp 0 σ * sp (dec (nbr s)) σ) = Real.cosh (pK (↑d) s) * (1 + Real.sinh (pK (↑d) s) / Real.cosh (pK (↑d) s) * (sp 0 σ * sp (dec (nbr s)) σ)) -/ field
  have e' : ∑ s ∈ range 6, pK d s * y s = -2 * beta * sp 0 σ * hsum coupling d σ := by
    fin_cases d <;> simp [sum_range_succ, pK, y, dec_nbr, hsum, Fin.sum_univ_three, cpl, coupling] <;> ring
  rw [pOp, if_pos d.2, sum_range_add, pOp_star, Rt, mul_add, ← sub_sub, sub_eq_add_neg]
  --> ⊢ ∑ i ∈ range 7, pStar (↑d) i * sp (dec (nbr i)) σ + ∑ x ∈ range 64, pW (↑d) (7 + x) * ∏ s ∈ range 7, spn (pSite (7 + x) s) σ = (2 * ∑ i, alpha i) * sp 0 σ - hsum alpha d σ - alpha d / Real.sinh (2 * (beta * coupling d)) * sp 0 σ * Real.cosh (2 * (beta * coupling d)) + -(alpha d / Real.sinh (2 * (beta * coupling d)) * sp 0 σ * Real.exp (-2 * beta * sp 0 σ * hsum coupling d σ))
  congr 1
  --> ⊢ ∑ i ∈ range 7, pStar (↑d) i * sp (dec (nbr i)) σ = (2 * ∑ i, alpha i) * sp 0 σ - hsum alpha d σ - alpha d / Real.sinh (2 * (beta * coupling d)) * sp 0 σ * Real.cosh (2 * (beta * coupling d))
  · simp only [pStar, sh_eq, ch_eq, cpl_eq]
    --> ⊢ ∑ x ∈ range 7, (if x = 2 * ↑d + 1 then 0 else if x < 6 then -gal (x / 2) else 2 * ∑ d ∈ range 3, gal d - if ↑d < 3 then gal ↑d / Real.sinh (2 * (beta * coupling d)) * Real.cosh (2 * (beta * coupling d)) else 0) * sp (dec (nbr x)) σ = …
    fin_cases d <;> simp [sum_range_succ, dec_nbr, hsum, Fin.sum_univ_three, alpha] <;> ring
  --> ⊢ ∑ x ∈ range 64, pW (↑d) (7 + x) * ∏ s ∈ range 7, spn (pSite (7 + x) s) σ = -(alpha d / Real.sinh (2 * (beta * coupling d)) * sp 0 σ * Real.exp (-2 * beta * sp 0 σ * hsum coupling d σ))
  simp only [← e', Real.exp_sum, ← e]
  --> ⊢ … = -(… * ∏ x ∈ range 6, ∑ t ∈ range 2, (if t = 0 then ch (pK (↑d) x) else sh (pK (↑d) x)) * y x ^ t)
  rw [prod_sum_radix, ← neg_mul, mul_sum]
  --> ⊢ … = ∑ i ∈ range (∏ s ∈ range 6, 2), -(… * sp 0 σ) * ∏ s ∈ range 6, (if (i / ∏ u ∈ range s, 2) % 2 = 0 then ch (pK (↑d) s) else sh (pK (↑d) s)) * y s ^ ((i / ∏ u ∈ range s, 2) % 2)
  refine sum_congr rfl fun k _ => ?_
  --> k : ℕ;  x✝ : k ∈ range (∏ s ∈ range 6, 2)
  --> ⊢ pW (↑d) (7 + k) * ∏ s ∈ range 7, spn (pSite (7 + k) s) σ = … * ∏ s ∈ range 6, (if (k / ∏ u ∈ range s, 2) % 2 = 0 then ch (pK (↑d) s) else sh (pK (↑d) s)) * y s ^ ((k / ∏ u ∈ range s, 2) % 2)
  have (s : ℕ) : k / (∏ _ ∈ range s, 2) % 2 = bit k s := by simp [bit, two]
  --> this : ∀ (s : ℕ), (k / ∏ x ∈ range s, 2) % 2 = bit k s
  rw [prod_range_succ, prod_congr rfl fun s hs => show spn _ σ = sp (dec (nbr s)) σ ^ bit k s by
    simp [pSite, mem_range.1 hs, spn_nbr]]
  --> ⊢ pW (↑d) (7 + k) * ((∏ s ∈ range 6, sp (dec (nbr s)) σ ^ bit k s) * spn (pSite (7 + k) 6) σ) = …
  simp only [this, y, mul_pow, prod_mul_distrib, prod_pow_eq_pow_sum]
  --> ⊢ … = … * ((∏ x ∈ range 6, if bit k x = 0 then ch (pK (↑d) x) else sh (pK (↑d) x)) * ((sp 0 σ ^ ∑ i ∈ range 6, bit k i) * ∏ x ∈ range 6, sp (dec (nbr x)) σ ^ bit k x))
  simp [pW, pSite, spn_nbr, dec_nbr, sh_eq, cpl_eq, alpha, Nat.mod_eq_of_lt d.2]; /-> ⊢ (gal ↑d / Real.sinh (2 * (beta * coupling d)) * ∏ x ∈ range 6, if bit k x = 0 then ch (pK (↑d) x) else Real.sinh (pK (↑d) x)) * (… * sp 0 σ ^ (1 + ∑ x ∈ range 6, bit k x)) = gal ↑d / Real.sinh (2 * (beta * coupling d)) * sp 0 σ * ((∏ x ∈ range 6, if bit k x = 0 then ch (pK (↑d) x) else Real.sinh (pK (↑d) x)) * ((sp 0 σ ^ ∑ x ∈ range 6, bit k x) * …)) -/ ring

theorem extra_op {q : ℕ} {n} (hn : n ∈ range (nL ^ 3)) (hq : q ∈ range 4) :
    extra (Free (tb beta)) (n * 4 + q) = zW q n * Free (tb beta) fun σ => pOp q σ * pOp q (σ ∘ mot (xMotion (n * 4 + q))) := by
  have : n * 4 + q < nZ := by simp at hn hq; unfold nZ; /-> hn : n < nL ^ 3;  hq : q < 4  ⊢ n * 4 + q < nL ^ 3 * 4 -/ omega
  simp only [extra, xRows, xCols, xWt, xSize, xSite, if_pos this, digits n hq, pOp, sum_mul_sum, lin_sum,
    mul_mul_mul_comm (pW ..), lin_const_mul]
  obtain e | e : zRows q n = 0 ∧ q < 3 ∨ zRows q n = if q < 3 then 7 + 64 else 7 := by unfold zRows; /-> ⊢ (if q < 3 then if zAbs n q = 0 ∧ zNorm n < 2 then 71 else 0 else 7) = 0 ∧ q < 3 ∨ (if q < 3 then if zAbs n q = 0 ∧ zNorm n < 2 then 71 else 0 else 7) = if q < 3 then 7 + 64 else 7 -/ split_ifs <;> omega
  · simp [zW, gam, e]
  · simp only [e, mul_sum, mul_assoc]; rfl

theorem mot_extra (h : Facts) {q : ℕ} {n} (hn : n ∈ range (nL ^ 3)) (hq : q ∈ range 4) :
    mot (xMotion (n * 4 + q)) = fun (u : Site) (i : Fin 3) => (if i = q then -u i else u i) + zPt n i := by
  have l (i) : zCo n i < 2 * nW + 1 := Nat.mod_lt _ (Nat.succ_pos _)
  have := And.intro (okCone h).1.2.2.2.1 (And.intro (l 0) (l 1))
  --> this : nW < 99 ∧ zCo n 0 < 2 * nW + 1 ∧ zCo n 1 < 2 * nW + 1
  have e (m) (i : Fin 3) : (8 * m + 2 ^ q % 8) / 8 = m ∧ ((8 * m + 2 ^ q % 8) / 2 ^ i.1 % 2 = 0 ↔ i ≠ q) := by
    fin_cases hq <;> fin_cases i <;> simp <;> omega
  rw [xMotion, if_pos (by simp at hn hq; unfold nZ; omega)]
  --> ⊢ mot (8 * pack (zCo ((n * 4 + q) / 4) 0 + 2048 - nW) (zCo ((n * 4 + q) / 4) 1 + 2048 - nW) (zCo ((n * 4 + q) / 4) 2 + 2048 - nW) + 2 ^ ((n * 4 + q) % 4) % 8) = …
  ext u i
  --> u : Site;  i : Fin 3  ⊢ mot … u i = …
  simp only [mot, digits n hq, e _ i]
  --> ⊢ (if ↑i ≠ q then dec (pack (zCo n 0 + 2048 - nW) (zCo n 1 + 2048 - nW) (zCo n 2 + 2048 - nW)) i + u i else dec (pack (zCo n 0 + 2048 - nW) (zCo n 1 + 2048 - nW) (zCo n 2 + 2048 - nW)) i - u i) = …
  rw [dec_pack (by omega) (by omega)]
  --> ⊢ (if ↑i ≠ q then ![↑(zCo n 0 + 2048 - nW) - 2048, ↑(zCo n 1 + 2048 - nW) - 2048, ↑(zCo n 2 + 2048 - nW) - 2048] i + u i else ![↑(zCo n 0 + 2048 - nW) - 2048, ↑(zCo n 1 + 2048 - nW) - 2048, ↑(zCo n 2 + 2048 - nW) - 2048] i - u i) = …
  fin_cases i <;> simp [zPt] <;> omega

theorem extra_three (h : Facts) {n} (hn : n ∈ range (nL ^ 3)) :
    extra (Free (tb beta)) (n * 4 + 3) = zW 3 n * lap alpha (lap alpha (G2 beta)) (zPt n) := by
  rw [extra_op hn (by simp), mot_extra h hn (by simp)]
  --> ⊢ (zW 3 n * (Free (tb beta)) fun σ => pOp 3 σ * pOp 3 (σ ∘ fun u i => (if ↑i = 3 then -u i else u i) + zPt n i)) = …
  refine congrArg _ ?_
  --> ⊢ ((Free (tb beta)) …) = …
  have C := Comb.lap' alpha 0
  --> C : Comb Set.univ fun u => lap alpha u 0
  simp only [pOp_three, sp_comp, (Fin.isLt _).ne, if_false, ← Pi.add_def, ← C.map_mul_const, ← C.map_const_mul, C.lin_comm]
  --> ⊢ lap alpha (fun x => lap alpha (fun x_1 => (Free (tb beta)) fun y => sp x y * sp (x_1 + zPt n) y) 0) 0 = …
  simp only [← G2_sub (okBeta h).1.le, sub_add_eq_sub_sub_swap, lap_const_sub, sub_zero, lap_sub_const, zero_sub,
    (even3_G2 (okBeta h).1.le).lap.lap.neg]

theorem extra_contact (h : Facts) {n} (hn : n ∈ range (nL ^ 3)) (d : Fin 3) :
    extra (Free (tb beta)) (n * 4 + d) = gam d n * Pt beta alpha d (zPt n) := by
  have hq : d.1 ∈ range 4 := by simp; /-> ⊢ ↑d < 4 -/ omega
  rw [extra_op hn hq, mot_extra h hn hq, zW, if_pos d.2]
  --> ⊢ (gam (↑d) n * (Free (tb beta)) fun σ => pOp (↑d) σ * pOp (↑d) (σ ∘ fun u i => (if ↑i = ↑d then -u i else u i) + zPt n i)) = …
  by_cases e : zPt n d = 0; swap
  --> e : ¬zPt n d = 0
  · simp [gam, zRows, zAbs_eq, e]
  --> e : zPt n d = 0
  simp only [pOp_eq, Pt, Fin.val_inj]
  --> ⊢ (gam (↑d) n * (Free (tb beta)) fun σ => Rt beta alpha d σ * Rt beta alpha d (σ ∘ fun u i => (if i = d then -u i else u i) + zPt n i)) = gam (↑d) n * (Free (tb beta)) fun σ => Rt beta alpha d σ * Rt beta alpha d (σ ∘ fun u => mirror d 0 (u + zPt n))
  congr! 7
  --> x✝¹ : Cfg Site;  x✝ : Site
  --> ⊢ (fun i => (if i = d then -x✝ i else x✝ i) + zPt n i) = mirror d 0 (x✝ + zPt n)
  clear * - e; site_eq

theorem tau_zero (h : Facts) (d) : tau 0 d = Real.tanh (beta * coupling d) := by
  simp [tau, th, tanh_eq, kk, cpl_eq, (okUpper h).2.2.1 d d.2]

theorem extra_lt (h : Facts) : ∑ t ∈ range nX, extra (Free (tb beta)) t < 1 := by
  obtain ⟨h0, h1, -, h2⟩ := okUpper h
  --> h0 : 0 < nJ;  h1 : oN 0 = 0;  h2 : bound 0 < 1
  have : tt (tau 0) = tb beta := funext fun _ => tau_zero h _
  simpa [objective, h1, this, mix_pure] using (le_bound h (.pure false) h0).trans_lt h2

theorem extra_last (h : Facts) : extra (Free (tb beta)) nZ = ∑ i : Fin 3, rho i * res beta i - lap gamma (G2 beta) 0 := by
  rw [lap_zero (even3_G2 (okBeta h).1.le), G2_zero (okBeta h).1.le, ← sum_sub_distrib]
  --> ⊢ extra (⇑(Free (tb beta))) nZ = ∑ x, (rho ↑x * res beta x - gamma x * (2 * (1 - G2 beta (ev x))))
  simp only [extra, xRows, xCols, xWt, xSize, xSite, xMotion, lt_irrefl, if_false, sum_range (n := 3)]
  --> ⊢ (∑ i, ∑ x ∈ range 2, ((rho ↑i * if x = 0 then ct 0 ↑i else -2) - signed x (2 * dC ↑i)) * (Free (tb beta)) fun σ => (∏ x ∈ range x, spn (axis (↑i) (2048 + 0)) σ) * ∏ x ∈ range x, spn (axis (↑i) (2048 + 1)) (σ ∘ mot (8 * origin))) = …
  congr! 1 with i
  --> i : Fin 3;  a✝ : i ∈ univ
  --> ⊢ (∑ x ∈ range 2, …) = rho ↑i * res beta i - gamma i * (2 * (1 - G2 beta (ev i)))
  simp [sum_range_succ, mot_origin, lim_const (adm_tb (okBeta h).1.le), spn, axis_ne, dec_axis, res, G2, ct_eq, tau_zero h, cth, signed, gamma]; /-> ⊢ (rho ↑i * (Real.tanh (beta * coupling i) + (Real.tanh (beta * coupling i))⁻¹) - 2 * dC ↑i + (-(rho ↑i * 2) + 2 * dC ↑i) * (Free (tb beta)) fun σ => sp 0 σ * sp (Pi.single i 1) σ) = rho ↑i * (Real.tanh (beta * coupling i) + (Real.tanh (beta * coupling i))⁻¹ - 2 * (Free (tb beta)) fun σ => sp 0 σ * sp (ev i) σ) - dC ↑i * (2 * (1 - (Free (tb beta)) fun σ => sp 0 σ * sp (ev i) σ)) -/ ring

theorem zLap_eq (n) (d : Fin 3) : zLap n d = d2 (ev d) delta (zPt n) := by
  simp only [zLap, zNorm, sum_range, zAbs_eq, d2, delta]
  --> ⊢ (if ∑ x, (zPt n x).natAbs = 0 then 2 else if ∑ x, (zPt n x).natAbs = 1 ∧ (zPt n d).natAbs = 1 then -1 else 0) = ((2 * if zPt n = 0 then 1 else 0) - if zPt n + ev d = 0 then 1 else 0) - if zPt n - ev d = 0 then 1 else 0
  generalize zPt n = z
  --> z : Site
  --> ⊢ (if ∑ x, (z x).natAbs = 0 then 2 else if ∑ x, (z x).natAbs = 1 ∧ (z d).natAbs = 1 then -1 else 0) = ((2 * if z = 0 then 1 else 0) - if z + ev d = 0 then 1 else 0) - if z - ev d = 0 then 1 else 0
  have : (∑ i, (z i).natAbs = 0 ↔ z = 0) ∧ (∑ i, (z i).natAbs = 1 ∧ (z d).natAbs = 1 ↔ z + ev d = 0 ∨ z - ev d = 0) ∧
      (z + ev d = 0 → z - ev d ≠ 0) := by
    fin_cases d <;> simp [funext_iff, Fin.forall_fin_succ, Fin.sum_univ_three] <;> omega
  simp only [this]
  --> ⊢ (if z = 0 then 2 else if z + ev d = 0 ∨ z - ev d = 0 then -1 else 0) = …
  by_cases h : z = 0 <;> simp [h]
  --> h : ¬z = 0
  --> ⊢ (if z + ev d = 0 ∨ z - ev d = 0 then -1 else 0) = (-if z + ev d = 0 then 1 else 0) - if z - ev d = 0 then 1 else 0
  by_cases h : z + ev d = 0 <;> simp [h, this, neg_ite]

theorem upper (h : Facts) : Upper beta := by
  have hβ := (okBeta h).1
  --> hβ : 0 < beta
  have hα := le_alpha h
  --> hα : ∀ (i : Fin 3), 1 / 4 ≤ alpha i
  refine upper_of_ordered hβ.le (by_contra fun ho => (extra_lt h).not_ge ?_)
  --> ho : ¬Problem.Ordered beta  ⊢ 1 ≤ ∑ t ∈ range nX, extra (⇑(Free (tb beta))) t
  have hD : PD (Dk beta alpha) := infrared_tangent hβ ho hα
  have h1 := cone_nonneg (U := Uk beta alpha) h hD rfl (cone hβ hα hD) fun d z hz => Pt_eq hβ hα (.inr hz)
  --> h1 : 0 ≤ Dk beta alpha 0 + lap gamma (Dk beta alpha) 0 + ∑ q ∈ range 4, ∑ n ∈ range (nL ^ 3), kern (Uk beta alpha) (Pt beta alpha) q (zPt n) * gam q n
  have h2 := sum_le_sum (s := univ) fun i _ => mul_le_mul_of_nonneg_left (dgreen_le h i) (mul_pos (alpha_pos h i) (res_pos hβ i)).le
  --> h2 : ∑ i, alpha i * res beta i * (dgreen alpha i 0 + lap gamma (dgreen alpha i) 0) ≤ ∑ i, alpha i * res beta i * gMax ↑i
  have e (n) (hn : n ∈ range (nL ^ 3)) : ∑ q ∈ range 4, kern (Uk beta alpha) (Pt beta alpha) q (zPt n) * gam q n =
      ∑ q ∈ range 4, extra (Free (tb beta)) (n * 4 + q) - ∑ i, alpha i ^ 2 * res beta i * (zW 3 n * zLap n i) := by
    simp only [sum_range_succ _ 3, sum_range (n := 3), extra_three h hn, extra_contact h hn, zLap_eq]
    --> ⊢ ∑ i, kern (Uk beta alpha) (Pt beta alpha) (↑i) (zPt n) * gam (↑i) n + kern (Uk beta alpha) (Pt beta alpha) 3 (zPt n) * gam 3 n = ∑ x, gam (↑x) n * Pt beta alpha x (zPt n) + zW 3 n * lap alpha (lap alpha (G2 beta)) (zPt n) - ∑ x, alpha x ^ 2 * res beta x * (zW 3 n * d2 (ev x) delta (zPt n))
    simp [kern, Uk_eq hα, Fin.sum_univ_three, zW, sum_range_succ]; ring
  have C := Comb.lap' gamma 0
  --> C : Comb Set.univ fun u => lap gamma u 0
  have l : lap gamma (Dk beta alpha) 0 = ∑ i, alpha i * res beta i * lap gamma (dgreen alpha i) 0 - lap gamma (G2 beta) 0 := by
    unfold Dk; /-> ⊢ lap gamma (fun z => ∑ i, alpha i * res beta i * dgreen alpha i z - G2 beta z) 0 = … -/ simp only [C.map_sub, C.map_sum, C.map_const_mul]
  rw [sum_comm, sum_congr rfl e, sum_sub_distrib, l, Dk, G2_zero hβ.le] at h1
  --> h1 : 0 ≤ ∑ i, alpha i * res beta i * dgreen alpha i 0 - 1 + (∑ i, alpha i * res beta i * lap gamma (dgreen alpha i) 0 - lap gamma (G2 beta) 0) + (∑ x ∈ range (nL ^ 3), ∑ q ∈ range 4, extra (⇑(Free (tb beta))) (x * 4 + q) - ∑ x ∈ range (nL ^ 3), ∑ i, alpha i ^ 2 * res beta i * (zW 3 x * zLap x ↑i))
  rw [nX, sum_range_succ, extra_last h, nZ, sum_range_mul]
  --> ⊢ 1 ≤ ∑ a ∈ range (nL ^ 3), ∑ b ∈ range 4, extra (⇑(Free (tb beta))) (a * 4 + b) + (∑ i, rho ↑i * res beta i - lap gamma (G2 beta) 0)
  simp only [Fin.sum_univ_three, sum_add_distrib, ← mul_sum, rho, alpha] at h1 h2 ⊢
  --> h2 : gal ↑0 * res beta 0 * (dgreen alpha 0 0 + lap gamma (dgreen alpha 0) 0) + gal ↑1 * res beta 1 * (dgreen alpha 1 0 + lap gamma (dgreen alpha 1) 0) + gal ↑2 * res beta 2 * (dgreen alpha 2 0 + lap gamma (dgreen alpha 2) 0) ≤ gal ↑0 * res beta 0 * gMax ↑0 + gal ↑1 * res beta 1 * gMax ↑1 + gal ↑2 * res beta 2 * gMax ↑2
  --> ⊢ 1 ≤ … + ((gal ↑0 * gMax ↑0 - gal ↑0 ^ 2 * ∑ n ∈ range (nL ^ 3), zW 3 n * zLap n ↑0) * res beta 0 + (gal ↑1 * gMax ↑1 - gal ↑1 ^ 2 * ∑ n ∈ range (nL ^ 3), zW 3 n * zLap n ↑1) * res beta 1 + (gal ↑2 * gMax ↑2 - gal ↑2 ^ 2 * ∑ n ∈ range (nL ^ 3), zW 3 n * zLap n ↑2) * res beta 2 - lap gamma (G2 beta) 0)
  linear_combination h1 + h2

end

end Numerics

end

theorem main : Facts → Upper (0.30162676) :=
  Numerics.upper
```
